# Hardy's inequality for eight bosons: a lower bound proved in Lean

## Problem

I want a rigorous lower bound on the best constant C in the many-particle Hardy inequality Σᵢ ∫ |∇ᵢψ|² ≥ C Σ ∫ |ψ|²/|xᵢ − xⱼ|², summed over the pairs, for eight bosons in three dimensions. It is the strength of an inverse-square attraction beyond which all the particles fall to one point. For two particles it is 1/2, but I know of no closed form for more. The known value, from my own diffusion Monte Carlo calculation, is 0.2913.

## Result

The exact value is at least 0.28513. That is below the reference value by 2.1% of that value's size.

## The claim in Lean 4

```lean
import Mathlib

open MeasureTheory

abbrev Space := EuclideanSpace ℝ (Fin 3)

/-- The number of bosons. -/
abbrev bosons : ℕ := 8

/-- `ψ` is a normalised state of `N` bosons. -/
def IsState (N : ℕ) (ψ : (Fin N → Space) → ℝ) : Prop :=
  ContDiff ℝ (⊤ : ℕ∞) ψ ∧ HasCompactSupport ψ ∧
    (∀ i j : Fin N, ∀ x, ψ (x ∘ Equiv.swap i j) = ψ x) ∧ ∫ x, ψ x ^ 2 = 1

noncomputable def kinetic {N : ℕ} (ψ : (Fin N → Space) → ℝ) : ℝ :=
  ∫ x, ∑ i, ∑ k, fderiv ℝ ψ x (Pi.single i (EuclideanSpace.single k 1)) ^ 2

/-- The mean of the sum of `1 / r ^ 2` over the pairs. -/
noncomputable def attraction {N : ℕ} (ψ : (Fin N → Space) → ℝ) : ℝ :=
  ∫ x, (∑ i, ∑ j ∈ Finset.Iio i, 1 / ‖x i - x j‖ ^ 2) * ψ x ^ 2

/-- With an attraction of strength `bound`, no state has a negative energy. -/
def Claim (bound : ℝ) : Prop :=
  ∀ ψ, IsState bosons ψ → bound * attraction ψ ≤ kinetic ψ
```

## Numerical facts

These assertions were checked in ball arithmetic. The proof assumes them, as the proposition `Facts` about exact real numbers, with their definitions in the namespace `Numerics`. A body of `...` stands for an array in the certificate.

```python
# Written by solver/run.sh. Each check of solver/model.py is an arithmetic circuit, which is shown to be nonnegative
# on the unit box by Taylor models on the leaves of a tree of boxes.
bits = 64

# Circuit q. Node 0 means failure, 1 to 5 are the variables, and 6 is one. The operations are 0: linear combination,
# 1: inverse, 2: root, 3: product, and 4, 5: an inverse or root again, with its Taylor model improved by one order.
def noff(q: Nat) -> Nat: ...
def start(q: Nat, k: Nat) -> Nat: ...
def nonlinear(q: Nat, k: Nat) -> Nat: ...
def nop(g: Nat) -> Nat: ...
def nkey(g: Nat) -> Nat: ...
def nbase(g: Nat) -> Nat: ...
def ncount(g: Nat) -> Nat: ...
def narg(e: Nat) -> Nat: ...
def ncon(e: Nat) -> Real: ...
def op(q: Nat, m: Nat) -> Nat:
    return nop(noff(q) + m)
def kind(q: Nat, m: Nat) -> Nat:
    return op(q, m) if op(q, m) < 4 else op(q, m) - 3
def base(q: Nat, m: Nat) -> Nat:
    return nbase(noff(q) + m)
def arity(q: Nat, m: Nat) -> Nat:
    return ncount(noff(q) + m)
def arg(q: Nat, m: Nat, s: Nat) -> Nat:
    return narg(base(q, m) + s)
def size(q: Nat) -> Nat:
    return start(q, 92)
assert all(start(q, 0) == 7 and all(start(q, k) <= start(q, k + 1) and start(q, k + 1) <= size(q) and all(arg(q, start(q, k) + i, s) < start(q, k) for i in range(start(q, k + 1) - start(q, k)) for s in range(arity(q, start(q, k) + i))) for k in range(92)) and all((op(q, m) == 0 or arity(q, m) == 2) and (op(q, m) < 4 or (op(q, m) < 6 and 7 <= arg(q, m, 1) and kind(q, arg(q, m, 1)) == kind(q, m) and arg(q, arg(q, m, 1), 0) == arg(q, m, 0))) for m in range(size(q))) for q in range(55))

# The monomials of Taylor models of class t, and their multiplication table. Monomial 0 is the constant.
def cls(q: Nat) -> Nat: ...
def dim(t: Nat) -> Nat: ...
def nmon(t: Nat) -> Nat: ...
def expo(t: Nat, c: Nat, v: Nat) -> Nat: ...
def mdeg(c: Nat) -> Nat: ...
def lim(t: Nat, d: Nat) -> Nat: ...
def npair(c: Nat) -> Nat: ...
def pl(s: Nat) -> Nat: ...
def pr(s: Nat) -> Nat: ...
def points(t: Nat) -> Nat:
    return 5 if 3 < dim(t) else 7
assert all(dim(t) < nmon(t) and lim(t, 0) == nmon(t) and all(expo(t, c, v) < points(t) and (v < dim(t) or expo(t, c, v) == 0) and (dim(t) < c or expo(t, c, v) == (1 if c == v + 1 else 0)) for c in range(nmon(t)) for v in range(5)) and all(pl(32 * (128 * t + c) + s) < nmon(t) and pr(32 * (128 * t + c) + s) < nmon(t) and all(expo(t, c, v) == expo(t, pl(32 * (128 * t + c) + s), v) + expo(t, pr(32 * (128 * t + c) + s), v) for v in range(5)) for c in range(nmon(t)) for s in range(npair(128 * t + c))) and all(lim(t, mdeg(128 * t + i)) <= nmon(t) and all(sum(1 if pl(32 * (128 * t + c) + s) == i and pr(32 * (128 * t + c) + s) == j else 0 for c in range(nmon(t)) for s in range(npair(128 * t + c))) == (1 if j < lim(t, mdeg(128 * t + i)) else 0) for j in range(nmon(t))) for i in range(nmon(t))) for t in range(6))

# The Bernstein coefficients of a power on [-1, 1].
@table(6, 7, 7)
def bern(t: Nat, k: Nat, z: Nat) -> Real:
    s = real(z) - 2
    u = real(z) - 3
    return 1 if k == 0 else ((s / 2 if k == 1 else ((s ** 2 - 1) / 3 if k == 2 else ((2 * s ** 3 - 5 * s) / 6 if k == 3 else (2 * s ** 4 - 8 * s ** 2 + 3) / 3))) if 3 < dim(t) else (
        u / 3 if k == 1 else ((2 * u ** 2 - 3) / 15 if k == 2 else ((u ** 3 - 4 * u) / 15 if k == 3 else ((2 * u ** 4 - 14 * u ** 2 + 9) / 45 if k == 4 else ((2 * u ** 5 - 20 * u ** 3 + 33 * u) / 45 if k == 5 else (4 * u ** 6 - 50 * u ** 4 + 136 * u ** 2 - 45) / 45))))))
def count(t: Nat, v: Nat) -> Nat:
    return points(t) if v < dim(t) else 1
@table(6, 7, 7, 7, 5, 5, 128)
def weight(t: Nat, z0: Nat, z1: Nat, z2: Nat, z3: Nat, z4: Nat, c: Nat) -> Real:
    return bern(t, expo(t, c, 0), z0) * bern(t, expo(t, c, 1), z1) * bern(t, expo(t, c, 2), z2) * bern(t, expo(t, c, 3), z3) * bern(t, expo(t, c, 4), z4)

# The corners of the boxes, in units of 2^-27.
def nbox() -> Nat: ...
def lo(b: Nat, v: Nat) -> Nat: ...
def width(b: Nat, v: Nat) -> Nat: ...
def task(b: Nat) -> Nat: ...
def job(q: Nat) -> Nat: ...
def how(b: Nat) -> Nat: ...
def child(b: Nat) -> Nat: ...

def first(t: Nat, b: Nat, m: Nat, c: Nat) -> Nat:
    return (268435456 if c == 0 else 0) if m == 0 or m == 6 else (2 * lo(b, m - 1) + width(b, m - 1) if c == 0 else (width(b, m - 1) if c == (m if m <= dim(t) else nmon(t)) else 0))

# Taylor models with real coefficients. Entry c is a coefficient for c < n, and the error for c = n. A nonlinear node
# is p0 + p1 a + p2 X(0) X(1), up to p3, where a is its first argument. Here a and b are the constant coefficients.
def src(q: Nat, m: Nat, s: Nat) -> Nat:
    return arg(q, m, 1 if op(q, m) == 5 else s)
def centred(k: Nat, s: Nat) -> Nat:
    return 1 if k == 5 or (s == 0 and k != 3) else 0
def pick(j: Nat, p0: Real, p1: Real, p2: Real, p3: Real) -> Real:
    return p0 if j == 0 else (p1 if j == 1 else (p2 if j == 2 else p3))
def param(k: Nat, j: Nat, a: Real, b: Real, s: Real) -> Real:
    return pick(j, 0, 0, 1, 0) if k == 3 else (pick(j, 1 / a, 0, 0, s / (a * (a - s))) if k == 1 else (pick(j, 1 / a, 0, -(1 / a), 0) if k == 4 else (
        pick(j, b / 2, 1 / (2 * b), -(1 / (2 * b)), 0) if k == 5 and s + 0.000000000001 < 0.9 * a and 0 < b else pick(j, (sqrt(a + s) + sqrt(a - s)) / 2, 0, 0, (sqrt(a + s) - sqrt(a - s)) / 2))))
def combine(c: Nat, n: Nat, p0: Real, p1: Real, p2: Real, p3: Real, x: Real, y: Real) -> Real:
    return (p0 if c == 0 else 0) + p1 * x + p2 * y if c < n else p3 + abs(p1) * x + abs(p2) * y
def passes(q: Nat, b: Nat, o: Nat, t: Nat, n: Nat) -> Nat:
    def g0(m: Nat, c: Nat) -> Real:
        return first(t, b, m, c) / 268435456
    bad0 = 0
    m0 = start(q, 0)
    @table(nonlinear(q, 0), 2, n + 1)
    def X0(i: Nat, s: Nat, c: Nat) -> Real:
        return 0 if c == 0 and centred(op(q, m0 + i), s) == 1 else g0(src(q, m0 + i, s), c)
    @table(nonlinear(q, 0), 7)
    def H0(i: Nat, d: Nat) -> Real:
        return sum(abs(X0(i, 1, c)) for c in range(lim(t, d)))
    @table(nonlinear(q, 0))
    def S0(i: Nat) -> Real:
        return 0 if op(q, m0 + i) == 3 else sum(abs(g0(arg(q, m0 + i, 0), c + 1)) for c in range(n))
    @table(nonlinear(q, 0), 4)
    def P0(i: Nat, j: Nat) -> Real:
        return param(op(q, m0 + i), j, g0(arg(q, m0 + i, 0), 0), g0(arg(q, m0 + i, 1), 0), S0(i))
    @table(start(q, 1) - m0, n + 1)
    def O0(i: Nat, c: Nat) -> Real:
        e = base(q, m0 + i)
        def product() -> Real:
            return sum(X0(i, 0, pl(32 * (128 * t + c) + s)) * X0(i, 1, pr(32 * (128 * t + c) + s)) for s in range(npair(128 * t + c))) if c < n else sum(abs(X0(i, 0, s)) * (H0(i, 0) - H0(i, mdeg(128 * t + s)) + X0(i, 1, n)) for s in range(n)) + X0(i, 0, n) * (H0(i, 0) + X0(i, 1, n))
        return (sum(ncon(e + s) * g0(narg(e + s), c) for s in range(arity(q, m0 + i))) if c < n else sum(abs(ncon(e + s)) * g0(narg(e + s), n) for s in range(arity(q, m0 + i)))) if op(q, m0 + i) == 0 else (product() if op(q, m0 + i) == 3 else combine(c, n, P0(i, 0), P0(i, 1), P0(i, 2), P0(i, 3), g0(narg(e + 0), c), product()))
    def g1(m: Nat, c: Nat) -> Real:
        return g0(m, c) if m < m0 else O0(m - m0, c)
    bad1 = bad0 if all(kind(q, m0 + i) != 1 or S0(i) < g0(arg(q, m0 + i, 0), 0) for i in range(start(q, 1) - m0)) else 1
    m1 = start(q, 1)
    @table(nonlinear(q, 1), 2, n + 1)
    def X1(i: Nat, s: Nat, c: Nat) -> Real:
        return 0 if c == 0 and centred(op(q, m1 + i), s) == 1 else g1(src(q, m1 + i, s), c)
    @table(nonlinear(q, 1), 7)
    def H1(i: Nat, d: Nat) -> Real:
        return sum(abs(X1(i, 1, c)) for c in range(lim(t, d)))
    @table(nonlinear(q, 1))
    def S1(i: Nat) -> Real:
        return 0 if op(q, m1 + i) == 3 else sum(abs(g1(arg(q, m1 + i, 0), c + 1)) for c in range(n))
    @table(nonlinear(q, 1), 4)
    def P1(i: Nat, j: Nat) -> Real:
        return param(op(q, m1 + i), j, g1(arg(q, m1 + i, 0), 0), g1(arg(q, m1 + i, 1), 0), S1(i))
    @table(start(q, 2) - m1, n + 1)
    def O1(i: Nat, c: Nat) -> Real:
        e = base(q, m1 + i)
        def product() -> Real:
            return sum(X1(i, 0, pl(32 * (128 * t + c) + s)) * X1(i, 1, pr(32 * (128 * t + c) + s)) for s in range(npair(128 * t + c))) if c < n else sum(abs(X1(i, 0, s)) * (H1(i, 0) - H1(i, mdeg(128 * t + s)) + X1(i, 1, n)) for s in range(n)) + X1(i, 0, n) * (H1(i, 0) + X1(i, 1, n))
        return (sum(ncon(e + s) * g1(narg(e + s), c) for s in range(arity(q, m1 + i))) if c < n else sum(abs(ncon(e + s)) * g1(narg(e + s), n) for s in range(arity(q, m1 + i)))) if op(q, m1 + i) == 0 else (product() if op(q, m1 + i) == 3 else combine(c, n, P1(i, 0), P1(i, 1), P1(i, 2), P1(i, 3), g1(narg(e + 0), c), product()))
    def g2(m: Nat, c: Nat) -> Real:
        return g1(m, c) if m < m1 else O1(m - m1, c)
    bad2 = bad1 if all(kind(q, m1 + i) != 1 or S1(i) < g1(arg(q, m1 + i, 0), 0) for i in range(start(q, 2) - m1)) else 1
    m2 = start(q, 2)
    @table(nonlinear(q, 2), 2, n + 1)
    def X2(i: Nat, s: Nat, c: Nat) -> Real:
        return 0 if c == 0 and centred(op(q, m2 + i), s) == 1 else g2(src(q, m2 + i, s), c)
    @table(nonlinear(q, 2), 7)
    def H2(i: Nat, d: Nat) -> Real:
        return sum(abs(X2(i, 1, c)) for c in range(lim(t, d)))
    @table(nonlinear(q, 2))
    def S2(i: Nat) -> Real:
        return 0 if op(q, m2 + i) == 3 else sum(abs(g2(arg(q, m2 + i, 0), c + 1)) for c in range(n))
    @table(nonlinear(q, 2), 4)
    def P2(i: Nat, j: Nat) -> Real:
        return param(op(q, m2 + i), j, g2(arg(q, m2 + i, 0), 0), g2(arg(q, m2 + i, 1), 0), S2(i))
    @table(start(q, 3) - m2, n + 1)
    def O2(i: Nat, c: Nat) -> Real:
        e = base(q, m2 + i)
        def product() -> Real:
            return sum(X2(i, 0, pl(32 * (128 * t + c) + s)) * X2(i, 1, pr(32 * (128 * t + c) + s)) for s in range(npair(128 * t + c))) if c < n else sum(abs(X2(i, 0, s)) * (H2(i, 0) - H2(i, mdeg(128 * t + s)) + X2(i, 1, n)) for s in range(n)) + X2(i, 0, n) * (H2(i, 0) + X2(i, 1, n))
        return (sum(ncon(e + s) * g2(narg(e + s), c) for s in range(arity(q, m2 + i))) if c < n else sum(abs(ncon(e + s)) * g2(narg(e + s), n) for s in range(arity(q, m2 + i)))) if op(q, m2 + i) == 0 else (product() if op(q, m2 + i) == 3 else combine(c, n, P2(i, 0), P2(i, 1), P2(i, 2), P2(i, 3), g2(narg(e + 0), c), product()))
    def g3(m: Nat, c: Nat) -> Real:
        return g2(m, c) if m < m2 else O2(m - m2, c)
    bad3 = bad2 if all(kind(q, m2 + i) != 1 or S2(i) < g2(arg(q, m2 + i, 0), 0) for i in range(start(q, 3) - m2)) else 1
    m3 = start(q, 3)
    @table(nonlinear(q, 3), 2, n + 1)
    def X3(i: Nat, s: Nat, c: Nat) -> Real:
        … (1954 more lines like those above)
    bad92 = bad91 if all(kind(q, m91 + i) != 1 or S91(i) < g91(arg(q, m91 + i, 0), 0) for i in range(start(q, 92) - m91)) else 1
    @table(n + 1)
    def out(c: Nat) -> Real:
        return g92(o, c)
    return 1 if bad92 == 0 and all(out(n) <= sum(out(c) * weight(t, z0, z1, z2, z3, z4, c) for c in range(n)) for z0 in range(count(t, 0)) for z1 in range(count(t, 1)) for z2 in range(count(t, 2)) for z3 in range(count(t, 3)) for z4 in range(count(t, 4))) else 0

# The same in fixed point, which is several times faster. The Taylor model of a node encloses its value times its
# scale, and a signed number x is stored as x + 2^29.
def nscale(g: Nat) -> Real: ...
def ndiv(g: Nat) -> Nat: ...
def nwhole(e: Nat) -> Nat: ...
def wwhole(t: Nat, z: Nat) -> Nat: ...
def fixed(q: Nat) -> Nat: ...
def scale(q: Nat, m: Nat) -> Real:
    return nscale(noff(q) + m)
def divisor(q: Nat, m: Nat) -> Nat:
    return ndiv(noff(q) + m)
assert all(fixed(q) == 0 or (start(q, 52) == size(q) and all(0 < scale(q, m) and (scale(q, m) == 268435456 if m < 7 else (
    all(abs(real(nwhole(base(q, m) + s)) - 536870912 - ncon(base(q, m) + s) * divisor(q, m) * scale(q, m) / scale(q, arg(q, m, s))) <= 1 for s in range(arity(q, m))) if op(q, m) == 0 else (
    scale(q, arg(q, m, 0)) * scale(q, arg(q, m, 1)) == divisor(q, m) * scale(q, m) if op(q, m) == 3 else (op(q, m) < 4 or scale(q, arg(q, m, 1)) == scale(q, m)) and (
    scale(q, m) * scale(q, arg(q, m, 0)) == divisor(q, m) if kind(q, m) == 1 else scale(q, m) ** 2 == divisor(q, m) * scale(q, arg(q, m, 0)))))) for m in range(size(q)))) for q in range(55))
assert all(abs(real(wwhole(t, 128 * (z4 + 5 * (z3 + 5 * (z2 + 7 * (z1 + 7 * z0)))) + c)) - 536870912 - 268435456 * weight(t, z0, z1, z2, z3, z4, c)) <= 1 and wwhole(t, 128 * (z4 + 5 * (z3 + 5 * (z2 + 7 * (z1 + 7 * z0)))) + c) <= 1073741824 for t in range(6) for z0 in range(count(t, 0)) for z1 in range(count(t, 1)) for z2 in range(count(t, 2)) for z3 in range(count(t, 3)) for z4 in range(count(t, 4)) for c in range(nmon(t)))
def mag(x: Nat) -> Nat:
    return (x - 536870912) + (536870912 - x)
def times(x: Nat, y: Nat) -> Nat:
    return x * y + 576460752303423488 - 536870912 * (x + y)
def quotient(x: Nat, k: Nat, d: Nat) -> Nat:
    return (x + 536870912 * d + d // 2 - k * 288230376151711744) // d
def newton(k: Nat, z: Nat, g: Nat) -> Nat:
    return g if k == 0 else newton(k - 1, z, (g + z // g) // 2)
def choice(j: Nat, p0: Nat, p1: Nat, p2: Nat, p3: Nat) -> Nat:
    return p0 if j == 0 else (p1 if j == 1 else (p2 if j == 2 else p3))
def guess(j: Nat, z: Nat, s: Nat, g: Nat) -> Nat:
    return choice(j, g * g, 0, g, (z - g * g) + (g * g - z) + s)
# A nonlinear node is (p0 + p1 a + X(0) X(1)) / p2, up to p3 / p2, without the product for the operations 1 and 2.
def whole(k: Nat, j: Nat, d: Nat, a: Nat, b: Nat, s: Nat) -> Nat:
    return choice(j, 0, 0, d, 0) if k == 3 else (choice(j, d, 0, a, (d // (a - s) + 1) * s) if k == 1 else (choice(j, d, 0, a, 0) if k == 4 else (choice(j, b * b, d, 2 * b, 0) if k == 5 else guess(j, d * a, d * s, newton(12, d * a, 134217728)))))
def operand(k: Nat, s: Nat, c: Nat, n: Nat, x: Nat) -> Nat:
    return x if k == 3 or c == n else (536870912 if c == 0 and centred(k, s) == 1 else (1073741824 - x if s == 0 else x))
def passesFixed(q: Nat, b: Nat, o: Nat, t: Nat, n: Nat) -> Nat:
    z = noff(q)
    @table(7, n + 1)
    def g0(m: Nat, c: Nat) -> Nat:
        return first(t, b, m, c) + (536870912 if c < n else 0)
    bad0 = 0 if all(sum(mag(g0(m, c)) for c in range(n)) < 536870912 for m in range(7)) else 1
    m0 = start(q, 0)
    @table(nonlinear(q, 0), n + 1)
    def X0(i: Nat, c: Nat) -> Nat:
        k = nop(z + (m0 + i))
        return operand(k, 0, c, n, g0(narg(nbase(z + (m0 + i)) + (1 if k == 5 else 0)), c))
    @table(nonlinear(q, 0), n + 1)
    def Y0(i: Nat, c: Nat) -> Nat:
        k = nop(z + (m0 + i))
        return operand(k, 1, c, n, g0(narg(nbase(z + (m0 + i)) + (1 if k == 5 else 1)), c))
    @table(nonlinear(q, 0), points(t))
    def H0(i: Nat, d: Nat) -> Nat:
        return sum(mag(Y0(i, c)) for c in range(lim(t, d)))
    @table(nonlinear(q, 0))
    def S0(i: Nat) -> Nat:
        return 0 if op(q, m0 + i) == 3 else sum(mag(g0(arg(q, m0 + i, 0), c + 1)) for c in range(n - 1)) + g0(arg(q, m0 + i, 0), n)
    @table(nonlinear(q, 0), 4)
    def P0(i: Nat, j: Nat) -> Nat:
        return whole(op(q, m0 + i), j, divisor(q, m0 + i), g0(arg(q, m0 + i, 0), 0) - 536870912, g0(arg(q, m0 + i, 1), 0) - 536870912, S0(i))
    @table(start(q, 1) - m0, n + 1)
    def O0(i: Nat, c: Nat) -> Nat:
        e = nbase(z + (m0 + i))
        k = nop(z + (m0 + i))
        a = ncount(z + (m0 + i))
        u = 32 * (128 * t + c)
        def f(x: Nat, y: Nat) -> Nat:
            return x * y + 576460752303423488 - 536870912 * (x + y)
        def h(x: Nat, y: Nat) -> Nat:
            return x * y + 576460752303423488 - 536870912 * (x + y)
        return (quotient(sum(f(nwhole(e + s), g0(narg(e + s), c)) for s in range(a)), a, ndiv(z + (m0 + i))) if c < n else sum((mag(nwhole(e + s)) + 1) * g0(narg(e + s), n) + 536870912 for s in range(a)) // ndiv(z + (m0 + i)) + n // 2 + 2) if k == 0 else (
            quotient((P0(i, 0) if c == 0 else 0) + (times(P0(i, 1) + 536870912, g0(narg(e + 0), c)) if k == 5 else 288230376151711744) + (0 if k < 3 else sum(h(X0(i, pl(u + s)), Y0(i, pr(u + s))) for s in range(npair(128 * t + c)))), 1 + (0 if k < 3 else npair(128 * t + c)), P0(i, 2)) if c < n else
            (P0(i, 3) + P0(i, 1) * g0(narg(e + 0), n) + (0 if k < 3 else sum(mag(X0(i, s)) * (H0(i, 0) - H0(i, mdeg(128 * t + s)) + Y0(i, n)) for s in range(n)) + X0(i, n) * (H0(i, 0) + Y0(i, n)))) // P0(i, 2) + n // 2 + 2)
    def g1(m: Nat, c: Nat) -> Nat:
        return (g0(m, c) if m < 7 else g0(m, c)) if m < m0 else O0(m - m0, c)
    bad1 = bad0 if all(sum(mag(O0(i, c)) for c in range(n)) < 536870912 and (op(q, m0 + i) == 0 or (0 < P0(i, 2) and P0(i, 1) <= 536870912 and (op(q, m0 + i) == 3 or S0(i) + 536870912 < g0(arg(q, m0 + i, 0), 0)))) for i in range(start(q, 1) - m0)) else 1
    m1 = start(q, 1)
    @table(nonlinear(q, 1), n + 1)
    def X1(i: Nat, c: Nat) -> Nat:
        k = nop(z + (m1 + i))
        return operand(k, 0, c, n, g1(narg(nbase(z + (m1 + i)) + (1 if k == 5 else 0)), c))
    @table(nonlinear(q, 1), n + 1)
    def Y1(i: Nat, c: Nat) -> Nat:
        k = nop(z + (m1 + i))
        return operand(k, 1, c, n, g1(narg(nbase(z + (m1 + i)) + (1 if k == 5 else 1)), c))
    @table(nonlinear(q, 1), points(t))
    def H1(i: Nat, d: Nat) -> Nat:
        return sum(mag(Y1(i, c)) for c in range(lim(t, d)))
    @table(nonlinear(q, 1))
    def S1(i: Nat) -> Nat:
        return 0 if op(q, m1 + i) == 3 else sum(mag(g1(arg(q, m1 + i, 0), c + 1)) for c in range(n - 1)) + g1(arg(q, m1 + i, 0), n)
    @table(nonlinear(q, 1), 4)
    def P1(i: Nat, j: Nat) -> Nat:
        return whole(op(q, m1 + i), j, divisor(q, m1 + i), g1(arg(q, m1 + i, 0), 0) - 536870912, g1(arg(q, m1 + i, 1), 0) - 536870912, S1(i))
    @table(start(q, 2) - m1, n + 1)
    def O1(i: Nat, c: Nat) -> Nat:
        e = nbase(z + (m1 + i))
        k = nop(z + (m1 + i))
        a = ncount(z + (m1 + i))
        u = 32 * (128 * t + c)
        def f(x: Nat, y: Nat) -> Nat:
            return x * y + 576460752303423488 - 536870912 * (x + y)
        def h(x: Nat, y: Nat) -> Nat:
            return x * y + 576460752303423488 - 536870912 * (x + y)
        return (quotient(sum(f(nwhole(e + s), g1(narg(e + s), c)) for s in range(a)), a, ndiv(z + (m1 + i))) if c < n else sum((mag(nwhole(e + s)) + 1) * g1(narg(e + s), n) + 536870912 for s in range(a)) // ndiv(z + (m1 + i)) + n // 2 + 2) if k == 0 else (
            quotient((P1(i, 0) if c == 0 else 0) + (times(P1(i, 1) + 536870912, g1(narg(e + 0), c)) if k == 5 else 288230376151711744) + (0 if k < 3 else sum(h(X1(i, pl(u + s)), Y1(i, pr(u + s))) for s in range(npair(128 * t + c)))), 1 + (0 if k < 3 else npair(128 * t + c)), P1(i, 2)) if c < n else
            (P1(i, 3) + P1(i, 1) * g1(narg(e + 0), n) + (0 if k < 3 else sum(mag(X1(i, s)) * (H1(i, 0) - H1(i, mdeg(128 * t + s)) + Y1(i, n)) for s in range(n)) + X1(i, n) * (H1(i, 0) + Y1(i, n)))) // P1(i, 2) + n // 2 + 2)
    def g2(m: Nat, c: Nat) -> Nat:
        return (g0(m, c) if m < 7 else g1(m, c)) if m < m1 else O1(m - m1, c)
    bad2 = bad1 if all(sum(mag(O1(i, c)) for c in range(n)) < 536870912 and (op(q, m1 + i) == 0 or (0 < P1(i, 2) and P1(i, 1) <= 536870912 and (op(q, m1 + i) == 3 or S1(i) + 536870912 < g1(arg(q, m1 + i, 0), 0)))) for i in range(start(q, 2) - m1)) else 1
    m2 = start(q, 2)
    @table(nonlinear(q, 2), n + 1)
    def X2(i: Nat, c: Nat) -> Nat:
        k = nop(z + (m2 + i))
        return operand(k, 0, c, n, g2(narg(nbase(z + (m2 + i)) + (1 if k == 5 else 0)), c))
    @table(nonlinear(q, 2), n + 1)
    def Y2(i: Nat, c: Nat) -> Nat:
        k = nop(z + (m2 + i))
        return operand(k, 1, c, n, g2(narg(nbase(z + (m2 + i)) + (1 if k == 5 else 1)), c))
    @table(nonlinear(q, 2), points(t))
    def H2(i: Nat, d: Nat) -> Nat:
        return sum(mag(Y2(i, c)) for c in range(lim(t, d)))
    @table(nonlinear(q, 2))
    def S2(i: Nat) -> Nat:
        return 0 if op(q, m2 + i) == 3 else sum(mag(g2(arg(q, m2 + i, 0), c + 1)) for c in range(n - 1)) + g2(arg(q, m2 + i, 0), n)
    @table(nonlinear(q, 2), 4)
    def P2(i: Nat, j: Nat) -> Nat:
        return whole(op(q, m2 + i), j, divisor(q, m2 + i), g2(arg(q, m2 + i, 0), 0) - 536870912, g2(arg(q, m2 + i, 1), 0) - 536870912, S2(i))
    @table(start(q, 3) - m2, n + 1)
    def O2(i: Nat, c: Nat) -> Nat:
        e = nbase(z + (m2 + i))
        k = nop(z + (m2 + i))
        a = ncount(z + (m2 + i))
        u = 32 * (128 * t + c)
        def f(x: Nat, y: Nat) -> Nat:
            return x * y + 576460752303423488 - 536870912 * (x + y)
        def h(x: Nat, y: Nat) -> Nat:
            return x * y + 576460752303423488 - 536870912 * (x + y)
        return (quotient(sum(f(nwhole(e + s), g2(narg(e + s), c)) for s in range(a)), a, ndiv(z + (m2 + i))) if c < n else sum((mag(nwhole(e + s)) + 1) * g2(narg(e + s), n) + 536870912 for s in range(a)) // ndiv(z + (m2 + i)) + n // 2 + 2) if k == 0 else (
            quotient((P2(i, 0) if c == 0 else 0) + (times(P2(i, 1) + 536870912, g2(narg(e + 0), c)) if k == 5 else 288230376151711744) + (0 if k < 3 else sum(h(X2(i, pl(u + s)), Y2(i, pr(u + s))) for s in range(npair(128 * t + c)))), 1 + (0 if k < 3 else npair(128 * t + c)), P2(i, 2)) if c < n else
            (P2(i, 3) + P2(i, 1) * g2(narg(e + 0), n) + (0 if k < 3 else sum(mag(X2(i, s)) * (H2(i, 0) - H2(i, mdeg(128 * t + s)) + Y2(i, n)) for s in range(n)) + X2(i, n) * (H2(i, 0) + Y2(i, n)))) // P2(i, 2) + n // 2 + 2)
    def g3(m: Nat, c: Nat) -> Nat:
        return (g0(m, c) if m < 7 else g2(m, c)) if m < m2 else O2(m - m2, c)
    bad3 = bad2 if all(sum(mag(O2(i, c)) for c in range(n)) < 536870912 and (op(q, m2 + i) == 0 or (0 < P2(i, 2) and P2(i, 1) <= 536870912 and (op(q, m2 + i) == 3 or S2(i) + 536870912 < g2(arg(q, m2 + i, 0), 0)))) for i in range(start(q, 3) - m2)) else 1
    m3 = start(q, 3)
    @table(nonlinear(q, 3), n + 1)
    def X3(i: Nat, c: Nat) -> Nat:
        … (1662 more lines like those above)
    bad52 = bad51 if all(sum(mag(O51(i, c)) for c in range(n)) < 536870912 and (op(q, m51 + i) == 0 or (0 < P51(i, 2) and P51(i, 1) <= 536870912 and (op(q, m51 + i) == 3 or S51(i) + 536870912 < g51(arg(q, m51 + i, 0), 0)))) for i in range(start(q, 52) - m51)) else 1
    @table(n + 1)
    def out(c: Nat) -> Nat:
        return g52(o, c)
    def corner(w: Nat) -> Nat:
        return sum(times(out(c), wwhole(t, w + c)) // 268435456 for c in range(n))
    return 1 if bad52 == 0 and all(out(n) + 1073741826 * n <= corner(128 * (z4 + 5 * (z3 + 5 * (z2 + 7 * (z1 + 7 * z0))))) for z0 in range(count(t, 0)) for z1 in range(count(t, 1)) for z2 in range(count(t, 2)) for z3 in range(count(t, 3)) for z4 in range(count(t, 4))) else 0
assert all(0 < divisor(q, m) and all(nwhole(base(q, m) + s) <= 1073741824 for s in range(arity(q, m))) for q in range(55) for m in range(size(q)))

# The node of circuit q that applies an operation to given nodes, or 0.
def fits(q: Nat, m: Nat, k: Nat, x: Real, a: Nat, y: Real, b: Nat) -> Nat:
    e = base(q, m)
    return m if 7 <= m and m < size(q) and a != 0 and b != 0 and kind(q, m) == k and arity(q, m) == 2 and (arg(q, m, 0) == a if k == 1 or k == 2 else ((arg(q, m, 0) == a and arg(q, m, 1) == b and ncon(e) == x and ncon(e + 1) == y) or (arg(q, m, 0) == b and arg(q, m, 1) == a and ncon(e) == y and ncon(e + 1) == x))) else 0
def search(q: Nat, k: Nat, x: Real, a: Nat, y: Real, b: Nat) -> Nat:
    o = noff(q)
    key = a + b
    return sum(fits(q, m, k, x, a, y, b) if nkey(o + m) == key else 0 for m in range(size(q)))
def node(q: Nat, k: Nat, x: Real, a: Nat, y: Real, b: Nat) -> Nat:
    return fits(q, search(q, k, x, a, y, b), k, x, a, y, b)
def nlin(q: Nat, x: Real, a: Nat, y: Real, b: Nat) -> Nat:
    return node(q, 0, x, a, y, b)
def nmul(q: Nat, a: Nat, b: Nat) -> Nat:
    return node(q, 3, 0, a, 0, b)
def ninv(q: Nat, a: Nat) -> Nat:
    return node(q, 1, 0, a, 0, a)
def nsqrt(q: Nat, a: Nat) -> Nat:
    return node(q, 2, 0, a, 0, a)

# Polynomial f in x and 2 y - 1 is one node. If x is a difference, it may use the powers of the opposite difference.
def nterm(f: Nat) -> Nat: ...
def pex(f: Nat, s: Nat) -> Nat: ...
def pey(f: Nat, s: Nat) -> Nat: ...
def pcoef(f: Nat, s: Nat) -> Real: ...
def npow(q: Nat, k: Nat, x: Nat) -> Nat:
    return 6 if k == 0 else (x if k == 1 else nmul(q, npow(q, k // 2, x), npow(q, k - k // 2, x)))
def nmono(q: Nat, i: Nat, j: Nat, x: Nat, y: Nat) -> Nat:
    return npow(q, j, y) if i == 0 else (npow(q, i, x) if j == 0 else nmul(q, npow(q, i, x), npow(q, j, y)))
def fitsPoly(q: Nat, m: Nat, f: Nat, sign: Real, x: Nat, y: Nat) -> Nat:
    return m if 7 <= m and m < size(q) and op(q, m) == 0 and arity(q, m) == nterm(f) and sum(0 if arg(q, m, s) != 0 and arg(q, m, s) == nmono(q, pex(f, s), pey(f, s), x, y) and ncon(base(q, m) + s) == pcoef(f, s) * sign ** pex(f, s) else 1 for s in range(nterm(f))) == 0 else 0
def opposite(q: Nat, x: Nat) -> Nat:
    return 0 if fits(q, x, 0, 1, arg(q, x, 0), -1, arg(q, x, 1)) == 0 else nlin(q, 1, arg(q, x, 1), -1, arg(q, x, 0))
def c_poly(q: Nat, f: Nat, x: Nat, y: Nat) -> Nat:
    o = noff(q)
    key = 1000000 * (1000000 * (f + 1) + x) + y
    m = sum(i if nkey(o + i) == key else 0 for i in range(size(q)))
    z = nlin(q, 2, y, -1, 6)
    return max(fitsPoly(q, m, f, 1, x, z), fitsPoly(q, m, f, -1, opposite(q, x), z))

# The formulas of solver/model.py, as nodes.
def nn() -> Real: ...
def pa() -> Real: ...
def pb() -> Real: ...
def pmu() -> Real: ...
def plam() -> Real: ...
def fb(i: Nat) -> Real: ...
def fq(i: Nat) -> Real: ...
def kmax() -> Real: ...
def natom() -> Nat: ...
def atom(n: Nat, i: Nat) -> Real: ...
def nform() -> Nat: ...
def form(n: Nat, i: Nat) -> Real: ...
def gc(i: Nat) -> Real: ...
def c_pw(cq: Nat, vn: Nat, vx: Nat) -> Nat:
    return (nlin(cq, real(1), 6, 0, 6) if (vn == 0) else (vx if (vn == 1) else nmul(cq, vx, c_pw(cq, (vn - 1), vx))))
def c_polyc(cq: Nat, vn: Nat, vf: Nat, vx: Nat, vy: Nat, vc: Nat) -> Nat:
    return (nlin(cq, real(0), 6, 0, 6) if (vn == 0) else nlin(cq, 1, c_polyc(cq, (vn - 1), vf, vx, vy, vc), 1, nmul(cq, c_poly(cq, (vf + (vn - 1)), vx, vy), c_pw(cq, (vn - 1), nlin(cq, real(2), vc, -real(1), 6)))))
def c_polyi(cq: Nat, vn: Nat, vf: Nat, vx: Nat, vy: Nat) -> Nat:
    return (nlin(cq, real(0), 6, 0, 6) if (vn == 0) else nlin(cq, 1, c_polyi(cq, (vn - 1), vf, vx, vy), 1, nmul(cq, c_poly(cq, (vf + (vn - 1)), vx, vy), nmul(cq, nlin(cq, real(1), 6, -1, c_pw(cq, vn, nlin(cq, (real(0) - real(1)), 6, 0, 6))), ninv(cq, nlin(cq, real((2 * vn)), 6, 0, 6))))))
def c_sq(cq: Nat, vx: Nat) -> Nat:
    return nmul(cq, vx, vx)
def c_m52(cq: Nat, vx: Nat) -> Nat:
    vy = ninv(cq, vx)
    return nmul(cq, nmul(cq, nsqrt(cq, vx), vy), c_sq(cq, vy))
def c_cosOf(cq: Nat, vt: Nat) -> Nat:
    return nmul(cq, nlin(cq, real(2), vt, 0, 6), ninv(cq, nlin(cq, real(1), 6, 1, c_sq(cq, vt))))
def c_sinOf(cq: Nat, vt: Nat) -> Nat:
    return nmul(cq, nlin(cq, real(1), 6, -1, c_sq(cq, vt)), ninv(cq, nlin(cq, real(1), 6, 1, c_sq(cq, vt))))
def c_tauOf(cq: Nat, vc: Nat) -> Nat:
    return nmul(cq, vc, ninv(cq, nlin(cq, real(1), 6, 1, nsqrt(cq, nlin(cq, real(1), 6, -1, c_sq(cq, vc))))))
def c_sideOf(cq: Nat, vy: Nat, vt: Nat) -> Nat:
    return nmul(cq, nlin(cq, real(2), vt, 1, nmul(cq, vy, c_sq(cq, nlin(cq, real(1), 6, -1, vt)))), ninv(cq, c_sq(cq, nlin(cq, real(1), 6, 1, vt))))
def c_kform(cq: Nat, vu: Real, vv: Real, vw: Real, vA: Nat, vD: Nat, vG: Nat, vs: Nat) -> Nat:
    vd = nmul(cq, nsqrt(cq, nlin(cq, (((vu * vv) + (vu * vw)) + (vv * vw)), 6, 0, 6)), vs)
    vS = nlin(cq, 1, nlin(cq, 1, nlin(cq, (vu + vw), vA, (vv + vw), vD), -(real(2) * vw), vG), real(2), vd)
    return nmul(cq, nlin(cq, vu, nlin(cq, 1, vS, real(2), vd), (real(2) * (((vu * vv) + (vu * vw)) + (vv * vw))), nlin(cq, 1, vD, -1, vG)), c_sq(cq, ninv(cq, vS)))
def c_kraw(cq: Nat, vA: Nat, vD: Nat, vG: Nat, vs: Nat) -> Nat:
    return nlin(cq, fb(0), c_kform(cq, real(1), real(1), real(1), vA, vD, vG, vs), fb(1), nlin(cq, 1, nlin(cq, 1, c_kform(cq, fq(0), fq(1), fq(1), vA, vD, vG, vs), 1, c_kform(cq, fq(1), fq(0), fq(1), vA, vD, vG, vs)), 1, c_kform(cq, fq(1), fq(1), fq(0), vA, vD, vG, vs)))
def c_kF(cq: Nat, vp: Nat, vq: Nat, vA: Nat, vD: Nat, vG: Nat, vs: Nat) -> Nat:
    return nmul(cq, vp, c_kraw(cq, nmul(cq, c_sq(cq, vp), vA), nmul(cq, c_sq(cq, vq), vD), nmul(cq, nmul(cq, vp, vq), vG), nmul(cq, nmul(cq, vp, vq), vs)))
def c_kzero(cq: Nat, vp: Nat, vq: Nat, vt: Nat) -> Nat:
    return c_kF(cq, vp, vq, nlin(cq, real(1), 6, 0, 6), nlin(cq, real(1), 6, 0, 6), c_cosOf(cq, vt), c_sinOf(cq, vt))
def c_kp(cq: Nat, vA: Nat) -> Nat:
    return nlin(cq, real(3), c_m52(cq, nlin(cq, 0.5, vA, 0.5, 6)), -real(3), 6)
def c_amp(cq: Nat, vp: Nat, vq: Nat, vt: Nat) -> Nat:
    return nmul(cq, vp, c_poly(cq, 0, nlin(cq, 1, vp, -1, vq), vt))
def c_kreg(cq: Nat, vp: Nat, vq: Nat, vt: Nat, vA: Nat) -> Nat:
    return nlin(cq, 1, c_kzero(cq, vp, vq, vt), 1, nmul(cq, c_amp(cq, vp, vq, vt), c_kp(cq, vA)))
def c_kd(cq: Nat, vp: Nat, vq: Nat, vt: Nat, vA: Nat, vD: Nat, vG: Nat, vs: Nat) -> Nat:
    return nlin(cq, 1, c_kF(cq, vp, vq, vA, vD, vG, vs), -1, c_kreg(cq, vp, vq, vt, vA))
def c_Kwith(cq: Nat, vp: Nat, vq: Nat, vt: Nat, vc: Nat, vd: Nat, vz: Nat, vs: Nat) -> Nat:
    vA = nlin(cq, real(1), 6, -1, nmul(cq, vz, c_sq(cq, vc)))
    vD = nlin(cq, real(1), 6, -1, nmul(cq, vz, c_sq(cq, vd)))
    vG = nlin(cq, 1, c_cosOf(cq, vt), -1, nmul(cq, vz, nmul(cq, vc, vd)))
    return nlin(cq, 1, nmul(cq, vc, c_kd(cq, vp, vq, vt, vA, vD, vG, vs)), 1, nmul(cq, vd, c_kd(cq, vq, vp, vt, vD, vA, vG, vs)))
def c_Kreg(cq: Nat, vp: Nat, vq: Nat, vt: Nat, vc: Nat, vd: Nat, vz: Nat) -> Nat:
    return nlin(cq, 1, nmul(cq, vc, c_kreg(cq, vp, vq, vt, nlin(cq, real(1), 6, -1, nmul(cq, vz, c_sq(cq, vc))))), 1, nmul(cq, vd, c_kreg(cq, vq, vp, vt, nlin(cq, real(1), 6, -1, nmul(cq, vz, c_sq(cq, vd))))))
def c_Kedge(cq: Nat, vp: Nat, vq: Nat, vt: Nat) -> Nat:
    return c_Kwith(cq, vp, vq, vt, nlin(cq, real(1), 6, 0, 6), c_cosOf(cq, vt), nlin(cq, 0.5, 6, 0, 6), nmul(cq, c_sinOf(cq, vt), nsqrt(cq, nlin(cq, 0.5, 6, 0, 6))))
def c_ppr(cq: Nat, vc: Nat) -> Nat:
    return c_kp(cq, nlin(cq, real(1), 6, -0.5, c_sq(cq, vc)))
def c_sig(cq: Nat, vp: Nat, vq: Nat, vt: Nat) -> Nat:
    return nlin(cq, 1, nlin(cq, 1, c_sq(cq, vp), 1, c_sq(cq, vq)), -1, nmul(cq, nmul(cq, vp, vq), c_cosOf(cq, vt)))
def c_corr(cq: Nat, vt: Nat, vh: Nat, vk: Nat) -> Nat:
    return nmul(cq, nlin(cq, 1, vh, 1, nmul(cq, c_cosOf(cq, vt), vk)), ninv(cq, nsqrt(cq, nlin(cq, real(1), 6, -real(2), nmul(cq, nmul(cq, vh, vk), nlin(cq, real(1), 6, -1, c_cosOf(cq, vt)))))))
def c_Areg(cq: Nat, vx: Nat, vt: Nat, vy: Nat, vz: Nat) -> Nat:
    return nlin(cq, 1, nlin(cq, 1, nlin(cq, 1, nlin(cq, 1, nlin(cq, 1, nlin(cq, 1, c_poly(cq, 2, vx, vt), 1, nmul(cq, c_poly(cq, 3, vx, vt), vy)), 1, nmul(cq, c_poly(cq, 4, vx, vt), c_sq(cq, vy))), 1, nmul(cq, c_poly(cq, 5, vx, vt), c_sq(cq, c_sq(cq, vy)))), 1, nmul(cq, c_poly(cq, 6, vx, vt), vz)), 1, nmul(cq, c_poly(cq, 9, vx, vt), nmul(cq, vy, vz))), 1, nmul(cq, c_poly(cq, 19, vx, vt), c_sq(cq, nmul(cq, vy, vz))))
def c_Asing(cq: Nat, vx: Nat, vt: Nat, vy: Nat) -> Nat:
    return nmul(cq, c_poly(cq, 7, vx, vt), c_sq(cq, c_sq(cq, vy)))
def c_check0(cq: Nat, vy: Nat, vt: Nat, vh: Nat, vr: Nat) -> Nat:
    return c_poly(cq, 0, nlin(cq, 1, c_sideOf(cq, vy, vt), -1, nlin(cq, real(1), 6, -1, c_sideOf(cq, vy, vt))), vt)
def c_check1(cq: Nat, vy: Nat, vt: Nat, vh: Nat, vr: Nat) -> Nat:
    return c_poly(cq, 1, nlin(cq, 1, c_sideOf(cq, vy, vt), -1, nlin(cq, real(1), 6, -1, c_sideOf(cq, vy, vt))), vt)
def c_check2(cq: Nat, vy: Nat, vt: Nat, vh: Nat, vr: Nat) -> Nat:
    return c_poly(cq, 7, nlin(cq, 1, c_sideOf(cq, vy, vt), -1, nlin(cq, real(1), 6, -1, c_sideOf(cq, vy, vt))), vt)
def c_check3(cq: Nat, vy: Nat, vt: Nat, vh: Nat, vr: Nat) -> Nat:
    vA = c_sq(cq, vy)
    vD = c_sq(cq, nlin(cq, real(1), 6, -1, vy))
    vG = nmul(cq, nmul(cq, vy, nlin(cq, real(1), 6, -1, vy)), nlin(cq, real(2), vt, -real(1), 6))
    return nlin(cq, kmax(), 6, -1, nmul(cq, nlin(cq, 1, nlin(cq, 1, vA, 1, vD), -1, vG), c_kraw(cq, vA, vD, vG, nmul(cq, nmul(cq, vy, nlin(cq, real(1), 6, -1, vy)), nsqrt(cq, nlin(cq, real(1), 6, -1, c_sq(cq, nlin(cq, real(2), vt, -real(1), 6))))))))
def c_check4(cq: Nat, vy: Nat, vt: Nat, vh: Nat, vv: Nat) -> Nat:
    vp = c_sideOf(cq, vy, vt)
    vq = nlin(cq, real(1), 6, -1, vp)
    vc = c_corr(cq, vt, vh, nlin(cq, real(1), 6, -1, vh))
    vd = c_corr(cq, vt, nlin(cq, real(1), 6, -1, vh), vh)
    vz = nlin(cq, real(1), 6, -1, c_sq(cq, vv))
    return nlin(cq, 1, nlin(cq, 1, nmul(cq, vc, nlin(cq, 1, c_Areg(cq, nlin(cq, 1, vp, -1, vq), vt, nmul(cq, vz, c_sq(cq, vc)), nmul(cq, vz, c_sq(cq, vd))), 1, nmul(cq, c_Asing(cq, nlin(cq, 1, vp, -1, vq), vt, nmul(cq, vz, c_sq(cq, vc))), ninv(cq, nlin(cq, 1.001953125, 6, -1, nmul(cq, vz, c_sq(cq, vc))))))), 1, nmul(cq, vd, nlin(cq, 1, c_Areg(cq, nlin(cq, 1, vq, -1, vp), vt, nmul(cq, vz, c_sq(cq, vd)), nmul(cq, vz, c_sq(cq, vc))), 1, nmul(cq, c_Asing(cq, nlin(cq, 1, vq, -1, vp), vt, nmul(cq, vz, c_sq(cq, vd))), ninv(cq, nlin(cq, 1.001953125, 6, -1, nmul(cq, vz, c_sq(cq, vd)))))))), -1, c_Kwith(cq, vp, vq, vt, vc, vd, vz, nmul(cq, c_sinOf(cq, vt), vv)))
def c_check4_1(cq: Nat, vy: Nat, vt: Nat, vh: Nat, vv: Nat) -> Nat:
    vp = c_sideOf(cq, vy, vt)
    vq = nlin(cq, real(1), 6, -1, vp)
    vc = c_corr(cq, vt, vh, nlin(cq, real(1), 6, -1, vh))
    vd = c_corr(cq, vt, nlin(cq, real(1), 6, -1, vh), vh)
    vz = nlin(cq, real(1), 6, -1, c_sq(cq, vv))
    vS = nlin(cq, 1, nlin(cq, 1, nmul(cq, c_sq(cq, vp), nlin(cq, real(1), 6, -1, nmul(cq, vz, c_sq(cq, vc)))), 1, nmul(cq, c_sq(cq, vq), nlin(cq, real(1), 6, -1, nmul(cq, vz, c_sq(cq, vd))))), -1, nmul(cq, nmul(cq, vp, vq), nlin(cq, 1, c_cosOf(cq, vt), -1, nmul(cq, vz, nmul(cq, vc, vd)))))
    return nlin(cq, 1, nlin(cq, 1, nmul(cq, vS, nlin(cq, 1, nlin(cq, 1, nmul(cq, vc, c_Areg(cq, nlin(cq, 1, vp, -1, vq), vt, nmul(cq, vz, c_sq(cq, vc)), nmul(cq, vz, c_sq(cq, vd)))), 1, nmul(cq, vd, c_Areg(cq, nlin(cq, 1, vq, -1, vp), vt, nmul(cq, vz, c_sq(cq, vd)), nmul(cq, vz, c_sq(cq, vc))))), 1, c_Kreg(cq, vp, vq, vt, vc, vd, vz))), 0.75, nlin(cq, 1, nmul(cq, nmul(cq, c_sq(cq, vp), vc), c_Asing(cq, nlin(cq, 1, vp, -1, vq), vt, nmul(cq, vz, c_sq(cq, vc)))), 1, nmul(cq, nmul(cq, c_sq(cq, vq), vd), c_Asing(cq, nlin(cq, 1, vq, -1, vp), vt, nmul(cq, vz, c_sq(cq, vd)))))), -kmax(), nlin(cq, 1, nmul(cq, vp, vc), 1, nmul(cq, vq, vd)))
def c_outside(cq: Nat, vt: Nat, vh: Nat, vz: Nat) -> Nat:
    return nlin(cq, 1, nlin(cq, 1, nmul(cq, vz, nmul(cq, c_corr(cq, vt, vh, nlin(cq, real(1), 6, -1, vh)), c_corr(cq, vt, nlin(cq, real(1), 6, -1, vh), vh))), -1, c_cosOf(cq, vt)), -0.00000095367431640625, 6)
def c_check4_2(cq: Nat, vy: Nat, vt: Nat, vh: Nat, vv: Nat) -> Nat:
    return c_outside(cq, vt, vh, nlin(cq, real(1), 6, -1, c_sq(cq, vv)))
def c_check5(cq: Nat, vy: Nat, vt: Nat, vu: Nat, vr: Nat) -> Nat:
    vp = c_sideOf(cq, vy, vt)
    vq = nlin(cq, real(1), 6, -1, vp)
    return nlin(cq, 1, nlin(cq, 1, nmul(cq, vp, c_polyc(cq, 9, 10, nlin(cq, 1, vp, -1, vq), vt, vu)), 0.00000095367431640625, 6), -1, nmul(cq, c_sq(cq, vu), c_Kwith(cq, vp, vq, vt, nlin(cq, real(1), 6, 0, 6), c_cosOf(cq, vt), nlin(cq, real(1), 6, -1, c_sq(cq, vu)), nmul(cq, c_sinOf(cq, vt), vu))))
def c_check5_1(cq: Nat, vy: Nat, vt: Nat, vu: Nat, vr: Nat) -> Nat:
    vp = c_sideOf(cq, vy, vt)
    vq = nlin(cq, real(1), 6, -1, vp)
    return nlin(cq, 1, nlin(cq, 1, nmul(cq, vp, c_polyc(cq, 9, 10, nlin(cq, 1, vp, -1, vq), vt, vu)), 1, nmul(cq, c_sq(cq, vu), c_Kreg(cq, vp, vq, vt, nlin(cq, real(1), 6, 0, 6), c_cosOf(cq, vt), nlin(cq, real(1), 6, -1, c_sq(cq, vu))))), -1, nmul(cq, nlin(cq, kmax(), nlin(cq, 1, vp, 1, nmul(cq, vq, c_cosOf(cq, vt))), 0, 6), ninv(cq, c_sig(cq, vp, vq, vt))))
def c_check6(cq: Nat, vy: Nat, vt: Nat, vh: Nat, vr: Nat) -> Nat:
    vp = c_sideOf(cq, vy, vt)
    vq = nlin(cq, real(1), 6, -1, vp)
    vc = c_corr(cq, vt, vh, nlin(cq, real(1), 6, -1, vh))
    vd = c_corr(cq, vt, nlin(cq, real(1), 6, -1, vh), vh)
    return nlin(cq, 1, nlin(cq, 1, nmul(cq, c_poly(cq, 1, nlin(cq, 1, vp, -1, vq), vt), nmul(cq, vc, nlin(cq, 1, c_kp(cq, nlin(cq, real(1), 6, -1, nmul(cq, nlin(cq, 0.5, vr, 0, 6), c_sq(cq, vc)))), 0.015625, 6))), 1, nmul(cq, c_poly(cq, 1, nlin(cq, 1, vq, -1, vp), vt), nmul(cq, vd, nlin(cq, 1, c_kp(cq, nlin(cq, real(1), 6, -1, nmul(cq, nlin(cq, 0.5, vr, 0, 6), c_sq(cq, vd)))), 0.015625, 6)))), -1, c_Kwith(cq, vp, vq, vt, vc, vd, nlin(cq, 0.5, vr, 0, 6), nmul(cq, c_sinOf(cq, vt), nsqrt(cq, nlin(cq, real(1), 6, -0.5, vr)))))
def c_check6_1(cq: Nat, vy: Nat, vt: Nat, vh: Nat, vr: Nat) -> Nat:
    return c_outside(cq, vt, vh, vr)
def c_qinv(cq: Nat, vu: Real, vv: Real, vw: Real, vA: Nat, vD: Nat, vG: Nat) -> Nat:
    return ninv(cq, nlin(cq, 1, nlin(cq, (vu + vw), vA, (vv + vw), vD), -(real(2) * vw), vG))
def c_fcoef(cq: Nat, vA: Nat, vD: Nat, vG: Nat) -> Nat:
    return nlin(cq, fb(0), c_qinv(cq, real(1), real(1), real(1), vA, vD, vG), fb(1), nlin(cq, 1, nlin(cq, fq(0), c_qinv(cq, fq(0), fq(1), fq(1), vA, vD, vG), fq(1), c_qinv(cq, fq(1), fq(0), fq(1), vA, vD, vG)), fq(1), c_qinv(cq, fq(1), fq(1), fq(0), vA, vD, vG)))
def c_qmean(cq: Nat, vu: Real, vv: Real, vw: Real, vA: Nat, vD: Nat, vG: Nat, vs: Nat) -> Nat:
    return ninv(cq, nlin(cq, 1, nlin(cq, 1, nlin(cq, (vu + vw), vA, (vv + vw), vD), -(real(2) * vw), vG), real(2), nmul(cq, nsqrt(cq, nlin(cq, (((vu * vv) + (vu * vw)) + (vv * vw)), 6, 0, 6)), vs)))
def c_qsum(cq: Nat, vn: Nat, vA: Nat, vD: Nat, vG: Nat) -> Nat:
    return (nlin(cq, real(0), 6, 0, 6) if (vn == 0) else nlin(cq, 1, c_qsum(cq, (vn - 1), vA, vD, vG), form((vn - 1), 3), c_qinv(cq, form((vn - 1), 0), form((vn - 1), 1), form((vn - 1), 2), vA, vD, vG)))
def c_qmeans(cq: Nat, vn: Nat, vA: Nat, vD: Nat, vG: Nat, vs: Nat) -> Nat:
    return (nlin(cq, real(0), 6, 0, 6) if (vn == 0) else nlin(cq, 1, c_qmeans(cq, (vn - 1), vA, vD, vG, vs), form((vn - 1), 3), c_qmean(cq, form((vn - 1), 0), form((vn - 1), 1), form((vn - 1), 2), vA, vD, vG, vs)))
def c_check7(cq: Nat, vy: Nat, vt: Nat, vh: Nat, vr: Nat) -> Nat:
    vA = c_sq(cq, vy)
    vD = c_sq(cq, nlin(cq, real(1), 6, -1, vy))
    vG = nmul(cq, nmul(cq, vy, nlin(cq, real(1), 6, -1, vy)), nlin(cq, real(2), vt, -real(1), 6))
    return nlin(cq, 1, c_qsum(cq, nform(), vA, vD, vG), -1, nlin(cq, 1, nlin(cq, 1, nmul(cq, c_sq(cq, c_fcoef(cq, vA, vD, vG)), vA), 1, nmul(cq, c_sq(cq, c_fcoef(cq, vD, vA, vG)), vD)), real(2), nmul(cq, nmul(cq, c_fcoef(cq, vA, vD, vG), c_fcoef(cq, vD, vA, vG)), vG)))
def c_aroot(cq: Nat, vn: Nat, vi: Nat, vp: Nat, vS: Nat) -> Nat:
    return nlin(cq, atom(vn, vi), nmul(cq, vp, ninv(cq, nsqrt(cq, vS))), atom(vn, (vi + 1)), 6)
def c_aQ(cq: Nat, vn: Nat, vi: Nat, vp: Nat, vS: Nat) -> Nat:
    return nlin(cq, 1, c_sq(cq, c_aroot(cq, vn, vi, vp, vS)), 1, c_sq(cq, c_aroot(cq, vn, 4, vp, vS)))
def c_aG(cq: Nat, vn: Nat, vp: Nat, vq: Nat, vS: Nat) -> Nat:
    return nmul(cq, c_aroot(cq, vn, 4, vp, vS), c_aroot(cq, vn, 4, vq, vS))
def c_aW(cq: Nat, vn: Nat, vi: Nat, vp: Nat, vq: Nat, vt: Nat) -> Nat:
    return nlin(cq, atom(vn, (6 + vi)), nmul(cq, vp, ninv(cq, c_sig(cq, vp, vq, vt))), atom(vn, (7 + vi)), c_amp(cq, vp, vq, vt))
def c_adet(cq: Nat, vP: Nat, vQ: Nat, vR: Nat, vA: Nat, vD: Nat, vG: Nat) -> Nat:
    return nlin(cq, 1, nlin(cq, 1, nlin(cq, 1, nmul(cq, vP, vA), 1, nmul(cq, vQ, vD)), 1, nlin(cq, real(1), 6, -real(2), nmul(cq, vR, vG))), 1, nmul(cq, nlin(cq, 1, nmul(cq, vP, vQ), -1, c_sq(cq, vR)), nlin(cq, 1, nmul(cq, vA, vD), -1, c_sq(cq, vG))))
def c_katom(cq: Nat, vP: Nat, vQ: Nat, vR: Nat, vv: Nat, vw: Nat, vA: Nat, vD: Nat, vG: Nat) -> Nat:
    return nmul(cq, c_m52(cq, c_adet(cq, vP, vQ, vR, vA, vD, vG)), nlin(cq, 1, nlin(cq, 1, vv, 1, nmul(cq, nlin(cq, 1, nmul(cq, vQ, vv), 1, nmul(cq, vR, vw)), vD)), -1, nmul(cq, nlin(cq, 1, nmul(cq, vR, vv), 1, nmul(cq, vP, vw)), vG)))
def c_kn(cq: Nat, vn: Nat, vi: Nat, vj: Nat, vp: Nat, vq: Nat, vt: Nat, vA: Nat, vD: Nat, vG: Nat, vE: Nat) -> Nat:
    vS = c_sig(cq, vp, vq, vt)
    vP = c_aQ(cq, vn, vi, vp, vS)
    vQ = c_aQ(cq, vn, vj, vq, vS)
    vR = c_aG(cq, vn, vp, vq, vS)
    vv = c_aW(cq, vn, vi, vp, vq, vt)
    vw = c_aW(cq, vn, vj, vq, vp, vt)
    return nmul(cq, c_m52(cq, nlin(cq, 1, nlin(cq, 1, nlin(cq, 1, nmul(cq, vP, vA), 1, nmul(cq, vQ, vD)), 1, nlin(cq, real(1), 6, -real(2), nmul(cq, vR, vG))), 1, nmul(cq, nlin(cq, 1, nmul(cq, vP, vQ), -1, c_sq(cq, vR)), vE))), nlin(cq, 1, nlin(cq, 1, vv, 1, nmul(cq, nlin(cq, 1, nmul(cq, vQ, vv), 1, nmul(cq, vR, vw)), vD)), -1, nmul(cq, nlin(cq, 1, nmul(cq, vR, vv), 1, nmul(cq, vP, vw)), vG)))
def c_ksum(cq: Nat, vn: Nat, vi: Nat, vj: Nat, vp: Nat, vq: Nat, vt: Nat, vA: Nat, vD: Nat, vG: Nat, vE: Nat) -> Nat:
    return (nlin(cq, real(0), 6, 0, 6) if (vn == 0) else nlin(cq, 1, c_ksum(cq, (vn - 1), vi, vj, vp, vq, vt, vA, vD, vG, vE), 1, c_kn(cq, (vn - 1), vi, vj, vp, vq, vt, vA, vD, vG, vE)))
def c_ktest(cq: Nat, vi: Nat, vj: Nat, vp: Nat, vq: Nat, vt: Nat, vA: Nat, vD: Nat, vG: Nat, vE: Nat, vs: Nat) -> Nat:
    return nlin(cq, real(2), c_kd(cq, vp, vq, vt, vA, vD, vG, vs), -real(3), nlin(cq, 1, c_ksum(cq, natom(), vi, vj, vp, vq, vt, vA, vD, vG, vE), -1, c_ksum(cq, natom(), vi, vj, vp, vq, vt, nlin(cq, real(1), 6, 0, 6), nlin(cq, real(1), 6, 0, 6), c_cosOf(cq, vt), c_sq(cq, c_sinOf(cq, vt)))))
def c_mwith(cq: Nat, vp: Nat, vq: Nat, vt: Nat, vx: Nat, vy: Nat, vP: Nat, vQ: Nat, vR: Nat, vv: Nat, vw: Nat) -> Nat:
    va = c_cosOf(cq, vt)
    vs = c_sq(cq, c_sinOf(cq, vt))
    vU = nlin(cq, 1, vP, 1, nmul(cq, va, nlin(cq, 1, nmul(cq, va, vQ), -real(2), vR)))
    vE = nmul(cq, nlin(cq, 1, nmul(cq, vP, vQ), -1, c_sq(cq, vR)), vs)
    vI = ninv(cq, nlin(cq, 1, nlin(cq, 1, nlin(cq, real(1), 6, 1, vU), 1, nmul(cq, vQ, vs)), 1, vE))
    vA = nlin(cq, 1, nlin(cq, real(1), 6, -1, c_sq(cq, vx)), 1, nmul(cq, c_sq(cq, vx), nmul(cq, nlin(cq, real(1), 6, 1, nmul(cq, vQ, vs)), vI)))
    vF = nmul(cq, nmul(cq, vx, vy), nmul(cq, nmul(cq, vs, nlin(cq, 1, vR, -1, nmul(cq, va, vQ))), vI))
    vG = nlin(cq, 1, nmul(cq, va, vA), 1, vF)
    vD = nlin(cq, 1, nmul(cq, va, nlin(cq, 1, vG, 1, vF)), 1, nmul(cq, vs, nlin(cq, 1, nlin(cq, real(1), 6, -1, c_sq(cq, vy)), 1, nmul(cq, c_sq(cq, vy), nmul(cq, nlin(cq, real(1), 6, 1, vU), vI)))))
    vH = nlin(cq, 1, nlin(cq, 1, vI, 1, nmul(cq, nlin(cq, real(1), 6, -1, c_sq(cq, vx)), nmul(cq, vU, vI))), 1, nmul(cq, nlin(cq, real(1), 6, -1, c_sq(cq, vy)), nlin(cq, 1, nmul(cq, nmul(cq, vQ, vs), vI), 1, nmul(cq, nlin(cq, real(1), 6, -1, c_sq(cq, vx)), nmul(cq, vE, vI)))))
    vz = nmul(cq, vx, nlin(cq, 1, vv, 1, nmul(cq, va, vw)))
    return nlin(cq, 1, nmul(cq, c_ktest(cq, 0, 2, vp, vq, vt, vA, vD, vG, nmul(cq, vs, vH), nmul(cq, c_sinOf(cq, vt), nsqrt(cq, vH))), vz), 1, nmul(cq, c_ktest(cq, 2, 0, vq, vp, vt, vD, vA, vG, nmul(cq, vs, vH), nmul(cq, c_sinOf(cq, vt), nsqrt(cq, vH))), nlin(cq, 1, nmul(cq, va, vz), 1, nmul(cq, vy, nmul(cq, vs, vw)))))
def c_mterm(cq: Nat, vn: Nat, vp: Nat, vq: Nat, vt: Nat, vx: Nat, vy: Nat) -> Nat:
    vS = c_sig(cq, vp, vq, vt)
    return c_mwith(cq, vp, vq, vt, vx, vy, c_aQ(cq, vn, 0, vp, vS), c_aQ(cq, vn, 2, vq, vS), c_aG(cq, vn, vp, vq, vS), c_kn(cq, vn, 0, 2, vp, vq, vt, nlin(cq, real(1), 6, 0, 6), nlin(cq, real(1), 6, 0, 6), c_cosOf(cq, vt), c_sq(cq, c_sinOf(cq, vt))), c_kn(cq, vn, 2, 0, vq, vp, vt, nlin(cq, real(1), 6, 0, 6), nlin(cq, real(1), 6, 0, 6), c_cosOf(cq, vt), c_sq(cq, c_sinOf(cq, vt))))
def c_msum(cq: Nat, vn: Nat, vp: Nat, vq: Nat, vt: Nat, vx: Nat, vy: Nat) -> Nat:
    return (nlin(cq, real(0), 6, 0, 6) if (vn == 0) else nlin(cq, 1, c_msum(cq, (vn - 1), vp, vq, vt, vx, vy), 1, c_mterm(cq, (vn - 1), vp, vq, vt, vx, vy)))
def c_known(cq: Nat, vp: Nat, vq: Nat, vt: Nat) -> Nat:
    va = c_cosOf(cq, vt)
    return nlin(cq, 1, nmul(cq, nmul(cq, c_kzero(cq, vp, vq, vt), nlin(cq, 1, c_kzero(cq, vp, vq, vt), 1, nmul(cq, va, c_kzero(cq, vq, vp, vt)))), ninv(cq, nlin(cq, real(3), 6, 0, 6))), 1, nmul(cq, c_amp(cq, vp, vq, vt), nlin(cq, 1, nlin(cq, real(2), c_Kedge(cq, vp, vq, vt), 1, nmul(cq, c_amp(cq, vp, vq, vt), c_ppr(cq, nlin(cq, real(1), 6, 0, 6)))), 1, nmul(cq, c_amp(cq, vq, vp, vt), nmul(cq, va, c_ppr(cq, va))))))
def c_check8(cq: Nat, vy: Nat, vt: Nat, vh: Nat, vr: Nat) -> Nat:
    vp = c_sideOf(cq, vy, vt)
    vq = nlin(cq, real(1), 6, -1, vp)
    return nlin(cq, 1, nlin(cq, 1, nlin(cq, 1, c_poly(cq, 8, nlin(cq, 1, vp, -1, vq), vt), -1, c_qmeans(cq, nform(), c_sq(cq, vp), c_sq(cq, vq), nmul(cq, nmul(cq, vp, vq), c_cosOf(cq, vt)), nmul(cq, nmul(cq, vp, vq), c_sinOf(cq, vt)))), 1, nlin(cq, 1, c_known(cq, vp, vq, vt), 1, c_known(cq, vq, vp, vt))), 1, c_msum(cq, natom(), vp, vq, vt, nlin(cq, real(1), 6, 0, 6), nlin(cq, real(1), 6, 0, 6)))
def c_check9(cq: Nat, vy: Nat, vt: Nat, vc: Nat, vr: Nat) -> Nat:
    vp = c_sideOf(cq, vy, vt)
    vq = nlin(cq, real(1), 6, -1, vp)
    return nlin(cq, 1, nlin(cq, 1, c_polyc(cq, 7, 20, nlin(cq, 1, vp, -1, vq), vt, vc), -1, c_poly(cq, 8, nlin(cq, 1, vp, -1, vq), vt)), -1, c_msum(cq, natom(), vp, vq, vt, nlin(cq, real(1), 6, 0, 6), vc))
def c_check10(cq: Nat, vy: Nat, vt: Nat, vc: Nat, vr: Nat) -> Nat:
    vp = c_sideOf(cq, vy, vt)
    vq = nlin(cq, real(1), 6, -1, vp)
    return nlin(cq, 1, nlin(cq, 1, c_polyc(cq, 7, 30, nlin(cq, 1, vp, -1, vq), vt, c_sq(cq, vc)), -1, c_poly(cq, 8, nlin(cq, 1, vp, -1, vq), vt)), -1, c_msum(cq, natom(), vp, vq, vt, vc, vc))
def c_Dpoly(cq: Nat, vf: Nat, vx: Nat, vt: Nat, vc: Nat, vd: Nat) -> Nat:
    return nlin(cq, 1, c_polyc(cq, 5, vf, vx, vt, vc), 1, nmul(cq, nlin(cq, real(2), vd, -real(1), 6), nlin(cq, 1, c_polyc(cq, 4, (vf + 5), vx, vt, vc), 1, nmul(cq, nlin(cq, real(2), vd, -real(1), 6), nlin(cq, 1, c_polyc(cq, 3, (vf + 9), vx, vt, vc), 1, nmul(cq, nlin(cq, real(2), vd, -real(1), 6), nlin(cq, 1, c_polyc(cq, 2, (vf + 12), vx, vt, vc), 1, nmul(cq, nlin(cq, real(2), vd, -real(1), 6), c_poly(cq, (vf + 14), vx, vt)))))))))
def c_check11(cq: Nat, vy: Nat, vt: Nat, vc: Nat, vr: Nat) -> Nat:
    vx = nlin(cq, 1, c_sideOf(cq, vy, vt), -1, nlin(cq, real(1), 6, -1, c_sideOf(cq, vy, vt)))
    return nlin(cq, 1, c_Dpoly(cq, 100, vx, vt, c_cosOf(cq, vr), nlin(cq, 1, nmul(cq, c_cosOf(cq, vt), c_cosOf(cq, vr)), 1, nmul(cq, vc, nmul(cq, c_sinOf(cq, vt), c_sinOf(cq, vr))))), -1, c_polyc(cq, 7, 20, vx, vt, vc))
def c_check11_1(cq: Nat, vy: Nat, vt: Nat, vc: Nat, vr: Nat) -> Nat:
    return nlin(cq, 1, nlin(cq, 1, nmul(cq, vc, nmul(cq, c_cosOf(cq, vr), c_sinOf(cq, vt))), -1, nmul(cq, c_cosOf(cq, vt), c_sinOf(cq, vr))), -0.00000095367431640625, 6)
def c_check12(cq: Nat, vy: Nat, vt: Nat, vz: Nat, vw: Nat) -> Nat:
    vx = nlin(cq, 1, c_sideOf(cq, vy, vt), -1, nlin(cq, real(1), 6, -1, c_sideOf(cq, vy, vt)))
    return nlin(cq, 1, nlin(cq, 1, c_polyc(cq, 6, 50, vx, vt, vz), 1, c_polyc(cq, 6, 50, vx, vt, vw)), -1, c_polyc(cq, 7, 30, vx, vt, nlin(cq, real(1), 6, -1, nmul(cq, nmul(cq, nlin(cq, real(1), 6, -1, vz), nlin(cq, real(1), 6, -1, vw)), ninv(cq, nlin(cq, real(1), 6, -0.96875, nmul(cq, vz, vw)))))))
def c_Dsym(cq: Nat, vp: Nat, vq: Nat, vt: Nat, vc: Nat, vd: Nat) -> Nat:
    vx = nlin(cq, real(1), 6, -real(4), nmul(cq, vp, vq))
    vs = nlin(cq, 1, nlin(cq, 1, vc, 1, vd), -real(1), 6)
    va = nlin(cq, 1, nlin(cq, 1, nmul(cq, vp, vc), 1, nmul(cq, vq, vd)), -1, nlin(cq, 1, nmul(cq, vp, vd), 1, nmul(cq, vq, vc)))
    vb = nlin(cq, 1, nlin(cq, 1, c_sq(cq, vc), 1, c_sq(cq, vd)), -real(2), nmul(cq, vc, vd))
    vplain = nlin(cq, 1, nlin(cq, 1, nlin(cq, 1, c_poly(cq, 115, vx, vt), 1, nmul(cq, c_poly(cq, 116, vx, vt), vs)), 1, nlin(cq, 1, nmul(cq, c_poly(cq, 117, vx, vt), c_sq(cq, vs)), 1, nmul(cq, c_poly(cq, 118, vx, vt), nmul(cq, vs, c_sq(cq, vs))))), 1, nlin(cq, 1, nmul(cq, c_poly(cq, 119, vx, vt), c_sq(cq, c_sq(cq, vs))), 1, nmul(cq, c_poly(cq, 129, vx, vt), c_sq(cq, nmul(cq, vs, c_sq(cq, vs))))))
    vodd = nlin(cq, 1, nlin(cq, 1, c_poly(cq, 120, vx, vt), 1, nmul(cq, c_poly(cq, 121, vx, vt), vs)), 1, nlin(cq, 1, nmul(cq, c_poly(cq, 122, vx, vt), c_sq(cq, vs)), 1, nmul(cq, c_poly(cq, 123, vx, vt), vb)))
    veven = nlin(cq, 1, nlin(cq, 1, nlin(cq, 1, c_poly(cq, 124, vx, vt), 1, nmul(cq, c_poly(cq, 125, vx, vt), vs)), 1, nlin(cq, 1, nmul(cq, c_poly(cq, 126, vx, vt), c_sq(cq, vs)), 1, nmul(cq, c_poly(cq, 127, vx, vt), vb))), 1, nmul(cq, c_poly(cq, 128, vx, vt), nmul(cq, vs, c_sq(cq, vs))))
    return nlin(cq, 1, vplain, 1, nlin(cq, 1, nmul(cq, va, vodd), 1, nmul(cq, vb, veven)))
def c_check13(cq: Nat, vy: Nat, vt: Nat, vh: Nat, vr: Nat) -> Nat:
    vp = c_sideOf(cq, vy, vt)
    vq = nlin(cq, real(1), 6, -1, vp)
    vc = nmul(cq, vr, c_corr(cq, vt, vh, nlin(cq, real(1), 6, -1, vh)))
    vd = nmul(cq, vr, c_corr(cq, vt, nlin(cq, real(1), 6, -1, vh), vh))
    return nlin(cq, 1, nlin(cq, 1, c_Dsym(cq, vp, vq, vt, vc, vd), -1, nlin(cq, 1, c_Dpoly(cq, 100, nlin(cq, 1, vp, -1, vq), vt, vc, vd), 1, c_Dpoly(cq, 100, nlin(cq, 1, vq, -1, vp), vt, vd, vc))), -(nn() - real(4)), c_polyc(cq, 6, 50, nlin(cq, 1, vp, -1, vq), vt, c_sq(cq, vr)))
def c_check13_1(cq: Nat, vy: Nat, vt: Nat, vh: Nat, vr: Nat) -> Nat:
    return c_outside(cq, vt, vh, c_sq(cq, vr))
def c_gker(cq: Nat, vn: Nat, vv: Nat, vw: Nat) -> Nat:
    return (nlin(cq, real(0), 6, 0, 6) if (vn == 0) else nlin(cq, 1, c_gker(cq, (vn - 1), vv, vw), 1, nmul(cq, c_poly(cq, (70 + (vn - 1)), nlin(cq, real(0), 6, 0, 6), vv), c_poly(cq, (80 + (vn - 1)), nlin(cq, real(0), 6, 0, 6), vw))))
def c_gside(cq: Nat, vv: Nat, vs: Nat, vz: Nat) -> Nat:
    return nlin(cq, 1, nmul(cq, c_poly(cq, 66, nlin(cq, real(2), vs, -real(1), 6), vv), nlin(cq, 1, nlin(cq, 1, c_sq(cq, vs), (nn() - real(3)), nlin(cq, 1, c_sq(cq, vz), -1, c_sq(cq, nmul(cq, vv, vs)))), -real(1), 6)), -1, c_poly(cq, 67, nlin(cq, real(0), 6, 0, 6), vv))
def c_check14(cq: Nat, vt: Nat, vx: Nat, vv: Nat, vr: Nat) -> Nat:
    return nlin(cq, 1, nlin(cq, 1, nlin(cq, 1, nmul(cq, c_sq(cq, nmul(cq, vx, vt)), c_poly(cq, 65, nlin(cq, real(0), 6, 0, 6), c_sq(cq, nmul(cq, vv, nmul(cq, vx, vt))))), 1, c_gside(cq, vv, nmul(cq, vx, vt), vt)), 1, nmul(cq, c_sq(cq, vx), c_gside(cq, nmul(cq, vv, vx), vt, nmul(cq, vx, vt)))), -1, nmul(cq, nlin(cq, 0.5, vx, 0, 6), nlin(cq, 1, c_gker(cq, 6, vv, nmul(cq, vv, vx)), 1, c_gker(cq, 6, nmul(cq, vv, vx), vv))))
def c_check15(cq: Nat, vy: Nat, vw: Nat, vh: Nat, vr: Nat) -> Nat:
    vD = nmul(cq, nlin(cq, real(1), 6, (nn() - real(1)), vy), ninv(cq, nlin(cq, nn(), nlin(cq, real(2), 6, (nn() - real(2)), vw), 0, 6)))
    vR = nmul(cq, vw, vD)
    return nlin(cq, 1, nmul(cq, vD, nlin(cq, 1, nlin(cq, 1, nlin(cq, 1, nlin(cq, 1, nlin(cq, gc(0), 6, gc(1), vR), gc(2), vD), gc(3), c_sq(cq, vR)), gc(4), nmul(cq, vR, vD)), gc(5), c_sq(cq, vD))), -((nn() - real(2)) * (nn() - real(3))), c_poly(cq, 65, nlin(cq, real(0), 6, 0, 6), vw))
def c_hup(cq: Nat, vt: Nat) -> Nat:
    return nmul(cq, nmul(cq, c_sq(cq, nlin(cq, real(1), 6, 1, c_sq(cq, vt))), nlin(cq, real(35), 6, real(16), c_sq(cq, vt))), ninv(cq, nlin(cq, 1, nlin(cq, real(105), 6, real(90), c_sq(cq, vt)), real(9), c_sq(cq, c_sq(cq, vt)))))
def c_kone(cq: Nat, vp: Nat, vq: Nat, vt: Nat) -> Nat:
    return c_kraw(cq, c_sq(cq, vp), c_sq(cq, vq), nmul(cq, nmul(cq, vp, vq), c_cosOf(cq, vt)), nmul(cq, nmul(cq, vp, vq), c_sinOf(cq, vt)))
def c_check16(cq: Nat, vy: Nat, vt: Nat, vh: Nat, vr: Nat) -> Nat:
    return c_kone(cq, c_sideOf(cq, vy, vt), nlin(cq, real(1), 6, -1, c_sideOf(cq, vy, vt)), vt)
def c_check17(cq: Nat, vy: Nat, vt: Nat, vh: Nat, vr: Nat) -> Nat:
    vp = c_sideOf(cq, vy, vt)
    vq = nlin(cq, real(1), 6, -1, vp)
    vS = ninv(cq, nsqrt(cq, c_sig(cq, vp, vq, vt)))
    return nlin(cq, 1, nmul(cq, c_sq(cq, vS), c_poly(cq, 40, nlin(cq, real(2), nmul(cq, nmul(cq, vq, vS), nmul(cq, nsqrt(cq, nlin(cq, 1, c_sq(cq, nlin(cq, 1, vp, -1, vq)), real(2), nmul(cq, nmul(cq, vp, vq), nmul(cq, c_sq(cq, nlin(cq, real(1), 6, -1, vt)), ninv(cq, nlin(cq, real(1), 6, 1, c_sq(cq, vt))))))), vS)), -real(1), 6), nmul(cq, vp, vS))), -1, c_kone(cq, vp, vq, vt))
def c_check18(cq: Nat, vy: Nat, vt: Nat, vh: Nat, vr: Nat) -> Nat:
    vp = c_sideOf(cq, vy, vt)
    vq = nlin(cq, real(1), 6, -1, vp)
    return nlin(cq, 1, c_poly(cq, 41, nlin(cq, 1, vp, -1, vq), vt), -1, nlin(cq, 1, nmul(cq, c_ppr(cq, nlin(cq, real(1), 6, 0, 6)), c_amp(cq, vp, vq, vt)), real(2), c_Kedge(cq, vp, vq, vt)))
def c_check19(cq: Nat, vy: Nat, vt: Nat, vh: Nat, vr: Nat) -> Nat:
    return nlin(cq, 1, c_poly(cq, 42, nlin(cq, real(0), 6, 0, 6), vt), -1, c_hup(cq, vt))
def c_check20(cq: Nat, vy: Nat, vt: Nat, vh: Nat, vr: Nat) -> Nat:
    return nlin(cq, 1, c_poly(cq, 43, nlin(cq, real(0), 6, 0, 6), vt), -1, nmul(cq, c_cosOf(cq, vt), nlin(cq, 1, c_ppr(cq, c_cosOf(cq, vt)), 0.015625, 6)))
def c_check21(cq: Nat, vy: Nat, vt: Nat, vh: Nat, vr: Nat) -> Nat:
    return nlin(cq, 1, c_poly(cq, 44, nlin(cq, real(0), 6, 0, 6), vt), -1, nmul(cq, c_sq(cq, c_cosOf(cq, vt)), ninv(cq, nlin(cq, real(2), 6, -1, c_sq(cq, c_cosOf(cq, vt))))))
def c_alone(cq: Nat, vp: Nat, vq: Nat, vt: Nat) -> Nat:
    vown = nlin(cq, 1, c_kone(cq, vp, vq, vt), -(real(2) * pa()), nlin(cq, 1, nlin(cq, 1, nmul(cq, c_kone(cq, vp, vq, vt), ninv(cq, nlin(cq, real(3), 6, 0, 6))), 1, c_poly(cq, 0, nlin(cq, 1, vp, -1, vq), vt)), 1, c_polyi(cq, 9, 10, nlin(cq, 1, vp, -1, vq), vt)))
    return nlin(cq, 1, vown, -pb(), nlin(cq, 0.5, c_polyc(cq, 7, 20, nlin(cq, 1, vp, -1, vq), vt, nlin(cq, real(1), 6, 0, 6)), 1, nmul(cq, c_poly(cq, 43, nlin(cq, real(0), 6, 0, 6), vt), nmul(cq, c_amp(cq, vp, vq, vt), c_amp(cq, vq, vp, vt)))))
def c_check22(cq: Nat, vy: Nat, vt: Nat, vh: Nat, vr: Nat) -> Nat:
    return nlin(cq, 1, c_alone(cq, c_sideOf(cq, vy, vt), nlin(cq, real(1), 6, -1, c_sideOf(cq, vy, vt)), vt), -1, c_poly(cq, 45, nlin(cq, 1, c_sideOf(cq, vy, vt), -1, nlin(cq, real(1), 6, -1, c_sideOf(cq, vy, vt))), vt))
def c_kbar(cq: Nat, vS: Nat, vu: Nat, vv: Nat, vw: Nat) -> Nat:
    return nmul(cq, nmul(cq, vS, vu), c_poly(cq, 40, nlin(cq, real(2), nmul(cq, vv, vw), -real(1), 6), vu))
def c_square(cq: Nat, vn: Nat, vS: Nat, vu: Nat, vv: Nat, vw: Nat, vZ: Nat, vx: Nat, vy: Nat, vz: Nat) -> Nat:
    return (nlin(cq, real(0), 6, 0, 6) if (vn == 0) else nlin(cq, 1, nlin(cq, 1, c_square(cq, (vn - 1), vS, vu, vv, vw, vZ, vx, vy, vz), 1, nmul(cq, c_poly(cq, (90 + (vn - 1)), nlin(cq, real(2), nmul(cq, vv, vw), -real(1), 6), vu), c_poly(cq, (90 + (vn - 1)), nlin(cq, real(2), nmul(cq, vy, vz), -real(1), 6), vx))), 1, nmul(cq, nmul(cq, nlin(cq, 1, vv, -1, vw), c_poly(cq, (95 + (vn - 1)), nlin(cq, real(2), nmul(cq, vv, vw), -real(1), 6), vu)), nmul(cq, nlin(cq, 1, vy, -1, vz), c_poly(cq, (95 + (vn - 1)), nlin(cq, real(2), nmul(cq, vy, vz), -real(1), 6), vx)))))
def c_oneT(cq: Nat, vI: Nat, vp: Nat, vq: Nat, vt: Nat, vS: Nat, vu: Nat, vv: Nat, vw: Nat, vc: Nat, ve: Nat) -> Nat:
    vy = ninv(cq, nlin(cq, 1, vp, 0.125, 6))
    vk = c_kbar(cq, vS, vu, vv, vw)
    return nlin(cq, 1, nlin(cq, 1, nlin(cq, 1, nmul(cq, c_sq(cq, vI), nlin(cq, plam(), nmul(cq, c_sq(cq, vy), nlin(cq, 1, nlin(cq, real(1), 6, 0.25, vy), 1, nmul(cq, c_sq(cq, vy), nlin(cq, 1, nlin(cq, 0.046875, 6, 0.0078125, vy), 0.001220703125, c_sq(cq, vy))))), pb(), c_poly(cq, 45, nlin(cq, 1, vp, -1, vq), vt))), -pa(), nlin(cq, pa(), nmul(cq, c_poly(cq, 42, nlin(cq, real(0), 6, 0, 6), vt), ve), 0, 6)), 1, nmul(cq, nlin(cq, pb(), nlin(cq, pb(), nlin(cq, pmu(), nlin(cq, pmu(), nmul(cq, vk, nlin(cq, 1, nmul(cq, vc, c_kbar(cq, vS, vv, vu, vw)), -0.5, vk)), 0, 6), 0, 6), 0, 6), 0, 6), ninv(cq, nlin(cq, real(3), 6, 0, 6)))), (real(2) * (nn() - real(3))), nmul(cq, c_sq(cq, vS), c_poly(cq, 67, nlin(cq, real(0), 6, 0, 6), vu)))
def c_bothT(cq: Nat, vI: Nat, vp: Nat, vq: Nat, vt: Nat, vS: Nat, vu: Nat, vv: Nat, vw: Nat, vJ: Nat, vP: Nat, vQ: Nat, vT: Nat, vZ: Nat, vx: Nat, vy: Nat, vz: Nat, vc: Nat, vg: Nat) -> Nat:
    vfirst = nlin(cq, (real(2) * pa()), vg, pb(), nlin(cq, (0.5 * nn()), c_kbar(cq, vZ, vx, vy, vz), pmu(), nlin(cq, real(2), nmul(cq, vc, c_kbar(cq, vZ, vy, vx, vz)), -1, c_kbar(cq, vZ, vx, vy, vz))))
    vthird = nlin(cq, (real(2) * pa()), nmul(cq, vg, c_poly(cq, 44, nlin(cq, real(0), 6, 0, 6), vT)), pb(), nmul(cq, vJ, c_poly(cq, 41, nlin(cq, 1, vP, -1, vQ), vT)))
    return nlin(cq, (real(0) - pb()), nlin(cq, 1, nmul(cq, nmul(cq, c_kbar(cq, vS, vu, vv, vw), vfirst), ninv(cq, nlin(cq, real(3), 6, 0, 6))), 1, nmul(cq, nmul(cq, vI, c_amp(cq, vp, vq, vt)), vthird)), -1, nmul(cq, nmul(cq, vS, vZ), c_square(cq, 3, vS, vu, vv, vw, vZ, vx, vy, vz)))
def c_Aint(cq: Nat, vx: Nat, vt: Nat, vy: Nat, vz: Nat, vh: Nat) -> Nat:
    return nmul(cq, nlin(cq, 1, nlin(cq, 1, nlin(cq, 1, nlin(cq, 1, nlin(cq, 1, nlin(cq, 1, nlin(cq, real(1155), c_poly(cq, 2, vx, vt), 1, nmul(cq, c_poly(cq, 3, vx, vt), nlin(cq, real(462), vy, 0, 6))), 1, nmul(cq, c_poly(cq, 4, vx, vt), nlin(cq, real(264), c_sq(cq, vy), 0, 6))), 1, nmul(cq, c_poly(cq, 5, vx, vt), nlin(cq, real(128), c_sq(cq, c_sq(cq, vy)), 0, 6))), 1, nmul(cq, c_poly(cq, 6, vx, vt), nlin(cq, real(462), vz, 0, 6))), 1, nmul(cq, c_poly(cq, 9, vx, vt), nlin(cq, real(264), nmul(cq, vy, vz), 0, 6))), 1, nmul(cq, c_poly(cq, 19, vx, vt), nlin(cq, real(128), c_sq(cq, nmul(cq, vy, vz)), 0, 6))), 1, nmul(cq, c_poly(cq, 7, vx, vt), nlin(cq, 1, nlin(cq, 1, nlin(cq, 1, nlin(cq, real(3465), vh, -real(1155), 6), -real(462), vy), -real(264), c_sq(cq, vy)), -real(176), nmul(cq, vy, c_sq(cq, vy))))), ninv(cq, nlin(cq, real(3465), 6, 0, 6)))
def c_twoT(cq: Nat, vI: Nat, vp: Nat, vq: Nat, vt: Nat, vS: Nat, vu: Nat, vJ: Nat, vP: Nat, vQ: Nat, vT: Nat, vZ: Nat, vx: Nat, vc: Nat, vg: Nat, vd: Nat) -> Nat:
    vU = nmul(cq, vI, nlin(cq, 1, c_amp(cq, vp, vq, vt), 1, c_poly(cq, 1, nlin(cq, 1, vp, -1, vq), vt)))
    vrest = nmul(cq, c_sq(cq, vI), c_Dsym(cq, vp, vq, vt, vc, vd))
    return nlin(cq, 1, nmul(cq, nmul(cq, vS, vZ), c_gker(cq, 6, vu, vx)), -pb(), nlin(cq, (real(2) * pa()), nmul(cq, nmul(cq, vI, vg), c_Aint(cq, nlin(cq, 1, vp, -1, vq), vt, c_sq(cq, vc), c_sq(cq, vd), c_poly(cq, 42, nlin(cq, real(0), 6, 0, 6), vT))), pb(), nlin(cq, 0.5, vrest, 1, nmul(cq, nmul(cq, c_poly(cq, 43, nlin(cq, real(0), 6, 0, 6), vT), vU), nlin(cq, real(2), nmul(cq, vJ, c_amp(cq, vQ, vP, vT)), (nn() - real(3)), vU)))))
def c_fside(cq: Nat, vi: Nat, vl: Nat, vA: Nat, vB: Nat) -> Nat:
    return (nsqrt(cq, vB) if (vi == 0) else (nsqrt(cq, vA) if (vi == 1) else vl))
def c_fcos(cq: Nat, vi: Nat, vl: Nat, vv: Nat, vA: Nat, vB: Nat) -> Nat:
    return (nmul(cq, nmul(cq, vv, vl), ninv(cq, nsqrt(cq, vA))) if (vi == 0) else (nmul(cq, nmul(cq, nlin(cq, real(1), 6, -1, vv), vl), ninv(cq, nsqrt(cq, vB))) if (vi == 1) else nmul(cq, nlin(cq, 1, vA, -1, nmul(cq, vv, c_sq(cq, vl))), ninv(cq, nmul(cq, nsqrt(cq, vA), nsqrt(cq, vB))))))
def c_fe(cq: Nat, vi: Nat, vl: Nat, vv: Nat, vA: Nat, vB: Nat) -> Nat:
    return (nmul(cq, vv, ninv(cq, vA)) if (vi == 0) else (nmul(cq, nlin(cq, real(1), 6, -1, vv), ninv(cq, vB)) if (vi == 1) else nlin(cq, 1, nlin(cq, 1, nmul(cq, nlin(cq, real(1), 6, -1, vv), ninv(cq, vB)), 1, nmul(cq, vv, ninv(cq, vA))), -real(2), nmul(cq, nmul(cq, nmul(cq, nmul(cq, vv, nlin(cq, real(1), 6, -1, vv)), c_sq(cq, vl)), ninv(cq, vA)), ninv(cq, vB)))))
def c_fg(cq: Nat, vi: Nat, vj: Nat, vl: Nat, vv: Nat, vA: Nat, vB: Nat) -> Nat:
    return nmul(cq, c_fe(cq, vi, vl, vv, vA, vB), c_fside(cq, ((3 - vi) - vj), vl, vA, vB))
def c_ftau(cq: Nat, vi: Nat, vl: Nat, vv: Nat, vA: Nat, vB: Nat) -> Nat:
    vh = nsqrt(cq, nlin(cq, 1, vA, -1, c_sq(cq, nmul(cq, vv, vl))))
    return (nmul(cq, nmul(cq, vv, vl), ninv(cq, nlin(cq, 1, nsqrt(cq, vA), 1, vh))) if (vi == 0) else (nmul(cq, nmul(cq, nlin(cq, real(1), 6, -1, vv), vl), ninv(cq, nlin(cq, 1, nsqrt(cq, vB), 1, vh))) if (vi == 1) else nmul(cq, nlin(cq, 1, vA, -1, nmul(cq, vv, c_sq(cq, vl))), ninv(cq, nlin(cq, 1, nmul(cq, nsqrt(cq, vA), nsqrt(cq, vB)), 1, nmul(cq, vh, vl))))))
def c_face(cq: Nat, vr: Nat, vi: Nat, vj: Nat, vf: Nat, vl: Nat, vv: Nat, vA: Nat, vB: Nat) -> Nat:
    vI = ninv(cq, nlin(cq, 1, c_fside(cq, ((3 - vi) - vj), vl, vA, vB), 1, c_fside(cq, vj, vl, vA, vB)))
    vS = ninv(cq, nsqrt(cq, nlin(cq, 0.5, nlin(cq, 1, nlin(cq, 1, c_sq(cq, vl), 1, vA), 1, vB), 0, 6)))
    return (nmul(cq, vf, vI) if (vr == 0) else (nmul(cq, c_fside(cq, ((3 - vi) - vj), vl, vA, vB), vI) if (vr == 1) else (nmul(cq, c_fside(cq, vj, vl, vA, vB), vI) if (vr == 2) else (c_ftau(cq, vi, vl, vv, vA, vB) if (vr == 3) else (nmul(cq, vf, vS) if (vr == 4) else (nmul(cq, c_fside(cq, ((3 - vi) - vj), vl, vA, vB), vS) if (vr == 5) else (nmul(cq, c_fside(cq, vj, vl, vA, vB), vS) if (vr == 6) else (nmul(cq, c_fside(cq, vi, vl, vA, vB), vS) if (vr == 7) else (c_fcos(cq, vi, vl, vv, vA, vB) if (vr == 8) else (nmul(cq, vf, c_fg(cq, vi, vj, vl, vv, vA, vB)) if (vr == 9) else nmul(cq, c_sq(cq, vf), c_fe(cq, vi, vl, vv, vA, vB))))))))))))
def c_corner(cq: Nat, vi: Nat, vj: Nat, vf: Nat, vl: Nat, vv: Nat, vA: Nat, vB: Nat, vk: Nat, vm: Nat, vg: Nat, vn: Nat, vw: Nat, vC: Nat, vD: Nat, vd: Nat) -> Nat:
    return nlin(cq, 1, nlin(cq, 1, c_oneT(cq, c_face(cq, 0, vi, vj, vf, vl, vv, vA, vB), c_face(cq, 1, vi, vj, vf, vl, vv, vA, vB), c_face(cq, 2, vi, vj, vf, vl, vv, vA, vB), c_face(cq, 3, vi, vj, vf, vl, vv, vA, vB), c_face(cq, 4, vi, vj, vf, vl, vv, vA, vB), c_face(cq, 5, vi, vj, vf, vl, vv, vA, vB), c_face(cq, 6, vi, vj, vf, vl, vv, vA, vB), c_face(cq, 7, vi, vj, vf, vl, vv, vA, vB), c_face(cq, 8, vi, vj, vf, vl, vv, vA, vB), c_face(cq, 10, vi, vj, vf, vl, vv, vA, vB)), 1, c_bothT(cq, c_face(cq, 0, vi, vj, vf, vl, vv, vA, vB), c_face(cq, 1, vi, vj, vf, vl, vv, vA, vB), c_face(cq, 2, vi, vj, vf, vl, vv, vA, vB), c_face(cq, 3, vi, vj, vf, vl, vv, vA, vB), c_face(cq, 4, vi, vj, vf, vl, vv, vA, vB), c_face(cq, 5, vi, vj, vf, vl, vv, vA, vB), c_face(cq, 6, vi, vj, vf, vl, vv, vA, vB), c_face(cq, 7, vi, vj, vf, vl, vv, vA, vB), c_face(cq, 0, vi, vj, vf, vl, vv, vA, vB), c_face(cq, 1, vi, vj, vf, vl, vv, vA, vB), c_face(cq, 2, vi, vj, vf, vl, vv, vA, vB), c_face(cq, 3, vi, vj, vf, vl, vv, vA, vB), c_face(cq, 4, vi, vj, vf, vl, vv, vA, vB), c_face(cq, 5, vi, vj, vf, vl, vv, vA, vB), c_face(cq, 6, vi, vj, vf, vl, vv, vA, vB), c_face(cq, 7, vi, vj, vf, vl, vv, vA, vB), c_face(cq, 8, vi, vj, vf, vl, vv, vA, vB), c_face(cq, 9, vi, vj, vf, vl, vv, vA, vB))), (nn() - real(3)), nlin(cq, 1, c_bothT(cq, c_face(cq, 0, vi, vj, vf, vl, vv, vA, vB), c_face(cq, 1, vi, vj, vf, vl, vv, vA, vB), c_face(cq, 2, vi, vj, vf, vl, vv, vA, vB), c_face(cq, 3, vi, vj, vf, vl, vv, vA, vB), c_face(cq, 4, vi, vj, vf, vl, vv, vA, vB), c_face(cq, 5, vi, vj, vf, vl, vv, vA, vB), c_face(cq, 6, vi, vj, vf, vl, vv, vA, vB), c_face(cq, 7, vi, vj, vf, vl, vv, vA, vB), c_face(cq, 0, vk, vm, vg, vn, vw, vC, vD), c_face(cq, 1, vk, vm, vg, vn, vw, vC, vD), c_face(cq, 2, vk, vm, vg, vn, vw, vC, vD), c_face(cq, 3, vk, vm, vg, vn, vw, vC, vD), c_face(cq, 4, vk, vm, vg, vn, vw, vC, vD), c_face(cq, 5, vk, vm, vg, vn, vw, vC, vD), c_face(cq, 6, vk, vm, vg, vn, vw, vC, vD), c_face(cq, 7, vk, vm, vg, vn, vw, vC, vD), c_face(cq, 8, vk, vm, vg, vn, vw, vC, vD), c_face(cq, 9, vk, vm, vg, vn, vw, vC, vD)), 1, c_twoT(cq, c_face(cq, 0, vi, vj, vf, vl, vv, vA, vB), c_face(cq, 1, vi, vj, vf, vl, vv, vA, vB), c_face(cq, 2, vi, vj, vf, vl, vv, vA, vB), c_face(cq, 3, vi, vj, vf, vl, vv, vA, vB), c_face(cq, 4, vi, vj, vf, vl, vv, vA, vB), c_face(cq, 5, vi, vj, vf, vl, vv, vA, vB), c_face(cq, 0, vk, vm, vg, vn, vw, vC, vD), c_face(cq, 1, vk, vm, vg, vn, vw, vC, vD), c_face(cq, 2, vk, vm, vg, vn, vw, vC, vD), c_face(cq, 3, vk, vm, vg, vn, vw, vC, vD), c_face(cq, 4, vk, vm, vg, vn, vw, vC, vD), c_face(cq, 5, vk, vm, vg, vn, vw, vC, vD), c_face(cq, 8, vk, vm, vg, vn, vw, vC, vD), c_face(cq, 9, vk, vm, vg, vn, vw, vC, vD), vd)))
def c_check23(cq: Nat, vx: Nat, vy: Nat, vu: Nat, vv: Nat, vw: Nat) -> Nat:
    vB = nlin(cq, real(1), 6, 1, nmul(cq, c_sq(cq, nmul(cq, vx, vy)), vu))
    vC = nlin(cq, real(1), 6, 1, nmul(cq, c_sq(cq, vy), vv))
    vD = nlin(cq, 1, vC, 1, nmul(cq, c_sq(cq, nmul(cq, vx, vy)), nlin(cq, 1, nlin(cq, 1, vu, real(4), vw), -real(2), 6)))
    return nlin(cq, 1, nlin(cq, 1, nlin(cq, 1, nlin(cq, 1, nlin(cq, 1, nlin(cq, 1, nlin(cq, 1, nlin(cq, 1, c_corner(cq, 0, 1, nlin(cq, real(1), 6, 0, 6), nmul(cq, vx, vy), nlin(cq, 0.5, 6, -0.5, vu), nlin(cq, real(1), 6, 0, 6), vB, 0, 1, nlin(cq, real(1), 6, 0, 6), nmul(cq, vx, vy), nlin(cq, 0.5, 6, -0.5, nlin(cq, 1, nlin(cq, 1, vu, real(4), vw), -real(2), 6)), vC, vD, c_face(cq, 8, 2, 0, nlin(cq, real(1), 6, 0, 6), vy, nlin(cq, 0.5, 6, -0.5, vv), nlin(cq, real(1), 6, 0, 6), vC)), 1, c_corner(cq, 0, 1, nlin(cq, real(1), 6, 0, 6), nmul(cq, vx, vy), nlin(cq, 0.5, 6, -0.5, nlin(cq, 1, nlin(cq, 1, … (9474 more characters)
def c_check23_1(cq: Nat, vx: Nat, vy: Nat, vu: Nat, vv: Nat, vw: Nat) -> Nat:
    return nlin(cq, 1, nlin(cq, 1, nlin(cq, 1, nlin(cq, (real(0) - real(1)), vv, real(2), c_sq(cq, vx)), 1, nmul(cq, nlin(cq, (real(0) - real(1)), vu, 0, 6), c_sq(cq, vx))), 1, nmul(cq, nlin(cq, (real(0) - real(4)), vw, 0, 6), c_sq(cq, vx))), -0.00000095367431640625, 6)
def c_check23_2(cq: Nat, vx: Nat, vy: Nat, vu: Nat, vv: Nat, vw: Nat) -> Nat:
    return nlin(cq, 1, nlin(cq, 1, nlin(cq, (real(0) - real(3)), 6, 1, vu), real(4), vw), -0.00000095367431640625, 6)
def c_check23_3(cq: Nat, vx: Nat, vy: Nat, vu: Nat, vv: Nat, vw: Nat) -> Nat:
    return nlin(cq, 1, nlin(cq, 1, nlin(cq, real(1), 6, (real(0) - real(1)), vu), (real(0) - real(4)), vw), -0.00000095367431640625, 6)
def c_check23_4(cq: Nat, vx: Nat, vy: Nat, vu: Nat, vv: Nat, vw: Nat) -> Nat:
    return nlin(cq, 1, nlin(cq, 1, nlin(cq, 1, nlin(cq, (real(0) - real(1)), 6, 1, vv), (real(0) - real(2)), c_sq(cq, vx)), 1, nmul(cq, nlin(cq, real(4), vw, 0, 6), c_sq(cq, vx))), -0.00000095367431640625, 6)
def c_check23_5(cq: Nat, vx: Nat, vy: Nat, vu: Nat, vv: Nat, vw: Nat) -> Nat:
    return nlin(cq, 1, nlin(cq, 1, nlin(cq, 1, nlin(cq, (real(0) - real(1)), 6, (real(0) - real(1)), vv), real(2), c_sq(cq, vx)), 1, nmul(cq, nlin(cq, (real(0) - real(4)), vw, 0, 6), c_sq(cq, vx))), -0.00000095367431640625, 6)
def c_check23_6(cq: Nat, vx: Nat, vy: Nat, vu: Nat, vv: Nat, vw: Nat) -> Nat:
    return nlin(cq, (nn() - real(3)), nlin(cq, 1, nlin(cq, 1, nlin(cq, 1, nlin(cq, 1, nlin(cq, 1, nlin(cq, 1, nlin(cq, 1, nlin(cq, (real(0) - real(4)), 6, 1, c_sq(cq, vy)), 1, nmul(cq, c_sq(cq, vv), c_sq(cq, vy))), 1, nmul(cq, nlin(cq, (real(0) - real(2)), vv, 0, 6), c_sq(cq, vy))), 1, nmul(cq, nlin(cq, real(4), c_sq(cq, vx), 0, 6), c_sq(cq, vy))), 1, nmul(cq, nmul(cq, nlin(cq, (real(0) - real(4)), vw, 0, 6), c_sq(cq, vx)), c_sq(cq, vy))), 1, nmul(cq, nmul(cq, nlin(cq, (real(0) - real(2)), vu, 0, 6), c_sq(cq, vx)), c_sq(cq, vy))), 1, nmul(cq, nmul(cq, nlin(cq, (real(0) - real(2)), vv, 0, 6), c_sq(cq, vx)), c_sq(cq, vy))), 1, nmul(cq, nmul(cq, nmul(cq, nlin(cq, real(4), vv, 0, 6), vw), c_sq(cq, vx)), c_sq(cq, vy))), -0.00000095367431640625, 6)
def c_check23_7(cq: Nat, vx: Nat, vy: Nat, vu: Nat, vv: Nat, vw: Nat) -> Nat:
    return nlin(cq, (nn() - real(3)), nlin(cq, 1, nlin(cq, 1, nlin(cq, 1, nlin(cq, 1, nlin(cq, 1, nlin(cq, 1, nlin(cq, 1, nlin(cq, 1, nlin(cq, 1, nlin(cq, 1, nlin(cq, 1, nlin(cq, (real(0) - real(4)), 6, 1, c_sq(cq, vy)), real(8), vw), 1, nmul(cq, nlin(cq, (real(0) - real(1)), vu, 0, 6), c_sq(cq, vy))), 1, nmul(cq, nlin(cq, (real(0) - real(4)), vw, 0, 6), c_sq(cq, vy))), 1, nmul(cq, nlin(cq, (real(0) - real(3)), vv, 0, 6), c_sq(cq, vy))), 1, nmul(cq, nlin(cq, real(6), c_sq(cq, vx), 0, 6), c_sq(cq, vy))), 1, nmul(cq, nmul(cq, nlin(cq, (real(0) - real(1)), vu, 0, 6), vv), c_sq(cq, vy))), 1, nmul(cq, nmul(cq, nlin(cq, (real(0) - real(20)), vw, 0, 6), c_sq(cq, vx)), c_sq(cq, vy))), 1, nmul(cq, nmul(cq, nlin(cq, (real(0) - real(2)), vu, 0, 6), c_sq(cq, vx)), c_sq(cq, vy))), 1, nmul(cq, nmul(cq, nlin(cq, real(4), vv, 0, 6), vw), c_sq(cq, vy))), 1, nmul(cq, nmul(cq, nlin(cq, real(16), c_sq(cq, vw), 0, 6), c_sq(cq, vx)), c_sq(cq, vy))), 1, nmul(cq, nmul(cq, nmul(cq, nlin(cq, real(4), vu, 0, 6), vw), c_sq(cq, vx)), c_sq(cq, vy))), -0.00000095367431640625, 6)
def c_check23_8(cq: Nat, vx: Nat, vy: Nat, vu: Nat, vv: Nat, vw: Nat) -> Nat:
    return nlin(cq, (nn() - real(3)), nlin(cq, 1, nlin(cq, 1, nlin(cq, 1, nlin(cq, 1, nlin(cq, 1, nlin(cq, 1, nlin(cq, 1, nlin(cq, 1, nlin(cq, real(4), 6, (real(0) - real(1)), c_sq(cq, vy)), (real(0) - real(8)), vw), 1, nmul(cq, vv, c_sq(cq, vy))), 1, nmul(cq, nlin(cq, (real(0) - real(1)), vu, 0, 6), c_sq(cq, vy))), 1, nmul(cq, nlin(cq, (real(0) - real(2)), c_sq(cq, vx), 0, 6), c_sq(cq, vy))), 1, nmul(cq, nmul(cq, vu, vv), c_sq(cq, vy))), 1, nmul(cq, nmul(cq, nlin(cq, real(2), vu, 0, 6), c_sq(cq, vx)), c_sq(cq, vy))), 1, nmul(cq, nmul(cq, nlin(cq, real(4), vw, 0, 6), c_sq(cq, vx)), c_sq(cq, vy))), 1, nmul(cq, nmul(cq, nmul(cq, nlin(cq, (real(0) - real(4)), vu, 0, 6), vw), c_sq(cq, vx)), c_sq(cq, vy))), -0.00000095367431640625, 6)
def c_check23_9(cq: Nat, vx: Nat, vy: Nat, vu: Nat, vv: Nat, vw: Nat) -> Nat:
    return nlin(cq, (nn() - real(3)), nlin(cq, 1, nlin(cq, 1, nlin(cq, 1, nlin(cq, 1, nlin(cq, 1, nlin(cq, 1, nlin(cq, real(4), 6, (real(0) - real(8)), vw), (real(0) - real(3)), c_sq(cq, vy)), 1, nmul(cq, vu, c_sq(cq, vy))), 1, nmul(cq, vv, c_sq(cq, vy))), 1, nmul(cq, nlin(cq, real(4), vw, 0, 6), c_sq(cq, vy))), 1, nmul(cq, nmul(cq, vu, vv), c_sq(cq, vy))), 1, nmul(cq, nmul(cq, nlin(cq, (real(0) - real(4)), vv, 0, 6), vw), c_sq(cq, vy))), -0.00000095367431640625, 6)
def c_check23_10(cq: Nat, vx: Nat, vy: Nat, vu: Nat, vv: Nat, vw: Nat) -> Nat:
    return nlin(cq, (nn() - real(3)), nlin(cq, 1, nlin(cq, 1, nlin(cq, 1, nlin(cq, 1, nlin(cq, (real(0) - real(4)), 6, (real(0) - real(1)), c_sq(cq, vy)), real(8), vw), 1, nmul(cq, vu, c_sq(cq, vy))), 1, nmul(cq, vv, c_sq(cq, vy))), 1, nmul(cq, nmul(cq, nlin(cq, (real(0) - real(1)), vu, 0, 6), vv), c_sq(cq, vy))), -0.00000095367431640625, 6)
def c_check23_11(cq: Nat, vx: Nat, vy: Nat, vu: Nat, vv: Nat, vw: Nat) -> Nat:
    return nlin(cq, (nn() - real(3)), nlin(cq, 1, nlin(cq, 1, nlin(cq, 1, nlin(cq, 1, nlin(cq, 1, nlin(cq, 1, nlin(cq, (real(0) - real(4)), 6, real(2), c_sq(cq, vy)), 1, nmul(cq, nlin(cq, (real(0) - real(2)), vv, 0, 6), c_sq(cq, vy))), 1, nmul(cq, nlin(cq, real(3), c_sq(cq, vx), 0, 6), c_sq(cq, vy))), 1, nmul(cq, nmul(cq, c_sq(cq, vu), c_sq(cq, vx)), c_sq(cq, vy))), 1, nmul(cq, nmul(cq, nlin(cq, (real(0) - real(4)), vu, 0, 6), c_sq(cq, vx)), c_sq(cq, vy))), 1, nmul(cq, nmul(cq, nlin(cq, (real(0) - real(4)), vw, 0, 6), c_sq(cq, vx)), c_sq(cq, vy))), 1, nmul(cq, nmul(cq, nmul(cq, nlin(cq, real(4), vu, 0, 6), vw), c_sq(cq, vx)), c_sq(cq, vy))), -0.00000095367431640625, 6)
def c_check24(cq: Nat, vx: Nat, vy: Nat, vu: Nat, vv: Nat, vw: Nat) -> Nat:
    vB = nlin(cq, real(1), 6, 1, nmul(cq, c_sq(cq, vx), vu))
    vC = nlin(cq, real(1), 6, 1, nmul(cq, c_sq(cq, vy), nlin(cq, 1, vv, -0.5, 6)))
    vD = nlin(cq, 1, vC, 1, nmul(cq, c_sq(cq, nmul(cq, vx, vy)), nlin(cq, 1, nlin(cq, 1, vu, real(4), vw), -real(2), 6)))
    vE = nlin(cq, real(1), 6, -1, nmul(cq, c_sq(cq, vy), nlin(cq, 1, vv, -0.5, 6)))
    return nlin(cq, 1, nlin(cq, 1, nlin(cq, 1, nlin(cq, 1, nlin(cq, 1, nlin(cq, 1, nlin(cq, 1, nlin(cq, 1, c_corner(cq, 0, 1, nlin(cq, real(1), 6, 0, 6), vx, nlin(cq, 0.5, 6, -0.5, vu), nlin(cq, real(1), 6, 0, 6), vB, 0, 1, vy, nmul(cq, vx, vy), nlin(cq, 0.5, 6, -0.5, nlin(cq, 1, nlin(cq, 1, vu, real(4), vw), -real(2), 6)), vC, vD, c_face(cq, 8, 0, 1, vy, vy, vv, vC, vE)), 1, c_corner(cq, 0, 1, vy, nmul(cq, vx, vy), nlin(cq, 0.5, 6, -0.5, nlin(cq, 1, nlin(cq, 1, vu, real(4), vw), -real(2), 6)), vC, vD, 0, 1, nlin(cq, real(1), 6, 0, 6), vx, nlin(cq, 0.5, 6, -0.5, vu), nlin(cq, real(1), 6, 0, 6) … (7872 more characters)
def c_check24_1(cq: Nat, vx: Nat, vy: Nat, vu: Nat, vv: Nat, vw: Nat) -> Nat:
    return nlin(cq, 1, nlin(cq, 1, nlin(cq, (real(0) - real(1)), 6, 1.5, c_sq(cq, vy)), 1, nmul(cq, nlin(cq, (real(0) - real(1)), vv, 0, 6), c_sq(cq, vy))), -0.00000095367431640625, 6)
def c_check24_2(cq: Nat, vx: Nat, vy: Nat, vu: Nat, vv: Nat, vw: Nat) -> Nat:
    return nlin(cq, 1, nlin(cq, 1, nlin(cq, 1, nlin(cq, 1, nlin(cq, 1, nlin(cq, (real(0) - real(1)), 6, 1.5, c_sq(cq, vy)), 1, nmul(cq, nlin(cq, (real(0) - real(1)), vv, 0, 6), c_sq(cq, vy))), 1, nmul(cq, nlin(cq, real(2), c_sq(cq, vx), 0, 6), c_sq(cq, vy))), 1, nmul(cq, nmul(cq, nlin(cq, (real(0) - real(1)), vu, 0, 6), c_sq(cq, vx)), c_sq(cq, vy))), 1, nmul(cq, nmul(cq, nlin(cq, (real(0) - real(4)), vw, 0, 6), c_sq(cq, vx)), c_sq(cq, vy))), -0.00000095367431640625, 6)
def c_check24_3(cq: Nat, vx: Nat, vy: Nat, vu: Nat, vv: Nat, vw: Nat) -> Nat:
    return nlin(cq, 1, nlin(cq, 1, nlin(cq, (real(0) - real(1)), 6, 0.5, c_sq(cq, vy)), 1, nmul(cq, vv, c_sq(cq, vy))), -0.00000095367431640625, 6)
def c_check24_4(cq: Nat, vx: Nat, vy: Nat, vu: Nat, vv: Nat, vw: Nat) -> Nat:
    return nlin(cq, 1, nlin(cq, 1, nlin(cq, (real(0) - real(3)), 6, 1, vu), real(4), vw), -0.00000095367431640625, 6)
def c_check24_5(cq: Nat, vx: Nat, vy: Nat, vu: Nat, vv: Nat, vw: Nat) -> Nat:
    return nlin(cq, 1, nlin(cq, 1, nlin(cq, real(1), 6, (real(0) - real(1)), vu), (real(0) - real(4)), vw), -0.00000095367431640625, 6)
def c_check24_6(cq: Nat, vx: Nat, vy: Nat, vu: Nat, vv: Nat, vw: Nat) -> Nat:
    return nlin(cq, 1, nlin(cq, 1, nlin(cq, 1, nlin(cq, (real(0) - real(2)), 6, (real(0) - real(2)), c_sq(cq, vx)), real(2), vv), 1, nmul(cq, nlin(cq, real(4), vw, 0, 6), c_sq(cq, vx))), -0.00000095367431640625, 6)
# Left out here: 10 repetitive lines, which define c_check24_7, c_check24_8, c_check24_9, c_check24_10, c_check24_11.

def c_check24_12(cq: Nat, vx: Nat, vy: Nat, vu: Nat, vv: Nat, vw: Nat) -> Nat:
    return nlin(cq, (nn() - real(3)), nlin(cq, 1, nlin(cq, 1, nlin(cq, 1, nlin(cq, (real(0) - real(6)), 6, real(2), vu), real(2), vv), real(8), vw), 1, nmul(cq, nlin(cq, (real(0) - real(2)), vu, 0, 6), vv)), -0.00000095367431640625, 6)
def c_check24_13(cq: Nat, vx: Nat, vy: Nat, vu: Nat, vv: Nat, vw: Nat) -> Nat:
    return nlin(cq, (nn() - real(3)), nlin(cq, 1, nlin(cq, 1, nlin(cq, 1, nlin(cq, 1, nlin(cq, (real(0) - real(4)), vv, real(3), c_sq(cq, vx)), 1, nmul(cq, c_sq(cq, vu), c_sq(cq, vx))), 1, nmul(cq, nlin(cq, (real(0) - real(4)), vu, 0, 6), c_sq(cq, vx))), 1, nmul(cq, nlin(cq, (real(0) - real(4)), vw, 0, 6), c_sq(cq, vx))), 1, nmul(cq, nmul(cq, nlin(cq, real(4), vu, 0, 6), vw), c_sq(cq, vx))), -0.00000095367431640625, 6)
@table(55)
def output(q: Nat) -> Nat:
    return c_check0(0, 1, 2, 3, 4) if q == 0 else (c_check1(1, 1, 2, 3, 4) if q == 1 else (c_check2(2, 1, 2, 3, 4) if q == 2 else (c_check3(3, 1, 2, 3, 4) if q == 3 else (c_check4(4, 1, 2, 3, 4) if q == 4 else (c_check4_1(5, 1, 2, 3, 4) if q == 5 else (c_check4_2(6, 1, 2, 3, 4) if q == 6 else (c_check5(7, 1, 2, 3, 4) if q == 7 else (c_check5_1(8, 1, 2, 3, 4) if q == 8 else (c_check6(9, 1, 2, 3, 4) if q == 9 else (c_check6_1(10, 1, 2, 3, 4) if q == 10 else (c_check7(11, 1, 2, 3, 4) if q == 11 else (c_check8(12, 1, 2, 3, 4) if q == 12 else (c_check9(13, 1, 2, 3, 4) if q == 13 else (c_check10(14, 1, 2, 3, 4) if q == 14 else (c_check11(15, 1, 2, 3, 4) if q == 15 else (c_check11_1(16, 1, 2, 3, 4) if q == 16 else (c_check12(17, 1, 2, 3, 4) if q == 17 else (c_check13(18, 1, 2, 3, 4) if q == 18 else (c_check13_1(19, 1, 2, 3, 4) if q == 19 else (c_check14(20, 1, 2, 3, 4) if q == 20 else (c_check15(21, 1, 2, 3, 4) if q == 21 else (c_check16(22, 1, 2, 3, 4) if q == 22 else (c_check17(23, 1, 2, 3, 4) if q == 23 else (c_check18(24, 1, 2, 3, 4) if q == 24 else (c_check19(25, 1, 2, 3, 4) if q == 25 else (c_check20(26, 1, 2, 3, 4) if q == 26 else (c_check21(27, 1, 2, 3, 4) if q == 27 else (c_check22(28, 1, 2, 3, 4) if q == 28 else (c_check23(29, 1, 2, 3, 4, 5) if q == 29 else (c_check23_1(30, 1, 2, 3, 4, 5) if q == 30 else (c_check23_2(31, 1, 2, 3, 4, 5) if q == 31 else (c_check23_3(32, 1, 2, 3, 4, 5) if q == 32 else (c_check23_4(33, 1, 2, 3, 4, 5) if q == 33 else (c_check23_5(34, 1, 2, 3, 4, 5) if q == 34 else (c_check23_6(35, 1, 2, 3, 4, 5) if q == 35 else (c_check23_7(36, 1, 2, 3, 4, 5) if q == 36 else (c_check23_8(37, 1, 2, 3, 4, 5) if q == 37 else (c_check23_9(38, 1, 2, 3, 4, 5) if q == 38 else (c_check23_10(39, 1, 2, 3, 4, 5) if q == 39 else (c_check23_11(40, 1, 2, 3, 4, 5) if q == 40 else (c_check24(41, 1, 2, 3, 4, 5) if q == 41 else (c_check24_1(42, 1, 2, 3, 4, 5) if q == 42 else (c_check24_2(43, 1, 2, 3, 4, 5) if q == 43 else (c_check24_3(44, 1, 2, 3, 4, 5) if q == 44 else (c_check24_4(45, 1, 2, 3, 4, 5) if q == 45 else (c_check24_5(46, 1, 2, 3, 4, 5) if q == 46 else (c_check24_6(47, 1, 2, 3, 4, 5) if q == 47 else (c_check24_7(48, 1, 2, 3, 4, 5) if q == 48 else (c_check24_8(49, 1, 2, 3, 4, 5) if q == 49 else (c_check24_9(50, 1, 2, 3, 4, 5) if q == 50 else (c_check24_10(51, 1, 2, 3, 4, 5) if q == 51 else (c_check24_11(52, 1, 2, 3, 4, 5) if q == 52 else (c_check24_12(53, 1, 2, 3, 4, 5) if q == 53 else (c_check24_13(54, 1, 2, 3, 4, 5) if q == 54 else (0)))))))))))))))))))))))))))))))))))))))))))))))))))))))
def owner(q: Nat) -> Nat:
    return 0 if q == 0 else 1 if q == 1 else 2 if q == 2 else 3 if q == 3 else 4 if q == 4 else 4 if q == 5 else 4 if q == 6 else 5 if q == 7 else 5 if q == 8 else 6 if q == 9 else 6 if q == 10 else 7 if q == 11 else 8 if q == 12 else 9 if q == 13 else 10 if q == 14 else 11 if q == 15 else 11 if q == 16 else 12 if q == 17 else 13 if q == 18 else 13 if q == 19 else 14 if q == 20 else 15 if q == 21 else 16 if q == 22 else 17 if q == 23 else 18 if q == 24 else 19 if q == 25 else 20 if q == 26 else 21 if q == 27 else 22 if q == 28 else 23 if q == 29 else 23 if q == 30 else 23 if q == 31 else 23 if q == 32 else 23 if q == 33 else 23 if q == 34 else 23 if q == 35 else 23 if q == 36 else 23 if q == 37 else 23 if q == 38 else 23 if q == 39 else 23 if q == 40 else 24 if q == 41 else 24 if q == 42 else 24 if q == 43 else 24 if q == 44 else 24 if q == 45 else 24 if q == 46 else 24 if q == 47 else 24 if q == 48 else 24 if q == 49 else 24 if q == 50 else 24 if q == 51 else 24 if q == 52 else 24 if q == 53 else 24 if q == 54 else 0
assert all(0 < output(q) and output(q) < size(q) and cls(q) < 6 and job(q) == owner(q) for q in range(55))

# Box j is the unit box for check j. A box is split in variable how, or one of the check's circuits passes on it.
assert 25 <= nbox() and all(task(b) == b and lo(b, v) == 0 and width(b, v) == 134217728 for b in range(25) for v in range(5))
assert all((b < child(b) and child(b) + 1 < nbox() and task(child(b)) == task(b) and task(child(b) + 1) == task(b) and all(lo(child(b), v) == lo(b, v) and lo(child(b) + 1, v) + width(child(b) + 1, v) == lo(b, v) + width(b, v) and (width(child(b), v) <= width(b, v) and lo(child(b) + 1, v) == lo(b, v) + width(child(b), v) if v == how(b) else width(child(b), v) == width(b, v) and lo(child(b) + 1, v) == lo(b, v)) for v in range(5))) if how(b) < 5 else (
    child(b) < 55 and job(child(b)) == task(b) and (passes(child(b), b, output(child(b)), cls(child(b)), nmon(cls(child(b)))) == 1 if how(b) == 5 else fixed(child(b)) != 0 and passesFixed(child(b), b, output(child(b)), cls(child(b)), nmon(cls(child(b)))) == 1)) for b in range(nbox()))

# The parameters, the gain from the radial field, and the bound.
def gamma() -> Real: ...
def gain() -> Real:
    return gamma() * (3 * nn() - 5 - nn() * (nn() - 1) * (pa() + pb() * (nn() - 2) * (fb(0) + 3 * fb(1)) / 3) - gamma())
def slope() -> Real:
    return 1 / ((1.5 * (nn() - 1) + 1) * (1 + 2 * (nn() - 2) / (1.5 * (nn() - 1) + 2)))
def radial() -> Real:
    return gain() * (2 * nn() * (nn() - 1) / (3 * nn() - 5))
assert 0 <= kmax() and 0 <= pa() and 0 <= pb() and 0 <= plam() and 0 < fq(0) and 0 < fq(1) and all(0 < form(n, i) for n in range(nform()) for i in range(3))
assert 0 <= gamma() and 0 <= gain() and nn() * (nn() - 1) * gc(0) + gc(1) + nn() / 2 * gc(2) + gc(5) / 2 <= radial() * (1 + slope() * (nn() - 2)) and gc(3) - (nn() - 2) / 2 * gc(4) + (nn() - 2) ** 2 / 4 * gc(5) <= radial() * (slope() * (nn() - 1) * nn() ** 2) and gc(4) - (nn() - 2) / 2 * gc(5) <= -(radial() * (2 * slope() * (nn() - 1) * nn()))
assert nn() == 8 and 0 <= 0.28513 and 0.28513 + 2 * (nn() - 2) * (plam() + 2 * pa() * pb() * 0.00000095367431640625) <= 2 * pa() * (1 - pa())
```

The certificate's arrays, by value or by size: nn = 8.0; pa = 0.17352047770247261; pb = 0.04840195322949679; pmu = 8.846262945232361; plam = 0.00014100421998809203; fb = [2.125, -0.375]; fq = [0.03125, 1.0]; kmax = 1.822026558195592; natom = 8; atom: 16 × 10; nform = 16; form: 16 × 4; gc: 6; gamma = 1.9309172434789463; nop: 29150; ncount: 29150; narg: 76348; ncon: 76348; nkey: 29150; nscale: 29150; ndiv: 29150; nwhole: 76348; cls: 55; job: 55; fixed: 55; start: 55 × 93; nonlinear: 55 × 92; dim = [2, 3, 4, 4, 5, 5]; nmon = [28, 84, 35, 70, 126, 21]; expo: 6 × 128 × 5; lim: 6 × 7; wwhole: 6 × 1097600; mdeg: 768; npair: 768; pl: 24576; pr: 24576; pex: 130 × 64; pey: 130 × 64; pcoef: 130 × 64; nterm: 130; nbase: 29150; noff: 56; nbox = 202893; lo: 202893 × 5; width: 202893 × 5; task: 202893; how: 202893; child: 202893.

## Proof

Comments that start with `-->` or `/->` are Lean's own output: what is new in the first goal and its hypotheses before the next tactic, apart from very long entries. In them, … is a subterm that hasn't changed since that goal or hypothesis was last shown.

```lean
noncomputable section
namespace Hardy
open MeasureTheory ProbabilityTheory Finset Filter Topology
open scoped RealInnerProductSpace
set_option maxHeartbeats 1000000

/-! ### Taylor models are sound -/
section Engine
open Numerics (op kind base arity arg narg ncon start size npair pl pr lim mdeg nmon expo dim src centred scale divisor nwhole mag times quotient operand)

structure Monos (t n : ℕ) (M : ℕ → ℝ) : Prop where
  pos : 0 < n
  one : M 0 = 1
  le : ∀ c, |M c| ≤ 1
  top : lim t 0 = n
  lims : ∀ i < n, lim t (mdeg (128 * t + i)) ≤ n
  pairs : ∀ c < n, ∀ s < npair (128 * t + c), pl (32 * (128 * t + c) + s) < n ∧ pr (32 * (128 * t + c) + s) < n
  conv : ∀ x y : ℕ → ℝ, ∑ c ∈ range n, (∑ s ∈ range (npair (128 * t + c)), x (pl (32 * (128 * t + c) + s)) * y (pr (32 * (128 * t + c) + s))) * M c =
    ∑ i ∈ range n, x i * M i * ∑ j ∈ range (lim t (mdeg (128 * t + i))), y j * M j

def Enc (n : ℕ) (M x : ℕ → ℝ) (r v : ℝ) : Prop := |v - ∑ c ∈ range n, x c * M c| ≤ r

variable {t n q k : ℕ} {M x y val : ℕ → ℝ} {r s a b : ℝ}

lemma Monos.bound (h : Monos t n M) (S : Finset ℕ) (x : ℕ → ℝ) : |∑ c ∈ S, x c * M c| ≤ ∑ c ∈ S, |x c| :=
  (abs_sum_le_sum_abs _ _).trans (sum_le_sum fun c _ => by rw [abs_mul]; /-> ⊢ |x c| * |M c| ≤ |x c| -/ exact mul_le_of_le_one_right (abs_nonneg _) (h.le c))

lemma Enc.nonneg (e : Enc n M x r a) : 0 ≤ r := (abs_nonneg _).trans e

lemma Enc.congr (e : Enc n M x r a) (h : ∀ c < n, x c = y c) (l : r ≤ s) : Enc n M y s a := by
  rw [Enc, ← sum_congr rfl fun c hc => congrArg (· * M c) (h c (mem_range.1 hc))]; /-> ⊢ |a - ∑ c ∈ range n, x c * M c| ≤ s -/ exact le_trans e l

lemma Enc.near (e : Enc n M x r a) (h : Monos t n M) (l : ∀ c < n, |x c - y c| ≤ s) : Enc n M y (r + n * s) a := by
  refine (abs_sub_le _ _ _).trans (add_le_add e ?_)
  --> ⊢ |∑ c ∈ range n, x c * M c - ∑ c ∈ range n, y c * M c| ≤ ↑n * s
  simp only [← sum_sub_distrib, ← sub_mul]
  --> ⊢ |∑ x_1 ∈ range n, (x x_1 - y x_1) * M x_1| ≤ ↑n * s
  exact (h.bound _ _).trans ((sum_le_sum fun c hc => l c (mem_range.1 hc)).trans (by simp))

lemma Enc.add (e : Enc n M x r a) (f : Enc n M y s b) : Enc n M (fun c => x c + y c) (r + s) (a + b) := by
  simp only [Enc, add_mul, sum_add_distrib, add_sub_add_comm]; /-> ⊢ |a - ∑ x_1 ∈ range n, x x_1 * M x_1 + (b - ∑ x ∈ range n, y x * M x)| ≤ r + s -/ exact (abs_add_le _ _).trans (add_le_add e f)

lemma Enc.smul (e : Enc n M x r a) (p : ℝ) : Enc n M (fun c => p * x c) (|p| * r) (p * a) := by
  simp only [Enc, mul_assoc, ← mul_sum, ← mul_sub, abs_mul]; /-> ⊢ |p| * |a - ∑ i ∈ range n, x i * M i| ≤ |p| * r -/ exact mul_le_mul_of_nonneg_left e (abs_nonneg p)

lemma Enc.sum {x : ℕ → ℕ → ℝ} {r a : ℕ → ℝ} (e : ∀ i < k, Enc n M (x i) (r i) (a i)) : Enc n M (fun c => ∑ i ∈ range k, x i c) (∑ i ∈ range k, r i) (∑ i ∈ range k, a i) := by
  induction k with
  --> e : ∀ i < 0, Enc n M (x i) (r i) (a i)
  --> ⊢ Enc n M (fun c => ∑ i ∈ range 0, x i c) (∑ i ∈ range 0, r i) (∑ i ∈ range 0, a i)
  | zero => simp [Enc]
  --> ih : (∀ i < k, Enc n M (x i) (r i) (a i)) → Enc n M (fun c => ∑ i ∈ range k, x i c) (∑ i ∈ range k, r i) (∑ i ∈ range k, a i)
  --> e : ∀ i < k + 1, Enc n M (x i) (r i) (a i)
  --> ⊢ Enc n M (fun c => ∑ i ∈ range (k + 1), x i c) (∑ i ∈ range (k + 1), r i) (∑ i ∈ range (k + 1), a i)
  | succ k ih => simp only [sum_range_succ]; /-> ⊢ Enc n M (fun c => ∑ i ∈ range k, x i c + x k c) (∑ i ∈ range k, r i + r k) (∑ i ∈ range k, a i + a k) -/ exact (ih fun i h => e i (by omega)).add (e k (by omega))

lemma Monos.const (h : Monos t n M) (l : |a - b| ≤ r) : Enc n M (fun c => if c = 0 then b else 0) r a := by simpa [Enc, h.pos, h.one] using l

lemma Enc.comb (e : Enc n M x r a) (f : Enc n M y s b) (h : Monos t n M) {v p0 p1 p2 p3 : ℝ} (l : |v - p1 * a - p2 * b - p0| ≤ p3) :
    Enc n M (fun c => (if c = 0 then p0 else 0) + p1 * x c + p2 * y c) (p3 + |p1| * r + |p2| * s) v := by
  convert ((h.const l).add (e.smul p1)).add (f.smul p2) using 1; /-> ⊢ v = v - p1 * a - p2 * b + p1 * a + p2 * b -/ ring

lemma Enc.centre (e : Enc n M x r a) (h : Monos t n M) : Enc n M (fun c => if c = 0 then 0 else x c) r (a - x 0) :=
  (e.add (h.const (a := -x 0) (b := -x 0) le_rfl)).congr (fun c _ => by split_ifs with e <;> simp [e]) (by simp)

lemma Enc.spread (e : Enc n M x r a) (h : Monos t n M) : |a - x 0| ≤ ∑ c ∈ range (n - 1), |x (c + 1)| + r := by
  have := (abs_add_le _ _).trans (add_le_add (h.bound (range n) fun c => if c = 0 then 0 else x c) (e.centre h))
  --> this : |∑ c ∈ range n, (if c = 0 then 0 else x c) * M c + (a - x 0 - ∑ c ∈ range n, (fun c => if c = 0 then 0 else x c) c * M c)| ≤ ∑ c ∈ range n, |if c = 0 then 0 else x c| + r
  obtain ⟨n, rfl⟩ := Nat.exists_eq_add_one.2 h.pos
  --> e : Enc (n + 1) M x r a;  h : Monos t (n + 1) M
  --> this : |∑ c ∈ range (n + 1), (if c = 0 then 0 else x c) * M c + (a - x 0 - ∑ c ∈ range (n + 1), …)| ≤ ∑ c ∈ range (n + 1), |if c = 0 then 0 else x c| + r
  --> ⊢ |a - x 0| ≤ ∑ c ∈ range (n + 1 - 1), |x (c + 1)| + r
  rw [add_sub_cancel] at this; /-> this : |a - x 0| ≤ ∑ c ∈ range (n + 1), |if c = 0 then 0 else x c| + r -/ simpa [sum_range_succ'] using this

lemma Enc.mul (e : Enc n M x r a) (f : Enc n M y s b) (h : Monos t n M) :
    Enc n M (fun c => ∑ s ∈ range (npair (128 * t + c)), x (pl (32 * (128 * t + c) + s)) * y (pr (32 * (128 * t + c) + s)))
      (∑ i ∈ range n, |x i| * (∑ j ∈ range n, |y j| - ∑ j ∈ range (lim t (mdeg (128 * t + i))), |y j| + s) + r * (∑ j ∈ range n, |y j| + s)) (a * b) := by
  have tail (k) (hk : k ≤ n) : |b - ∑ j ∈ range k, y j * M j| ≤ ∑ j ∈ range n, |y j| - ∑ j ∈ range k, |y j| + s := by
    rw [add_comm]; refine (abs_sub_le _ _ _).trans (add_le_add f ?_); simp only [← sum_Ico_eq_sub _ hk]; /-> ⊢ |∑ c ∈ Ico k n, y c * M c| ≤ ∑ j ∈ Ico k n, |y j| -/ exact h.bound _ _
  rw [Enc, h.conv, show a * b = ∑ i ∈ range n, x i * M i * b + (a - ∑ c ∈ range n, x c * M c) * b by rw [← sum_mul]; ring, add_sub_right_comm, ← sum_sub_distrib]
  --> ⊢ |∑ x_1 ∈ range n, (x x_1 * M x_1 * b - x x_1 * M x_1 * ∑ j ∈ range (Numerics.lim t (mdeg (128 * t + x_1))), y j * M j) + (a - ∑ c ∈ range n, x c * M c) * b| ≤ … + r * (∑ j ∈ range n, |y j| + s)
  refine (abs_add_le _ _).trans (add_le_add ((abs_sum_le_sum_abs _ _).trans (sum_le_sum fun i hi => ?_)) ?_)
  --> i : ℕ;  hi : i ∈ range n
  --> ⊢ |x i * M i * b - x i * M i * ∑ j ∈ …, y j * M j| ≤ |x i| * (∑ j ∈ range n, |y j| - ∑ j ∈ range (Numerics.lim t (mdeg (128 * t + i))), |y j| + s)
  · rw [← mul_sub, abs_mul, abs_mul]; /-> ⊢ |x i| * |M i| * |b - …| ≤ … -/ exact mul_le_mul (mul_le_of_le_one_right (abs_nonneg _) (h.le i)) (tail _ (h.lims i (mem_range.1 hi))) (abs_nonneg _) (abs_nonneg _)
  --> ⊢ |(a - ∑ c ∈ range n, x c * M c) * b| ≤ r * (∑ j ∈ range n, |y j| + s)
  · rw [abs_mul]; /-> ⊢ |a - ∑ c ∈ range n, x c * M c| * |b| ≤ r * (∑ j ∈ range n, |y j| + s) -/ exact mul_le_mul e (by simpa using tail 0) (abs_nonneg _) e.nonneg

def opval (q : ℕ) (val : ℕ → ℝ) (m : ℕ) : ℝ := if kind q m = 0 then ∑ s ∈ range (arity q m), ncon (base q m + s) * val (arg q m s) else
  if kind q m = 1 then (val (arg q m 0))⁻¹ else if kind q m = 2 then √(val (arg q m 0)) else val (arg q m 0) * val (arg q m 1)

structure Sem (q : ℕ) (val : ℕ → ℝ) : Prop where
  one : val 6 = 1
  eq : ∀ m, 7 ≤ m → m < size q → val m = opval q val m

structure Wired (q : ℕ) : Prop where
  first : start q 0 = 7
  layer : ∀ k < 92, start q k ≤ start q (k + 1) ∧ start q (k + 1) ≤ size q ∧ ∀ i < start q (k + 1) - start q k, ∀ s < arity q (start q k + i), arg q (start q k + i) s < start q k
  node : ∀ m < size q, (op q m = 0 ∨ arity q m = 2) ∧ (op q m < 4 ∨ op q m < 6 ∧ 7 ≤ arg q m 1 ∧ kind q (arg q m 1) = kind q m ∧ arg q (arg q m 1) 0 = arg q m 0)

lemma Wired.seven (W : Wired q) (hk : k < 92) : 7 ≤ start q k := by
  induction k with
  --> hk : 0 < 92  ⊢ 7 ≤ start q 0
  | zero => exact W.first.ge
  --> ih : k < 92 → 7 ≤ start q k;  hk : k + 1 < 92  ⊢ 7 ≤ start q (k + 1)
  | succ k ih => exact (ih (by omega)).trans (W.layer k (by omega)).1

lemma Wired.cases (W : Wired q) (V : Sem q val) (hk : k < 92) {i m : ℕ} (hi : i < start q (k + 1) - start q k) (em : start q k + i = m) : 7 ≤ m ∧ m < size q ∧
    (op q m = 0 ∧ (∀ s < arity q m, arg q m s < start q k) ∧ val m = ∑ s ∈ range (arity q m), ncon (base q m + s) * val (arg q m s) ∨
    op q m ≠ 0 ∧ arg q m 0 < start q k ∧ arg q m 1 < start q k ∧ (op q m = 3 ∧ val m = val (arg q m 0) * val (arg q m 1) ∨ op q m = 1 ∧ val m = (val (arg q m 0))⁻¹ ∨ op q m = 2 ∧ val m = √(val (arg q m 0)) ∨
      op q m = 4 ∧ val m = (val (arg q m 0))⁻¹ ∧ val (arg q m 1) = val m ∨ op q m = 5 ∧ val m = √(val (arg q m 0)) ∧ val (arg q m 1) = val m)) := by
  obtain ⟨-, a, b⟩ := W.layer k hk
  --> a : start q (k + 1) ≤ size q
  --> b : ∀ i < start q (k + 1) - start q k, ∀ s < arity q (start q k + i), arg q (start q k + i) s < start q k
  have := W.seven hk
  --> this : 7 ≤ start q k
  replace b := b i hi; rw [em] at b
  --> b : ∀ s < arity q m, arg q m s < start q k
  have e := V.eq m (by omega) (by omega)
  --> e : val m = opval q val m
  obtain ⟨c, d⟩ := W.node m (by omega)
  --> c : op q m = 0 ∨ arity q m = 2
  --> d : op q m < 4 ∨ op q m < 6 ∧ 7 ≤ arg q m 1 ∧ kind q (arg q m 1) = kind q m ∧ arg q (arg q m 1) 0 = arg q m 0
  refine ⟨by omega, by omega, ?_⟩
  by_cases o : op q m = 0
  --> o : op q m = 0  ⊢ (long)
  · exact .inl ⟨o, b, by simp [e, opval, kind, o]⟩
  --> o : ¬op q m = 0  ⊢ (long)
  have b1 := b 1 (by omega)
  --> b1 : arg q m 1 < start q k  ⊢ (long)
  refine .inr ⟨o, b 0 (by omega), b1, ?_⟩
  --> ⊢ op q m = 3 ∧ val m = val (arg q m 0) * val (arg q m 1) ∨ op q m = 1 ∧ val m = (val (arg q m 0))⁻¹ ∨ op q m = 2 ∧ val m = √(val (arg q m 0)) ∨ op q m = 4 ∧ val m = (val (arg q m 0))⁻¹ ∧ val (arg q m 1) = val m ∨ op q m = 5 ∧ val m = √(val (arg q m 0)) ∧ val (arg q m 1) = val m
  rcases d with d | ⟨d, d1, d2, d3⟩
  --> d : op q m < 4
  · obtain o | o | o : op q m = 1 ∨ op q m = 2 ∨ op q m = 3 := by omega
    all_goals simp [e, opval, kind, o]
  --> d : op q m < 6;  d1 : 7 ≤ arg q m 1;  d2 : kind q (arg q m 1) = kind q m
  --> d3 : arg q (arg q m 1) 0 = arg q m 0
  · have e' := V.eq _ d1 (by omega)
    --> e' : val (arg q m 1) = opval q val (arg q m 1)
    rw [opval, d2, d3] at e'
    --> e' : val (arg q m 1) = if kind q m = 0 then ∑ s ∈ range (arity q (arg q m 1)), ncon (base q (arg q m 1) + s) * val (arg q (arg q m 1) s) else if kind q m = 1 then (val (arg q m 0))⁻¹ else if kind q m = 2 then √(val (arg q m 0)) else val (arg q m 0) * val (arg q (arg q m 1) 1)
    obtain o | o | o | o | o : op q m = 1 ∨ op q m = 2 ∨ op q m = 3 ∨ op q m = 4 ∨ op q m = 5 := by omega
    all_goals simp [e, e', opval, kind, o]

lemma Wired.exists_val (W : Wired q) (z : ℕ → ℝ) (hz : z 6 = 1) : ∃ val, Sem q val ∧ ∀ m < 7, val m = z m := by
  have key (k) (hk : k ≤ 92) : ∃ val : ℕ → ℝ, ∀ w : ℕ → ℝ, (∀ m < start q k, w m = val m) → (∀ m < 7, w m = z m) ∧ ∀ m, 7 ≤ m → m < start q k → w m = opval q w m := by
    induction k with
    --> hk : 0 ≤ 92
    --> ⊢ ∃ val, ∀ (w : ℕ → ℝ), (∀ m < start q 0, w m = val m) → (∀ m < 7, w m = z m) ∧ ∀ (m : ℕ), 7 ≤ m → m < start q 0 → w m = opval q w m
    | zero => rw [W.first]; /-> ⊢ ∃ val, ∀ (w : ℕ → ℝ), (∀ m < 7, w m = val m) → (∀ m < 7, w m = z m) ∧ ∀ (m : ℕ), 7 ≤ m → m < 7 → w m = opval q w m -/ exact ⟨z, fun w h => ⟨h, fun m _ _ => by omega⟩⟩
    | succ k ih =>
      --> ih : k ≤ 92 → ∃ val, ∀ (w : ℕ → ℝ), (∀ m < start q k, w m = val m) → (∀ m < 7, w m = z m) ∧ ∀ (m : ℕ), 7 ≤ m → m < start q k → w m = opval q w m
      --> hk : k + 1 ≤ 92
      --> ⊢ ∃ val, ∀ (w : ℕ → ℝ), (∀ m < start q (k + 1), w m = val m) → (∀ m < 7, w m = z m) ∧ ∀ (m : ℕ), 7 ≤ m → m < start q (k + 1) → w m = opval q w m
      obtain ⟨v, hv⟩ := ih (by omega)
      --> v : ℕ → ℝ
      --> hv : ∀ (w : ℕ → ℝ), (∀ m < start q k, w m = v m) → (∀ m < 7, w m = z m) ∧ ∀ (m : ℕ), 7 ≤ m → m < start q k → w m = opval q w m
      obtain ⟨a, b, c⟩ := W.layer k hk
      --> a : start q k ≤ start q (k + 1);  b : start q (k + 1) ≤ size q
      --> c : ∀ i < start q (k + 1) - start q k, ∀ s < arity q (start q k + i), arg q (start q k + i) s < start q k
      refine ⟨fun m => if m < start q k then v m else opval q v m, fun w hw => ?_⟩
      --> w : ℕ → ℝ;  hw : ∀ m < start q (k + 1), w m = (fun m => if m < start q k then v m else opval q v m) m
      have old (m) (h : m < start q k) : w m = v m := (hw m (by omega)).trans (if_pos h)
      refine ⟨(hv w old).1, fun m h7 hm => ?_⟩
      --> m : ℕ;  h7 : 7 ≤ m;  hm : m < start q (k + 1)
      by_cases l : m < start q k
      --> l : m < start q k
      · exact (hv w old).2 m h7 l
      --> l : ¬m < start q k
      obtain ⟨i, rfl⟩ := Nat.exists_eq_add_of_le (not_lt.1 l)
      --> i : ℕ;  h7 : 7 ≤ start q k + i;  hm : start q k + i < start q (k + 1);  l : ¬start q k + i < start q k
      --> ⊢ w (start q k + i) = opval q w (start q k + i)
      have e (s h) := old _ (c i (by omega) s h)
      --> e : ∀ s < arity q (start q k + i), w (arg q (start q k + i) s) = v (arg q (start q k + i) s)
      rw [(hw _ hm).trans (if_neg l), opval, opval, sum_congr rfl fun s h => by rw [← e s (mem_range.1 h)]]
      rcases (W.node _ (hm.trans_le b)).1 with o | o
      --> o : op q (start q k + i) = 0  ⊢ (long)
      · simp [kind, o]
      --> o : arity q (start q k + i) = 2  ⊢ (long)
      · rw [e 0 (by omega), e 1 (by omega)]
  obtain ⟨v, hv⟩ := key _ le_rfl
  --> v : ℕ → ℝ
  --> hv : ∀ (w : ℕ → ℝ), (∀ m < start q 92, w m = v m) → (∀ m < 7, w m = z m) ∧ ∀ (m : ℕ), 7 ≤ m → m < start q 92 → w m = opval q w m
  obtain ⟨a, b⟩ := hv v fun _ _ => rfl
  --> a : ∀ m < 7, v m = z m;  b : ∀ (m : ℕ), 7 ≤ m → m < start q 92 → v m = opval q v m
  exact ⟨v, ⟨(a 6 (by omega)).trans hz, b⟩, a⟩

def GoodR (q n : ℕ) (M val : ℕ → ℝ) (k bad : ℕ) (g : ℕ → ℕ → ℝ) : Prop := bad = 0 → ∀ m < start q k, Enc n M (g m) (g m n) (val m)

lemma layerR (h : Monos t n M) (W : Wired q) (V : Sem q val) {bad : ℕ} {g : ℕ → ℕ → ℝ} (G : GoodR q n M val k bad g) (k' : ℕ) (ek : k' = k + 1 ∧ k < 92)
    (m₀ : ℕ) (X : ℕ → ℕ → ℕ → ℝ) (H : ℕ → ℕ → ℝ) (S : ℕ → ℝ) (P O g' : ℕ → ℕ → ℝ) (bad' : ℕ) (em : m₀ = start q k)
    (eX : X = fun i s c => if c = 0 ∧ centred (op q (m₀ + i)) s = 1 then 0 else g (src q (m₀ + i) s) c)
    (eH : H = fun i d => ∑ c ∈ range (lim t d), |X i 1 c|)
    (eS : S = fun i => if op q (m₀ + i) = 3 then 0 else ∑ c ∈ range n, |g (arg q (m₀ + i) 0) (c + 1)|)
    (eP : P = fun i j => Numerics.param (op q (m₀ + i)) j (g (arg q (m₀ + i) 0) 0) (g (arg q (m₀ + i) 1) 0) (S i))
    (eO : O = fun i c => let e := base q (m₀ + i)
      let product := if c < n then ∑ s ∈ range (npair (128 * t + c)), X i 0 (pl (32 * (128 * t + c) + s)) * X i 1 (pr (32 * (128 * t + c) + s)) else
        ∑ s ∈ range n, |X i 0 s| * (H i 0 - H i (mdeg (128 * t + s)) + X i 1 n) + X i 0 n * (H i 0 + X i 1 n)
      if op q (m₀ + i) = 0 then (if c < n then ∑ s ∈ range (arity q (m₀ + i)), ncon (e + s) * g (narg (e + s)) c else ∑ s ∈ range (arity q (m₀ + i)), |ncon (e + s)| * g (narg (e + s)) n) else
        if op q (m₀ + i) = 3 then product else Numerics.combine c n (P i 0) (P i 1) (P i 2) (P i 3) (g (narg (e + 0)) c) product)
    (eg : g' = fun m c => if m < m₀ then g m c else O (m - m₀) c)
    (eb : bad' = if ∀ i < start q k' - m₀, kind q (m₀ + i) ≠ 1 ∨ S i < g (arg q (m₀ + i) 0) 0 then bad else 1) : GoodR q n M val k' bad' g' := by
  obtain ⟨rfl, hk⟩ := ek
  --> hk : k < 92
  --> eb : bad' = if ∀ i < start q (k + 1) - m₀, kind q (m₀ + i) ≠ 1 ∨ S i < g (arg q (m₀ + i) 0) 0 then bad else 1
  --> ⊢ GoodR q n M val (k + 1) bad' g'
  subst em eg eb
  --> eX : X = fun i s c => if c = 0 ∧ centred (op q (start q k + i)) s = 1 then 0 else g (src q (start q k + i) s) c
  --> eS : S = fun i => if op q (start q k + i) = 3 then 0 else ∑ c ∈ range n, |g (arg q (start q k + i) 0) (c + 1)|
  --> eP : P = fun i j => Numerics.param (op q (start q k + i)) j (g (arg q (start q k + i) 0) 0) (g (arg q (start q k + i) 1) 0) (S i)
  --> eO : O = fun i c => let e := base q (start q k + i); let product := …; if op q (start q k + i) = 0 then if c < n then ∑ s ∈ range (arity q (start q k + i)), ncon (e + s) * g (narg (e + s)) c else ∑ s ∈ range (arity q (start q k + i)), |ncon (e + s)| * g (narg (e + s)) n else if op q (start q k + i) = 3 then product else …
  --> ⊢ GoodR q n M val (k + 1) (if ∀ i < start q (k + 1) - start q k, kind q (start q k + i) ≠ 1 ∨ S i < g (arg q (start q k + i) 0) 0 then bad else 1) fun m c => if m < start q k then g m c else O (m - start q k) c
  intro b m hm
  --> b : (if ∀ i < start q (k + 1) - start q k, kind q (start q k + i) ≠ 1 ∨ S i < g (arg q (start q k + i) 0) 0 then bad else 1) = 0
  --> m : ℕ;  hm : m < start q (k + 1)
  --> ⊢ Enc n M ((fun m c => …) m) ((fun m c => if m < start q k then g m c else O (m - start q k) c) m n) (val m)
  split_ifs at b with ok
  --> ok : ∀ i < start q (k + 1) - start q k, kind q (start q k + i) ≠ 1 ∨ S i < g (arg q (start q k + i) 0) 0
  --> b : bad = 0
  replace G := G b
  --> G : ∀ m < start q k, Enc n M (g m) (g m n) (val m)
  by_cases l : m < start q k
  --> l : m < start q k
  · simpa only [l, if_true] using G m l
  --> l : ¬m < start q k
  obtain ⟨i, em⟩ := Nat.le.dest (not_lt.1 l)
  --> i : ℕ;  em : start q k + i = m
  have hi : i < start q (k + 1) - start q k := by omega
  replace ok := ok i hi; replace eX := congrFun eX i; replace eS := congrFun eS i; replace eP := congrFun eP i; replace eO := congrFun eO i
  --> ok : kind q (start q k + i) ≠ 1 ∨ S i < g (arg q (start q k + i) 0) 0
  --> eX : X i = fun s c => if c = 0 ∧ centred (op q (start q k + i)) s = 1 then 0 else g (src q (start q k + i) s) c
  --> eS : S i = if op q (start q k + i) = 3 then 0 else ∑ c ∈ range n, |g (arg q (start q k + i) 0) (c + 1)|
  --> eP : P i = fun j => …;  eO : O i = fun c => …
  simp only [em, eH, h.top] at ok eX eS eP eO
  --> ok : kind q m ≠ 1 ∨ S i < g (arg q m 0) 0
  --> eX : X i = fun s c => if c = 0 ∧ centred (op q m) s = 1 then 0 else g (src q m s) c
  --> eS : S i = if op q m = 3 then 0 else ∑ x ∈ range n, |g (arg q m 0) (x + 1)|
  --> eP : P i = fun j => Numerics.param (op q m) j (g (arg q m 0) 0) (g (arg q m 1) 0) (S i)
  simp only [l, if_false, show m - start q k = i by omega]
  --> ⊢ Enc n M (fun c => O i c) (O i n) (val m)
  obtain ⟨-, -, ⟨o, a, e⟩ | ⟨o, a0, a1, cs⟩⟩ := W.cases V hk hi em
  --> o : op q m = 0;  a : ∀ s < arity q m, arg q m s < start q k
  --> e : val m = ∑ s ∈ range (arity q m), ncon (base q m + s) * val (arg q m s)
  · rw [e]; /-> ⊢ Enc n M (fun c => O i c) (O i n) (∑ s ∈ range (arity q m), ncon (base q m + s) * val (arg q m s)) -/ exact (Enc.sum fun s hs => (G _ (a s hs)).smul (ncon (base q m + s))).congr (fun c hc => by simp [eO, o, hc, arg]) (by simp [eO, o, arg])
  --> o : op q m ≠ 0;  a0 : arg q m 0 < start q k;  a1 : arg q m 1 < start q k
  --> cs : op q m = 3 ∧ val m = val (arg q m 0) * val (arg q m 1) ∨ op q m = 1 ∧ val m = (val (arg q m 0))⁻¹ ∨ op q m = 2 ∧ val m = √(val (arg q m 0)) ∨ op q m = 4 ∧ val m = (val (arg q m 0))⁻¹ ∧ val (arg q m 1) = val m ∨ op q m = 5 ∧ val m = √(val (arg q m 0)) ∧ val (arg q m 1) = val m
  have opd (s) (hs : s < 2) : Enc n M (X i s) (X i s n) (val (src q m s) - if centred (op q m) s = 1 then g (src q m s) 0 else 0) := by
    have := G (src q m s) (by unfold src; split_ifs; exact a1; /-> h✝ : ¬op q m = 5  ⊢ arg q m s < start q k -/ interval_cases s <;> assumption)
    --> this : Enc n M (g (src q m s)) (g (src q m s) n) (val (src q m s))
    split_ifs with c
    --> c : centred (op q m) s = 1  ⊢ Enc n M (X i s) (X i s n) (val (src q m s) - g (src q m s) 0)
    · simpa [eX, c, h.pos.ne'] using this.centre h
    --> c : ¬centred (op q m) s = 1  ⊢ Enc n M (X i s) (X i s n) (val (src q m s) - 0)
    · simpa [eX, c] using this
  refine ((G _ a0).comb ((opd 0 (by omega)).mul (opd 1 (by omega)) h) h (p0 := P i 0) (p1 := P i 1) (p2 := P i 2) (p3 := P i 3) ?_).congr (fun c hc => ?_) ?_
  rotate_left
  --> c : ℕ;  hc : c < n
  --> ⊢ (if c = 0 then P i 0 else 0) + P i 1 * g (arg q m 0) c + P i 2 * ∑ s ∈ range (npair (128 * t + c)), X i 0 (pl (32 * (128 * t + c) + s)) * X i 1 (pr (32 * (128 * t + c) + s)) = O i c
  · by_cases o3 : op q m = 3
    --> o3 : op q m = 3
    · simp [eO, eP, o3, hc, Numerics.param, Numerics.pick]
    --> o3 : ¬op q m = 3
    · simp [eO, o, o3, hc, Numerics.combine, arg]
  --> ⊢ P i 3 + |P i 1| * g (arg q m 0) n + |P i 2| * (∑ i_1 ∈ range n, |X i 0 i_1| * (∑ j ∈ range n, |X i 1 j| - ∑ j ∈ range (Numerics.lim t (mdeg (128 * t + i_1))), |X i 1 j| + X i 1 n) + X i 0 n * (∑ j ∈ range n, |X i 1 j| + X i 1 n)) ≤ O i n
  · by_cases o3 : op q m = 3
    --> o3 : op q m = 3
    · simp [eO, eP, o3, Numerics.param, Numerics.pick]
    --> o3 : ¬op q m = 3
    · simp [eO, o, o3, Numerics.combine, arg]
  --> ⊢ |val m - P i 1 * val (arg q m 0) - P i 2 * ((val (src q m 0) - if centred (op q m) 0 = 1 then g (src q m 0) 0 else 0) * (val (src q m 1) - if centred (op q m) 1 = 1 then g (src q m 1) 0 else 0)) - P i 0| ≤ P i 3
  rcases cs with ⟨o, e⟩ | cs
  --> o : op q m = 3;  e : val m = val (arg q m 0) * val (arg q m 1)
  · simp [eP, o, e, Numerics.param, Numerics.pick, src, centred]
  --> cs : op q m = 1 ∧ val m = (val (arg q m 0))⁻¹ ∨ op q m = 2 ∧ val m = √(val (arg q m 0)) ∨ op q m = 4 ∧ val m = (val (arg q m 0))⁻¹ ∧ val (arg q m 1) = val m ∨ op q m = 5 ∧ val m = √(val (arg q m 0)) ∧ val (arg q m 1) = val m
  have sp : |val (arg q m 0) - g (arg q m 0) 0| ≤ S i := by
    refine ((G _ a0).spread h).trans ?_
    --> ⊢ ∑ c ∈ range (n - 1), |g (arg q m 0) (c + 1)| + g (arg q m 0) n ≤ S i
    obtain ⟨n, rfl⟩ := Nat.exists_eq_add_one.2 h.pos
    --> h : Monos t (n + 1) M;  G : ∀ m < start q k, Enc (n + 1) M (g m) (g m (n + 1)) (val m)
    --> eS : S i = if op q m = 3 then 0 else ∑ x ∈ range (n + 1), |g (arg q m 0) (x + 1)|
    --> opd : ∀ s < 2, Enc (n + 1) M (X i s) (X i s (n + 1)) …
    --> ⊢ ∑ c ∈ range (n + 1 - 1), |g (arg q m 0) (c + 1)| + g (arg q m 0) (n + 1) ≤ S i
    rw [eS, if_neg (by omega), sum_range_succ]; /-> ⊢ … ≤ ∑ x ∈ range n, |g (arg q m 0) (x + 1)| + |g (arg q m 0) (n + 1)| -/ simp [le_abs_self]
  simp only [eP]; clear eP eO eX eS opd eH
  --> ⊢ |val m - Numerics.param (op q m) 1 (g (arg q m 0) 0) (g (arg q m 1) 0) (S i) * val (arg q m 0) - Numerics.param (op q m) 2 (g (arg q m 0) 0) (g (arg q m 1) 0) (S i) * … - Numerics.param (op q m) 0 (g (arg q m 0) 0) (g (arg q m 1) 0) (S i)| ≤ Numerics.param (op q m) 3 (g (arg q m 0) 0) (g (arg q m 1) 0) (S i)
  generalize ev : val (arg q m 0) = v at *; generalize S i = s at *
  --> v : ℝ;  ev : val (arg q m 0) = v
  --> cs : op q m = 1 ∧ val m = v⁻¹ ∨ op q m = 2 ∧ val m = √v ∨ op q m = 4 ∧ val m = v⁻¹ ∧ val (arg q m 1) = val m ∨ op q m = 5 ∧ val m = √v ∧ val (arg q m 1) = val m
  --> s : ℝ;  ok : kind q m ≠ 1 ∨ s < g (arg q m 0) 0;  sp : |v - g (arg q m 0) 0| ≤ s
  --> ⊢ |val m - Numerics.param (op q m) 1 (g (arg q m 0) 0) (g (arg q m 1) 0) s * v - Numerics.param (op q m) 2 (g (arg q m 0) 0) (g (arg q m 1) 0) s * … - Numerics.param (op q m) 0 (g (arg q m 0) 0) (g (arg q m 1) 0) s| ≤ Numerics.param (op q m) 3 (g (arg q m 0) 0) (g (arg q m 1) 0) s
  have sp' := abs_le.1 sp
  --> sp' : -s ≤ v - g (arg q m 0) 0 ∧ v - g (arg q m 0) 0 ≤ s
  have crude : |√v - (√(g (arg q m 0) 0 + s) + √(g (arg q m 0) 0 - s)) / 2| ≤ (√(g (arg q m 0) 0 + s) - √(g (arg q m 0) 0 - s)) / 2 := by
    rw [abs_le]; /-> ⊢ -(… / 2) ≤ √v - (√(g (arg q m 0) 0 + s) + √(g (arg q m 0) 0 - s)) / 2 ∧ √v - (√(g (arg q m 0) 0 + s) + √(g (arg q m 0) 0 - s)) / 2 ≤ (√(g (arg q m 0) 0 + s) - √(g (arg q m 0) 0 - s)) / 2 -/ constructor <;> linarith [Real.sqrt_le_sqrt (show v ≤ g (arg q m 0) 0 + s by linarith), Real.sqrt_le_sqrt (show g (arg q m 0) 0 - s ≤ v by linarith)]
  rcases cs with ⟨o, e⟩ | ⟨o, e⟩ | ⟨o, e, e'⟩ | ⟨o, e, e'⟩
  --> o : op q m = 1;  e : val m = v⁻¹
  · simp [kind, o] at ok; simp [o, e, Numerics.param, Numerics.pick]
    --> ok : s < g (arg q m 0) 0
    --> ⊢ |v⁻¹ - (g (arg q m 0) 0)⁻¹| ≤ s / (g (arg q m 0) 0 * (g (arg q m 0) 0 - s))
    generalize g (arg q m 0) 0 = a at *
    --> a : ℝ;  sp : |v - a| ≤ s;  sp' : -s ≤ v - a ∧ v - a ≤ s
    --> crude : |√v - (√(a + s) + √(a - s)) / 2| ≤ (√(a + s) - √(a - s)) / 2;  ok : s < a
    --> ⊢ |v⁻¹ - a⁻¹| ≤ s / (a * (a - s))
    have : 0 < v := by linarith
    have : 0 < a := by linarith
    have := sub_pos.2 ok
    --> this : 0 < a - s
    rw [inv_sub_inv (by positivity) (by positivity), abs_div, abs_sub_comm, mul_comm v, abs_of_pos (a := a * v) (by positivity)]; /-> ⊢ |v - a| / (a * v) ≤ s / (a * (a - s)) -/ gcongr <;> linarith
  --> o : op q m = 2;  e : val m = √v
  · simpa [o, e, Numerics.param, Numerics.pick] using crude
  --> o : op q m = 4;  e : val m = v⁻¹;  e' : val (arg q m 1) = val m
  · simp [kind, o] at ok; simp [o, e, e', ev, Numerics.param, Numerics.pick, src, centred]
    --> ok : s < g (arg q m 0) 0
    --> ⊢ v⁻¹ + (g (arg q m 0) 0)⁻¹ * ((v - g (arg q m 0) 0) * v⁻¹) - (g (arg q m 0) 0)⁻¹ = 0
    generalize g (arg q m 0) 0 = a at *
    --> a : ℝ;  sp : |v - a| ≤ s;  sp' : -s ≤ v - a ∧ v - a ≤ s
    --> crude : |√v - (√(a + s) + √(a - s)) / 2| ≤ (√(a + s) - √(a - s)) / 2;  ok : s < a
    --> ⊢ v⁻¹ + a⁻¹ * ((v - a) * v⁻¹) - a⁻¹ = 0
    have : 0 < v := by linarith
    have : 0 < a := by linarith
    field_simp; /-> ⊢ a + (v - a) - v = v * a * 0 -/ ring
  --> o : op q m = 5;  e : val m = √v;  e' : val (arg q m 1) = val m
  · by_cases c : s + 0.000000000001 < 0.9 * g (arg q m 0) 0 ∧ 0 < g (arg q m 1) 0
    --> c : s + 1e-12 < 0.9 * g (arg q m 0) 0 ∧ 0 < g (arg q m 1) 0
    · simp [o, e, e', c, Numerics.param, Numerics.pick, src, centred]
      --> ⊢ √v - (g (arg q m 1) 0)⁻¹ * 2⁻¹ * v + (g (arg q m 1) 0)⁻¹ * 2⁻¹ * ((√v - g (arg q m 1) 0) * (√v - g (arg q m 1) 0)) - g (arg q m 1) 0 / 2 = 0
      have := c.2; field_simp; /-> this : 0 < g (arg q m 1) 0  ⊢ √v * g (arg q m 1) 0 * 2 - v + (√v - g (arg q m 1) 0) ^ 2 - g (arg q m 1) 0 ^ 2 = g (arg q m 1) 0 * 2 * 0 -/ linarith [Real.sq_sqrt (show 0 ≤ v by linarith)]
    --> c : ¬(s + 1e-12 < 0.9 * g (arg q m 0) 0 ∧ 0 < g (arg q m 1) 0)
    · simpa [o, e, c, Numerics.param, Numerics.pick] using crude

def sg (x : ℕ) : ℝ := x - 536870912

lemma mag_eq (x : ℕ) : (mag x : ℝ) = |sg x| := by
  have : (mag x : ℤ) = |(x : ℤ) - 536870912| := by unfold mag; rw [Int.abs_eq_natAbs]; /-> ⊢ ↑(x - 536870912 + (536870912 - x)) = ↑(↑x - 536870912).natAbs -/ omega
  unfold sg; /-> ⊢ ↑(mag x) = |↑x - 536870912| -/ exact_mod_cast this

lemma times_eq {x y : ℕ} (hx : x ≤ 1073741824) (hy : y ≤ 1073741824) : (times x y : ℝ) = sg x * sg y + 288230376151711744 := by
  rw [times, Nat.cast_sub (by zify at *; nlinarith [mul_nonneg (sub_nonneg.2 hx) (sub_nonneg.2 hy), mul_nonneg (Int.natCast_nonneg x) (Int.natCast_nonneg y)]), sg, sg]; push_cast; /-> ⊢ ↑x * ↑y + 576460752303423488 - 536870912 * (↑x + ↑y) = (↑x - 536870912) * (↑y - 536870912) + 288230376151711744 -/ ring

lemma div_bounds (x : ℕ) {d : ℕ} (hd : 0 < d) : (x : ℝ) / d ≤ (x / d : ℕ) + 1 := by
  rw [div_le_iff₀' (by positivity)]; /-> ⊢ ↑x ≤ ↑d * (↑(x / d) + 1) -/ exact_mod_cast (Nat.lt_mul_div_succ x hd).le

/-- Rounding to fixed point. -/
lemma Enc.round {d R : ℕ} {O T K : ℕ → ℕ} (e : Enc n M x r (d * a)) (h : Monos t n M) (hd : 0 < d) (ok : ∀ c < n, mag (O c) < 536870912) (eO : ∀ c < n, O c = quotient (T c) (K c) d)
    (eR : O n = R / d + n / 2 + 2) (eT : ∀ c < n, T c = x c + K c * 288230376151711744) (l : r ≤ R) : Enc n M (fun c => sg (O c)) (O n) a := by
  have d0 : (0 : ℝ) < d := by positivity
  have := e.smul (d : ℝ)⁻¹
  --> this : Enc n M (fun c => (↑d)⁻¹ * x c) (|(↑d)⁻¹| * r) ((↑d)⁻¹ * (↑d * a))
  rw [inv_mul_cancel_left₀ d0.ne', abs_of_pos (by positivity)] at this
  --> this : Enc n M (fun c => (↑d)⁻¹ * x c) ((↑d)⁻¹ * r) a
  refine (this.near h (s := 1 / 2) fun c hc => ?_).congr (fun _ _ => rfl) ?_
  --> c : ℕ;  hc : c < n  ⊢ |(↑d)⁻¹ * x c - sg (O c)| ≤ 1 / 2
  · have o := eO c hc; have p := ok c hc
    --> o : O c = quotient (T c) (K c) d;  p : mag (O c) < 536870912
    unfold quotient at o; unfold mag at p
    --> o : O c = (T c + 536870912 * d + d / 2 - K c * 288230376151711744) / d
    --> p : O c - 536870912 + (536870912 - O c) < 536870912
    have a := Nat.div_add_mod (T c + 536870912 * d + d / 2 - K c * 288230376151711744) d
    --> e : Enc n M x r (↑d * a✝);  this : Enc n M (fun c => (↑d)⁻¹ * x c) ((↑d)⁻¹ * r) a✝
    --> a : d * ((T c + 536870912 * d + d / 2 - K c * 288230376151711744) / d) + (T c + 536870912 * d + d / 2 - K c * 288230376151711744) % d = T c + 536870912 * d + d / 2 - K c * 288230376151711744
    have b := Nat.mod_lt (T c + 536870912 * d + d / 2 - K c * 288230376151711744) hd
    --> b : (T c + 536870912 * d + d / 2 - K c * 288230376151711744) % d < d
    have z := Nat.mul_pos hd (show 0 < O c by omega)
    --> z : 0 < d * O c
    rw [← o] at a
    --> a : d * O c + … = …
    have : 2 * (d * O c + K c * 288230376151711744) ≤ 2 * (T c + 536870912 * d) + d ∧ 2 * (T c + 536870912 * d) ≤ 2 * (d * O c + K c * 288230376151711744) + d := by omega
    rify at this; rw [eT c hc] at this
    --> this : 2 * (↑d * ↑(O c) + ↑(K c) * 288230376151711744) ≤ 2 * (x c + ↑(K c) * 288230376151711744 + 536870912 * ↑d) + ↑d ∧ 2 * (x c + ↑(K c) * 288230376151711744 + 536870912 * ↑d) ≤ 2 * (↑d * ↑(O c) + ↑(K c) * 288230376151711744) + ↑d
    rw [abs_le, sg]; /-> ⊢ -(1 / 2) ≤ (↑d)⁻¹ * x c - (↑(O c) - 536870912) ∧ (↑d)⁻¹ * x c - (↑(O c) - 536870912) ≤ 1 / 2 -/ constructor <;> field_simp <;> linarith
  --> ⊢ (↑d)⁻¹ * r + ↑n * (1 / 2) ≤ ↑(O n)
  · have := div_bounds R hd; have b := div_bounds n two_pos
    --> this : ↑R / ↑d ≤ ↑(R / d) + 1;  b : ↑n / ↑2 ≤ ↑(n / 2) + 1
    rw [eR]; push_cast at b ⊢; grw [l]; rw [inv_mul_eq_div]; /-> b : ↑n / 2 ≤ ↑(n / 2) + 1  ⊢ ↑R / ↑d + ↑n * (1 / 2) ≤ ↑(R / d) + ↑(n / 2) + 2 -/ linarith

structure Scaled (q : ℕ) : Prop where
  rel : ∀ m < size q, 0 < scale q m ∧ if m < 7 then scale q m = 268435456 else if op q m = 0 then
    ∀ s < arity q m, |(nwhole (base q m + s) : ℝ) - 536870912 - ncon (base q m + s) * divisor q m * scale q m / scale q (arg q m s)| ≤ 1 else
    if op q m = 3 then scale q (arg q m 0) * scale q (arg q m 1) = divisor q m * scale q m else (op q m < 4 ∨ scale q (arg q m 1) = scale q m) ∧
    if kind q m = 1 then scale q m * scale q (arg q m 0) = divisor q m else scale q m ^ 2 = divisor q m * scale q (arg q m 0)
  small : ∀ m < size q, 0 < divisor q m ∧ ∀ s < arity q m, nwhole (base q m + s) ≤ 1073741824

def EncN (n : ℕ) (M : ℕ → ℝ) (x : ℕ → ℕ) (v : ℝ) : Prop := (∀ c < n, x c ≤ 1073741824) ∧ Enc n M (fun c => sg (x c)) (x n) v

lemma each_lt {x : ℕ → ℕ} (h : ∑ c ∈ range n, mag (x c) < 536870912) (c) (hc : c < n) : mag (x c) < 536870912 ∧ x c ≤ 1073741824 := by
  have := (single_le_sum (f := fun c => mag (x c)) (by simp) (mem_range.2 hc)).trans_lt h
  --> this : mag (x c) < 536870912
  refine ⟨this, ?_⟩; rify at this ⊢; rw [mag_eq, sg] at this; /-> this : |↑(x c) - 536870912| < 536870912  ⊢ ↑(x c) ≤ 1073741824 -/ linarith only [(abs_lt.1 this).2]

def GoodN (q n : ℕ) (M val : ℕ → ℝ) (k bad : ℕ) (g : ℕ → ℕ → ℕ) : Prop := bad = 0 → ∀ m < start q k, ∑ c ∈ range n, mag (g m c) < 536870912 ∧ EncN n M (g m) (scale q m * val m)

lemma layerN (h : Monos t n M) (W : Wired q) (V : Sem q val) (Z : Scaled q) {bad : ℕ} {g : ℕ → ℕ → ℕ} (G : GoodN q n M val k bad g) (k' : ℕ) (ek : k' = k + 1 ∧ k < 92)
    (m₀ : ℕ) (X : ℕ → ℕ → ℕ → ℕ) (H : ℕ → ℕ → ℕ) (S : ℕ → ℕ) (P O g' : ℕ → ℕ → ℕ) (bad' : ℕ) (em : m₀ = start q k)
    (eX : X = fun i s c => operand (op q (m₀ + i)) s c n (g (src q (m₀ + i) s) c))
    (eH : H = fun i d => ∑ c ∈ range (lim t d), mag (X i 1 c))
    (eS : S = fun i => if op q (m₀ + i) = 3 then 0 else ∑ c ∈ range (n - 1), mag (g (arg q (m₀ + i) 0) (c + 1)) + g (arg q (m₀ + i) 0) n)
    (eP : P = fun i j => Numerics.whole (op q (m₀ + i)) j (divisor q (m₀ + i)) (g (arg q (m₀ + i) 0) 0 - 536870912) (g (arg q (m₀ + i) 1) 0 - 536870912) (S i))
    (eO : O = fun i c => let e := base q (m₀ + i); let k := op q (m₀ + i)
      if k = 0 then (if c < n then quotient (∑ s ∈ range (arity q (m₀ + i)), times (nwhole (e + s)) (g (narg (e + s)) c)) (arity q (m₀ + i)) (divisor q (m₀ + i)) else
        (∑ s ∈ range (arity q (m₀ + i)), ((mag (nwhole (e + s)) + 1) * g (narg (e + s)) n + 536870912)) / divisor q (m₀ + i) + n / 2 + 2) else
      if c < n then quotient ((if c = 0 then P i 0 else 0) + (if k = 5 then times (P i 1 + 536870912) (g (narg (e + 0)) c) else 288230376151711744) +
        (if k < 3 then 0 else ∑ s ∈ range (npair (128 * t + c)), times (X i 0 (pl (32 * (128 * t + c) + s))) (X i 1 (pr (32 * (128 * t + c) + s))))) (1 + if k < 3 then 0 else npair (128 * t + c)) (P i 2) else
      (P i 3 + P i 1 * g (narg (e + 0)) n + if k < 3 then 0 else ∑ s ∈ range n, mag (X i 0 s) * (H i 0 - H i (mdeg (128 * t + s)) + X i 1 n) + X i 0 n * (H i 0 + X i 1 n)) / P i 2 + n / 2 + 2)
    (eg : g' = fun m c => if m < m₀ then g m c else O (m - m₀) c)
    (eb : bad' = if ∀ i < start q k' - m₀, ∑ c ∈ range n, mag (O i c) < 536870912 ∧
      (op q (m₀ + i) = 0 ∨ 0 < P i 2 ∧ P i 1 ≤ 536870912 ∧ (op q (m₀ + i) = 3 ∨ S i + 536870912 < g (arg q (m₀ + i) 0) 0)) then bad else 1) : GoodN q n M val k' bad' g' := by
  obtain ⟨rfl, hk⟩ := ek
  --> hk : k < 92;  eb : bad' = if ∀ i < start q (k + 1) - m₀, … then bad else 1
  --> ⊢ GoodN q n M val (k + 1) bad' g'
  subst em eg eb
  --> eX : X = fun i s c => operand (op q (start q k + i)) s c n (g (src q (start q k + i) s) c)
  --> eS : S = fun i => if op q (start q k + i) = 3 then 0 else ∑ c ∈ range (n - 1), mag (g (arg q (start q k + i) 0) (c + 1)) + g (arg q (start q k + i) 0) n
  --> eP : P = fun i j => Numerics.whole (op q (start q k + i)) j (divisor q (start q k + i)) (g (arg q (start q k + i) 0) 0 - 536870912) (g (arg q (start q k + i) 1) 0 - 536870912) (S i)
  --> ⊢ GoodN q n M val (k + 1) (if ∀ i < start q (k + 1) - start q k, ∑ c ∈ range n, mag (O i c) < 536870912 ∧ (op q (start q k + i) = 0 ∨ 0 < P i 2 ∧ P i 1 ≤ 536870912 ∧ (op q (start q k + i) = 3 ∨ S i + 536870912 < g (arg q (start q k + i) 0) 0)) then bad else 1) fun m c => if m < start q k then g m c else O (m - start q k) c
  intro b m hm
  --> b : (if ∀ i < start q (k + 1) - start q k, ∑ c ∈ range n, mag (O i c) < 536870912 ∧ (op q (start q k + i) = 0 ∨ 0 < P i 2 ∧ P i 1 ≤ 536870912 ∧ (op q (start q k + i) = 3 ∨ S i + 536870912 < g (arg q (start q k + i) 0) 0)) then bad else 1) = 0
  --> m : ℕ;  hm : m < start q (k + 1)
  --> ⊢ ∑ c ∈ range n, mag ((fun m c => …) m c) < 536870912 ∧ EncN n M ((fun m c => if m < start q k then g m c else O (m - start q k) c) m) (scale q m * val m)
  split_ifs at b with ok
  --> ok : ∀ i < start q (k + 1) - start q k, ∑ c ∈ range n, mag (O i c) < 536870912 ∧ (op q (start q k + i) = 0 ∨ 0 < P i 2 ∧ P i 1 ≤ 536870912 ∧ (op q (start q k + i) = 3 ∨ S i + 536870912 < g (arg q (start q k + i) 0) 0))
  --> b : bad = 0
  replace G := G b
  --> G : ∀ m < start q k, ∑ c ∈ range n, mag (g m c) < 536870912 ∧ EncN n M (g m) (scale q m * val m)
  by_cases l : m < start q k
  --> l : m < start q k
  · simpa only [l, if_true] using G m l
  --> l : ¬m < start q k
  obtain ⟨i, em⟩ := Nat.le.dest (not_lt.1 l)
  --> i : ℕ;  em : start q k + i = m
  have hi : i < start q (k + 1) - start q k := by omega
  replace ok := ok i hi; replace eX := congrFun eX i; replace eS := congrFun eS i; replace eP := congrFun eP i; replace eO := congrFun eO i
  --> ok : ∑ c ∈ range n, mag (O i c) < 536870912 ∧ (op q (start q k + i) = 0 ∨ 0 < P i 2 ∧ P i 1 ≤ 536870912 ∧ (op q (start q k + i) = 3 ∨ S i + 536870912 < g (arg q (start q k + i) 0) 0))
  --> eX : X i = fun s c => operand (op q (start q k + i)) s c n (g (src q (start q k + i) s) c)
  --> eS : S i = if op q (start q k + i) = 3 then 0 else ∑ c ∈ range (n - 1), mag (g (arg q (start q k + i) 0) (c + 1)) + g (arg q (start q k + i) 0) n
  --> eP : P i = fun j => …
  simp only [em, eH, h.top] at ok eX eS eP eO
  --> ok : … ∧ (op q m = 0 ∨ 0 < P i 2 ∧ P i 1 ≤ 536870912 ∧ (op q m = 3 ∨ S i + 536870912 < g (arg q m 0) 0))
  --> eX : X i = fun s c => operand (op q m) s c n (g (src q m s) c)
  --> eS : S i = if op q m = 3 then 0 else ∑ x ∈ range (n - 1), mag (g (arg q m 0) (x + 1)) + g (arg q m 0) n
  --> eP : P i = fun j => Numerics.whole (op q m) j (divisor q m) (g (arg q m 0) 0 - 536870912) (g (arg q m 1) 0 - 536870912) (S i)
  simp only [l, if_false, show m - start q k = i by omega]
  --> ⊢ ∑ x ∈ range n, mag (O i x) < 536870912 ∧ EncN n M (fun c => O i c) (scale q m * val m)
  have fit : ∀ c < n, mag (O i c) < 536870912 := fun c hc => (each_lt ok.1 c hc).1
  refine ⟨ok.1, fun c hc => (each_lt ok.1 c hc).2, ?_⟩
  --> ⊢ Enc n M (fun c => sg ((fun c => O i c) c)) (↑((fun c => O i c) n)) (scale q m * val m)
  have total (m h) := (G m h).1
  --> total : ∀ m < start q k, ∑ c ∈ range n, mag (g m c) < 536870912
  replace G (m h) := (G m h).2
  --> G : ∀ m < start q k, EncN n M (g m) (scale q m * val m)
  obtain ⟨m7, ms, cs⟩ := W.cases V hk hi em
  --> m7 : 7 ≤ m;  ms : m < size q
  obtain ⟨s0, rel⟩ := Z.rel m ms
  --> s0 : 0 < scale q m
  obtain ⟨d0, small⟩ := Z.small m ms
  --> d0 : 0 < divisor q m;  small : ∀ s < arity q m, nwhole (base q m + s) ≤ 1073741824
  rw [if_neg (by omega)] at rel
  obtain ⟨o, a, e⟩ | ⟨o, a0, a1, cs⟩ := cs
  --> o : op q m = 0;  a : ∀ s < arity q m, arg q m s < start q k
  --> e : val m = ∑ s ∈ range (arity q m), ncon (base q m + s) * val (arg q m s)
  · rw [if_pos o] at rel
    --> rel : ∀ s < arity q m, |↑(nwhole (base q m + s)) - 536870912 - ncon (base q m + s) * ↑(divisor q m) * scale q m / scale q (arg q m s)| ≤ 1
    have key (s) (hs : s < arity q m) : Enc n M (fun c => sg (nwhole (base q m + s)) * sg (g (arg q m s) c))
        ((|sg (nwhole (base q m + s))| + 1) * g (arg q m s) n + 536870912) (divisor q m * (scale q m * (ncon (base q m + s) * val (arg q m s)))) := by
      obtain ⟨b, e⟩ := G _ (a s hs)
      --> b : ∀ c < n, g (arg q m s) c ≤ 1073741824
      --> e : Enc n M (fun c => sg (g (arg q m s) c)) (↑(g (arg q m s) n)) (scale q (arg q m s) * val (arg q m s))
      have p := (Z.rel (arg q m s) (by have := a s hs; omega)).1
      --> p : 0 < scale q (arg q m s)
      have tot := total _ (a s hs); rify at tot; simp only [mag_eq] at tot
      --> tot : ∑ x ∈ range n, |sg (g (arg q m s) x)| < 536870912
      have big := (abs_add_le _ _).trans (add_le_add e ((h.bound _ _).trans tot.le))
      --> big : |scale q (arg q m s) * val (arg q m s) - ∑ c ∈ range n, (fun c => sg (g (arg q m s) c)) c * M c + ∑ c ∈ range n, sg (g (arg q m s) c) * M c| ≤ ↑(g (arg q m s) n) + 536870912
      rw [sub_add_cancel] at big
      --> big : |scale q (arg q m s) * val (arg q m s)| ≤ ↑(g (arg q m s) n) + 536870912
      have := mul_le_mul (rel s hs) big (abs_nonneg _) zero_le_one
      --> this : |↑(nwhole (base q m + s)) - 536870912 - ncon (base q m + s) * ↑(divisor q m) * scale q m / scale q (arg q m s)| * |scale q (arg q m s) * val (arg q m s)| ≤ 1 * (↑(g (arg q m s) n) + 536870912)
      rw [abs_sub_comm, ← abs_mul] at this
      --> this : |(… - (↑(nwhole (base q m + s)) - 536870912)) * (scale q (arg q m s) * val (arg q m s))| ≤ …
      refine (abs_sub_le _ _ _).trans ((add_le_add (le_of_eq_of_le ?_ this) (e.smul (sg (nwhole (base q m + s))))).trans_eq (by ring))
      --> ⊢ |↑(divisor q m) * … - sg (nwhole (base q m + s)) * (scale q (arg q m s) * val (arg q m s))| = |(ncon (base q m + s) * ↑(divisor q m) * scale q m / scale q (arg q m s) - (↑(nwhole (base q m + s)) - 536870912)) * (scale q (arg q m s) * val (arg q m s))|
      congr 1; rw [sg]; /-> ⊢ … - … * … = (ncon (base q m + s) * ↑(divisor q m) * scale q m / scale q (arg q m s) - (↑(nwhole (base q m + s)) - 536870912)) * (scale q (arg q m s) * val (arg q m s)) -/ field_simp
    have := Enc.sum key
    --> this : Enc n M (fun c => ∑ i ∈ range (arity q m), sg (nwhole (base q m + i)) * sg (g (arg q m i) c)) (∑ i ∈ range (arity q m), ((|sg (nwhole (base q m + i))| + 1) * ↑(g (arg q m i) n) + 536870912)) (∑ i ∈ range (arity q m), ↑(divisor q m) * (scale q m * (ncon (base q m + i) * val (arg q m i))))
    rw [← mul_sum, ← mul_sum, ← e] at this
    --> this : Enc n M … … (↑(divisor q m) * (scale q m * val m))
    refine this.round h d0 fit (fun c hc => by rw [eO]; dsimp only; rw [if_pos o, if_pos hc]) (by rw [eO]; dsimp only; rw [if_pos o, if_neg (lt_irrefl n)]) (fun c hc => ?_) (by push_cast [mag_eq]; /-> ⊢ ∑ i ∈ range (arity q m), ((|sg (nwhole (base q m + i))| + 1) * ↑(g (arg q m i) n) + 536870912) ≤ ∑ x ∈ range (arity q m), ((|sg (nwhole (base q m + x))| + 1) * ↑(g (narg (base q m + x)) n) + 536870912) -/ rfl)
    --> c : ℕ;  hc : c < n
    --> ⊢ ↑(∑ x ∈ range (arity q m), times (nwhole (base q m + x)) (g (narg (base q m + x)) c)) = ∑ i ∈ range (arity q m), sg (nwhole (base q m + i)) * sg (g (arg q m i) c) + ↑(arity q m) * 288230376151711744
    push_cast; rw [sum_congr rfl fun s hs => times_eq (y := g (narg (base q m + s)) c) (small s (mem_range.1 hs)) ((G _ (a s (mem_range.1 hs))).1 c hc)]; /-> ⊢ ∑ s ∈ range (arity q m), (sg (nwhole (base q m + s)) * sg (g (narg (base q m + s)) c) + 288230376151711744) = … -/ simp [sum_add_distrib, arg]
  --> o : op q m ≠ 0;  a0 : arg q m 0 < start q k;  a1 : arg q m 1 < start q k
  --> cs : op q m = 3 ∧ val m = val (arg q m 0) * val (arg q m 1) ∨ op q m = 1 ∧ val m = (val (arg q m 0))⁻¹ ∨ op q m = 2 ∧ val m = √(val (arg q m 0)) ∨ op q m = 4 ∧ val m = (val (arg q m 0))⁻¹ ∧ val (arg q m 1) = val m ∨ op q m = 5 ∧ val m = √(val (arg q m 0)) ∧ val (arg q m 1) = val m
  obtain ⟨p2, p1, ok⟩ := ok.2.resolve_left o
  --> p2 : 0 < P i 2;  p1 : P i 1 ≤ 536870912;  ok : op q m = 3 ∨ S i + 536870912 < g (arg q m 0) 0
  rw [if_neg o] at rel
  --> rel : if op q m = 3 then scale q (arg q m 0) * scale q (arg q m 1) = ↑(divisor q m) * scale q m else (op q m < 4 ∨ scale q (arg q m 1) = scale q m) ∧ if kind q m = 1 then scale q m * scale q (arg q m 0) = ↑(divisor q m) else scale q m ^ 2 = ↑(divisor q m) * scale q (arg q m 0)
  let w (s) := if op q m = 3 then scale q (src q m s) * val (src q m s) else
    (if s = 0 then -1 else 1) * (scale q (src q m s) * val (src q m s) - if centred (op q m) s = 1 then sg (g (src q m s) 0) else 0)
  have opd (s) (hs : s < 2) : EncN n M (X i s) (w s) := by
    obtain ⟨b, e⟩ := G (src q m s) (by unfold src; split_ifs; exact a1; interval_cases s <;> assumption)
    --> b : ∀ c < n, g (src q m s) c ≤ 1073741824
    --> e : Enc n M (fun c => sg (g (src q m s) c)) (↑(g (src q m s) n)) (scale q (src q m s) * val (src q m s))
    refine ⟨fun c hc => by have := b c hc; simp only [eX, operand]; split_ifs <;> omega, ?_⟩
    --> ⊢ Enc n M (fun c => sg (X i s c)) (↑(X i s n)) (w s)
    by_cases o3 : op q m = 3
    --> o3 : op q m = 3
    · simpa [eX, operand, w, o3] using e
    --> o3 : ¬op q m = 3
    by_cases ce : centred (op q m) s = 1 <;> simp only [w, o3, ce, if_true, if_false]
    --> ce : centred (op q m) s = 1
    --> ⊢ Enc n M (fun c => sg (X i s c)) (↑(X i s n)) ((if s = 0 then -1 else 1) * (scale q (src q m s) * val (src q m s) - sg (g (src q m s) 0)))
    · refine ((e.centre h).smul (if s = 0 then -1 else 1)).congr (s := X i s n) (fun c hc => ?_) (by split_ifs <;> simp [eX, operand])
      --> c : ℕ;  hc : c < n
      --> ⊢ ((if s = 0 then -1 else 1) * if c = 0 then 0 else sg (g (src q m s) c)) = sg (X i s c)
      simp only [eX, operand, o3, ce, hc.ne, or_self, if_false, and_true]; split_ifs <;> simp [sg, b c hc]; /-> h✝¹ : s = 0;  h✝ : ¬c = 0  ⊢ 536870912 - ↑(g (src q m s) c) = 1073741824 - ↑(g (src q m s) c) - 536870912 -/ ring
    --> ce : ¬centred (op q m) s = 1
    --> ⊢ Enc n M (fun c => sg (X i s c)) (↑(X i s n)) ((if s = 0 then -1 else 1) * (scale q (src q m s) * val (src q m s) - 0))
    · refine Enc.congr (s := X i s n) (by rw [sub_zero]; exact e.smul (if s = 0 then -1 else 1)) (fun c hc => ?_) (by split_ifs <;> simp [eX, operand])
      --> c : ℕ;  hc : c < n  ⊢ (if s = 0 then -1 else 1) * sg (g (src q m s) c) = sg (X i s c)
      simp only [eX, operand, o3, ce, hc.ne, or_self, if_false, and_false]; split_ifs <;> simp [sg, b c hc]; /-> h✝ : s = 0  ⊢ 536870912 - ↑(g (src q m s) c) = 1073741824 - ↑(g (src q m s) c) - 536870912 -/ ring
  have p5 (o : op q m ≠ 5) : P i 1 = 0 := by simp [eP, Numerics.whole, Numerics.guess, Numerics.choice, o]
  refine ((G _ a0).2.comb ((opd 0 (by omega)).2.mul (opd 1 (by omega)).2 h) h (p0 := P i 0) (p1 := P i 1) (p2 := if op q m < 3 then 0 else 1) (p3 := P i 3) ?_).round h p2 fit
    (fun c hc => by rw [eO]; dsimp only; rw [if_neg o, if_pos hc]) (by rw [eO]; dsimp only; rw [if_neg o, if_neg (lt_irrefl n)]) (fun c hc => ?_) ?_
  rotate_left
  --> c : ℕ;  hc : c < n  ⊢ (long)
  · push_cast
    rw [times_eq (y := g (narg (base q m + 0)) c) (by omega) ((G _ a0).1 c hc),
      sum_congr rfl fun s hs => times_eq ((opd 0 (by omega)).1 _ (h.pairs c hc s (mem_range.1 hs)).1) ((opd 1 (by omega)).1 _ (h.pairs c hc s (mem_range.1 hs)).2)]
    generalize (if c = 0 then (P i 0 : ℝ) else 0) = z
    --> z : ℝ  ⊢ (long)
    by_cases o5 : op q m = 5
    --> o5 : op q m = 5  ⊢ (long)
    · simp [o5, sum_add_distrib, show sg (P i 1 + 536870912) = P i 1 by simp [sg], arg]; ring
    --> o5 : ¬op q m = 5  ⊢ (long)
    · rw [p5 o5]; split_ifs <;> simp [sum_add_distrib]; /-> h✝ : ¬op q m < 3  ⊢ z + 288230376151711744 + (∑ x ∈ range (npair (128 * t + c)), sg (X i 0 (pl (32 * (128 * t + c) + x))) * sg (X i 1 (pr (32 * (128 * t + c) + x))) + ↑(npair (128 * t + c)) * 288230376151711744) = z + ∑ x ∈ range (npair (128 * t + c)), sg (X i 0 (pl (32 * (128 * t + c) + x))) * sg (X i 1 (pr (32 * (128 * t + c) + x))) + (1 + ↑(npair (128 * t + c))) * 288230376151711744 -/ ring
  · push_cast [mag_eq]; rw [Nat.abs_cast]; refine add_le_add le_rfl ?_
    split_ifs
    --> h✝ : op q m < 3
    --> ⊢ |0| * (∑ i_1 ∈ range n, |sg (X i 0 i_1)| * (∑ j ∈ range n, |sg (X i 1 j)| - ∑ j ∈ range (Numerics.lim t (mdeg (128 * t + i_1))), |sg (X i 1 j)| + ↑(X i 1 n)) + ↑(X i 0 n) * (∑ j ∈ range n, |sg (X i 1 j)| + ↑(X i 1 n))) ≤ 0
    · simp
    --> h✝ : ¬op q m < 3  ⊢ (long)
    rw [abs_one, one_mul]; refine add_le_add (sum_le_sum fun s hs => ?_) le_rfl
    --> s : ℕ;  hs : s ∈ range n
    --> ⊢ |sg (X i 0 s)| * (∑ j ∈ range n, |sg (X i 1 j)| - ∑ j ∈ range (Numerics.lim t (mdeg (128 * t + s))), |sg (X i 1 j)| + ↑(X i 1 n)) ≤ |sg (X i 0 s)| * (↑(∑ x ∈ range n, mag (X i 1 x) - ∑ x ∈ range (Numerics.lim t (mdeg (128 * t + s))), mag (X i 1 x)) + ↑(X i 1 n))
    rw [Nat.cast_sub (sum_le_sum_of_subset (range_subset_range.2 (h.lims s (mem_range.1 hs))))]; push_cast [mag_eq]; /-> ⊢ … ≤ |sg (X i 0 s)| * (∑ j ∈ range n, |sg (X i 1 j)| - ∑ j ∈ …, |sg (X i 1 j)| + ↑(X i 1 n)) -/ rfl
  --> ⊢ |↑(P i 2) * (scale q m * val m) - ↑(P i 1) * (scale q (arg q m 0) * val (arg q m 0)) - (if op q m < 3 then 0 else 1) * (w 0 * w 1) - ↑(P i 0)| ≤ ↑(P i 3)
  rcases cs with ⟨o, e⟩ | cs
  --> o : op q m = 3;  e : val m = val (arg q m 0) * val (arg q m 1)
  · rw [if_pos o] at rel
    --> rel : scale q (arg q m 0) * scale q (arg q m 1) = ↑(divisor q m) * scale q m
    simp [eP, o, e, w, Numerics.whole, Numerics.choice, src]; /-> ⊢ ↑(divisor q m) * (scale q m * (val (arg q m 0) * val (arg q m 1))) - scale q (arg q m 0) * val (arg q m 0) * (scale q (arg q m 1) * val (arg q m 1)) = 0 -/ linear_combination -(val (arg q m 0) * val (arg q m 1)) * rel
  --> cs : op q m = 1 ∧ val m = (val (arg q m 0))⁻¹ ∨ op q m = 2 ∧ val m = √(val (arg q m 0)) ∨ op q m = 4 ∧ val m = (val (arg q m 0))⁻¹ ∧ val (arg q m 1) = val m ∨ op q m = 5 ∧ val m = √(val (arg q m 0)) ∧ val (arg q m 1) = val m
  rw [if_neg (by omega)] at rel eS
  --> eS : S i = ∑ x ∈ range (n - 1), mag (g (arg q m 0) (x + 1)) + g (arg q m 0) n
  --> rel : (op q m < 4 ∨ scale q (arg q m 1) = scale q m) ∧ if kind q m = 1 then scale q m * scale q (arg q m 0) = ↑(divisor q m) else scale q m ^ 2 = ↑(divisor q m) * scale q (arg q m 0)
  replace ok := ok.resolve_left (by omega)
  --> ok : S i + 536870912 < g (arg q m 0) 0
  obtain ⟨A, eA⟩ : ∃ A, g (arg q m 0) 0 = A + 536870912 := ⟨g (arg q m 0) 0 - 536870912, by omega⟩
  have sA (A : ℕ) : sg (A + 536870912) = A := by simp [sg]
  have sp : |scale q (arg q m 0) * val (arg q m 0) - A| ≤ S i := by rw [eS]; push_cast [mag_eq]; /-> ⊢ … ≤ ∑ x ∈ range (n - 1), |sg (g (arg q m 0) (x + 1))| + ↑(g (arg q m 0) n) -/ simpa only [eA, sA] using (G _ a0).2.spread h
  have lt : S i < A := by omega
  have lt' : (S i : ℝ) < A := by exact_mod_cast lt
  have sp' := abs_le.1 sp
  --> sp' : -↑(S i) ≤ scale q (arg q m 0) * val (arg q m 0) - ↑A ∧ scale q (arg q m 0) * val (arg q m 0) - ↑A ≤ ↑(S i)
  have s1 := (Z.rel (arg q m 0) (by omega)).1
  --> s1 : 0 < scale q (arg q m 0)
  have v0 : 0 < val (arg q m 0) := pos_of_mul_pos_right (by linarith only [sp'.1, lt']) s1.le
  simp only [eP, eA, Nat.add_sub_cancel] at p2 ⊢; clear eP eO eX eS opd eH p1 p5 fit G
  --> p2 : 0 < Numerics.whole (op q m) 2 (divisor q m) A (g (arg q m 1) 0 - 536870912) (S i)
  --> ⊢ |↑(Numerics.whole (op q m) 2 (divisor q m) A (g (arg q m 1) 0 - 536870912) (S i)) * (scale q m * val m) - ↑(Numerics.whole (op q m) 1 (divisor q m) A (g (arg q m 1) 0 - 536870912) (S i)) * … - … - ↑(Numerics.whole (op q m) 0 (divisor q m) A (g (arg q m 1) 0 - 536870912) (S i))| ≤ ↑(Numerics.whole (op q m) 3 (divisor q m) A (g (arg q m 1) 0 - 536870912) (S i))
  have r2 := Real.sq_sqrt v0.le
  --> r2 : √(val (arg q m 0)) ^ 2 = val (arg q m 0)
  rcases cs with ⟨o, e⟩ | ⟨o, e⟩ | ⟨o, e, e'⟩ | ⟨o, e, e'⟩ <;> simp [kind, o] at rel
  --> o : op q m = 1;  e : val m = (val (arg q m 0))⁻¹
  --> rel : scale q m * scale q (arg q m 0) = ↑(divisor q m)
  · simp [o, e, Numerics.whole, Numerics.choice]
    --> ⊢ |↑A * (scale q m * (val (arg q m 0))⁻¹) - ↑(divisor q m)| ≤ (↑(divisor q m / (A - S i)) + 1) * ↑(S i)
    rw [show A * (scale q m * (val (arg q m 0))⁻¹) - divisor q m = divisor q m / (scale q (arg q m 0) * val (arg q m 0)) * (A - scale q (arg q m 0) * val (arg q m 0)) by rw [← rel]; /-> ⊢ … - scale q m * scale q (arg q m 0) = scale q m * scale q (arg q m 0) / … * … -/ field_simp,
      abs_mul, abs_sub_comm, abs_of_nonneg (by positivity)]
    --> ⊢ ↑(divisor q m) / (scale q (arg q m 0) * val (arg q m 0)) * |scale q (arg q m 0) * val (arg q m 0) - ↑A| ≤ …
    refine mul_le_mul (le_trans ?_ (div_bounds _ (Nat.sub_pos_of_lt lt))) sp (abs_nonneg _) (by positivity)
    --> ⊢ ↑(divisor q m) / (scale q (arg q m 0) * val (arg q m 0)) ≤ ↑(divisor q m) / ↑(A - S i)
    rw [Nat.cast_sub lt.le]; /-> ⊢ ↑(divisor q m) / (scale q (arg q m 0) * val (arg q m 0)) ≤ ↑(divisor q m) / (↑A - ↑(S i)) -/ gcongr <;> linarith only [lt', sp'.1]
  --> o : op q m = 2;  e : val m = √(val (arg q m 0))
  --> rel : scale q m ^ 2 = ↑(divisor q m) * scale q (arg q m 0)
  · simp only [o, e, Numerics.whole, Numerics.guess]; generalize Numerics.newton _ _ _ = u
    --> u : ℕ  ⊢ (long)
    have ab (x y : ℕ) : ((x - y : ℕ) : ℝ) + (y - x : ℕ) = |(x : ℝ) - y| := by
      have : ((x - y : ℕ) : ℤ) + (y - x : ℕ) = |(x : ℤ) - y| := by rw [Int.abs_eq_natAbs]; /-> ⊢ ↑(x - y) + ↑(y - x) = ↑(↑x - ↑y).natAbs -/ omega
      exact_mod_cast this
    simp [Numerics.choice, ab]
    --> ⊢ |↑u * (scale q m * √(val (arg q m 0))) - ↑u * ↑u| ≤ |↑(divisor q m) * ↑A - ↑u * ↑u| + ↑(divisor q m) * ↑(S i)
    have y0 : 0 ≤ scale q m * √(val (arg q m 0)) := by positivity
    have y2 : (scale q m * √(val (arg q m 0))) ^ 2 = divisor q m * (scale q (arg q m 0) * val (arg q m 0)) := by rw [mul_pow, rel, r2]; /-> ⊢ ↑(divisor q m) * scale q (arg q m 0) * val (arg q m 0) = … -/ ring
    generalize scale q m * √(val (arg q m 0)) = y at *
    --> y : ℝ;  y0 : 0 ≤ y;  y2 : y ^ 2 = ↑(divisor q m) * (scale q (arg q m 0) * val (arg q m 0))
    --> ⊢ |↑u * y - ↑u * ↑u| ≤ |↑(divisor q m) * ↑A - ↑u * ↑u| + ↑(divisor q m) * ↑(S i)
    calc _ ≤ |(y + u) * (y - u)| := by rw [← mul_sub, abs_mul, abs_mul]; /-> ⊢ |↑u| * |y - ↑u| ≤ |y + ↑u| * |y - ↑u| -/ exact mul_le_mul_of_nonneg_right (abs_le_abs_of_nonneg (by positivity) (by linarith only [y0])) (abs_nonneg _)
      _ = |(divisor q m * A - u * u) + divisor q m * (scale q (arg q m 0) * val (arg q m 0) - A)| := by congr 1; /-> ⊢ (y + ↑u) * (y - ↑u) = … -/ linear_combination y2
      _ ≤ _ := (abs_add_le _ _).trans (by rw [abs_mul, Nat.abs_cast]; /-> ⊢ |↑(divisor q m) * ↑A - ↑u * ↑u| + ↑(divisor q m) * |scale q (arg q m 0) * val (arg q m 0) - ↑A| ≤ … -/ gcongr)
  --> o : op q m = 4;  e : val m = (val (arg q m 0))⁻¹;  e' : val (arg q m 1) = val m
  --> rel : scale q (arg q m 1) = scale q m ∧ scale q m * scale q (arg q m 0) = ↑(divisor q m)
  · simp [o, e, e', w, Numerics.whole, Numerics.choice, src, centred, eA, sA, rel.1, ← rel.2]; field_simp; /-> ⊢ scale q m * (↑A - (↑A - val (arg q m 0) * scale q (arg q m 0)) - val (arg q m 0) * scale q (arg q m 0)) = val (arg q m 0) * 0 -/ ring
  --> o : op q m = 5;  e : val m = √(val (arg q m 0));  e' : val (arg q m 1) = val m
  --> rel : scale q (arg q m 1) = scale q m ∧ scale q m ^ 2 = ↑(divisor q m) * scale q (arg q m 0)
  · simp [o, Numerics.whole, Numerics.choice] at p2
    --> p2 : 536870912 < g (arg q m 1) 0
    obtain ⟨b, eb⟩ := Nat.exists_eq_add_of_le' p2.le
    --> b : ℕ;  eb : g (arg q m 1) 0 = b + 536870912
    simp [o, e, e', w, Numerics.whole, Numerics.choice, src, centred, rel.1, eb, sA]
    --> ⊢ 2 * ↑b * (scale q m * √(val (arg q m 0))) - ↑(divisor q m) * … - (↑b - scale q m * √(val (arg q m 0))) * (scale q m * √(val (arg q m 0)) - ↑b) - ↑b * ↑b = 0
    linear_combination scale q m ^ 2 * r2 + val (arg q m 0) * rel.2

lemma times_def (x y : ℕ) : x * y + 576460752303423488 - 536870912 * (x + y) = times x y := by
  have : times = fun x y => x * y + 576460752303423488 - 536870912 * (x + y) := by delta times; /-> ⊢ (fun x y => …) = fun x y => x * y + 576460752303423488 - 536870912 * (x + y) -/ rfl
  rw [this]

lemma layerF (h : Monos t n M) (W : Wired q) (V : Sem q val) (Z : Scaled q) {z : ℕ} (ez : z = Numerics.noff q) {bad : ℕ} {g g₀ : ℕ → ℕ → ℕ} (G : GoodN q n M val k bad g ∧ ∀ m < 7, g m = g₀ m) (k' : ℕ) (ek : k' = k + 1 ∧ k < 92)
    (m₀ : ℕ) (X Y H : ℕ → ℕ → ℕ) (S : ℕ → ℕ) (P O g' : ℕ → ℕ → ℕ) (bad' : ℕ) (em : m₀ = start q k)
    (eX : X = fun i c => let k := Numerics.nop (z + (m₀ + i)); operand k 0 c n (g (narg (Numerics.nbase (z + (m₀ + i)) + if k = 5 then 1 else 0)) c))
    (eY : Y = fun i c => let k := Numerics.nop (z + (m₀ + i)); operand k 1 c n (g (narg (Numerics.nbase (z + (m₀ + i)) + if k = 5 then 1 else 1)) c))
    (eH : H = fun i d => ∑ c ∈ range (lim t d), mag (Y i c))
    (eS : S = fun i => if op q (m₀ + i) = 3 then 0 else ∑ c ∈ range (n - 1), mag (g (arg q (m₀ + i) 0) (c + 1)) + g (arg q (m₀ + i) 0) n)
    (eP : P = fun i j => Numerics.whole (op q (m₀ + i)) j (divisor q (m₀ + i)) (g (arg q (m₀ + i) 0) 0 - 536870912) (g (arg q (m₀ + i) 1) 0 - 536870912) (S i))
    (eO : O = fun i c => let e := Numerics.nbase (z + (m₀ + i)); let k := Numerics.nop (z + (m₀ + i)); let a := Numerics.ncount (z + (m₀ + i)); let u := 32 * (128 * t + c)
      let f (x y : ℕ) := x * y + 576460752303423488 - 536870912 * (x + y); let h (x y : ℕ) := x * y + 576460752303423488 - 536870912 * (x + y)
      if k = 0 then (if c < n then quotient (∑ s ∈ range a, f (nwhole (e + s)) (g (narg (e + s)) c)) a (Numerics.ndiv (z + (m₀ + i))) else
        (∑ s ∈ range a, ((mag (nwhole (e + s)) + 1) * g (narg (e + s)) n + 536870912)) / Numerics.ndiv (z + (m₀ + i)) + n / 2 + 2) else
      if c < n then quotient ((if c = 0 then P i 0 else 0) + (if k = 5 then times (P i 1 + 536870912) (g (narg (e + 0)) c) else 288230376151711744) +
        (if k < 3 then 0 else ∑ s ∈ range (npair (128 * t + c)), h (X i (pl (u + s))) (Y i (pr (u + s))))) (1 + if k < 3 then 0 else npair (128 * t + c)) (P i 2) else
      (P i 3 + P i 1 * g (narg (e + 0)) n + if k < 3 then 0 else ∑ s ∈ range n, mag (X i s) * (H i 0 - H i (mdeg (128 * t + s)) + Y i n) + X i n * (H i 0 + Y i n)) / P i 2 + n / 2 + 2)
    (eg : g' = fun m c => if m < m₀ then (if m < 7 then g₀ m c else g m c) else O (m - m₀) c)
    (eb : bad' = if ∀ i < start q k' - m₀, ∑ c ∈ range n, mag (O i c) < 536870912 ∧
      (op q (m₀ + i) = 0 ∨ 0 < P i 2 ∧ P i 1 ≤ 536870912 ∧ (op q (m₀ + i) = 3 ∨ S i + 536870912 < g (arg q (m₀ + i) 0) 0)) then bad else 1) : GoodN q n M val k' bad' g' ∧ ∀ m < 7, g' m = g₀ m := by
  have e (m c) : (if m < 7 then g₀ m c else g m c) = g m c := ite_eq_right_iff.2 fun l => by rw [G.2 m l]
  refine ⟨?_, fun m l => by have := W.seven ek.2; /-> m : ℕ;  l : m < 7;  this : 7 ≤ start q k -/ simp only [eg, l, show m < m₀ from em ▸ l.trans_le this, if_true]⟩
  --> ⊢ GoodN q n M val k' bad' g'
  simp only [e] at eg; subst ez
  --> eg : g' = fun m c => if m < m₀ then g m c else O (m - m₀) c
  --> eX : X = fun i c => let k := Numerics.nop (Numerics.noff q + (m₀ + i)); operand k 0 c n (g (narg (Numerics.nbase (Numerics.noff q + (m₀ + i)) + if k = 5 then 1 else 0)) c)
  --> eY : Y = fun i c => let k := Numerics.nop (Numerics.noff q + (m₀ + i)); operand k 1 c n (g (narg (Numerics.nbase (Numerics.noff q + (m₀ + i)) + if k = 5 then 1 else 1)) c)
  --> eO : O = fun i c => let e := Numerics.nbase (Numerics.noff q + (m₀ + i)); let k := Numerics.nop (Numerics.noff q + (m₀ + i)); let a := Numerics.ncount (Numerics.noff q + (m₀ + i)); let u := 32 * (128 * t + c); let f := …; let h := …; if k = 0 then if c < n then quotient … a (Numerics.ndiv (Numerics.noff q + (m₀ + i))) else … / Numerics.ndiv (Numerics.noff q + (m₀ + i)) + n / 2 + 2 else …
  simp only [← Numerics.op.eq_1, ← Numerics.base.eq_1, ← Numerics.arg.eq_1, ← Numerics.src.eq_1] at eX eY
  --> eX : X = fun i c => operand (op q (m₀ + i)) 0 c n (g (src q (m₀ + i) 0) c)
  --> eY : Y = fun i c => operand (op q (m₀ + i)) 1 c n (g (src q (m₀ + i) 1) c)
  simp only [← Numerics.op.eq_1, ← Numerics.base.eq_1, ← Numerics.arity.eq_1, ← Numerics.divisor.eq_1, times_def] at eO
  subst eX eY
  --> eH : H = fun i d => ∑ c ∈ range (Numerics.lim t d), mag ((fun i c => operand (op q (m₀ + i)) 1 c n (g (src q (m₀ + i) 1) c)) i c)
  exact layerN h W V Z G.1 k' ek m₀ (fun i s c => operand (op q (m₀ + i)) s c n (g (src q (m₀ + i) s) c)) H S P O g' bad' em rfl eH eS eP eO eg eb

lemma bernstein_step {e : ℕ → ℕ} {z r : ℝ} {k : ℕ} (hz : |z| ≤ 1) (he : ∀ c < n, e c < Numerics.points t ∧ (k = Numerics.points t ∨ e c = 0)) (hk : 0 < k)
    (h : ∀ j < k, r ≤ ∑ c ∈ range n, x c * Numerics.bern t (e c) j) : r ≤ ∑ c ∈ range n, z ^ e c * x c := by
  by_cases k5 : k = Numerics.points t
  swap; /-> k5 : ¬k = Numerics.points t -/ · exact (h 0 hk).trans_eq (sum_congr rfl fun c hc => by simp [(he c (mem_range.1 hc)).2.resolve_left k5, Numerics.bern])
  --> k5 : k = Numerics.points t
  obtain ⟨a, b⟩ := abs_le.1 hz
  --> a : -1 ≤ z;  b : z ≤ 1
  have a : 0 ≤ 1 + z := by linarith
  have b := sub_nonneg.2 b
  --> b : 0 ≤ 1 - z
  have := sum_le_sum (s := range k) fun j hj => mul_le_mul_of_nonneg_left (h j (mem_range.1 hj)) (show 0 ≤ Nat.choose (k - 1) j * (1 + z) ^ j * (1 - z) ^ (k - 1 - j) / 2 ^ (k - 1) by positivity)
  --> this : ∑ i ∈ range k, ↑((k - 1).choose i) * (1 + z) ^ i * (1 - z) ^ (k - 1 - i) / 2 ^ (k - 1) * r ≤ ∑ i ∈ range k, ↑((k - 1).choose i) * (1 + z) ^ i * (1 - z) ^ (k - 1 - i) / 2 ^ (k - 1) * ∑ c ∈ range n, x c * Numerics.bern t (e c) i
  have two : k = 5 ∨ k = 7 := k5 ▸ ite_eq_or_eq _ _ _
  refine le_of_eq_of_le (by rcases two with o | o <;> simp [o, sum_range_succ, Nat.choose] <;> ring) (this.trans_eq ?_)
  --> ⊢ ∑ i ∈ range k, ↑((k - 1).choose i) * (1 + z) ^ i * (1 - z) ^ (k - 1 - i) / 2 ^ (k - 1) * ∑ c ∈ range n, x c * Numerics.bern t (e c) i = ∑ c ∈ range n, z ^ e c * x c
  simp only [mul_sum]; rw [sum_comm]; refine sum_congr rfl fun c hc => ?_
  --> c : ℕ;  hc : c ∈ range n
  --> ⊢ ∑ x_1 ∈ range k, ↑((k - 1).choose x_1) * (1 + z) ^ x_1 * (1 - z) ^ (k - 1 - x_1) / 2 ^ (k - 1) * (x c * Numerics.bern t (e c) x_1) = z ^ e c * x c
  have := (he c (mem_range.1 hc)).1
  --> this : e c < Numerics.points t
  unfold Numerics.points at this k5; clear two
  --> k5 : k = if 3 < dim t then 5 else 7;  this : e c < if 3 < dim t then 5 else 7
  split_ifs at this k5 with d <;> subst k5 <;> interval_cases e c <;> simp [d, sum_range_succ, Nat.choose, Numerics.bern] <;> ring

/-- A polynomial whose Bernstein coefficients are at least `r`. -/
def Above (t n : ℕ) (x : ℕ → ℝ) (r : ℝ) : Prop := ∀ z0 < Numerics.count t 0, ∀ z1 < Numerics.count t 1, ∀ z2 < Numerics.count t 2, ∀ z3 < Numerics.count t 3, ∀ z4 < Numerics.count t 4,
  r ≤ ∑ c ∈ range n, x c * Numerics.weight t z0 z1 z2 z3 z4 c

lemma ite_zero {p : Prop} {_ : Decidable p} (h : (if p then 0 else 1 : ℕ) = 0) : p := by simpa using h
lemma ite_one {p : Prop} [Decidable p] (h : (if p then 1 else 0 : ℕ) = 1) : p := by simpa using h

lemma passes_sound {b o : ℕ} (h : Monos t n M) (W : Wired q) (V : Sem q val) (ho : o < size q)
    (F : ∀ m < 7, Enc n M (fun c => Numerics.first t b m c) (Numerics.first t b m n) (268435456 * val m)) :
    Numerics.passes q b o t n = 1 → ∃ x r, Enc n M x r (val o) ∧ Above t n x r := by
  delta Numerics.passes
  extract_lets -merge -underBinder g0 bad0 m0 X0 H0 S0 P0 O0 g1 bad1 m1 X1 H1 S1 P1 O1 g2 bad2 m2 X2 H2 S2 P2 O2 g3 bad3 m3 X3 H3 S3 P3 O3 g4 bad4 m4 X4 H4 S4 P4 O4 g5 bad5 m5 X5 H5 S5 P5 O5 g6 bad6 m6 X6 H6 S6 P6 O6 g7 bad7 m7 X7 H7 S7 P7 O7 g8 bad8 m8 X8 H8 S8 P8 O8 g9 bad9 m9 X9 H9 S9 P9 O9 g10 bad10 m10 X10 H10 S10 P10 O10 g11 bad11 m11 X11 H11 S11 P11 O11 g12 bad12 m12 X12 H12 S12 P12 O12 g13 bad13 m13 X13 H13 S13 P13 O13 g14 bad14 m14 X14 H14 S14 P14 O14 g15 bad15 m15 X15 H15 S15 P15 O15 g16 bad16 m16 X16 H16 S16 P16 O16 g17 bad17 m17 X17 H17 S17 P17 O17 g18 bad18 m18 X18 H18 S18 P18 O18 … (2497 more characters)
  have G : GoodR q n M val 0 bad0 g0 := fun _ m hm => by
    have := (F m (W.first ▸ hm)).smul 268435456⁻¹
    simpa [g0, inv_mul_eq_div] using this
  have G := layerR h W V G 1 (by decide) m0 X0 H0 S0 P0 O0 g1 bad1 (Eq.refl m0) (Eq.refl X0) (Eq.refl H0) (Eq.refl S0) (Eq.refl P0) (Eq.refl O0) (Eq.refl g1) (Eq.refl bad1)
  have G := layerR h W V G 2 (by decide) m1 X1 H1 S1 P1 O1 g2 bad2 (Eq.refl m1) (Eq.refl X1) (Eq.refl H1) (Eq.refl S1) (Eq.refl P1) (Eq.refl O1) (Eq.refl g2) (Eq.refl bad2)
  have G := layerR h W V G 3 (by decide) m2 X2 H2 S2 P2 O2 g3 bad3 (Eq.refl m2) (Eq.refl X2) (Eq.refl H2) (Eq.refl S2) (Eq.refl P2) (Eq.refl O2) (Eq.refl g3) (Eq.refl bad3)
  have G := layerR h W V G 4 (by decide) m3 X3 H3 S3 P3 O3 g4 bad4 (Eq.refl m3) (Eq.refl X3) (Eq.refl H3) (Eq.refl S3) (Eq.refl P3) (Eq.refl O3) (Eq.refl g4) (Eq.refl bad4)
  have G := layerR h W V G 5 (by decide) m4 X4 H4 S4 P4 O4 g5 bad5 (Eq.refl m4) (Eq.refl X4) (Eq.refl H4) (Eq.refl S4) (Eq.refl P4) (Eq.refl O4) (Eq.refl g5) (Eq.refl bad5)
  have G := layerR h W V G 6 (by decide) m5 X5 H5 S5 P5 O5 g6 bad6 (Eq.refl m5) (Eq.refl X5) (Eq.refl H5) (Eq.refl S5) (Eq.refl P5) (Eq.refl O5) (Eq.refl g6) (Eq.refl bad6)
  … (85 more lines like those above)
  have G := layerR h W V G 92 (by decide) m91 X91 H91 S91 P91 O91 g92 bad92 (Eq.refl m91) (Eq.refl X91) (Eq.refl H91) (Eq.refl S91) (Eq.refl P91) (Eq.refl O91) (Eq.refl g92) (Eq.refl bad92)
  exact fun p => ⟨out, out n, G (ite_one p).1 o ho, (ite_one p).2⟩

lemma passesFixed_sound {b o : ℕ} (h : Monos t n M) (W : Wired q) (V : Sem q val) (Z : Scaled q) (ho : o < start q 52)
    (F : ∀ m < 7, Enc n M (fun c => Numerics.first t b m c) (Numerics.first t b m n) (268435456 * val m))
    (w : ∀ z0 < Numerics.count t 0, ∀ z1 < Numerics.count t 1, ∀ z2 < Numerics.count t 2, ∀ z3 < Numerics.count t 3, ∀ z4 < Numerics.count t 4, ∀ c < n,
      |sg (Numerics.wwhole t (128 * (z4 + 5 * (z3 + 5 * (z2 + 7 * (z1 + 7 * z0)))) + c)) - 268435456 * Numerics.weight t z0 z1 z2 z3 z4 c| ≤ 1 ∧
        Numerics.wwhole t (128 * (z4 + 5 * (z3 + 5 * (z2 + 7 * (z1 + 7 * z0)))) + c) ≤ 1073741824) :
    Numerics.passesFixed q b o t n = 1 → ∃ x r, Enc n M x r (scale q o * val o) ∧ Above t n x r := by
  have key (x u : ℕ → ℕ) (y : ℕ → ℝ) (hx : ∀ c < n, x c ≤ 1073741824) (hu : ∀ c < n, |sg (u c) - 268435456 * y c| ≤ 1 ∧ u c ≤ 1073741824)
      (l : x n + 1073741826 * n ≤ ∑ c ∈ range n, times (x c) (u c) / 268435456) : x n ≤ ∑ c ∈ range n, sg (x c) * y c := by
    have := (Nat.cast_le (α := ℝ).2 l).trans ((Nat.cast_sum _ _).trans_le (sum_le_sum (g := fun c => sg (x c) * y c + 1073741826) fun c hc => Nat.cast_div_le.trans (by
      obtain ⟨a, b⟩ := hu c (mem_range.1 hc); have d := hx c (mem_range.1 hc)
      have e : |sg (x c)| ≤ 536870912 := by rify at d; rw [sg, abs_le]; constructor <;> linarith only [d, Nat.cast_nonneg (α := ℝ) (x c)]
      have := mul_le_mul a e (abs_nonneg _) zero_le_one
      rw [← abs_mul] at this; rw [times_eq d b]; push_cast; linarith only [(abs_le.1 this).2])))
    simp [sum_add_distrib] at this; linarith only [this]
  have s7 : 7 ≤ size q := by have := W.layer 0 (by omega); have := W.first; omega
  have G0 : (∀ m < 7, ∑ c ∈ range n, mag (Numerics.first t b m c + if c < n then 536870912 else 0) < 536870912) → GoodN q n M val 0 0
      fun m c => Numerics.first t b m c + if c < n then 536870912 else 0 := fun small _ m hm => by
    rw [W.first] at hm
    have e := (Z.rel m (by omega)).2; rw [if_pos hm] at e; rw [e]
    exact ⟨small m hm, fun c hc => (each_lt (small m hm) c hc).2, (F m hm).congr (fun c hc => by simp [sg, hc]) (by simp)⟩
  delta Numerics.passesFixed
  extract_lets -merge -underBinder z g0 bad0 m0 X0 Y0 H0 S0 P0 O0 g1 bad1 m1 X1 Y1 H1 S1 P1 O1 g2 bad2 m2 X2 Y2 H2 S2 P2 O2 g3 bad3 m3 X3 Y3 H3 S3 P3 O3 g4 bad4 m4 X4 Y4 H4 S4 P4 O4 g5 bad5 m5 X5 Y5 H5 S5 P5 O5 g6 bad6 m6 X6 Y6 H6 S6 P6 O6 g7 bad7 m7 X7 Y7 H7 S7 P7 O7 g8 bad8 m8 X8 Y8 H8 S8 P8 O8 g9 bad9 m9 X9 Y9 H9 S9 P9 O9 g10 bad10 m10 X10 Y10 H10 S10 P10 O10 g11 bad11 m11 X11 Y11 H11 S11 P11 O11 g12 bad12 m12 X12 Y12 H12 S12 P12 O12 g13 bad13 m13 X13 Y13 H13 S13 P13 O13 g14 bad14 m14 X14 Y14 H14 S14 P14 O14 g15 bad15 m15 X15 Y15 H15 S15 P15 O15 g16 bad16 m16 X16 Y16 H16 S16 P16 O16 g17 bad17 m17 X17 Y17 H17 S17 P17 O17 g18 bad18 m18 X18 Y18 H18 S18 P18 O18 g19 bad19 m19 X19 Y19 H19 S19 P19 O19 g20 bad20 m20 X20 Y20 H20 S20 P20 O20 g21 bad21 m21 X21 Y21 H21 S21 P21 O21 g22 bad22 m22 X22 Y22 H22 S22 P22 O22 g23 bad23 m23 X23 Y23 H23 S23 P23 O23 g24 bad24 m24 X24 Y24 H24 S24 P24 O24 g25 bad25 m25 X25 Y25 H25 S25 P25 O25 g26 bad26 m26 X26 Y26 H26 S26 P26 O26 g27 bad27 m27 X27 Y27 H27 S27 P27 O27 g28 bad28 m28 X28 Y28 H28 S28 P28 O28 g29 bad29 m29 X29 Y29 H29 S29 P29 O29 g30 bad30 m30 X30 Y30 H30 S30 P30 O30 g31 bad31 m31 X31 Y31 H31 S31 P31 O31 g32 bad32 m32 X32 Y32 H32 S32 P32 O32 g33 bad33 m33 X33 Y33 H33 S33 P33 O33 g34 bad34 m34 X34 Y34 H34 S34 P34 O34 g35 bad35 m35 X35 Y35 H35 S35 P35 O35 g36 bad36 m36 X36 Y36 H36 S36 P36 O36 g37 bad37 m37 X37 Y37 H37 S37 P37 O37 g38 bad38 m38 X38 Y38 H38 S38 P38 O38 g39 bad39 m39 X39 Y39 H39 S39 P39 O39 g40 bad40 m40 X40 Y40 H40 S40 P40 O40 g41 bad41 m41 X41 Y41 H41 S41 P41 O41 g42 bad42 m42 X42 Y42 H42 S42 P42 O42 g43 bad43 m43 X43 Y43 H43 S43 P43 O43 g44 bad44 m44 X44 Y44 H44 S44 P44 O44 g45 bad45 m45 X45 Y45 H45 S45 P45 O45 g46 bad46 m46 X46 Y46 H46 S46 P46 O46 g47 bad47 m47 X47 Y47 H47 S47 P47 O47 g48 bad48 m48 X48 Y48 H48 S48 P48 O48 g49 bad49 m49 X49 Y49 H49 S49 P49 O49 g50 bad50 m50 X50 Y50 H50 S50 P50 O50 g51 bad51 m51 X51 Y51 H51 S51 P51 O51 g52 bad52 out corner
  have G : GoodN q n M val 0 bad0 g0 ∧ ∀ m < 7, g0 m = g0 m := ⟨fun z => G0 (ite_zero z) rfl, fun _ _ => rfl⟩
  have ez : z = Numerics.noff q := rfl
  have G := layerF h W V Z ez G 1 (by decide) m0 X0 Y0 H0 S0 P0 O0 g1 bad1 (Eq.refl m0) (Eq.refl X0) (Eq.refl Y0) (Eq.refl H0) (Eq.refl S0) (Eq.refl P0) (Eq.refl O0) (Eq.refl g1) (Eq.refl bad1)
  have G := layerF h W V Z ez G 2 (by decide) m1 X1 Y1 H1 S1 P1 O1 g2 bad2 (Eq.refl m1) (Eq.refl X1) (Eq.refl Y1) (Eq.refl H1) (Eq.refl S1) (Eq.refl P1) (Eq.refl O1) (Eq.refl g2) (Eq.refl bad2)
  have G := layerF h W V Z ez G 3 (by decide) m2 X2 Y2 H2 S2 P2 O2 g3 bad3 (Eq.refl m2) (Eq.refl X2) (Eq.refl Y2) (Eq.refl H2) (Eq.refl S2) (Eq.refl P2) (Eq.refl O2) (Eq.refl g3) (Eq.refl bad3)
  have G := layerF h W V Z ez G 4 (by decide) m3 X3 Y3 H3 S3 P3 O3 g4 bad4 (Eq.refl m3) (Eq.refl X3) (Eq.refl Y3) (Eq.refl H3) (Eq.refl S3) (Eq.refl P3) (Eq.refl O3) (Eq.refl g4) (Eq.refl bad4)
  have G := layerF h W V Z ez G 5 (by decide) m4 X4 Y4 H4 S4 P4 O4 g5 bad5 (Eq.refl m4) (Eq.refl X4) (Eq.refl Y4) (Eq.refl H4) (Eq.refl S4) (Eq.refl P4) (Eq.refl O4) (Eq.refl g5) (Eq.refl bad5)
  have G := layerF h W V Z ez G 6 (by decide) m5 X5 Y5 H5 S5 P5 O5 g6 bad6 (Eq.refl m5) (Eq.refl X5) (Eq.refl Y5) (Eq.refl H5) (Eq.refl S5) (Eq.refl P5) (Eq.refl O5) (Eq.refl g6) (Eq.refl bad6)
  … (45 more lines like those above)
  have G := layerF h W V Z ez G 52 (by decide) m51 X51 Y51 H51 S51 P51 O51 g52 bad52 (Eq.refl m51) (Eq.refl X51) (Eq.refl Y51) (Eq.refl H51) (Eq.refl S51) (Eq.refl P51) (Eq.refl O51) (Eq.refl g52) (Eq.refl bad52)
  have G := G.1
  exact fun p => ⟨_, _, (G (ite_one p).1 o ho).2.2, fun z0 h0 z1 h1 z2 h2 z3 h3 z4 h4 =>
    key out _ _ (G (ite_one p).1 o ho).2.1 (w z0 h0 z1 h1 z2 h2 z3 h3 z4 h4) ((ite_one p).2 z0 h0 z1 h1 z2 h2 z3 h3 z4 h4)⟩

end Engine

/-! ### The formulas of model.py -/
def poly (f : ℕ) (x y : ℝ) : ℝ := ∑ s ∈ range (Numerics.nterm f), Numerics.pcoef f s * (x ^ Numerics.pex f s * (2 * y - 1) ^ Numerics.pey f s)

def pw (n : ℕ) (x : ℝ) : ℝ :=
  (if (n = 0) then (1 : ℝ) else (if (n = 1) then x else (x * (pw (n - 1) x))))
termination_by n
decreasing_by all_goals omega
def polyc (n : ℕ) (f : ℕ) (x : ℝ) (y : ℝ) (c : ℝ) : ℝ :=
  (if (n = 0) then (0 : ℝ) else ((polyc (n - 1) f x y c) + ((poly (f + (n - 1)) x y) * (pw (n - 1) (((2 : ℝ) * c) - (1 : ℝ))))))
termination_by n
decreasing_by all_goals omega
def polyi (n : ℕ) (f : ℕ) (x : ℝ) (y : ℝ) : ℝ :=
  (if (n = 0) then (0 : ℝ) else ((polyi (n - 1) f x y) + ((poly (f + (n - 1)) x y) * (((1 : ℝ) - (pw n ((0 : ℝ) - (1 : ℝ)))) * (((2 * n) : ℕ) : ℝ)⁻¹))))
termination_by n
decreasing_by all_goals omega
def sqr (x : ℝ) : ℝ :=
  (x * x)
def m52 (x : ℝ) : ℝ :=
  let y : ℝ := x⁻¹
  (((Real.sqrt x) * y) * (sqr y))
def cosOf (t : ℝ) : ℝ :=
  (((2 : ℝ) * t) * ((1 : ℝ) + (sqr t))⁻¹)
def sinOf (t : ℝ) : ℝ :=
  (((1 : ℝ) - (sqr t)) * ((1 : ℝ) + (sqr t))⁻¹)
def tauOf (c : ℝ) : ℝ :=
  (c * ((1 : ℝ) + (Real.sqrt ((1 : ℝ) - (sqr c))))⁻¹)
def sideOf (y : ℝ) (t : ℝ) : ℝ :=
  ((((2 : ℝ) * t) + (y * (sqr ((1 : ℝ) - t)))) * (sqr ((1 : ℝ) + t))⁻¹)
def kform (u : ℝ) (v : ℝ) (w : ℝ) (A : ℝ) (D : ℝ) (G : ℝ) (s : ℝ) : ℝ :=
  let d : ℝ := ((Real.sqrt (((u * v) + (u * w)) + (v * w))) * s)
  let S : ℝ := (((((u + w) * A) + ((v + w) * D)) - (((2 : ℝ) * w) * G)) + ((2 : ℝ) * d))
  (((u * (S + ((2 : ℝ) * d))) + (((2 : ℝ) * (((u * v) + (u * w)) + (v * w))) * (D - G))) * (sqr S⁻¹))
def kraw (A : ℝ) (D : ℝ) (G : ℝ) (s : ℝ) : ℝ :=
  (((Numerics.fb 0) * (kform (1 : ℝ) (1 : ℝ) (1 : ℝ) A D G s)) + ((Numerics.fb 1) * (((kform (Numerics.fq 0) (Numerics.fq 1) (Numerics.fq 1) A D G s) + (kform (Numerics.fq 1) (Numerics.fq 0) (Numerics.fq 1) A D G s)) + (kform (Numerics.fq 1) (Numerics.fq 1) (Numerics.fq 0) A D G s))))
def kF (p : ℝ) (q : ℝ) (A : ℝ) (D : ℝ) (G : ℝ) (s : ℝ) : ℝ :=
  (p * (kraw ((sqr p) * A) ((sqr q) * D) ((p * q) * G) ((p * q) * s)))
def kzero (p : ℝ) (q : ℝ) (t : ℝ) : ℝ :=
  (kF p q (1 : ℝ) (1 : ℝ) (cosOf t) (sinOf t))
def kp (A : ℝ) : ℝ :=
  (((3 : ℝ) * (m52 (((0.5 : ℝ) * A) + (0.5 : ℝ)))) - (3 : ℝ))
def amp (p : ℝ) (q : ℝ) (t : ℝ) : ℝ :=
  (p * (poly 0 (p - q) t))
def kreg (p : ℝ) (q : ℝ) (t : ℝ) (A : ℝ) : ℝ :=
  ((kzero p q t) + ((amp p q t) * (kp A)))
def kd (p : ℝ) (q : ℝ) (t : ℝ) (A : ℝ) (D : ℝ) (G : ℝ) (s : ℝ) : ℝ :=
  ((kF p q A D G s) - (kreg p q t A))
def Kwith (p : ℝ) (q : ℝ) (t : ℝ) (c : ℝ) (d : ℝ) (z : ℝ) (s : ℝ) : ℝ :=
  let A : ℝ := ((1 : ℝ) - (z * (sqr c)))
  let D : ℝ := ((1 : ℝ) - (z * (sqr d)))
  let G : ℝ := ((cosOf t) - (z * (c * d)))
  ((c * (kd p q t A D G s)) + (d * (kd q p t D A G s)))
def Kreg (p : ℝ) (q : ℝ) (t : ℝ) (c : ℝ) (d : ℝ) (z : ℝ) : ℝ :=
  ((c * (kreg p q t ((1 : ℝ) - (z * (sqr c))))) + (d * (kreg q p t ((1 : ℝ) - (z * (sqr d))))))
def Kedge (p : ℝ) (q : ℝ) (t : ℝ) : ℝ :=
  (Kwith p q t (1 : ℝ) (cosOf t) (0.5 : ℝ) ((sinOf t) * (Real.sqrt (0.5 : ℝ))))
def ppr (c : ℝ) : ℝ :=
  (kp ((1 : ℝ) - ((0.5 : ℝ) * (sqr c))))
def sig (p : ℝ) (q : ℝ) (t : ℝ) : ℝ :=
  (((sqr p) + (sqr q)) - ((p * q) * (cosOf t)))
def corr (t : ℝ) (h : ℝ) (k : ℝ) : ℝ :=
  ((h + ((cosOf t) * k)) * (Real.sqrt ((1 : ℝ) - ((2 : ℝ) * ((h * k) * ((1 : ℝ) - (cosOf t))))))⁻¹)
def Areg (x : ℝ) (t : ℝ) (y : ℝ) (z : ℝ) : ℝ :=
  (((((((poly 2 x t) + ((poly 3 x t) * y)) + ((poly 4 x t) * (sqr y))) + ((poly 5 x t) * (sqr (sqr y)))) + ((poly 6 x t) * z)) + ((poly 9 x t) * (y * z))) + ((poly 19 x t) * (sqr (y * z))))
def Asing (x : ℝ) (t : ℝ) (y : ℝ) : ℝ :=
  ((poly 7 x t) * (sqr (sqr y)))
def check0 (y : ℝ) (t : ℝ) (h : ℝ) (r : ℝ) : ℝ :=
  (poly 0 ((sideOf y t) - ((1 : ℝ) - (sideOf y t))) t)
def check1 (y : ℝ) (t : ℝ) (h : ℝ) (r : ℝ) : ℝ :=
  (poly 1 ((sideOf y t) - ((1 : ℝ) - (sideOf y t))) t)
def check2 (y : ℝ) (t : ℝ) (h : ℝ) (r : ℝ) : ℝ :=
  (poly 7 ((sideOf y t) - ((1 : ℝ) - (sideOf y t))) t)
def check3 (y : ℝ) (t : ℝ) (h : ℝ) (r : ℝ) : ℝ :=
  let A : ℝ := (sqr y)
  let D : ℝ := (sqr ((1 : ℝ) - y))
  let G : ℝ := ((y * ((1 : ℝ) - y)) * (((2 : ℝ) * t) - (1 : ℝ)))
  ((Numerics.kmax) - (((A + D) - G) * (kraw A D G ((y * ((1 : ℝ) - y)) * (Real.sqrt ((1 : ℝ) - (sqr (((2 : ℝ) * t) - (1 : ℝ)))))))))
def check4 (y : ℝ) (t : ℝ) (h : ℝ) (v : ℝ) : ℝ :=
  let p : ℝ := (sideOf y t)
  let q : ℝ := ((1 : ℝ) - p)
  let c : ℝ := (corr t h ((1 : ℝ) - h))
  let d : ℝ := (corr t ((1 : ℝ) - h) h)
  let z : ℝ := ((1 : ℝ) - (sqr v))
  (((c * ((Areg (p - q) t (z * (sqr c)) (z * (sqr d))) + ((Asing (p - q) t (z * (sqr c))) * ((1.001953125 : ℝ) - (z * (sqr c)))⁻¹))) + (d * ((Areg (q - p) t (z * (sqr d)) (z * (sqr c))) + ((Asing (q - p) t (z * (sqr d))) * ((1.001953125 : ℝ) - (z * (sqr d)))⁻¹)))) - (Kwith p q t c d z ((sinOf t) * v)))
def check4_1 (y : ℝ) (t : ℝ) (h : ℝ) (v : ℝ) : ℝ :=
  let p : ℝ := (sideOf y t)
  let q : ℝ := ((1 : ℝ) - p)
  let c : ℝ := (corr t h ((1 : ℝ) - h))
  let d : ℝ := (corr t ((1 : ℝ) - h) h)
  let z : ℝ := ((1 : ℝ) - (sqr v))
  let S : ℝ := ((((sqr p) * ((1 : ℝ) - (z * (sqr c)))) + ((sqr q) * ((1 : ℝ) - (z * (sqr d))))) - ((p * q) * ((cosOf t) - (z * (c * d)))))
  (((S * (((c * (Areg (p - q) t (z * (sqr c)) (z * (sqr d)))) + (d * (Areg (q - p) t (z * (sqr d)) (z * (sqr c))))) + (Kreg p q t c d z))) + ((0.75 : ℝ) * ((((sqr p) * c) * (Asing (p - q) t (z * (sqr c)))) + (((sqr q) * d) * (Asing (q - p) t (z * (sqr d))))))) - ((Numerics.kmax) * ((p * c) + (q * d))))
def outside (t : ℝ) (h : ℝ) (z : ℝ) : ℝ :=
  (((z * ((corr t h ((1 : ℝ) - h)) * (corr t ((1 : ℝ) - h) h))) - (cosOf t)) - (0.00000095367431640625 : ℝ))
def check4_2 (y : ℝ) (t : ℝ) (h : ℝ) (v : ℝ) : ℝ :=
  (outside t h ((1 : ℝ) - (sqr v)))
def check5 (y : ℝ) (t : ℝ) (u : ℝ) (r : ℝ) : ℝ :=
  let p : ℝ := (sideOf y t)
  let q : ℝ := ((1 : ℝ) - p)
  (((p * (polyc 9 10 (p - q) t u)) + (0.00000095367431640625 : ℝ)) - ((sqr u) * (Kwith p q t (1 : ℝ) (cosOf t) ((1 : ℝ) - (sqr u)) ((sinOf t) * u))))
def check5_1 (y : ℝ) (t : ℝ) (u : ℝ) (r : ℝ) : ℝ :=
  let p : ℝ := (sideOf y t)
  let q : ℝ := ((1 : ℝ) - p)
  (((p * (polyc 9 10 (p - q) t u)) + ((sqr u) * (Kreg p q t (1 : ℝ) (cosOf t) ((1 : ℝ) - (sqr u))))) - (((Numerics.kmax) * (p + (q * (cosOf t)))) * (sig p q t)⁻¹))
def check6 (y : ℝ) (t : ℝ) (h : ℝ) (r : ℝ) : ℝ :=
  let p : ℝ := (sideOf y t)
  let q : ℝ := ((1 : ℝ) - p)
  let c : ℝ := (corr t h ((1 : ℝ) - h))
  let d : ℝ := (corr t ((1 : ℝ) - h) h)
  ((((poly 1 (p - q) t) * (c * ((kp ((1 : ℝ) - (((0.5 : ℝ) * r) * (sqr c)))) + (0.015625 : ℝ)))) + ((poly 1 (q - p) t) * (d * ((kp ((1 : ℝ) - (((0.5 : ℝ) * r) * (sqr d)))) + (0.015625 : ℝ))))) - (Kwith p q t c d ((0.5 : ℝ) * r) ((sinOf t) * (Real.sqrt ((1 : ℝ) - ((0.5 : ℝ) * r))))))
def check6_1 (y : ℝ) (t : ℝ) (h : ℝ) (r : ℝ) : ℝ :=
  (outside t h r)
def qinv (u : ℝ) (v : ℝ) (w : ℝ) (A : ℝ) (D : ℝ) (G : ℝ) : ℝ :=
  ((((u + w) * A) + ((v + w) * D)) - (((2 : ℝ) * w) * G))⁻¹
def fcoef (A : ℝ) (D : ℝ) (G : ℝ) : ℝ :=
  (((Numerics.fb 0) * (qinv (1 : ℝ) (1 : ℝ) (1 : ℝ) A D G)) + ((Numerics.fb 1) * ((((Numerics.fq 0) * (qinv (Numerics.fq 0) (Numerics.fq 1) (Numerics.fq 1) A D G)) + ((Numerics.fq 1) * (qinv (Numerics.fq 1) (Numerics.fq 0) (Numerics.fq 1) A D G))) + ((Numerics.fq 1) * (qinv (Numerics.fq 1) (Numerics.fq 1) (Numerics.fq 0) A D G)))))
def qmean (u : ℝ) (v : ℝ) (w : ℝ) (A : ℝ) (D : ℝ) (G : ℝ) (s : ℝ) : ℝ :=
  (((((u + w) * A) + ((v + w) * D)) - (((2 : ℝ) * w) * G)) + ((2 : ℝ) * ((Real.sqrt (((u * v) + (u * w)) + (v * w))) * s)))⁻¹
def qsum (n : ℕ) (A : ℝ) (D : ℝ) (G : ℝ) : ℝ :=
  (if (n = 0) then (0 : ℝ) else ((qsum (n - 1) A D G) + ((Numerics.form (n - 1) 3) * (qinv (Numerics.form (n - 1) 0) (Numerics.form (n - 1) 1) (Numerics.form (n - 1) 2) A D G))))
termination_by n
decreasing_by all_goals omega
def qmeans (n : ℕ) (A : ℝ) (D : ℝ) (G : ℝ) (s : ℝ) : ℝ :=
  (if (n = 0) then (0 : ℝ) else ((qmeans (n - 1) A D G s) + ((Numerics.form (n - 1) 3) * (qmean (Numerics.form (n - 1) 0) (Numerics.form (n - 1) 1) (Numerics.form (n - 1) 2) A D G s))))
termination_by n
decreasing_by all_goals omega
def check7 (y : ℝ) (t : ℝ) (h : ℝ) (r : ℝ) : ℝ :=
  let A : ℝ := (sqr y)
  let D : ℝ := (sqr ((1 : ℝ) - y))
  let G : ℝ := ((y * ((1 : ℝ) - y)) * (((2 : ℝ) * t) - (1 : ℝ)))
  ((qsum (Numerics.nform) A D G) - ((((sqr (fcoef A D G)) * A) + ((sqr (fcoef D A G)) * D)) + ((2 : ℝ) * (((fcoef A D G) * (fcoef D A G)) * G))))
def aroot (n : ℕ) (i : ℕ) (p : ℝ) (S : ℝ) : ℝ :=
  (((Numerics.atom n i) * (p * (Real.sqrt S)⁻¹)) + (Numerics.atom n (i + 1)))
def aQ (n : ℕ) (i : ℕ) (p : ℝ) (S : ℝ) : ℝ :=
  ((sqr (aroot n i p S)) + (sqr (aroot n 4 p S)))
def aG (n : ℕ) (p : ℝ) (q : ℝ) (S : ℝ) : ℝ :=
  ((aroot n 4 p S) * (aroot n 4 q S))
def aW (n : ℕ) (i : ℕ) (p : ℝ) (q : ℝ) (t : ℝ) : ℝ :=
  (((Numerics.atom n (6 + i)) * (p * (sig p q t)⁻¹)) + ((Numerics.atom n (7 + i)) * (amp p q t)))
def adet (P : ℝ) (Q : ℝ) (R : ℝ) (A : ℝ) (D : ℝ) (G : ℝ) : ℝ :=
  ((((P * A) + (Q * D)) + ((1 : ℝ) - ((2 : ℝ) * (R * G)))) + (((P * Q) - (sqr R)) * ((A * D) - (sqr G))))
def katom (P : ℝ) (Q : ℝ) (R : ℝ) (v : ℝ) (w : ℝ) (A : ℝ) (D : ℝ) (G : ℝ) : ℝ :=
  ((m52 (adet P Q R A D G)) * ((v + (((Q * v) + (R * w)) * D)) - (((R * v) + (P * w)) * G)))
def kn (n : ℕ) (i : ℕ) (j : ℕ) (p : ℝ) (q : ℝ) (t : ℝ) (A : ℝ) (D : ℝ) (G : ℝ) (E : ℝ) : ℝ :=
  let S : ℝ := (sig p q t)
  let P : ℝ := (aQ n i p S)
  let Q : ℝ := (aQ n j q S)
  let R : ℝ := (aG n p q S)
  let v : ℝ := (aW n i p q t)
  let w : ℝ := (aW n j q p t)
  ((m52 ((((P * A) + (Q * D)) + ((1 : ℝ) - ((2 : ℝ) * (R * G)))) + (((P * Q) - (sqr R)) * E))) * ((v + (((Q * v) + (R * w)) * D)) - (((R * v) + (P * w)) * G)))
def ksum (n : ℕ) (i : ℕ) (j : ℕ) (p : ℝ) (q : ℝ) (t : ℝ) (A : ℝ) (D : ℝ) (G : ℝ) (E : ℝ) : ℝ :=
  (if (n = 0) then (0 : ℝ) else ((ksum (n - 1) i j p q t A D G E) + (kn (n - 1) i j p q t A D G E)))
termination_by n
decreasing_by all_goals omega
def ktest (i : ℕ) (j : ℕ) (p : ℝ) (q : ℝ) (t : ℝ) (A : ℝ) (D : ℝ) (G : ℝ) (E : ℝ) (s : ℝ) : ℝ :=
  (((2 : ℝ) * (kd p q t A D G s)) - ((3 : ℝ) * ((ksum (Numerics.natom) i j p q t A D G E) - (ksum (Numerics.natom) i j p q t (1 : ℝ) (1 : ℝ) (cosOf t) (sqr (sinOf t))))))
def mwith (p : ℝ) (q : ℝ) (t : ℝ) (x : ℝ) (y : ℝ) (P : ℝ) (Q : ℝ) (R : ℝ) (v : ℝ) (w : ℝ) : ℝ :=
  let a : ℝ := (cosOf t)
  let s : ℝ := (sqr (sinOf t))
  let U : ℝ := (P + (a * ((a * Q) - ((2 : ℝ) * R))))
  let E : ℝ := (((P * Q) - (sqr R)) * s)
  let I : ℝ := ((((1 : ℝ) + U) + (Q * s)) + E)⁻¹
  let A : ℝ := (((1 : ℝ) - (sqr x)) + ((sqr x) * (((1 : ℝ) + (Q * s)) * I)))
  let F : ℝ := ((x * y) * ((s * (R - (a * Q))) * I))
  let G : ℝ := ((a * A) + F)
  let D : ℝ := ((a * (G + F)) + (s * (((1 : ℝ) - (sqr y)) + ((sqr y) * (((1 : ℝ) + U) * I)))))
  let H : ℝ := ((I + (((1 : ℝ) - (sqr x)) * (U * I))) + (((1 : ℝ) - (sqr y)) * (((Q * s) * I) + (((1 : ℝ) - (sqr x)) * (E * I)))))
  let z : ℝ := (x * (v + (a * w)))
  (((ktest 0 2 p q t A D G (s * H) ((sinOf t) * (Real.sqrt H))) * z) + ((ktest 2 0 q p t D A G (s * H) ((sinOf t) * (Real.sqrt H))) * ((a * z) + (y * (s * w)))))
def mterm (n : ℕ) (p : ℝ) (q : ℝ) (t : ℝ) (x : ℝ) (y : ℝ) : ℝ :=
  let S : ℝ := (sig p q t)
  (mwith p q t x y (aQ n 0 p S) (aQ n 2 q S) (aG n p q S) (kn n 0 2 p q t (1 : ℝ) (1 : ℝ) (cosOf t) (sqr (sinOf t))) (kn n 2 0 q p t (1 : ℝ) (1 : ℝ) (cosOf t) (sqr (sinOf t))))
def msum (n : ℕ) (p : ℝ) (q : ℝ) (t : ℝ) (x : ℝ) (y : ℝ) : ℝ :=
  (if (n = 0) then (0 : ℝ) else ((msum (n - 1) p q t x y) + (mterm (n - 1) p q t x y)))
termination_by n
decreasing_by all_goals omega
def known (p : ℝ) (q : ℝ) (t : ℝ) : ℝ :=
  let a : ℝ := (cosOf t)
  ((((kzero p q t) * ((kzero p q t) + (a * (kzero q p t)))) * (3 : ℝ)⁻¹) + ((amp p q t) * ((((2 : ℝ) * (Kedge p q t)) + ((amp p q t) * (ppr (1 : ℝ)))) + ((amp q p t) * (a * (ppr a))))))
def check8 (y : ℝ) (t : ℝ) (h : ℝ) (r : ℝ) : ℝ :=
  let p : ℝ := (sideOf y t)
  let q : ℝ := ((1 : ℝ) - p)
  ((((poly 8 (p - q) t) - (qmeans (Numerics.nform) (sqr p) (sqr q) ((p * q) * (cosOf t)) ((p * q) * (sinOf t)))) + ((known p q t) + (known q p t))) + (msum (Numerics.natom) p q t (1 : ℝ) (1 : ℝ)))
def check9 (y : ℝ) (t : ℝ) (c : ℝ) (r : ℝ) : ℝ :=
  let p : ℝ := (sideOf y t)
  let q : ℝ := ((1 : ℝ) - p)
  (((polyc 7 20 (p - q) t c) - (poly 8 (p - q) t)) - (msum (Numerics.natom) p q t (1 : ℝ) c))
def check10 (y : ℝ) (t : ℝ) (c : ℝ) (r : ℝ) : ℝ :=
  let p : ℝ := (sideOf y t)
  let q : ℝ := ((1 : ℝ) - p)
  (((polyc 7 30 (p - q) t (sqr c)) - (poly 8 (p - q) t)) - (msum (Numerics.natom) p q t c c))
def Dpoly (f : ℕ) (x : ℝ) (t : ℝ) (c : ℝ) (d : ℝ) : ℝ :=
  ((polyc 5 f x t c) + ((((2 : ℝ) * d) - (1 : ℝ)) * ((polyc 4 (f + 5) x t c) + ((((2 : ℝ) * d) - (1 : ℝ)) * ((polyc 3 (f + 9) x t c) + ((((2 : ℝ) * d) - (1 : ℝ)) * ((polyc 2 (f + 12) x t c) + ((((2 : ℝ) * d) - (1 : ℝ)) * (poly (f + 14) x t)))))))))
def check11 (y : ℝ) (t : ℝ) (c : ℝ) (r : ℝ) : ℝ :=
  let x : ℝ := ((sideOf y t) - ((1 : ℝ) - (sideOf y t)))
  ((Dpoly 100 x t (cosOf r) (((cosOf t) * (cosOf r)) + (c * ((sinOf t) * (sinOf r))))) - (polyc 7 20 x t c))
def check11_1 (y : ℝ) (t : ℝ) (c : ℝ) (r : ℝ) : ℝ :=
  (((c * ((cosOf r) * (sinOf t))) - ((cosOf t) * (sinOf r))) - (0.00000095367431640625 : ℝ))
def check12 (y : ℝ) (t : ℝ) (z : ℝ) (w : ℝ) : ℝ :=
  let x : ℝ := ((sideOf y t) - ((1 : ℝ) - (sideOf y t)))
  (((polyc 6 50 x t z) + (polyc 6 50 x t w)) - (polyc 7 30 x t ((1 : ℝ) - ((((1 : ℝ) - z) * ((1 : ℝ) - w)) * ((1 : ℝ) - ((0.96875 : ℝ) * (z * w)))⁻¹))))
def Dsym (p : ℝ) (q : ℝ) (t : ℝ) (c : ℝ) (d : ℝ) : ℝ :=
  let x : ℝ := ((1 : ℝ) - ((4 : ℝ) * (p * q)))
  let s : ℝ := ((c + d) - (1 : ℝ))
  let a : ℝ := (((p * c) + (q * d)) - ((p * d) + (q * c)))
  let b : ℝ := (((sqr c) + (sqr d)) - ((2 : ℝ) * (c * d)))
  let plain : ℝ := ((((poly 115 x t) + ((poly 116 x t) * s)) + (((poly 117 x t) * (sqr s)) + ((poly 118 x t) * (s * (sqr s))))) + (((poly 119 x t) * (sqr (sqr s))) + ((poly 129 x t) * (sqr (s * (sqr s))))))
  let odd : ℝ := (((poly 120 x t) + ((poly 121 x t) * s)) + (((poly 122 x t) * (sqr s)) + ((poly 123 x t) * b)))
  let even : ℝ := ((((poly 124 x t) + ((poly 125 x t) * s)) + (((poly 126 x t) * (sqr s)) + ((poly 127 x t) * b))) + ((poly 128 x t) * (s * (sqr s))))
  (plain + ((a * odd) + (b * even)))
def check13 (y : ℝ) (t : ℝ) (h : ℝ) (r : ℝ) : ℝ :=
  let p : ℝ := (sideOf y t)
  let q : ℝ := ((1 : ℝ) - p)
  let c : ℝ := (r * (corr t h ((1 : ℝ) - h)))
  let d : ℝ := (r * (corr t ((1 : ℝ) - h) h))
  (((Dsym p q t c d) - ((Dpoly 100 (p - q) t c d) + (Dpoly 100 (q - p) t d c))) - (((Numerics.nn) - (4 : ℝ)) * (polyc 6 50 (p - q) t (sqr r))))
def check13_1 (y : ℝ) (t : ℝ) (h : ℝ) (r : ℝ) : ℝ :=
  (outside t h (sqr r))
def gker (n : ℕ) (v : ℝ) (w : ℝ) : ℝ :=
  (if (n = 0) then (0 : ℝ) else ((gker (n - 1) v w) + ((poly (70 + (n - 1)) (0 : ℝ) v) * (poly (80 + (n - 1)) (0 : ℝ) w))))
termination_by n
decreasing_by all_goals omega
def gside (v : ℝ) (s : ℝ) (z : ℝ) : ℝ :=
  (((poly 66 (((2 : ℝ) * s) - (1 : ℝ)) v) * (((sqr s) + (((Numerics.nn) - (3 : ℝ)) * ((sqr z) - (sqr (v * s))))) - (1 : ℝ))) - (poly 67 (0 : ℝ) v))
def check14 (t : ℝ) (x : ℝ) (v : ℝ) (r : ℝ) : ℝ :=
  (((((sqr (x * t)) * (poly 65 (0 : ℝ) (sqr (v * (x * t))))) + (gside v (x * t) t)) + ((sqr x) * (gside (v * x) t (x * t)))) - (((0.5 : ℝ) * x) * ((gker 6 v (v * x)) + (gker 6 (v * x) v))))
def check15 (y : ℝ) (w : ℝ) (h : ℝ) (r : ℝ) : ℝ :=
  let D : ℝ := (((1 : ℝ) + (((Numerics.nn) - (1 : ℝ)) * y)) * ((Numerics.nn) * ((2 : ℝ) + (((Numerics.nn) - (2 : ℝ)) * w)))⁻¹)
  let R : ℝ := (w * D)
  ((D * ((((((Numerics.gc 0) + ((Numerics.gc 1) * R)) + ((Numerics.gc 2) * D)) + ((Numerics.gc 3) * (sqr R))) + ((Numerics.gc 4) * (R * D))) + ((Numerics.gc 5) * (sqr D)))) - ((((Numerics.nn) - (2 : ℝ)) * ((Numerics.nn) - (3 : ℝ))) * (poly 65 (0 : ℝ) w)))
def hup (t : ℝ) : ℝ :=
  (((sqr ((1 : ℝ) + (sqr t))) * ((35 : ℝ) + ((16 : ℝ) * (sqr t)))) * (((105 : ℝ) + ((90 : ℝ) * (sqr t))) + ((9 : ℝ) * (sqr (sqr t))))⁻¹)
def kone (p : ℝ) (q : ℝ) (t : ℝ) : ℝ :=
  (kraw (sqr p) (sqr q) ((p * q) * (cosOf t)) ((p * q) * (sinOf t)))
def check16 (y : ℝ) (t : ℝ) (h : ℝ) (r : ℝ) : ℝ :=
  (kone (sideOf y t) ((1 : ℝ) - (sideOf y t)) t)
def check17 (y : ℝ) (t : ℝ) (h : ℝ) (r : ℝ) : ℝ :=
  let p : ℝ := (sideOf y t)
  let q : ℝ := ((1 : ℝ) - p)
  let S : ℝ := (Real.sqrt (sig p q t))⁻¹
  (((sqr S) * (poly 40 (((2 : ℝ) * ((q * S) * ((Real.sqrt ((sqr (p - q)) + ((2 : ℝ) * ((p * q) * ((sqr ((1 : ℝ) - t)) * ((1 : ℝ) + (sqr t))⁻¹))))) * S))) - (1 : ℝ)) (p * S))) - (kone p q t))
def check18 (y : ℝ) (t : ℝ) (h : ℝ) (r : ℝ) : ℝ :=
  let p : ℝ := (sideOf y t)
  let q : ℝ := ((1 : ℝ) - p)
  ((poly 41 (p - q) t) - (((ppr (1 : ℝ)) * (amp p q t)) + ((2 : ℝ) * (Kedge p q t))))
def check19 (y : ℝ) (t : ℝ) (h : ℝ) (r : ℝ) : ℝ :=
  ((poly 42 (0 : ℝ) t) - (hup t))
def check20 (y : ℝ) (t : ℝ) (h : ℝ) (r : ℝ) : ℝ :=
  ((poly 43 (0 : ℝ) t) - ((cosOf t) * ((ppr (cosOf t)) + (0.015625 : ℝ))))
def check21 (y : ℝ) (t : ℝ) (h : ℝ) (r : ℝ) : ℝ :=
  ((poly 44 (0 : ℝ) t) - ((sqr (cosOf t)) * ((2 : ℝ) - (sqr (cosOf t)))⁻¹))
def alone (p : ℝ) (q : ℝ) (t : ℝ) : ℝ :=
  let own : ℝ := ((kone p q t) - (((2 : ℝ) * (Numerics.pa)) * ((((kone p q t) * (3 : ℝ)⁻¹) + (poly 0 (p - q) t)) + (polyi 9 10 (p - q) t))))
  (own - ((Numerics.pb) * (((0.5 : ℝ) * (polyc 7 20 (p - q) t (1 : ℝ))) + ((poly 43 (0 : ℝ) t) * ((amp p q t) * (amp q p t))))))
def check22 (y : ℝ) (t : ℝ) (h : ℝ) (r : ℝ) : ℝ :=
  ((alone (sideOf y t) ((1 : ℝ) - (sideOf y t)) t) - (poly 45 ((sideOf y t) - ((1 : ℝ) - (sideOf y t))) t))
def kbar (S : ℝ) (u : ℝ) (v : ℝ) (w : ℝ) : ℝ :=
  ((S * u) * (poly 40 (((2 : ℝ) * (v * w)) - (1 : ℝ)) u))
def square (n : ℕ) (S : ℝ) (u : ℝ) (v : ℝ) (w : ℝ) (Z : ℝ) (x : ℝ) (y : ℝ) (z : ℝ) : ℝ :=
  (if (n = 0) then (0 : ℝ) else (((square (n - 1) S u v w Z x y z) + ((poly (90 + (n - 1)) (((2 : ℝ) * (v * w)) - (1 : ℝ)) u) * (poly (90 + (n - 1)) (((2 : ℝ) * (y * z)) - (1 : ℝ)) x))) + (((v - w) * (poly (95 + (n - 1)) (((2 : ℝ) * (v * w)) - (1 : ℝ)) u)) * ((y - z) * (poly (95 + (n - 1)) (((2 : ℝ) * (y * z)) - (1 : ℝ)) x)))))
termination_by n
decreasing_by all_goals omega
def oneT (I : ℝ) (p : ℝ) (q : ℝ) (t : ℝ) (S : ℝ) (u : ℝ) (v : ℝ) (w : ℝ) (c : ℝ) (e : ℝ) : ℝ :=
  let y : ℝ := (p + (0.125 : ℝ))⁻¹
  let k : ℝ := (kbar S u v w)
  (((((sqr I) * (((Numerics.plam) * ((sqr y) * (((1 : ℝ) + ((0.25 : ℝ) * y)) + ((sqr y) * (((0.046875 : ℝ) + ((0.0078125 : ℝ) * y)) + ((0.001220703125 : ℝ) * (sqr y))))))) + ((Numerics.pb) * (poly 45 (p - q) t)))) - ((Numerics.pa) * ((Numerics.pa) * ((poly 42 (0 : ℝ) t) * e)))) + (((Numerics.pb) * ((Numerics.pb) * ((Numerics.pmu) * ((Numerics.pmu) * (k * ((c * (kbar S v u w)) - ((0.5 : ℝ) * k))))))) * (3 : ℝ)⁻¹)) + (((2 : ℝ) * ((Numerics.nn) - (3 : ℝ))) * ((sqr S) * (poly 67 (0 : ℝ) u))))
def bothT (I : ℝ) (p : ℝ) (q : ℝ) (t : ℝ) (S : ℝ) (u : ℝ) (v : ℝ) (w : ℝ) (J : ℝ) (P : ℝ) (Q : ℝ) (T : ℝ) (Z : ℝ) (x : ℝ) (y : ℝ) (z : ℝ) (c : ℝ) (g : ℝ) : ℝ :=
  let first : ℝ := ((((2 : ℝ) * (Numerics.pa)) * g) + ((Numerics.pb) * ((((0.5 : ℝ) * (Numerics.nn)) * (kbar Z x y z)) + ((Numerics.pmu) * (((2 : ℝ) * (c * (kbar Z y x z))) - (kbar Z x y z))))))
  let third : ℝ := ((((2 : ℝ) * (Numerics.pa)) * (g * (poly 44 (0 : ℝ) T))) + ((Numerics.pb) * (J * (poly 41 (P - Q) T))))
  ((((0 : ℝ) - (Numerics.pb)) * ((((kbar S u v w) * first) * (3 : ℝ)⁻¹) + ((I * (amp p q t)) * third))) - ((S * Z) * (square 3 S u v w Z x y z)))
def Aint (x : ℝ) (t : ℝ) (y : ℝ) (z : ℝ) (h : ℝ) : ℝ :=
  ((((((((((1155 : ℝ) * (poly 2 x t)) + ((poly 3 x t) * ((462 : ℝ) * y))) + ((poly 4 x t) * ((264 : ℝ) * (sqr y)))) + ((poly 5 x t) * ((128 : ℝ) * (sqr (sqr y))))) + ((poly 6 x t) * ((462 : ℝ) * z))) + ((poly 9 x t) * ((264 : ℝ) * (y * z)))) + ((poly 19 x t) * ((128 : ℝ) * (sqr (y * z))))) + ((poly 7 x t) * ((((((3465 : ℝ) * h) - (1155 : ℝ)) - ((462 : ℝ) * y)) - ((264 : ℝ) * (sqr y))) - ((176 : ℝ) * (y * (sqr y)))))) * (3465 : ℝ)⁻¹)
def twoT (I : ℝ) (p : ℝ) (q : ℝ) (t : ℝ) (S : ℝ) (u : ℝ) (J : ℝ) (P : ℝ) (Q : ℝ) (T : ℝ) (Z : ℝ) (x : ℝ) (c : ℝ) (g : ℝ) (d : ℝ) : ℝ :=
  let U : ℝ := (I * ((amp p q t) + (poly 1 (p - q) t)))
  let rest : ℝ := ((sqr I) * (Dsym p q t c d))
  (((S * Z) * (gker 6 u x)) - ((Numerics.pb) * ((((2 : ℝ) * (Numerics.pa)) * ((I * g) * (Aint (p - q) t (sqr c) (sqr d) (poly 42 (0 : ℝ) T)))) + ((Numerics.pb) * (((0.5 : ℝ) * rest) + (((poly 43 (0 : ℝ) T) * U) * (((2 : ℝ) * (J * (amp Q P T))) + (((Numerics.nn) - (3 : ℝ)) * U))))))))
def fside (i : ℕ) (l : ℝ) (A : ℝ) (B : ℝ) : ℝ :=
  (if (i = 0) then (Real.sqrt B) else (if (i = 1) then (Real.sqrt A) else l))
def fcos (i : ℕ) (l : ℝ) (v : ℝ) (A : ℝ) (B : ℝ) : ℝ :=
  (if (i = 0) then ((v * l) * (Real.sqrt A)⁻¹) else (if (i = 1) then ((((1 : ℝ) - v) * l) * (Real.sqrt B)⁻¹) else ((A - (v * (sqr l))) * ((Real.sqrt A) * (Real.sqrt B))⁻¹)))
def fe (i : ℕ) (l : ℝ) (v : ℝ) (A : ℝ) (B : ℝ) : ℝ :=
  (if (i = 0) then (v * A⁻¹) else (if (i = 1) then (((1 : ℝ) - v) * B⁻¹) else (((((1 : ℝ) - v) * B⁻¹) + (v * A⁻¹)) - ((2 : ℝ) * ((((v * ((1 : ℝ) - v)) * (sqr l)) * A⁻¹) * B⁻¹)))))
def fg (i : ℕ) (j : ℕ) (l : ℝ) (v : ℝ) (A : ℝ) (B : ℝ) : ℝ :=
  ((fe i l v A B) * (fside ((3 - i) - j) l A B))
def ftau (i : ℕ) (l : ℝ) (v : ℝ) (A : ℝ) (B : ℝ) : ℝ :=
  let h : ℝ := (Real.sqrt (A - (sqr (v * l))))
  (if (i = 0) then ((v * l) * ((Real.sqrt A) + h)⁻¹) else (if (i = 1) then ((((1 : ℝ) - v) * l) * ((Real.sqrt B) + h)⁻¹) else ((A - (v * (sqr l))) * (((Real.sqrt A) * (Real.sqrt B)) + (h * l))⁻¹)))
def face (r : ℕ) (i : ℕ) (j : ℕ) (f : ℝ) (l : ℝ) (v : ℝ) (A : ℝ) (B : ℝ) : ℝ :=
  let I : ℝ := ((fside ((3 - i) - j) l A B) + (fside j l A B))⁻¹
  let S : ℝ := (Real.sqrt ((0.5 : ℝ) * (((sqr l) + A) + B)))⁻¹
  (if (r = 0) then (f * I) else (if (r = 1) then ((fside ((3 - i) - j) l A B) * I) else (if (r = 2) then ((fside j l A B) * I) else (if (r = 3) then (ftau i l v A B) else (if (r = 4) then (f * S) else (if (r = 5) then ((fside ((3 - i) - j) l A B) * S) else (if (r = 6) then ((fside j l A B) * S) else (if (r = 7) then ((fside i l A B) * S) else (if (r = 8) then (fcos i l v A B) else (if (r = 9) then (f * (fg i j l v A B)) else ((sqr f) * (fe i l v A B))))))))))))
def corner (i : ℕ) (j : ℕ) (f : ℝ) (l : ℝ) (v : ℝ) (A : ℝ) (B : ℝ) (k : ℕ) (m : ℕ) (g : ℝ) (n : ℝ) (w : ℝ) (C : ℝ) (D : ℝ) (d : ℝ) : ℝ :=
  (((oneT (face 0 i j f l v A B) (face 1 i j f l v A B) (face 2 i j f l v A B) (face 3 i j f l v A B) (face 4 i j f l v A B) (face 5 i j f l v A B) (face 6 i j f l v A B) (face 7 i j f l v A B) (face 8 i j f l v A B) (face 10 i j f l v A B)) + (bothT (face 0 i j f l v A B) (face 1 i j f l v A B) (face 2 i j f l v A B) (face 3 i j f l v A B) (face 4 i j f l v A B) (face 5 i j f l v A B) (face 6 i j f l v A B) (face 7 i j f l v A B) (face 0 i j f l v A B) (face 1 i j f l v A B) (face 2 i j f l v A B) (face 3 i j f l v A B) (face 4 i j f l v A B) (face 5 i j f l v A B) (face 6 i j f l v A B) (face 7 i j f l v A B) (face 8 i j f l v A B) (face 9 i j f l v A B))) + (((Numerics.nn) - (3 : ℝ)) * ((bothT (face 0 i j f l v A B) (face 1 i j f l v A B) (face 2 i j f l v A B) (face 3 i j f l v A B) (face 4 i j f l v A B) (face 5 i j f l v A B) (face 6 i j f l v A B) (face 7 i j f l v A B) (face 0 k m g n w C D) (face 1 k m g n w C D) (face 2 k m g n w C D) (face 3 k m g n w C D) (face 4 k m g n w C D) (face 5 k m g n w C D) (face 6 k m g n w C D) (face 7 k m g n w C D) (face 8 k m g n w C D) (face 9 k m g n w C D)) + (twoT (face 0 i j f l v A B) (face 1 i j f l v A B) (face 2 i j f l v A B) (face 3 i j f l v A B) (face 4 i j f l v A B) (face 5 i j f l v A B) (face 0 k m g n w C D) (face 1 k m g n w C D) (face 2 k m g n w C D) (face 3 k m g n w C D) (face 4 k m g n w C D) (face 5 k m g n w C D) (face 8 k m g n w C D) (face 9 k m g n w C D) d))))
def check23 (x : ℝ) (y : ℝ) (u : ℝ) (v : ℝ) (w : ℝ) : ℝ :=
  let B : ℝ := ((1 : ℝ) + ((sqr (x * y)) * u))
  let C : ℝ := ((1 : ℝ) + ((sqr y) * v))
  let D : ℝ := (C + ((sqr (x * y)) * ((u + ((4 : ℝ) * w)) - (2 : ℝ))))
  (((((((((corner 0 1 (1 : ℝ) (x * y) ((0.5 : ℝ) - ((0.5 : ℝ) * u)) (1 : ℝ) B 0 1 (1 : ℝ) (x * y) ((0.5 : ℝ) - ((0.5 : ℝ) * ((u + ((4 : ℝ) * w)) - (2 : ℝ)))) C D (face 8 2 0 (1 : ℝ) y ((0.5 : ℝ) - ((0.5 : ℝ) * v)) (1 : ℝ) C)) + (corner 0 1 (1 : ℝ) (x * y) ((0.5 : ℝ) - ((0.5 : ℝ) * ((u + ((4 : ℝ) * w)) - (2 : ℝ)))) C D 0 1 (1 : ℝ) (x * y) ((0.5 : ℝ) - ((0.5 : ℝ) * u)) (1 : ℝ) B (face 8 2 1 (1 : ℝ) y ((0.5 : ℝ) - ((0.5 : ℝ) * v)) (1 : ℝ) C))) + (corner 0 2 (1 : ℝ) (x * y) ((0.5 : ℝ) - ((0.5 : ℝ) * u)) (1 : ℝ) B 2 0 (1 : ℝ) y ((0.5 : ℝ) - ((0.5 : ℝ) * v)) (1 : ℝ) C (face 8 0 1 (1 : ℝ) (x * y) ((0 … (5110 more characters)
def check23_1 (x : ℝ) (y : ℝ) (u : ℝ) (v : ℝ) (w : ℝ) : ℝ :=
  (((((((0 : ℝ) - (1 : ℝ)) * v) + ((2 : ℝ) * (sqr x))) + ((((0 : ℝ) - (1 : ℝ)) * u) * (sqr x))) + ((((0 : ℝ) - (4 : ℝ)) * w) * (sqr x))) - (0.00000095367431640625 : ℝ))
def check23_2 (x : ℝ) (y : ℝ) (u : ℝ) (v : ℝ) (w : ℝ) : ℝ :=
  (((((0 : ℝ) - (3 : ℝ)) + u) + ((4 : ℝ) * w)) - (0.00000095367431640625 : ℝ))
def check23_3 (x : ℝ) (y : ℝ) (u : ℝ) (v : ℝ) (w : ℝ) : ℝ :=
  ((((1 : ℝ) + (((0 : ℝ) - (1 : ℝ)) * u)) + (((0 : ℝ) - (4 : ℝ)) * w)) - (0.00000095367431640625 : ℝ))
def check23_4 (x : ℝ) (y : ℝ) (u : ℝ) (v : ℝ) (w : ℝ) : ℝ :=
  ((((((0 : ℝ) - (1 : ℝ)) + v) + (((0 : ℝ) - (2 : ℝ)) * (sqr x))) + (((4 : ℝ) * w) * (sqr x))) - (0.00000095367431640625 : ℝ))
def check23_5 (x : ℝ) (y : ℝ) (u : ℝ) (v : ℝ) (w : ℝ) : ℝ :=
  ((((((0 : ℝ) - (1 : ℝ)) + (((0 : ℝ) - (1 : ℝ)) * v)) + ((2 : ℝ) * (sqr x))) + ((((0 : ℝ) - (4 : ℝ)) * w) * (sqr x))) - (0.00000095367431640625 : ℝ))
def check23_6 (x : ℝ) (y : ℝ) (u : ℝ) (v : ℝ) (w : ℝ) : ℝ :=
  ((((Numerics.nn) - (3 : ℝ)) * ((((((((((0 : ℝ) - (4 : ℝ)) + (sqr y)) + ((sqr v) * (sqr y))) + ((((0 : ℝ) - (2 : ℝ)) * v) * (sqr y))) + (((4 : ℝ) * (sqr x)) * (sqr y))) + (((((0 : ℝ) - (4 : ℝ)) * w) * (sqr x)) * (sqr y))) + (((((0 : ℝ) - (2 : ℝ)) * u) * (sqr x)) * (sqr y))) + (((((0 : ℝ) - (2 : ℝ)) * v) * (sqr x)) * (sqr y))) + (((((4 : ℝ) * v) * w) * (sqr x)) * (sqr y)))) - (0.00000095367431640625 : ℝ))
def check23_7 (x : ℝ) (y : ℝ) (u : ℝ) (v : ℝ) (w : ℝ) : ℝ :=
  ((((Numerics.nn) - (3 : ℝ)) * ((((((((((((((0 : ℝ) - (4 : ℝ)) + (sqr y)) + ((8 : ℝ) * w)) + ((((0 : ℝ) - (1 : ℝ)) * u) * (sqr y))) + ((((0 : ℝ) - (4 : ℝ)) * w) * (sqr y))) + ((((0 : ℝ) - (3 : ℝ)) * v) * (sqr y))) + (((6 : ℝ) * (sqr x)) * (sqr y))) + (((((0 : ℝ) - (1 : ℝ)) * u) * v) * (sqr y))) + (((((0 : ℝ) - (20 : ℝ)) * w) * (sqr x)) * (sqr y))) + (((((0 : ℝ) - (2 : ℝ)) * u) * (sqr x)) * (sqr y))) + ((((4 : ℝ) * v) * w) * (sqr y))) + ((((16 : ℝ) * (sqr w)) * (sqr x)) * (sqr y))) + (((((4 : ℝ) * u) * w) * (sqr x)) * (sqr y)))) - (0.00000095367431640625 : ℝ))
def check23_8 (x : ℝ) (y : ℝ) (u : ℝ) (v : ℝ) (w : ℝ) : ℝ :=
  ((((Numerics.nn) - (3 : ℝ)) * ((((((((((4 : ℝ) + (((0 : ℝ) - (1 : ℝ)) * (sqr y))) + (((0 : ℝ) - (8 : ℝ)) * w)) + (v * (sqr y))) + ((((0 : ℝ) - (1 : ℝ)) * u) * (sqr y))) + ((((0 : ℝ) - (2 : ℝ)) * (sqr x)) * (sqr y))) + ((u * v) * (sqr y))) + ((((2 : ℝ) * u) * (sqr x)) * (sqr y))) + ((((4 : ℝ) * w) * (sqr x)) * (sqr y))) + ((((((0 : ℝ) - (4 : ℝ)) * u) * w) * (sqr x)) * (sqr y)))) - (0.00000095367431640625 : ℝ))
def check23_9 (x : ℝ) (y : ℝ) (u : ℝ) (v : ℝ) (w : ℝ) : ℝ :=
  ((((Numerics.nn) - (3 : ℝ)) * ((((((((4 : ℝ) + (((0 : ℝ) - (8 : ℝ)) * w)) + (((0 : ℝ) - (3 : ℝ)) * (sqr y))) + (u * (sqr y))) + (v * (sqr y))) + (((4 : ℝ) * w) * (sqr y))) + ((u * v) * (sqr y))) + (((((0 : ℝ) - (4 : ℝ)) * v) * w) * (sqr y)))) - (0.00000095367431640625 : ℝ))
def check23_10 (x : ℝ) (y : ℝ) (u : ℝ) (v : ℝ) (w : ℝ) : ℝ :=
  ((((Numerics.nn) - (3 : ℝ)) * (((((((0 : ℝ) - (4 : ℝ)) + (((0 : ℝ) - (1 : ℝ)) * (sqr y))) + ((8 : ℝ) * w)) + (u * (sqr y))) + (v * (sqr y))) + (((((0 : ℝ) - (1 : ℝ)) * u) * v) * (sqr y)))) - (0.00000095367431640625 : ℝ))
def check23_11 (x : ℝ) (y : ℝ) (u : ℝ) (v : ℝ) (w : ℝ) : ℝ :=
  ((((Numerics.nn) - (3 : ℝ)) * (((((((((0 : ℝ) - (4 : ℝ)) + ((2 : ℝ) * (sqr y))) + ((((0 : ℝ) - (2 : ℝ)) * v) * (sqr y))) + (((3 : ℝ) * (sqr x)) * (sqr y))) + (((sqr u) * (sqr x)) * (sqr y))) + (((((0 : ℝ) - (4 : ℝ)) * u) * (sqr x)) * (sqr y))) + (((((0 : ℝ) - (4 : ℝ)) * w) * (sqr x)) * (sqr y))) + (((((4 : ℝ) * u) * w) * (sqr x)) * (sqr y)))) - (0.00000095367431640625 : ℝ))
def check24 (x : ℝ) (y : ℝ) (u : ℝ) (v : ℝ) (w : ℝ) : ℝ :=
  let B : ℝ := ((1 : ℝ) + ((sqr x) * u))
  let C : ℝ := ((1 : ℝ) + ((sqr y) * (v - (0.5 : ℝ))))
  let D : ℝ := (C + ((sqr (x * y)) * ((u + ((4 : ℝ) * w)) - (2 : ℝ))))
  let E : ℝ := ((1 : ℝ) - ((sqr y) * (v - (0.5 : ℝ))))
  (((((((((corner 0 1 (1 : ℝ) x ((0.5 : ℝ) - ((0.5 : ℝ) * u)) (1 : ℝ) B 0 1 y (x * y) ((0.5 : ℝ) - ((0.5 : ℝ) * ((u + ((4 : ℝ) * w)) - (2 : ℝ)))) C D (face 8 0 1 y y v C E)) + (corner 0 1 y (x * y) ((0.5 : ℝ) - ((0.5 : ℝ) * ((u + ((4 : ℝ) * w)) - (2 : ℝ)))) C D 0 1 (1 : ℝ) x ((0.5 : ℝ) - ((0.5 : ℝ) * u)) (1 : ℝ) B (face 8 0 2 y y v C E))) + (corner 0 2 (1 : ℝ) x ((0.5 : ℝ) - ((0.5 : ℝ) * u)) (1 : ℝ) B 0 1 y y v C E (face 8 0 1 y (x * y) ((0.5 : ℝ) - ((0.5 : ℝ) * ((u + ((4 : ℝ) * w)) - (2 : ℝ)))) C D))) + (corner 0 1 y y v C E 0 2 (1 : ℝ) x ((0.5 : ℝ) - ((0.5 : ℝ) * u)) (1 : ℝ) B (face 8 0 2 y  … (4138 more characters)
def check24_1 (x : ℝ) (y : ℝ) (u : ℝ) (v : ℝ) (w : ℝ) : ℝ :=
  (((((0 : ℝ) - (1 : ℝ)) + ((1.5 : ℝ) * (sqr y))) + ((((0 : ℝ) - (1 : ℝ)) * v) * (sqr y))) - (0.00000095367431640625 : ℝ))
def check24_2 (x : ℝ) (y : ℝ) (u : ℝ) (v : ℝ) (w : ℝ) : ℝ :=
  ((((((((0 : ℝ) - (1 : ℝ)) + ((1.5 : ℝ) * (sqr y))) + ((((0 : ℝ) - (1 : ℝ)) * v) * (sqr y))) + (((2 : ℝ) * (sqr x)) * (sqr y))) + (((((0 : ℝ) - (1 : ℝ)) * u) * (sqr x)) * (sqr y))) + (((((0 : ℝ) - (4 : ℝ)) * w) * (sqr x)) * (sqr y))) - (0.00000095367431640625 : ℝ))
def check24_3 (x : ℝ) (y : ℝ) (u : ℝ) (v : ℝ) (w : ℝ) : ℝ :=
  (((((0 : ℝ) - (1 : ℝ)) + ((0.5 : ℝ) * (sqr y))) + (v * (sqr y))) - (0.00000095367431640625 : ℝ))
def check24_4 (x : ℝ) (y : ℝ) (u : ℝ) (v : ℝ) (w : ℝ) : ℝ :=
  (((((0 : ℝ) - (3 : ℝ)) + u) + ((4 : ℝ) * w)) - (0.00000095367431640625 : ℝ))
def check24_5 (x : ℝ) (y : ℝ) (u : ℝ) (v : ℝ) (w : ℝ) : ℝ :=
  ((((1 : ℝ) + (((0 : ℝ) - (1 : ℝ)) * u)) + (((0 : ℝ) - (4 : ℝ)) * w)) - (0.00000095367431640625 : ℝ))
def check24_6 (x : ℝ) (y : ℝ) (u : ℝ) (v : ℝ) (w : ℝ) : ℝ :=
  ((((((0 : ℝ) - (2 : ℝ)) + (((0 : ℝ) - (2 : ℝ)) * (sqr x))) + ((2 : ℝ) * v)) + (((4 : ℝ) * w) * (sqr x))) - (0.00000095367431640625 : ℝ))
def check24_7 (x : ℝ) (y : ℝ) (u : ℝ) (v : ℝ) (w : ℝ) : ℝ :=
  (((((((0 : ℝ) - (2 : ℝ)) * v) + ((2 : ℝ) * (sqr x))) + ((((0 : ℝ) - (4 : ℝ)) * w) * (sqr x))) + ((((0 : ℝ) - (2 : ℝ)) * u) * (sqr x))) - (0.00000095367431640625 : ℝ))
def check24_8 (x : ℝ) (y : ℝ) (u : ℝ) (v : ℝ) (w : ℝ) : ℝ :=
  ((((Numerics.nn) - (3 : ℝ)) * (((((((((((((0 : ℝ) - (4 : ℝ)) + ((2 : ℝ) * (sqr x))) + ((2 : ℝ) * (sqr y))) + ((((0 : ℝ) - (4 : ℝ)) * v) * (sqr y))) + ((((0 : ℝ) - (2 : ℝ)) * u) * (sqr x))) + (((4 : ℝ) * (sqr v)) * (sqr y))) + (((5 : ℝ) * (sqr x)) * (sqr y))) + (((((0 : ℝ) - (1 : ℝ)) * u) * (sqr x)) * (sqr y))) + (((((0 : ℝ) - (8 : ℝ)) * w) * (sqr x)) * (sqr y))) + (((((0 : ℝ) - (6 : ℝ)) * v) * (sqr x)) * (sqr y))) + (((((2 : ℝ) * u) * v) * (sqr x)) * (sqr y))) + (((((8 : ℝ) * v) * w) * (sqr x)) * (sqr y)))) - (0.00000095367431640625 : ℝ))
def check24_9 (x : ℝ) (y : ℝ) (u : ℝ) (v : ℝ) (w : ℝ) : ℝ :=
  ((((Numerics.nn) - (3 : ℝ)) * ((((((((((((0 : ℝ) - (2 : ℝ)) + (sqr y)) + (((0 : ℝ) - (2 : ℝ)) * u)) + (u * (sqr y))) + ((((0 : ℝ) - (4 : ℝ)) * v) * (sqr y))) + (((6 : ℝ) * (sqr x)) * (sqr y))) + (((((0 : ℝ) - (20 : ℝ)) * w) * (sqr x)) * (sqr y))) + (((((0 : ℝ) - (2 : ℝ)) * u) * (sqr x)) * (sqr y))) + ((((8 : ℝ) * v) * w) * (sqr y))) + ((((16 : ℝ) * (sqr w)) * (sqr x)) * (sqr y))) + (((((4 : ℝ) * u) * w) * (sqr x)) * (sqr y)))) - (0.00000095367431640625 : ℝ))
def check24_10 (x : ℝ) (y : ℝ) (u : ℝ) (v : ℝ) (w : ℝ) : ℝ :=
  ((((Numerics.nn) - (3 : ℝ)) * (((((((((2 : ℝ) + (((0 : ℝ) - (8 : ℝ)) * w)) + (((0 : ℝ) - (2 : ℝ)) * u)) + (((0 : ℝ) - (2 : ℝ)) * (sqr x))) + ((2 : ℝ) * v)) + (((2 : ℝ) * u) * v)) + (((2 : ℝ) * u) * (sqr x))) + (((4 : ℝ) * w) * (sqr x))) + (((((0 : ℝ) - (4 : ℝ)) * u) * w) * (sqr x)))) - (0.00000095367431640625 : ℝ))
def check24_11 (x : ℝ) (y : ℝ) (u : ℝ) (v : ℝ) (w : ℝ) : ℝ :=
  ((((Numerics.nn) - (3 : ℝ)) * (((((((0 : ℝ) - (2 : ℝ)) + (sqr y)) + ((2 : ℝ) * u)) + ((((0 : ℝ) - (1 : ℝ)) * u) * (sqr y))) + (((4 : ℝ) * v) * (sqr y))) + (((((0 : ℝ) - (8 : ℝ)) * v) * w) * (sqr y)))) - (0.00000095367431640625 : ℝ))
def check24_12 (x : ℝ) (y : ℝ) (u : ℝ) (v : ℝ) (w : ℝ) : ℝ :=
  ((((Numerics.nn) - (3 : ℝ)) * ((((((0 : ℝ) - (6 : ℝ)) + ((2 : ℝ) * u)) + ((2 : ℝ) * v)) + ((8 : ℝ) * w)) + ((((0 : ℝ) - (2 : ℝ)) * u) * v))) - (0.00000095367431640625 : ℝ))
def check24_13 (x : ℝ) (y : ℝ) (u : ℝ) (v : ℝ) (w : ℝ) : ℝ :=
  ((((Numerics.nn) - (3 : ℝ)) * ((((((((0 : ℝ) - (4 : ℝ)) * v) + ((3 : ℝ) * (sqr x))) + ((sqr u) * (sqr x))) + ((((0 : ℝ) - (4 : ℝ)) * u) * (sqr x))) + ((((0 : ℝ) - (4 : ℝ)) * w) * (sqr x))) + ((((4 : ℝ) * u) * w) * (sqr x)))) - (0.00000095367431640625 : ℝ))
/-! ### What the numerical checks say -/
def In01 (x : ℝ) : Prop := 0 ≤ x ∧ x ≤ 1
def OnBox (P : ℝ → ℝ → ℝ → ℝ → Prop) : Prop := ∀ {a b c d}, In01 a → In01 b → In01 c → In01 d → P a b c d
def Pos (f : ℝ → ℝ → ℝ → ℝ → ℝ) : Prop := OnBox fun a b c d => 0 ≤ f a b c d

structure Checks : Prop where
  pa : 0 ≤ Numerics.pa
  pb : 0 ≤ Numerics.pb
  plam : 0 ≤ Numerics.plam
  kmax : 0 ≤ Numerics.kmax
  fq0 : 0 < Numerics.fq 0
  fq1 : 0 < Numerics.fq 1
  form : ∀ n < Numerics.nform, ∀ i < 3, 0 < Numerics.form n i
  c0 : Pos check0
  c1 : Pos check1
  c2 : Pos check2
  c3 : Pos check3
  c4 : OnBox fun a b c d => 0 ≤ check4 a b c d ∨ 0 ≤ check4_1 a b c d ∨ 0 ≤ check4_2 a b c d
  c5 : OnBox fun a b c d => 0 ≤ check5 a b c d ∨ 0 ≤ check5_1 a b c d
  c6 : OnBox fun a b c d => 0 ≤ check6 a b c d ∨ 0 ≤ check6_1 a b c d
  c7 : Pos check7
  c8 : Pos check8
  c9 : Pos check9
  c10 : Pos check10
  c11 : OnBox fun a b c d => 0 ≤ check11 a b c d ∨ 0 ≤ check11_1 a b c d
  c12 : Pos check12
  c13 : OnBox fun a b c d => 0 ≤ check13 a b c d ∨ 0 ≤ check13_1 a b c d
  c14 : Pos check14
  c15 : Pos check15
  c16 : Pos check16
  c17 : Pos check17
  c18 : Pos check18
  c19 : Pos check19
  c20 : Pos check20
  c21 : Pos check21
  c22 : Pos check22
  c23 : ∀ {e}, In01 e → OnBox fun a b c d => 0 ≤ check23 a b c d e ∨ 0 ≤ check23_1 a b c d e ∨ 0 ≤ check23_2 a b c d e ∨ 0 ≤ check23_3 a b c d e ∨ 0 ≤ check23_4 a b c d e ∨ 0 ≤ check23_5 a b c d e ∨ 0 ≤ check23_6 a b c d e ∨ 0 ≤ check23_7 a b c d e ∨ 0 ≤ check23_8 a b c d e ∨ 0 ≤ check23_9 a b c d e ∨ 0 ≤ check23_10 a b c d e ∨ 0 ≤ check23_11 a b c d e
  c24 : ∀ {e}, In01 e → OnBox fun a b c d => 0 ≤ check24 a b c d e ∨ 0 ≤ check24_1 a b c d e ∨ 0 ≤ check24_2 a b c d e ∨ 0 ≤ check24_3 a b c d e ∨ 0 ≤ check24_4 a b c d e ∨ 0 ≤ check24_5 a b c d e ∨ 0 ≤ check24_6 a b c d e ∨ 0 ≤ check24_7 a b c d e ∨ 0 ≤ check24_8 a b c d e ∨ 0 ≤ check24_9 a b c d e ∨ 0 ≤ check24_10 a b c d e ∨ 0 ≤ check24_11 a b c d e ∨ 0 ≤ check24_12 a b c d e ∨ 0 ≤ check24_13 a b c d e

/-! ### The nodes that are looked up have the intended values -/
section Look
open Numerics (op kind base arity arg ncon size)
variable {q a b : ℕ} {val : ℕ → ℝ} {c d x y : ℝ}

def Rep (val : ℕ → ℝ) (n : ℕ) (x : ℝ) : Prop := n ≠ 0 → val n = x
def Sc (val : ℕ → ℝ) (c : ℝ) (n : ℕ) (x : ℝ) : Prop := n ≠ 0 → c * val n = x

lemma Sc.const (H : Sem q val) : Sc val c 6 c := fun _ => by rw [H.one, mul_one]
lemma Sc.plain (h : Rep val a x) : Sc val 1 a x := fun e => by rw [h e, one_mul]
lemma Sc.mul (h : Rep val a x) : Sc val c a (c * x) := fun e => by rw [h e]

lemma Rep.ite {p : Prop} {i j : Decidable p} (h : p → Rep val a x) (k : ¬p → Rep val b y) : Rep val (@ite _ p i a b) (@ite _ p j x y) := by
  split_ifs with e; /-> e : p  ⊢ Rep val a x -/ exacts [h e, k e]

lemma Rep.guard {p : Prop} {i : Decidable p} (h : p → val a = x) : Rep val (@_root_.ite _ p i a 0) x := by
  split_ifs with e; exacts [fun _ => h e, fun e => absurd rfl e]

lemma Rep.fits (H : Sem q val) (h : Sc val c a x) (k : Sc val d b y) (m : ℕ) : Rep val (Numerics.fits q m 0 c a d b) (x + y) :=
  .guard fun ⟨m7, ms, a0, b0, e, n, f⟩ => by
    --> ⊢ val m = x + y
    rw [H.eq m m7 ms, ← h a0, ← k b0]; simp at f; /-> f : arg q m 0 = a ∧ arg q m 1 = b ∧ ncon (base q m) = c ∧ ncon (base q m + 1) = d ∨ arg q m 0 = b ∧ arg q m 1 = a ∧ ncon (base q m) = d ∧ ncon (base q m + 1) = c  ⊢ opval q val m = c * val a + d * val b -/ rcases f with f | f <;> simp [opval, e, n, sum_range_succ, f, add_comm]

lemma Rep.add (H : Sem q val) (h : Sc val c a x) (k : Sc val d b y) : Rep val (Numerics.nlin q c a d b) (x + y) := .fits H h k _
lemma Rep.sub (H : Sem q val) (h : Sc val c a x) (k : Sc val d b y) : Rep val (Numerics.nlin q c a (-d) b) (x - y) :=
  sub_eq_add_neg x y ▸ .add H h fun e => by rw [neg_mul, k e]
lemma Rep.scale (H : Sem q val) (h : Sc val c a x) : Rep val (Numerics.nlin q c a 0 6) x := by simpa using Rep.add H h (.const (c := 0) H)

lemma Rep.mul (H : Sem q val) (h : Rep val a x) (k : Rep val b y) : Rep val (Numerics.nmul q a b) (x * y) :=
  .guard fun ⟨m7, ms, a0, b0, e, n, f⟩ => by rw [H.eq _ m7 ms, ← h a0, ← k b0]; simp at f; rcases f with f | f <;> simp [opval, e, f, mul_comm]
lemma Rep.inv (H : Sem q val) (h : Rep val a x) : Rep val (Numerics.ninv q a) x⁻¹ :=
  .guard fun ⟨m7, ms, a0, b0, e, n, f⟩ => by rw [H.eq _ m7 ms, ← h a0]; simp at f; /-> f : arg q (Numerics.search q 1 0 a 0 a) 0 = a  ⊢ opval q val (Numerics.search q 1 0 a 0 a) = (val a)⁻¹ -/ simp [opval, e, f]
lemma Rep.sqrt (H : Sem q val) (h : Rep val a x) : Rep val (Numerics.nsqrt q a) √x :=
  .guard fun ⟨m7, ms, a0, b0, e, n, f⟩ => by rw [H.eq _ m7 ms, ← h a0]; simp at f; /-> f : arg q (Numerics.search q 2 0 a 0 a) 0 = a  ⊢ opval q val (Numerics.search q 2 0 a 0 a) = √(val a) -/ simp [opval, e, f]

lemma Rep.pow (H : Sem q val) (h : Rep val a x) (k : ℕ) : Rep val (Numerics.npow q k a) (x ^ k) := by
  induction k using Nat.strong_induction_on with | _ k ih =>
  --> ih : ∀ m < k, Rep val (Numerics.npow q m a) (x ^ m)
  rw [Numerics.npow]; split_ifs with e f
  --> e : k = 0  ⊢ Rep val 6 (x ^ k)
  · simp [Rep, e, H.one]
  --> e : ¬k = 0;  f : k = 1  ⊢ Rep val a (x ^ k)
  · simpa [f] using h
  --> e : ¬k = 0;  f : ¬k = 1
  --> ⊢ Rep val (Numerics.nmul q (Numerics.npow q (k / 2) a) (Numerics.npow q (k - k / 2) a)) (x ^ k)
  · convert Rep.mul H (ih (k / 2) (by omega)) (ih (k - k / 2) (by omega)) using 1; rw [← pow_add]; congr 1; /-> ⊢ k = k / 2 + (k - k / 2) -/ omega

lemma rep_poly (H : Sem q val) (f : ℕ) (h : Rep val a x) (k : Rep val b y) : Rep val (Numerics.c_poly q f a b) (poly f x y) := by
  have z := Rep.sub H (.mul (c := 2) k) (.const (c := 1) H)
  --> z : Rep val (Numerics.nlin q 2 b (-1) 6) (2 * y - 1)
  have key {a s u} (m) (h : Rep val a u) (e : s * u = x) : Rep val (Numerics.fitsPoly q m f s a (Numerics.nlin q 2 b (-1) 6)) (poly f x y) := .guard fun ⟨m7, ms, o, n, t⟩ => by
    --> h✝ : Rep val a✝ x;  s u : ℝ;  m : ℕ;  h : Rep val a u;  e : s * u = x
    --> x✝ : 7 ≤ m ∧ m < size q ∧ op q m = 0 ∧ arity q m = Numerics.nterm f ∧ (∑ s_1 ∈ range (Numerics.nterm f), if arg q m s_1 ≠ 0 ∧ arg q m s_1 = Numerics.nmono q (Numerics.pex f s_1) (Numerics.pey f s_1) a (Numerics.nlin q 2 b (-1) 6) ∧ ncon (base q m + s_1) = Numerics.pcoef f s_1 * s ^ Numerics.pex f s_1 then 0 else 1) = 0
    --> m7 : 7 ≤ m;  ms : m < size q;  o : op q m = 0;  n : arity q m = Numerics.nterm f
    --> t : (∑ s_1 ∈ range (Numerics.nterm f), if arg q m s_1 ≠ 0 ∧ arg q m s_1 = Numerics.nmono q (Numerics.pex f s_1) (Numerics.pey f s_1) a (Numerics.nlin q 2 b (-1) 6) ∧ ncon (base q m + s_1) = Numerics.pcoef f s_1 * s ^ Numerics.pex f s_1 then 0 else 1) = 0
    --> ⊢ val m = poly f x y
    rw [H.eq m m7 ms, opval, if_pos (by simp [kind, o]), n]; refine sum_congr rfl fun i hi => ?_
    --> i : ℕ;  hi : i ∈ range (Numerics.nterm f)
    --> ⊢ ncon (base q m + i) * val (arg q m i) = Numerics.pcoef f i * (x ^ Numerics.pex f i * (2 * y - 1) ^ Numerics.pey f i)
    have t := sum_eq_zero_iff.1 t i hi
    --> t : (if arg q m i ≠ 0 ∧ arg q m i = Numerics.nmono q (Numerics.pex f i) (Numerics.pey f i) a (Numerics.nlin q 2 b (-1) 6) ∧ ncon (base q m + i) = Numerics.pcoef f i * s ^ Numerics.pex f i then 0 else 1) = 0
    split_ifs at t with w
    --> w : arg q m i ≠ 0 ∧ arg q m i = Numerics.nmono q (Numerics.pex f i) (Numerics.pey f i) a (Numerics.nlin q 2 b (-1) 6) ∧ ncon (base q m + i) = Numerics.pcoef f i * s ^ Numerics.pex f i
    --> t : 0 = 0
    have : Rep val (arg q m i) (u ^ Numerics.pex f i * (2 * y - 1) ^ Numerics.pey f i) := by
      rw [w.2.1, Numerics.nmono]; split_ifs with e e
      --> e : Numerics.pex f i = 0
      --> ⊢ Rep val (Numerics.npow q (Numerics.pey f i) (Numerics.nlin q 2 b (-1) 6)) …
      · simpa [e] using z.pow H _
      --> e✝ : ¬Numerics.pex f i = 0;  e : Numerics.pey f i = 0
      --> ⊢ Rep val (Numerics.npow q (Numerics.pex f i) a) (u ^ Numerics.pex f i * (2 * y - 1) ^ Numerics.pey f i)
      · simpa [e] using h.pow H _
      --> e✝ : ¬Numerics.pex f i = 0;  e : ¬Numerics.pey f i = 0
      --> ⊢ Rep val (Numerics.nmul q (Numerics.npow q (Numerics.pex f i) a) (Numerics.npow q (Numerics.pey f i) (Numerics.nlin q 2 b (-1) 6))) …
      · exact .mul H (h.pow H _) (z.pow H _)
    rw [this w.1, w.2.2, ← e]; /-> ⊢ Numerics.pcoef f i * s ^ Numerics.pex f i * (u ^ Numerics.pex f i * (2 * y - 1) ^ Numerics.pey f i) = Numerics.pcoef f i * ((s * u) ^ Numerics.pex f i * (2 * y - 1) ^ Numerics.pey f i) -/ ring
  have o : Rep val (Numerics.opposite q a) (-x) := by
    rw [Numerics.opposite]; split_ifs with e
    --> e : Numerics.fits q a 0 1 (arg q a 0) (-1) (arg q a 1) = 0  ⊢ Rep val 0 (-x)
    · exact fun e => absurd rfl e
    --> e : ¬Numerics.fits q a 0 1 (arg q a 0) (-1) (arg q a 1) = 0
    --> ⊢ Rep val (Numerics.nlin q 1 (arg q a 1) (-1) (arg q a 0)) (-x)
    have r (m) : Rep val m (val m) := fun _ => rfl
    have := Rep.fits H (.plain (r (arg q a 0))) (.mul (c := -1) (r (arg q a 1))) a e
    --> this : val (Numerics.fits q a 0 1 (arg q a 0) (-1) (arg q a 1)) = val (arg q a 0) + -1 * val (arg q a 1)
    have s : Numerics.fits q a 0 1 (arg q a 0) (-1) (arg q a 1) = a := (ite_eq_or_eq _ _ _).resolve_right e
    rw [s] at this e; convert Rep.sub H (.plain (r (arg q a 1))) (.plain (r (arg q a 0))) using 1; /-> e : ¬a = 0;  this : val a = val (arg q a 0) + -1 * val (arg q a 1)  ⊢ -x = val (arg q a 1) - val (arg q a 0) -/ linarith [h e]
  simp only [Numerics.c_poly]; rw [max_def]; split
  --> h✝ : Numerics.fitsPoly q (∑ i ∈ range (size q), if Numerics.nkey (Numerics.noff q + i) = 1000000 * (1000000 * (f + 1) + a) + b then i else 0) f 1 a (Numerics.nlin q 2 b (-1) 6) ≤ Numerics.fitsPoly q (∑ i ∈ range (size q), if Numerics.nkey (Numerics.noff q + i) = 1000000 * (1000000 * (f + 1) + a) + b then i else 0) f (-1) (Numerics.opposite q a) (Numerics.nlin q 2 b (-1) 6)
  --> ⊢ Rep val (Numerics.fitsPoly q (∑ i ∈ range (size q), if Numerics.nkey (Numerics.noff q + i) = 1000000 * (1000000 * (f + 1) + a) + b then i else 0) f (-1) (Numerics.opposite q a) (Numerics.nlin q 2 b (-1) 6)) (poly f x y)
  · exact key _ o (by ring)
  --> h✝ : ¬Numerics.fitsPoly q (∑ i ∈ range (size q), if Numerics.nkey (Numerics.noff q + i) = 1000000 * (1000000 * (f + 1) + a) + b then i else 0) f 1 a (Numerics.nlin q 2 b (-1) 6) ≤ Numerics.fitsPoly q (∑ i ∈ range (size q), if Numerics.nkey (Numerics.noff q + i) = 1000000 * (1000000 * (f + 1) + a) + b then i else 0) f (-1) (Numerics.opposite q a) (Numerics.nlin q 2 b (-1) 6)
  --> ⊢ Rep val (Numerics.fitsPoly q (∑ i ∈ range (size q), if Numerics.nkey (Numerics.noff q + i) = 1000000 * (1000000 * (f + 1) + a) + b then i else 0) f 1 a (Numerics.nlin q 2 b (-1) 6)) (poly f x y)
  · exact key _ h (by ring)

end Look

theorem rep_pw {cq : ℕ} {val : ℕ → ℝ} (H : Sem cq val) (n : ℕ) {n_x : ℕ} {x : ℝ} (h_x : Rep val n_x x) :
    Rep val (Numerics.c_pw cq n n_x) (pw n x) := by
  unfold Numerics.c_pw pw
  --> ⊢ Rep val (if n = 0 then Numerics.nlin cq 1 6 0 6 else if n = 1 then n_x else Numerics.nmul cq n_x (Numerics.c_pw cq (n - 1) n_x)) (if n = 0 then 1 else if n = 1 then x else x * pw (n - 1) x)
  with_reducible exact (Rep.ite (fun _h => (Rep.scale H (Sc.const H))) (fun _h => (Rep.ite (fun _h => h_x) (fun _h => (Rep.mul H h_x (rep_pw H _ h_x))))))
termination_by n
decreasing_by all_goals omega
theorem rep_polyc {cq : ℕ} {val : ℕ → ℝ} (H : Sem cq val) (n : ℕ) (f : ℕ) {n_x : ℕ} {x : ℝ} (h_x : Rep val n_x x) {n_y : ℕ} {y : ℝ} (h_y : Rep val n_y y) {n_c : ℕ} {c : ℝ} (h_c : Rep val n_c c) :
    Rep val (Numerics.c_polyc cq n f n_x n_y n_c) (polyc n f x y c) := by
  unfold Numerics.c_polyc polyc
  --> ⊢ Rep val (if n = 0 then Numerics.nlin cq 0 6 0 6 else Numerics.nlin cq 1 (Numerics.c_polyc cq (n - 1) f n_x n_y n_c) 1 (Numerics.nmul cq (Numerics.c_poly cq (f + (n - 1)) n_x n_y) (Numerics.c_pw cq (n - 1) (Numerics.nlin cq 2 n_c (-1) 6)))) (if n = 0 then 0 else polyc (n - 1) f x y c + poly (f + (n - 1)) x y * pw (n - 1) (2 * c - 1))
  with_reducible exact (Rep.ite (fun _h => (Rep.scale H (Sc.const H))) (fun _h => (Rep.add H (Sc.plain (rep_polyc H _ _ h_x h_y h_c)) (Sc.plain (Rep.mul H (rep_poly H _ h_x h_y) (rep_pw H _ (Rep.sub H (Sc.mul h_c) (Sc.const H))))))))
termination_by n
decreasing_by all_goals omega
theorem rep_polyi {cq : ℕ} {val : ℕ → ℝ} (H : Sem cq val) (n : ℕ) (f : ℕ) {n_x : ℕ} {x : ℝ} (h_x : Rep val n_x x) {n_y : ℕ} {y : ℝ} (h_y : Rep val n_y y) :
    Rep val (Numerics.c_polyi cq n f n_x n_y) (polyi n f x y) := by
  unfold Numerics.c_polyi polyi
  with_reducible exact (Rep.ite (fun _h => (Rep.scale H (Sc.const H))) (fun _h => (Rep.add H (Sc.plain (rep_polyi H _ _ h_x h_y)) (Sc.plain (Rep.mul H (rep_poly H _ h_x h_y) (Rep.mul H (Rep.sub H (Sc.const H) (Sc.plain (rep_pw H _ (Rep.scale H (Sc.const H))))) (Rep.inv H (Rep.scale H (Sc.const H)))))))))
termination_by n
decreasing_by all_goals omega
theorem rep_sq {cq : ℕ} {val : ℕ → ℝ} (H : Sem cq val) {n_x : ℕ} {x : ℝ} (h_x : Rep val n_x x) :
    Rep val (Numerics.c_sq cq n_x) (sqr x) := by
  unfold Numerics.c_sq sqr
  --> ⊢ Rep val (Numerics.nmul cq n_x n_x) (x * x)
  with_reducible exact (Rep.mul H h_x h_x)
theorem rep_m52 {cq : ℕ} {val : ℕ → ℝ} (H : Sem cq val) {n_x : ℕ} {x : ℝ} (h_x : Rep val n_x x) :
    Rep val (Numerics.c_m52 cq n_x) (m52 x) := by
  unfold Numerics.c_m52 m52
  --> ⊢ Rep val (have vy := Numerics.ninv cq n_x; Numerics.nmul cq (Numerics.nmul cq (Numerics.nsqrt cq n_x) vy) (Numerics.c_sq cq vy)) (have y := x⁻¹; √x * y * sqr y)
  with_reducible exact (Rep.mul H (Rep.mul H (Rep.sqrt H h_x) (Rep.inv H h_x)) (rep_sq H (Rep.inv H h_x)))
theorem rep_cosOf {cq : ℕ} {val : ℕ → ℝ} (H : Sem cq val) {n_t : ℕ} {t : ℝ} (h_t : Rep val n_t t) :
    Rep val (Numerics.c_cosOf cq n_t) (cosOf t) := by
  unfold Numerics.c_cosOf cosOf
  --> ⊢ Rep val (Numerics.nmul cq (Numerics.nlin cq 2 n_t 0 6) (Numerics.ninv cq (Numerics.nlin cq 1 6 1 (Numerics.c_sq cq n_t)))) (2 * t * (1 + sqr t)⁻¹)
  with_reducible exact (Rep.mul H (Rep.scale H (Sc.mul h_t)) (Rep.inv H (Rep.add H (Sc.const H) (Sc.plain (rep_sq H h_t)))))
theorem rep_sinOf {cq : ℕ} {val : ℕ → ℝ} (H : Sem cq val) {n_t : ℕ} {t : ℝ} (h_t : Rep val n_t t) :
    Rep val (Numerics.c_sinOf cq n_t) (sinOf t) := by
  unfold Numerics.c_sinOf sinOf
  --> ⊢ Rep val (Numerics.nmul cq (Numerics.nlin cq 1 6 (-1) (Numerics.c_sq cq n_t)) (Numerics.ninv cq (Numerics.nlin cq 1 6 1 (Numerics.c_sq cq n_t)))) ((1 - sqr t) * (1 + sqr t)⁻¹)
  with_reducible exact (Rep.mul H (Rep.sub H (Sc.const H) (Sc.plain (rep_sq H h_t))) (Rep.inv H (Rep.add H (Sc.const H) (Sc.plain (rep_sq H h_t)))))
theorem rep_tauOf {cq : ℕ} {val : ℕ → ℝ} (H : Sem cq val) {n_c : ℕ} {c : ℝ} (h_c : Rep val n_c c) :
    Rep val (Numerics.c_tauOf cq n_c) (tauOf c) := by
  unfold Numerics.c_tauOf tauOf
  --> ⊢ Rep val (Numerics.nmul cq n_c (Numerics.ninv cq (Numerics.nlin cq 1 6 1 (Numerics.nsqrt cq (Numerics.nlin cq 1 6 (-1) (Numerics.c_sq cq n_c)))))) (c * (1 + √(1 - sqr c))⁻¹)
  with_reducible exact (Rep.mul H h_c (Rep.inv H (Rep.add H (Sc.const H) (Sc.plain (Rep.sqrt H (Rep.sub H (Sc.const H) (Sc.plain (rep_sq H h_c))))))))
theorem rep_sideOf {cq : ℕ} {val : ℕ → ℝ} (H : Sem cq val) {n_y : ℕ} {y : ℝ} (h_y : Rep val n_y y) {n_t : ℕ} {t : ℝ} (h_t : Rep val n_t t) :
    Rep val (Numerics.c_sideOf cq n_y n_t) (sideOf y t) := by
  unfold Numerics.c_sideOf sideOf
  --> ⊢ Rep val (Numerics.nmul cq (Numerics.nlin cq 2 n_t 1 (Numerics.nmul cq n_y (Numerics.c_sq cq (Numerics.nlin cq 1 6 (-1) n_t)))) (Numerics.ninv cq (Numerics.c_sq cq (Numerics.nlin cq 1 6 1 n_t)))) ((2 * t + y * sqr (1 - t)) * (sqr (1 + t))⁻¹)
  with_reducible exact (Rep.mul H (Rep.add H (Sc.mul h_t) (Sc.plain (Rep.mul H h_y (rep_sq H (Rep.sub H (Sc.const H) (Sc.plain h_t)))))) (Rep.inv H (rep_sq H (Rep.add H (Sc.const H) (Sc.plain h_t)))))
theorem rep_kform {cq : ℕ} {val : ℕ → ℝ} (H : Sem cq val) (u : ℝ) (v : ℝ) (w : ℝ) {n_A : ℕ} {A : ℝ} (h_A : Rep val n_A A) {n_D : ℕ} {D : ℝ} (h_D : Rep val n_D D) {n_G : ℕ} {G : ℝ} (h_G : Rep val n_G G) {n_s : ℕ} {s : ℝ} (h_s : Rep val n_s s) :
    Rep val (Numerics.c_kform cq u v w n_A n_D n_G n_s) (kform u v w A D G s) := by
  unfold Numerics.c_kform kform
  with_reducible exact (Rep.mul H (Rep.add H (Sc.mul (Rep.add H (Sc.plain (Rep.add H (Sc.plain (Rep.sub H (Sc.plain (Rep.add H (Sc.mul h_A) (Sc.mul h_D))) (Sc.mul h_G))) (Sc.mul (Rep.mul H (Rep.sqrt H (Rep.scale H (Sc.const H))) h_s)))) (Sc.mul (Rep.mul H (Rep.sqrt H (Rep.scale H (Sc.const H))) h_s)))) (Sc.mul (Rep.sub H (Sc.plain h_D) (Sc.plain h_G)))) (rep_sq H (Rep.inv H (Rep.add H (Sc.plain (Rep.sub H (Sc.plain (Rep.add H (Sc.mul h_A) (Sc.mul h_D))) (Sc.mul h_G))) (Sc.mul (Rep.mul H (Rep.sqrt H (Rep.scale H (Sc.const H))) h_s))))))
theorem rep_kraw {cq : ℕ} {val : ℕ → ℝ} (H : Sem cq val) {n_A : ℕ} {A : ℝ} (h_A : Rep val n_A A) {n_D : ℕ} {D : ℝ} (h_D : Rep val n_D D) {n_G : ℕ} {G : ℝ} (h_G : Rep val n_G G) {n_s : ℕ} {s : ℝ} (h_s : Rep val n_s s) :
    Rep val (Numerics.c_kraw cq n_A n_D n_G n_s) (kraw A D G s) := by
  unfold Numerics.c_kraw kraw
  with_reducible exact (Rep.add H (Sc.mul (rep_kform H _ _ _ h_A h_D h_G h_s)) (Sc.mul (Rep.add H (Sc.plain (Rep.add H (Sc.plain (rep_kform H _ _ _ h_A h_D h_G h_s)) (Sc.plain (rep_kform H _ _ _ h_A h_D h_G h_s)))) (Sc.plain (rep_kform H _ _ _ h_A h_D h_G h_s)))))
theorem rep_kF {cq : ℕ} {val : ℕ → ℝ} (H : Sem cq val) {n_p : ℕ} {p : ℝ} (h_p : Rep val n_p p) {n_q : ℕ} {q : ℝ} (h_q : Rep val n_q q) {n_A : ℕ} {A : ℝ} (h_A : Rep val n_A A) {n_D : ℕ} {D : ℝ} (h_D : Rep val n_D D) {n_G : ℕ} {G : ℝ} (h_G : Rep val n_G G) {n_s : ℕ} {s : ℝ} (h_s : Rep val n_s s) :
    Rep val (Numerics.c_kF cq n_p n_q n_A n_D n_G n_s) (kF p q A D G s) := by
  unfold Numerics.c_kF kF
  --> ⊢ Rep val (Numerics.nmul cq n_p (Numerics.c_kraw cq (Numerics.nmul cq (Numerics.c_sq cq n_p) n_A) (Numerics.nmul cq (Numerics.c_sq cq n_q) n_D) (Numerics.nmul cq (Numerics.nmul cq n_p n_q) n_G) (Numerics.nmul cq (Numerics.nmul cq n_p n_q) n_s))) (p * kraw (sqr p * A) (sqr q * D) (p * q * G) (p * q * s))
  with_reducible exact (Rep.mul H h_p (rep_kraw H (Rep.mul H (rep_sq H h_p) h_A) (Rep.mul H (rep_sq H h_q) h_D) (Rep.mul H (Rep.mul H h_p h_q) h_G) (Rep.mul H (Rep.mul H h_p h_q) h_s)))
theorem rep_kzero {cq : ℕ} {val : ℕ → ℝ} (H : Sem cq val) {n_p : ℕ} {p : ℝ} (h_p : Rep val n_p p) {n_q : ℕ} {q : ℝ} (h_q : Rep val n_q q) {n_t : ℕ} {t : ℝ} (h_t : Rep val n_t t) :
    Rep val (Numerics.c_kzero cq n_p n_q n_t) (kzero p q t) := by
  unfold Numerics.c_kzero kzero
  --> ⊢ Rep val (Numerics.c_kF cq n_p n_q (Numerics.nlin cq 1 6 0 6) (Numerics.nlin cq 1 6 0 6) (Numerics.c_cosOf cq n_t) (Numerics.c_sinOf cq n_t)) (kF p q 1 1 (cosOf t) (sinOf t))
  with_reducible exact (rep_kF H h_p h_q (Rep.scale H (Sc.const H)) (Rep.scale H (Sc.const H)) (rep_cosOf H h_t) (rep_sinOf H h_t))
theorem rep_kp {cq : ℕ} {val : ℕ → ℝ} (H : Sem cq val) {n_A : ℕ} {A : ℝ} (h_A : Rep val n_A A) :
    Rep val (Numerics.c_kp cq n_A) (kp A) := by
  unfold Numerics.c_kp kp
  --> ⊢ Rep val (Numerics.nlin cq 3 (Numerics.c_m52 cq (Numerics.nlin cq 0.5 n_A 0.5 6)) (-3) 6) (3 * m52 (0.5 * A + 0.5) - 3)
  with_reducible exact (Rep.sub H (Sc.mul (rep_m52 H (Rep.add H (Sc.mul h_A) (Sc.const H)))) (Sc.const H))
theorem rep_amp {cq : ℕ} {val : ℕ → ℝ} (H : Sem cq val) {n_p : ℕ} {p : ℝ} (h_p : Rep val n_p p) {n_q : ℕ} {q : ℝ} (h_q : Rep val n_q q) {n_t : ℕ} {t : ℝ} (h_t : Rep val n_t t) :
    Rep val (Numerics.c_amp cq n_p n_q n_t) (amp p q t) := by
  unfold Numerics.c_amp amp
  --> ⊢ Rep val (Numerics.nmul cq n_p (Numerics.c_poly cq 0 (Numerics.nlin cq 1 n_p (-1) n_q) n_t)) (p * poly 0 (p - q) t)
  with_reducible exact (Rep.mul H h_p (rep_poly H _ (Rep.sub H (Sc.plain h_p) (Sc.plain h_q)) h_t))
theorem rep_kreg {cq : ℕ} {val : ℕ → ℝ} (H : Sem cq val) {n_p : ℕ} {p : ℝ} (h_p : Rep val n_p p) {n_q : ℕ} {q : ℝ} (h_q : Rep val n_q q) {n_t : ℕ} {t : ℝ} (h_t : Rep val n_t t) {n_A : ℕ} {A : ℝ} (h_A : Rep val n_A A) :
    Rep val (Numerics.c_kreg cq n_p n_q n_t n_A) (kreg p q t A) := by
  unfold Numerics.c_kreg kreg
  --> ⊢ Rep val (Numerics.nlin cq 1 (Numerics.c_kzero cq n_p n_q n_t) 1 (Numerics.nmul cq (Numerics.c_amp cq n_p n_q n_t) (Numerics.c_kp cq n_A))) (kzero p q t + amp p q t * kp A)
  with_reducible exact (Rep.add H (Sc.plain (rep_kzero H h_p h_q h_t)) (Sc.plain (Rep.mul H (rep_amp H h_p h_q h_t) (rep_kp H h_A))))
theorem rep_kd {cq : ℕ} {val : ℕ → ℝ} (H : Sem cq val) {n_p : ℕ} {p : ℝ} (h_p : Rep val n_p p) {n_q : ℕ} {q : ℝ} (h_q : Rep val n_q q) {n_t : ℕ} {t : ℝ} (h_t : Rep val n_t t) {n_A : ℕ} {A : ℝ} (h_A : Rep val n_A A) {n_D : ℕ} {D : ℝ} (h_D : Rep val n_D D) {n_G : ℕ} {G : ℝ} (h_G : Rep val n_G G) {n_s : ℕ} {s : ℝ} (h_s : Rep val n_s s) :
    Rep val (Numerics.c_kd cq n_p n_q n_t n_A n_D n_G n_s) (kd p q t A D G s) := by
  unfold Numerics.c_kd kd
  --> ⊢ Rep val (Numerics.nlin cq 1 (Numerics.c_kF cq n_p n_q n_A n_D n_G n_s) (-1) (Numerics.c_kreg cq n_p n_q n_t n_A)) (kF p q A D G s - kreg p q t A)
  with_reducible exact (Rep.sub H (Sc.plain (rep_kF H h_p h_q h_A h_D h_G h_s)) (Sc.plain (rep_kreg H h_p h_q h_t h_A)))
theorem rep_Kwith {cq : ℕ} {val : ℕ → ℝ} (H : Sem cq val) {n_p : ℕ} {p : ℝ} (h_p : Rep val n_p p) {n_q : ℕ} {q : ℝ} (h_q : Rep val n_q q) {n_t : ℕ} {t : ℝ} (h_t : Rep val n_t t) {n_c : ℕ} {c : ℝ} (h_c : Rep val n_c c) {n_d : ℕ} {d : ℝ} (h_d : Rep val n_d d) {n_z : ℕ} {z : ℝ} (h_z : Rep val n_z z) {n_s : ℕ} {s : ℝ} (h_s : Rep val n_s s) :
    Rep val (Numerics.c_Kwith cq n_p n_q n_t n_c n_d n_z n_s) (Kwith p q t c d z s) := by
  unfold Numerics.c_Kwith Kwith
  with_reducible exact (Rep.add H (Sc.plain (Rep.mul H h_c (rep_kd H h_p h_q h_t (Rep.sub H (Sc.const H) (Sc.plain (Rep.mul H h_z (rep_sq H h_c)))) (Rep.sub H (Sc.const H) (Sc.plain (Rep.mul H h_z (rep_sq H h_d)))) (Rep.sub H (Sc.plain (rep_cosOf H h_t)) (Sc.plain (Rep.mul H h_z (Rep.mul H h_c h_d)))) h_s))) (Sc.plain (Rep.mul H h_d (rep_kd H h_q h_p h_t (Rep.sub H (Sc.const H) (Sc.plain (Rep.mul H h_z (rep_sq H h_d)))) (Rep.sub H (Sc.const H) (Sc.plain (Rep.mul H h_z (rep_sq H h_c)))) (Rep.sub H (Sc.plain (rep_cosOf H h_t)) (Sc.plain (Rep.mul H h_z (Rep.mul H h_c h_d)))) h_s))))
theorem rep_Kreg {cq : ℕ} {val : ℕ → ℝ} (H : Sem cq val) {n_p : ℕ} {p : ℝ} (h_p : Rep val n_p p) {n_q : ℕ} {q : ℝ} (h_q : Rep val n_q q) {n_t : ℕ} {t : ℝ} (h_t : Rep val n_t t) {n_c : ℕ} {c : ℝ} (h_c : Rep val n_c c) {n_d : ℕ} {d : ℝ} (h_d : Rep val n_d d) {n_z : ℕ} {z : ℝ} (h_z : Rep val n_z z) :
    Rep val (Numerics.c_Kreg cq n_p n_q n_t n_c n_d n_z) (Kreg p q t c d z) := by
  unfold Numerics.c_Kreg Kreg
  --> ⊢ Rep val (Numerics.nlin cq 1 (Numerics.nmul cq n_c (Numerics.c_kreg cq n_p n_q n_t (Numerics.nlin cq 1 6 (-1) (Numerics.nmul cq n_z (Numerics.c_sq cq n_c))))) 1 (Numerics.nmul cq n_d (Numerics.c_kreg cq n_q n_p n_t (Numerics.nlin cq 1 6 (-1) (Numerics.nmul cq n_z (Numerics.c_sq cq n_d)))))) (c * kreg p q t (1 - z * sqr c) + d * kreg q p t (1 - z * sqr d))
  with_reducible exact (Rep.add H (Sc.plain (Rep.mul H h_c (rep_kreg H h_p h_q h_t (Rep.sub H (Sc.const H) (Sc.plain (Rep.mul H h_z (rep_sq H h_c))))))) (Sc.plain (Rep.mul H h_d (rep_kreg H h_q h_p h_t (Rep.sub H (Sc.const H) (Sc.plain (Rep.mul H h_z (rep_sq H h_d))))))))
theorem rep_Kedge {cq : ℕ} {val : ℕ → ℝ} (H : Sem cq val) {n_p : ℕ} {p : ℝ} (h_p : Rep val n_p p) {n_q : ℕ} {q : ℝ} (h_q : Rep val n_q q) {n_t : ℕ} {t : ℝ} (h_t : Rep val n_t t) :
    Rep val (Numerics.c_Kedge cq n_p n_q n_t) (Kedge p q t) := by
  unfold Numerics.c_Kedge Kedge
  --> ⊢ Rep val (Numerics.c_Kwith cq n_p n_q n_t (Numerics.nlin cq 1 6 0 6) (Numerics.c_cosOf cq n_t) (Numerics.nlin cq 0.5 6 0 6) (Numerics.nmul cq (Numerics.c_sinOf cq n_t) (Numerics.nsqrt cq (Numerics.nlin cq 0.5 6 0 6)))) (Kwith p q t 1 (cosOf t) 0.5 (sinOf t * √0.5))
  with_reducible exact (rep_Kwith H h_p h_q h_t (Rep.scale H (Sc.const H)) (rep_cosOf H h_t) (Rep.scale H (Sc.const H)) (Rep.mul H (rep_sinOf H h_t) (Rep.sqrt H (Rep.scale H (Sc.const H)))))
theorem rep_ppr {cq : ℕ} {val : ℕ → ℝ} (H : Sem cq val) {n_c : ℕ} {c : ℝ} (h_c : Rep val n_c c) :
    Rep val (Numerics.c_ppr cq n_c) (ppr c) := by
  unfold Numerics.c_ppr ppr
  --> ⊢ Rep val (Numerics.c_kp cq (Numerics.nlin cq 1 6 (-0.5) (Numerics.c_sq cq n_c))) (kp (1 - 0.5 * sqr c))
  with_reducible exact (rep_kp H (Rep.sub H (Sc.const H) (Sc.mul (rep_sq H h_c))))
theorem rep_sig {cq : ℕ} {val : ℕ → ℝ} (H : Sem cq val) {n_p : ℕ} {p : ℝ} (h_p : Rep val n_p p) {n_q : ℕ} {q : ℝ} (h_q : Rep val n_q q) {n_t : ℕ} {t : ℝ} (h_t : Rep val n_t t) :
    Rep val (Numerics.c_sig cq n_p n_q n_t) (sig p q t) := by
  unfold Numerics.c_sig sig
  --> ⊢ Rep val (Numerics.nlin cq 1 (Numerics.nlin cq 1 (Numerics.c_sq cq n_p) 1 (Numerics.c_sq cq n_q)) (-1) (Numerics.nmul cq (Numerics.nmul cq n_p n_q) (Numerics.c_cosOf cq n_t))) (sqr p + sqr q - p * q * cosOf t)
  with_reducible exact (Rep.sub H (Sc.plain (Rep.add H (Sc.plain (rep_sq H h_p)) (Sc.plain (rep_sq H h_q)))) (Sc.plain (Rep.mul H (Rep.mul H h_p h_q) (rep_cosOf H h_t))))
theorem rep_corr {cq : ℕ} {val : ℕ → ℝ} (H : Sem cq val) {n_t : ℕ} {t : ℝ} (h_t : Rep val n_t t) {n_h : ℕ} {h : ℝ} (h_h : Rep val n_h h) {n_k : ℕ} {k : ℝ} (h_k : Rep val n_k k) :
    Rep val (Numerics.c_corr cq n_t n_h n_k) (corr t h k) := by
  unfold Numerics.c_corr corr
  --> ⊢ Rep val (Numerics.nmul cq (Numerics.nlin cq 1 n_h 1 (Numerics.nmul cq (Numerics.c_cosOf cq n_t) n_k)) (Numerics.ninv cq (Numerics.nsqrt cq (Numerics.nlin cq 1 6 (-2) (Numerics.nmul cq (Numerics.nmul cq n_h n_k) (Numerics.nlin cq 1 6 (-1) (Numerics.c_cosOf cq n_t))))))) ((h + cosOf t * k) * (√(1 - 2 * (h * k * (1 - cosOf t))))⁻¹)
  with_reducible exact (Rep.mul H (Rep.add H (Sc.plain h_h) (Sc.plain (Rep.mul H (rep_cosOf H h_t) h_k))) (Rep.inv H (Rep.sqrt H (Rep.sub H (Sc.const H) (Sc.mul (Rep.mul H (Rep.mul H h_h h_k) (Rep.sub H (Sc.const H) (Sc.plain (rep_cosOf H h_t)))))))))
theorem rep_Areg {cq : ℕ} {val : ℕ → ℝ} (H : Sem cq val) {n_x : ℕ} {x : ℝ} (h_x : Rep val n_x x) {n_t : ℕ} {t : ℝ} (h_t : Rep val n_t t) {n_y : ℕ} {y : ℝ} (h_y : Rep val n_y y) {n_z : ℕ} {z : ℝ} (h_z : Rep val n_z z) :
    Rep val (Numerics.c_Areg cq n_x n_t n_y n_z) (Areg x t y z) := by
  unfold Numerics.c_Areg Areg
  with_reducible exact (Rep.add H (Sc.plain (Rep.add H (Sc.plain (Rep.add H (Sc.plain (Rep.add H (Sc.plain (Rep.add H (Sc.plain (Rep.add H (Sc.plain (rep_poly H _ h_x h_t)) (Sc.plain (Rep.mul H (rep_poly H _ h_x h_t) h_y)))) (Sc.plain (Rep.mul H (rep_poly H _ h_x h_t) (rep_sq H h_y))))) (Sc.plain (Rep.mul H (rep_poly H _ h_x h_t) (rep_sq H (rep_sq H h_y)))))) (Sc.plain (Rep.mul H (rep_poly H _ h_x h_t) h_z)))) (Sc.plain (Rep.mul H (rep_poly H _ h_x h_t) (Rep.mul H h_y h_z))))) (Sc.plain (Rep.mul H (rep_poly H _ h_x h_t) (rep_sq H (Rep.mul H h_y h_z)))))
theorem rep_Asing {cq : ℕ} {val : ℕ → ℝ} (H : Sem cq val) {n_x : ℕ} {x : ℝ} (h_x : Rep val n_x x) {n_t : ℕ} {t : ℝ} (h_t : Rep val n_t t) {n_y : ℕ} {y : ℝ} (h_y : Rep val n_y y) :
    Rep val (Numerics.c_Asing cq n_x n_t n_y) (Asing x t y) := by
  unfold Numerics.c_Asing Asing
  --> ⊢ Rep val (Numerics.nmul cq (Numerics.c_poly cq 7 n_x n_t) (Numerics.c_sq cq (Numerics.c_sq cq n_y))) (poly 7 x t * sqr (sqr y))
  with_reducible exact (Rep.mul H (rep_poly H _ h_x h_t) (rep_sq H (rep_sq H h_y)))
theorem rep_check0 {cq : ℕ} {val : ℕ → ℝ} (H : Sem cq val) {n_y : ℕ} {y : ℝ} (h_y : Rep val n_y y) {n_t : ℕ} {t : ℝ} (h_t : Rep val n_t t) {n_h : ℕ} {h : ℝ} (h_h : Rep val n_h h) {n_r : ℕ} {r : ℝ} (h_r : Rep val n_r r) :
    Rep val (Numerics.c_check0 cq n_y n_t n_h n_r) (check0 y t h r) := by
  unfold Numerics.c_check0 check0
  --> ⊢ Rep val (Numerics.c_poly cq 0 (Numerics.nlin cq 1 (Numerics.c_sideOf cq n_y n_t) (-1) (Numerics.nlin cq 1 6 (-1) (Numerics.c_sideOf cq n_y n_t))) n_t) (poly 0 (sideOf y t - (1 - sideOf y t)) t)
  with_reducible exact (rep_poly H _ (Rep.sub H (Sc.plain (rep_sideOf H h_y h_t)) (Sc.plain (Rep.sub H (Sc.const H) (Sc.plain (rep_sideOf H h_y h_t))))) h_t)
theorem rep_check1 {cq : ℕ} {val : ℕ → ℝ} (H : Sem cq val) {n_y : ℕ} {y : ℝ} (h_y : Rep val n_y y) {n_t : ℕ} {t : ℝ} (h_t : Rep val n_t t) {n_h : ℕ} {h : ℝ} (h_h : Rep val n_h h) {n_r : ℕ} {r : ℝ} (h_r : Rep val n_r r) :
    Rep val (Numerics.c_check1 cq n_y n_t n_h n_r) (check1 y t h r) := …  -- left out, as it's much like another proof
theorem rep_check2 {cq : ℕ} {val : ℕ → ℝ} (H : Sem cq val) {n_y : ℕ} {y : ℝ} (h_y : Rep val n_y y) {n_t : ℕ} {t : ℝ} (h_t : Rep val n_t t) {n_h : ℕ} {h : ℝ} (h_h : Rep val n_h h) {n_r : ℕ} {r : ℝ} (h_r : Rep val n_r r) :
    Rep val (Numerics.c_check2 cq n_y n_t n_h n_r) (check2 y t h r) := …  -- left out, as it's much like another proof
theorem rep_check3 {cq : ℕ} {val : ℕ → ℝ} (H : Sem cq val) {n_y : ℕ} {y : ℝ} (h_y : Rep val n_y y) {n_t : ℕ} {t : ℝ} (h_t : Rep val n_t t) {n_h : ℕ} {h : ℝ} (h_h : Rep val n_h h) {n_r : ℕ} {r : ℝ} (h_r : Rep val n_r r) :
    Rep val (Numerics.c_check3 cq n_y n_t n_h n_r) (check3 y t h r) := by
  unfold Numerics.c_check3 check3
  with_reducible exact (Rep.sub H (Sc.const H) (Sc.plain (Rep.mul H (Rep.sub H (Sc.plain (Rep.add H (Sc.plain (rep_sq H h_y)) (Sc.plain (rep_sq H (Rep.sub H (Sc.const H) (Sc.plain h_y)))))) (Sc.plain (Rep.mul H (Rep.mul H h_y (Rep.sub H (Sc.const H) (Sc.plain h_y))) (Rep.sub H (Sc.mul h_t) (Sc.const H))))) (rep_kraw H (rep_sq H h_y) (rep_sq H (Rep.sub H (Sc.const H) (Sc.plain h_y))) (Rep.mul H (Rep.mul H h_y (Rep.sub H (Sc.const H) (Sc.plain h_y))) (Rep.sub H (Sc.mul h_t) (Sc.const H))) (Rep.mul H (Rep.mul H h_y (Rep.sub H (Sc.const H) (Sc.plain h_y))) (Rep.sqrt H (Rep.sub H (Sc.const H) (Sc.plain (rep_sq H (Rep.sub H (Sc.mul h_t) (Sc.const H)))))))))))
theorem rep_check4 {cq : ℕ} {val : ℕ → ℝ} (H : Sem cq val) {n_y : ℕ} {y : ℝ} (h_y : Rep val n_y y) {n_t : ℕ} {t : ℝ} (h_t : Rep val n_t t) {n_h : ℕ} {h : ℝ} (h_h : Rep val n_h h) {n_v : ℕ} {v : ℝ} (h_v : Rep val n_v v) :
    Rep val (Numerics.c_check4 cq n_y n_t n_h n_v) (check4 y t h v) := by
  unfold Numerics.c_check4 check4
  with_reducible exact (Rep.sub H (Sc.plain (Rep.add H (Sc.plain (Rep.mul H (rep_corr H h_t h_h (Rep.sub H (Sc.const H) (Sc.plain h_h))) (Rep.add H (Sc.plain (rep_Areg H (Rep.sub H (Sc.plain (rep_sideOf H h_y h_t)) (Sc.plain (Rep.sub H (Sc.const H) (Sc.plain (rep_sideOf H h_y h_t))))) h_t (Rep.mul H (Rep.sub H (Sc.const H) (Sc.plain (rep_sq H h_v))) (rep_sq H (rep_corr H h_t h_h (Rep.sub H (Sc.const H) (Sc.plain h_h))))) (Rep.mul H (Rep.sub H (Sc.const H) (Sc.plain (rep_sq H h_v))) (rep_sq H (rep_corr H h_t (Rep.sub H (Sc.const H) (Sc.plain h_h)) h_h))))) (Sc.plain (Rep.mul H (rep_Asing H (Rep.sub H (Sc.plain (rep_sideOf H h_y h_t)) (Sc.plain (Rep.sub H (Sc.const H) (Sc.plain (rep_sideOf H h_y h_t))))) h_t (Rep.mul H (Rep.sub H (Sc.const H) (Sc.plain (rep_sq H h_v))) (rep_sq H (rep_corr H h_t h_h (Rep.sub H (Sc.const H) (Sc.plain h_h)))))) (Rep.inv H (Rep.sub H (Sc.const H) (Sc.plain (Rep.mul H (Rep.sub H (Sc.const H) (Sc.plain (rep_sq H h_v))) (rep_sq H (rep_corr H h_t h_h (Rep.sub H (Sc.const H) (Sc.plain h_h))))))))))))) (Sc.plain (Rep.mul H (rep_corr H h_t (Rep.sub H (Sc.const H) (Sc.plain h_h)) h_h) (Rep.add H (Sc.plain (rep_Areg H (Rep.sub H (Sc.plain (Rep.sub H (Sc.const H) (Sc.plain (rep_sideOf H h_y h_t)))) (Sc.plain (rep_sideOf H h_y h_t))) h_t (Rep.mul H (Rep.sub H (Sc.const H) (Sc.plain (rep_sq H h_v))) (rep_sq H (rep_corr H h_t (Rep.sub H (Sc.const H) (Sc.plain h_h)) h_h))) (Rep.mul H (Rep.sub H (Sc.const H) (Sc.plain (rep_sq H h_v))) (rep_sq H (rep_corr H h_t h_h (Rep.sub H (Sc.const H) (Sc.plain h_h))))))) (Sc.plain (Rep.mul H (rep_Asing H (Rep.sub H (Sc.plain (Rep.sub H (Sc.const H) (Sc.plain (rep_sideOf H h_y h_t)))) (Sc.plain (rep_sideOf H h_y h_t))) h_t (Rep.mul H (Rep.sub H (Sc.const H) (Sc.plain (rep_sq H h_v))) (rep_sq H (rep_corr H h_t (Rep.sub H (Sc.const H) (Sc.plain h_h)) h_h)))) (Rep.inv H (Rep.sub H (Sc.const H) (Sc.plain (Rep.mul H (Rep.sub H (Sc.const H) (Sc.plain (rep_sq H h_v))) (rep_sq H (rep_corr H h_t (Rep.sub H (Sc.const H) (Sc.plain h_h)) h_h))))))))))))) (Sc.plain (rep_Kwith H (rep_sideOf H h_y h_t) (Rep.sub H (Sc.const H) (Sc.plain (rep_sideOf H h_y h_t))) h_t (rep_corr H h_t h_h (Rep.sub H (Sc.const H) (Sc.plain h_h))) (rep_corr H h_t (Rep.sub H (Sc.const H) (Sc.plain h_h)) h_h) (Rep.sub H (Sc.const H) (Sc.plain (rep_sq H h_v))) (Rep.mul H (rep_sinOf H h_t) h_v))))
theorem rep_check4_1 {cq : ℕ} {val : ℕ → ℝ} (H : Sem cq val) {n_y : ℕ} {y : ℝ} (h_y : Rep val n_y y) {n_t : ℕ} {t : ℝ} (h_t : Rep val n_t t) {n_h : ℕ} {h : ℝ} (h_h : Rep val n_h h) {n_v : ℕ} {v : ℝ} (h_v : Rep val n_v v) :
    Rep val (Numerics.c_check4_1 cq n_y n_t n_h n_v) (check4_1 y t h v) := by
  unfold Numerics.c_check4_1 check4_1
  with_reducible exact (Rep.sub H (Sc.plain (Rep.add H (Sc.plain (Rep.mul H (Rep.sub H (Sc.plain (Rep.add H (Sc.plain (Rep.mul H (rep_sq H (rep_sideOf H h_y h_t)) (Rep.sub H (Sc.const H) (Sc.plain (Rep.mul H (Rep.sub H (Sc.const H) (Sc.plain (rep_sq H h_v))) (rep_sq H (rep_corr H h_t h_h (Rep.sub H (Sc.const H) (Sc.plain h_h))))))))) (Sc.plain (Rep.mul H (rep_sq H (Rep.sub H (Sc.const H) (Sc.plain (rep_sideOf H h_y h_t)))) (Rep.sub H (Sc.const H) (Sc.plain (Rep.mul H (Rep.sub H (Sc.const H) (Sc.plain (rep_sq H h_v))) (rep_sq H (rep_corr H h_t (Rep.sub H (Sc.const H) (Sc.plain h_h)) h_h)))))))) … (2792 more characters)
theorem rep_outside {cq : ℕ} {val : ℕ → ℝ} (H : Sem cq val) {n_t : ℕ} {t : ℝ} (h_t : Rep val n_t t) {n_h : ℕ} {h : ℝ} (h_h : Rep val n_h h) {n_z : ℕ} {z : ℝ} (h_z : Rep val n_z z) :
    Rep val (Numerics.c_outside cq n_t n_h n_z) (outside t h z) := by
  unfold Numerics.c_outside outside
  --> ⊢ Rep val (Numerics.nlin cq 1 (Numerics.nlin cq 1 (Numerics.nmul cq n_z (Numerics.nmul cq (Numerics.c_corr cq n_t n_h (Numerics.nlin cq 1 6 (-1) n_h)) (Numerics.c_corr cq n_t (Numerics.nlin cq 1 6 (-1) n_h) n_h))) (-1) (Numerics.c_cosOf cq n_t)) (-95367431640625e-20) 6) (z * (corr t h (1 - h) * corr t (1 - h) h) - cosOf t - 95367431640625e-20)
  with_reducible exact (Rep.sub H (Sc.plain (Rep.sub H (Sc.plain (Rep.mul H h_z (Rep.mul H (rep_corr H h_t h_h (Rep.sub H (Sc.const H) (Sc.plain h_h))) (rep_corr H h_t (Rep.sub H (Sc.const H) (Sc.plain h_h)) h_h)))) (Sc.plain (rep_cosOf H h_t)))) (Sc.const H))
theorem rep_check4_2 {cq : ℕ} {val : ℕ → ℝ} (H : Sem cq val) {n_y : ℕ} {y : ℝ} (h_y : Rep val n_y y) {n_t : ℕ} {t : ℝ} (h_t : Rep val n_t t) {n_h : ℕ} {h : ℝ} (h_h : Rep val n_h h) {n_v : ℕ} {v : ℝ} (h_v : Rep val n_v v) :
    Rep val (Numerics.c_check4_2 cq n_y n_t n_h n_v) (check4_2 y t h v) := …  -- left out, as it's much like another proof
theorem rep_check5 {cq : ℕ} {val : ℕ → ℝ} (H : Sem cq val) {n_y : ℕ} {y : ℝ} (h_y : Rep val n_y y) {n_t : ℕ} {t : ℝ} (h_t : Rep val n_t t) {n_u : ℕ} {u : ℝ} (h_u : Rep val n_u u) {n_r : ℕ} {r : ℝ} (h_r : Rep val n_r r) :
    Rep val (Numerics.c_check5 cq n_y n_t n_u n_r) (check5 y t u r) := by
  unfold Numerics.c_check5 check5
  with_reducible exact (Rep.sub H (Sc.plain (Rep.add H (Sc.plain (Rep.mul H (rep_sideOf H h_y h_t) (rep_polyc H _ _ (Rep.sub H (Sc.plain (rep_sideOf H h_y h_t)) (Sc.plain (Rep.sub H (Sc.const H) (Sc.plain (rep_sideOf H h_y h_t))))) h_t h_u))) (Sc.const H))) (Sc.plain (Rep.mul H (rep_sq H h_u) (rep_Kwith H (rep_sideOf H h_y h_t) (Rep.sub H (Sc.const H) (Sc.plain (rep_sideOf H h_y h_t))) h_t (Rep.scale H (Sc.const H)) (rep_cosOf H h_t) (Rep.sub H (Sc.const H) (Sc.plain (rep_sq H h_u))) (Rep.mul H (rep_sinOf H h_t) h_u)))))
theorem rep_check5_1 {cq : ℕ} {val : ℕ → ℝ} (H : Sem cq val) {n_y : ℕ} {y : ℝ} (h_y : Rep val n_y y) {n_t : ℕ} {t : ℝ} (h_t : Rep val n_t t) {n_u : ℕ} {u : ℝ} (h_u : Rep val n_u u) {n_r : ℕ} {r : ℝ} (h_r : Rep val n_r r) :
    Rep val (Numerics.c_check5_1 cq n_y n_t n_u n_r) (check5_1 y t u r) := by
  unfold Numerics.c_check5_1 check5_1
  with_reducible exact (Rep.sub H (Sc.plain (Rep.add H (Sc.plain (Rep.mul H (rep_sideOf H h_y h_t) (rep_polyc H _ _ (Rep.sub H (Sc.plain (rep_sideOf H h_y h_t)) (Sc.plain (Rep.sub H (Sc.const H) (Sc.plain (rep_sideOf H h_y h_t))))) h_t h_u))) (Sc.plain (Rep.mul H (rep_sq H h_u) (rep_Kreg H (rep_sideOf H h_y h_t) (Rep.sub H (Sc.const H) (Sc.plain (rep_sideOf H h_y h_t))) h_t (Rep.scale H (Sc.const H)) (rep_cosOf H h_t) (Rep.sub H (Sc.const H) (Sc.plain (rep_sq H h_u)))))))) (Sc.plain (Rep.mul H (Rep.scale H (Sc.mul (Rep.add H (Sc.plain (rep_sideOf H h_y h_t)) (Sc.plain (Rep.mul H (Rep.sub H (Sc.const H) (Sc.plain (rep_sideOf H h_y h_t))) (rep_cosOf H h_t)))))) (Rep.inv H (rep_sig H (rep_sideOf H h_y h_t) (Rep.sub H (Sc.const H) (Sc.plain (rep_sideOf H h_y h_t))) h_t)))))
theorem rep_check6 {cq : ℕ} {val : ℕ → ℝ} (H : Sem cq val) {n_y : ℕ} {y : ℝ} (h_y : Rep val n_y y) {n_t : ℕ} {t : ℝ} (h_t : Rep val n_t t) {n_h : ℕ} {h : ℝ} (h_h : Rep val n_h h) {n_r : ℕ} {r : ℝ} (h_r : Rep val n_r r) :
    Rep val (Numerics.c_check6 cq n_y n_t n_h n_r) (check6 y t h r) := by
  unfold Numerics.c_check6 check6
  with_reducible exact (Rep.sub H (Sc.plain (Rep.add H (Sc.plain (Rep.mul H (rep_poly H _ (Rep.sub H (Sc.plain (rep_sideOf H h_y h_t)) (Sc.plain (Rep.sub H (Sc.const H) (Sc.plain (rep_sideOf H h_y h_t))))) h_t) (Rep.mul H (rep_corr H h_t h_h (Rep.sub H (Sc.const H) (Sc.plain h_h))) (Rep.add H (Sc.plain (rep_kp H (Rep.sub H (Sc.const H) (Sc.plain (Rep.mul H (Rep.scale H (Sc.mul h_r)) (rep_sq H (rep_corr H h_t h_h (Rep.sub H (Sc.const H) (Sc.plain h_h))))))))) (Sc.const H))))) (Sc.plain (Rep.mul H (rep_poly H _ (Rep.sub H (Sc.plain (Rep.sub H (Sc.const H) (Sc.plain (rep_sideOf H h_y h_t)))) (Sc.plain (rep_sideOf H h_y h_t))) h_t) (Rep.mul H (rep_corr H h_t (Rep.sub H (Sc.const H) (Sc.plain h_h)) h_h) (Rep.add H (Sc.plain (rep_kp H (Rep.sub H (Sc.const H) (Sc.plain (Rep.mul H (Rep.scale H (Sc.mul h_r)) (rep_sq H (rep_corr H h_t (Rep.sub H (Sc.const H) (Sc.plain h_h)) h_h))))))) (Sc.const H))))))) (Sc.plain (rep_Kwith H (rep_sideOf H h_y h_t) (Rep.sub H (Sc.const H) (Sc.plain (rep_sideOf H h_y h_t))) h_t (rep_corr H h_t h_h (Rep.sub H (Sc.const H) (Sc.plain h_h))) (rep_corr H h_t (Rep.sub H (Sc.const H) (Sc.plain h_h)) h_h) (Rep.scale H (Sc.mul h_r)) (Rep.mul H (rep_sinOf H h_t) (Rep.sqrt H (Rep.sub H (Sc.const H) (Sc.mul h_r)))))))
theorem rep_check6_1 {cq : ℕ} {val : ℕ → ℝ} (H : Sem cq val) {n_y : ℕ} {y : ℝ} (h_y : Rep val n_y y) {n_t : ℕ} {t : ℝ} (h_t : Rep val n_t t) {n_h : ℕ} {h : ℝ} (h_h : Rep val n_h h) {n_r : ℕ} {r : ℝ} (h_r : Rep val n_r r) :
    Rep val (Numerics.c_check6_1 cq n_y n_t n_h n_r) (check6_1 y t h r) := by
  unfold Numerics.c_check6_1 check6_1
  with_reducible exact (rep_outside H h_t h_h h_r)
theorem rep_qinv {cq : ℕ} {val : ℕ → ℝ} (H : Sem cq val) (u : ℝ) (v : ℝ) (w : ℝ) {n_A : ℕ} {A : ℝ} (h_A : Rep val n_A A) {n_D : ℕ} {D : ℝ} (h_D : Rep val n_D D) {n_G : ℕ} {G : ℝ} (h_G : Rep val n_G G) :
    Rep val (Numerics.c_qinv cq u v w n_A n_D n_G) (qinv u v w A D G) := by
  unfold Numerics.c_qinv qinv
  --> ⊢ Rep val (Numerics.ninv cq (Numerics.nlin cq 1 (Numerics.nlin cq (u + w) n_A (v + w) n_D) (-(2 * w)) n_G)) ((u + w) * A + (v + w) * D - 2 * w * G)⁻¹
  with_reducible exact (Rep.inv H (Rep.sub H (Sc.plain (Rep.add H (Sc.mul h_A) (Sc.mul h_D))) (Sc.mul h_G)))
theorem rep_fcoef {cq : ℕ} {val : ℕ → ℝ} (H : Sem cq val) {n_A : ℕ} {A : ℝ} (h_A : Rep val n_A A) {n_D : ℕ} {D : ℝ} (h_D : Rep val n_D D) {n_G : ℕ} {G : ℝ} (h_G : Rep val n_G G) :
    Rep val (Numerics.c_fcoef cq n_A n_D n_G) (fcoef A D G) := by
  unfold Numerics.c_fcoef fcoef
  with_reducible exact (Rep.add H (Sc.mul (rep_qinv H _ _ _ h_A h_D h_G)) (Sc.mul (Rep.add H (Sc.plain (Rep.add H (Sc.mul (rep_qinv H _ _ _ h_A h_D h_G)) (Sc.mul (rep_qinv H _ _ _ h_A h_D h_G)))) (Sc.mul (rep_qinv H _ _ _ h_A h_D h_G)))))
theorem rep_qmean {cq : ℕ} {val : ℕ → ℝ} (H : Sem cq val) (u : ℝ) (v : ℝ) (w : ℝ) {n_A : ℕ} {A : ℝ} (h_A : Rep val n_A A) {n_D : ℕ} {D : ℝ} (h_D : Rep val n_D D) {n_G : ℕ} {G : ℝ} (h_G : Rep val n_G G) {n_s : ℕ} {s : ℝ} (h_s : Rep val n_s s) :
    Rep val (Numerics.c_qmean cq u v w n_A n_D n_G n_s) (qmean u v w A D G s) := …  -- left out, as it's much like another proof
theorem rep_qsum {cq : ℕ} {val : ℕ → ℝ} (H : Sem cq val) (n : ℕ) {n_A : ℕ} {A : ℝ} (h_A : Rep val n_A A) {n_D : ℕ} {D : ℝ} (h_D : Rep val n_D D) {n_G : ℕ} {G : ℝ} (h_G : Rep val n_G G) :
    Rep val (Numerics.c_qsum cq n n_A n_D n_G) (qsum n A D G) := by
  unfold Numerics.c_qsum qsum
  --> ⊢ Rep val (if n = 0 then Numerics.nlin cq 0 6 0 6 else Numerics.nlin cq 1 (Numerics.c_qsum cq (n - 1) n_A n_D n_G) (Numerics.form (n - 1) 3) (Numerics.c_qinv cq (Numerics.form (n - 1) 0) (Numerics.form (n - 1) 1) (Numerics.form (n - 1) 2) n_A n_D n_G)) (if n = 0 then 0 else qsum (n - 1) A D G + Numerics.form (n - 1) 3 * qinv (Numerics.form (n - 1) 0) (Numerics.form (n - 1) 1) (Numerics.form (n - 1) 2) A D G)
  with_reducible exact (Rep.ite (fun _h => (Rep.scale H (Sc.const H))) (fun _h => (Rep.add H (Sc.plain (rep_qsum H _ h_A h_D h_G)) (Sc.mul (rep_qinv H _ _ _ h_A h_D h_G)))))
termination_by n
decreasing_by all_goals omega
theorem rep_qmeans {cq : ℕ} {val : ℕ → ℝ} (H : Sem cq val) (n : ℕ) {n_A : ℕ} {A : ℝ} (h_A : Rep val n_A A) {n_D : ℕ} {D : ℝ} (h_D : Rep val n_D D) {n_G : ℕ} {G : ℝ} (h_G : Rep val n_G G) {n_s : ℕ} {s : ℝ} (h_s : Rep val n_s s) :
    Rep val (Numerics.c_qmeans cq n n_A n_D n_G n_s) (qmeans n A D G s) := by
  unfold Numerics.c_qmeans qmeans
  with_reducible exact (Rep.ite (fun _h => (Rep.scale H (Sc.const H))) (fun _h => (Rep.add H (Sc.plain (rep_qmeans H _ h_A h_D h_G h_s)) (Sc.mul (rep_qmean H _ _ _ h_A h_D h_G h_s)))))
termination_by n
decreasing_by all_goals omega
theorem rep_check7 {cq : ℕ} {val : ℕ → ℝ} (H : Sem cq val) {n_y : ℕ} {y : ℝ} (h_y : Rep val n_y y) {n_t : ℕ} {t : ℝ} (h_t : Rep val n_t t) {n_h : ℕ} {h : ℝ} (h_h : Rep val n_h h) {n_r : ℕ} {r : ℝ} (h_r : Rep val n_r r) :
    Rep val (Numerics.c_check7 cq n_y n_t n_h n_r) (check7 y t h r) := by
  unfold Numerics.c_check7 check7
  with_reducible exact (Rep.sub H (Sc.plain (rep_qsum H _ (rep_sq H h_y) (rep_sq H (Rep.sub H (Sc.const H) (Sc.plain h_y))) (Rep.mul H (Rep.mul H h_y (Rep.sub H (Sc.const H) (Sc.plain h_y))) (Rep.sub H (Sc.mul h_t) (Sc.const H))))) (Sc.plain (Rep.add H (Sc.plain (Rep.add H (Sc.plain (Rep.mul H (rep_sq H (rep_fcoef H (rep_sq H h_y) (rep_sq H (Rep.sub H (Sc.const H) (Sc.plain h_y))) (Rep.mul H (Rep.mul H h_y (Rep.sub H (Sc.const H) (Sc.plain h_y))) (Rep.sub H (Sc.mul h_t) (Sc.const H))))) (rep_sq H h_y))) (Sc.plain (Rep.mul H (rep_sq H (rep_fcoef H (rep_sq H (Rep.sub H (Sc.const H) (Sc.plain h_y))) (rep_sq H h_y) (Rep.mul H (Rep.mul H h_y (Rep.sub H (Sc.const H) (Sc.plain h_y))) (Rep.sub H (Sc.mul h_t) (Sc.const H))))) (rep_sq H (Rep.sub H (Sc.const H) (Sc.plain h_y))))))) (Sc.mul (Rep.mul H (Rep.mul H (rep_fcoef H (rep_sq H h_y) (rep_sq H (Rep.sub H (Sc.const H) (Sc.plain h_y))) (Rep.mul H (Rep.mul H h_y (Rep.sub H (Sc.const H) (Sc.plain h_y))) (Rep.sub H (Sc.mul h_t) (Sc.const H)))) (rep_fcoef H (rep_sq H (Rep.sub H (Sc.const H) (Sc.plain h_y))) (rep_sq H h_y) (Rep.mul H (Rep.mul H h_y (Rep.sub H (Sc.const H) (Sc.plain h_y))) (Rep.sub H (Sc.mul h_t) (Sc.const H))))) (Rep.mul H (Rep.mul H h_y (Rep.sub H (Sc.const H) (Sc.plain h_y))) (Rep.sub H (Sc.mul h_t) (Sc.const H))))))))
theorem rep_aroot {cq : ℕ} {val : ℕ → ℝ} (H : Sem cq val) (n : ℕ) (i : ℕ) {n_p : ℕ} {p : ℝ} (h_p : Rep val n_p p) {n_S : ℕ} {S : ℝ} (h_S : Rep val n_S S) :
    Rep val (Numerics.c_aroot cq n i n_p n_S) (aroot n i p S) := by
  unfold Numerics.c_aroot aroot
  --> ⊢ Rep val (Numerics.nlin cq (Numerics.atom n i) (Numerics.nmul cq n_p (Numerics.ninv cq (Numerics.nsqrt cq n_S))) (Numerics.atom n (i + 1)) 6) (Numerics.atom n i * (p * (√S)⁻¹) + Numerics.atom n (i + 1))
  with_reducible exact (Rep.add H (Sc.mul (Rep.mul H h_p (Rep.inv H (Rep.sqrt H h_S)))) (Sc.const H))
theorem rep_aQ {cq : ℕ} {val : ℕ → ℝ} (H : Sem cq val) (n : ℕ) (i : ℕ) {n_p : ℕ} {p : ℝ} (h_p : Rep val n_p p) {n_S : ℕ} {S : ℝ} (h_S : Rep val n_S S) :
    Rep val (Numerics.c_aQ cq n i n_p n_S) (aQ n i p S) := by
  unfold Numerics.c_aQ aQ
  --> ⊢ Rep val (Numerics.nlin cq 1 (Numerics.c_sq cq (Numerics.c_aroot cq n i n_p n_S)) 1 (Numerics.c_sq cq (Numerics.c_aroot cq n 4 n_p n_S))) (sqr (aroot n i p S) + sqr (aroot n 4 p S))
  with_reducible exact (Rep.add H (Sc.plain (rep_sq H (rep_aroot H _ _ h_p h_S))) (Sc.plain (rep_sq H (rep_aroot H _ _ h_p h_S))))
theorem rep_aG {cq : ℕ} {val : ℕ → ℝ} (H : Sem cq val) (n : ℕ) {n_p : ℕ} {p : ℝ} (h_p : Rep val n_p p) {n_q : ℕ} {q : ℝ} (h_q : Rep val n_q q) {n_S : ℕ} {S : ℝ} (h_S : Rep val n_S S) :
    Rep val (Numerics.c_aG cq n n_p n_q n_S) (aG n p q S) := by
  unfold Numerics.c_aG aG
  --> ⊢ Rep val (Numerics.nmul cq (Numerics.c_aroot cq n 4 n_p n_S) (Numerics.c_aroot cq n 4 n_q n_S)) (aroot n 4 p S * aroot n 4 q S)
  with_reducible exact (Rep.mul H (rep_aroot H _ _ h_p h_S) (rep_aroot H _ _ h_q h_S))
theorem rep_aW {cq : ℕ} {val : ℕ → ℝ} (H : Sem cq val) (n : ℕ) (i : ℕ) {n_p : ℕ} {p : ℝ} (h_p : Rep val n_p p) {n_q : ℕ} {q : ℝ} (h_q : Rep val n_q q) {n_t : ℕ} {t : ℝ} (h_t : Rep val n_t t) :
    Rep val (Numerics.c_aW cq n i n_p n_q n_t) (aW n i p q t) := by
  unfold Numerics.c_aW aW
  --> ⊢ Rep val (Numerics.nlin cq (Numerics.atom n (6 + i)) (Numerics.nmul cq n_p (Numerics.ninv cq (Numerics.c_sig cq n_p n_q n_t))) (Numerics.atom n (7 + i)) (Numerics.c_amp cq n_p n_q n_t)) (Numerics.atom n (6 + i) * (p * (sig p q t)⁻¹) + Numerics.atom n (7 + i) * amp p q t)
  with_reducible exact (Rep.add H (Sc.mul (Rep.mul H h_p (Rep.inv H (rep_sig H h_p h_q h_t)))) (Sc.mul (rep_amp H h_p h_q h_t)))
theorem rep_adet {cq : ℕ} {val : ℕ → ℝ} (H : Sem cq val) {n_P : ℕ} {P : ℝ} (h_P : Rep val n_P P) {n_Q : ℕ} {Q : ℝ} (h_Q : Rep val n_Q Q) {n_R : ℕ} {R : ℝ} (h_R : Rep val n_R R) {n_A : ℕ} {A : ℝ} (h_A : Rep val n_A A) {n_D : ℕ} {D : ℝ} (h_D : Rep val n_D D) {n_G : ℕ} {G : ℝ} (h_G : Rep val n_G G) :
    Rep val (Numerics.c_adet cq n_P n_Q n_R n_A n_D n_G) (adet P Q R A D G) := by
  unfold Numerics.c_adet adet
  with_reducible exact (Rep.add H (Sc.plain (Rep.add H (Sc.plain (Rep.add H (Sc.plain (Rep.mul H h_P h_A)) (Sc.plain (Rep.mul H h_Q h_D)))) (Sc.plain (Rep.sub H (Sc.const H) (Sc.mul (Rep.mul H h_R h_G)))))) (Sc.plain (Rep.mul H (Rep.sub H (Sc.plain (Rep.mul H h_P h_Q)) (Sc.plain (rep_sq H h_R))) (Rep.sub H (Sc.plain (Rep.mul H h_A h_D)) (Sc.plain (rep_sq H h_G))))))
theorem rep_katom {cq : ℕ} {val : ℕ → ℝ} (H : Sem cq val) {n_P : ℕ} {P : ℝ} (h_P : Rep val n_P P) {n_Q : ℕ} {Q : ℝ} (h_Q : Rep val n_Q Q) {n_R : ℕ} {R : ℝ} (h_R : Rep val n_R R) {n_v : ℕ} {v : ℝ} (h_v : Rep val n_v v) {n_w : ℕ} {w : ℝ} (h_w : Rep val n_w w) {n_A : ℕ} {A : ℝ} (h_A : Rep val n_A A) {n_D : ℕ} {D : ℝ} (h_D : Rep val n_D D) {n_G : ℕ} {G : ℝ} (h_G : Rep val n_G G) :
    Rep val (Numerics.c_katom cq n_P n_Q n_R n_v n_w n_A n_D n_G) (katom P Q R v w A D G) := by
  unfold Numerics.c_katom katom
  --> ⊢ Rep val (Numerics.nmul cq (Numerics.c_m52 cq (Numerics.c_adet cq n_P n_Q n_R n_A n_D n_G)) (Numerics.nlin cq 1 (Numerics.nlin cq 1 n_v 1 (Numerics.nmul cq (Numerics.nlin cq 1 (Numerics.nmul cq n_Q n_v) 1 (Numerics.nmul cq n_R n_w)) n_D)) (-1) (Numerics.nmul cq (Numerics.nlin cq 1 (Numerics.nmul cq n_R n_v) 1 (Numerics.nmul cq n_P n_w)) n_G))) (m52 (adet P Q R A D G) * (v + (Q * v + R * w) * D - (R * v + P * w) * G))
  with_reducible exact (Rep.mul H (rep_m52 H (rep_adet H h_P h_Q h_R h_A h_D h_G)) (Rep.sub H (Sc.plain (Rep.add H (Sc.plain h_v) (Sc.plain (Rep.mul H (Rep.add H (Sc.plain (Rep.mul H h_Q h_v)) (Sc.plain (Rep.mul H h_R h_w))) h_D)))) (Sc.plain (Rep.mul H (Rep.add H (Sc.plain (Rep.mul H h_R h_v)) (Sc.plain (Rep.mul H h_P h_w))) h_G))))
theorem rep_kn {cq : ℕ} {val : ℕ → ℝ} (H : Sem cq val) (n : ℕ) (i : ℕ) (j : ℕ) {n_p : ℕ} {p : ℝ} (h_p : Rep val n_p p) {n_q : ℕ} {q : ℝ} (h_q : Rep val n_q q) {n_t : ℕ} {t : ℝ} (h_t : Rep val n_t t) {n_A : ℕ} {A : ℝ} (h_A : Rep val n_A A) {n_D : ℕ} {D : ℝ} (h_D : Rep val n_D D) {n_G : ℕ} {G : ℝ} (h_G : Rep val n_G G) {n_E : ℕ} {E : ℝ} (h_E : Rep val n_E E) :
    Rep val (Numerics.c_kn cq n i j n_p n_q n_t n_A n_D n_G n_E) (kn n i j p q t A D G E) := by
  unfold Numerics.c_kn kn
  with_reducible exact (Rep.mul H (rep_m52 H (Rep.add H (Sc.plain (Rep.add H (Sc.plain (Rep.add H (Sc.plain (Rep.mul H (rep_aQ H _ _ h_p (rep_sig H h_p h_q h_t)) h_A)) (Sc.plain (Rep.mul H (rep_aQ H _ _ h_q (rep_sig H h_p h_q h_t)) h_D)))) (Sc.plain (Rep.sub H (Sc.const H) (Sc.mul (Rep.mul H (rep_aG H _ h_p h_q (rep_sig H h_p h_q h_t)) h_G)))))) (Sc.plain (Rep.mul H (Rep.sub H (Sc.plain (Rep.mul H (rep_aQ H _ _ h_p (rep_sig H h_p h_q h_t)) (rep_aQ H _ _ h_q (rep_sig H h_p h_q h_t)))) (Sc.plain (rep_sq H (rep_aG H _ h_p h_q (rep_sig H h_p h_q h_t))))) h_E)))) (Rep.sub H (Sc.plain (Rep.add H (Sc.plain (rep_aW H _ _ h_p h_q h_t)) (Sc.plain (Rep.mul H (Rep.add H (Sc.plain (Rep.mul H (rep_aQ H _ _ h_q (rep_sig H h_p h_q h_t)) (rep_aW H _ _ h_p h_q h_t))) (Sc.plain (Rep.mul H (rep_aG H _ h_p h_q (rep_sig H h_p h_q h_t)) (rep_aW H _ _ h_q h_p h_t)))) h_D)))) (Sc.plain (Rep.mul H (Rep.add H (Sc.plain (Rep.mul H (rep_aG H _ h_p h_q (rep_sig H h_p h_q h_t)) (rep_aW H _ _ h_p h_q h_t))) (Sc.plain (Rep.mul H (rep_aQ H _ _ h_p (rep_sig H h_p h_q h_t)) (rep_aW H _ _ h_q h_p h_t)))) h_G))))
theorem rep_ksum {cq : ℕ} {val : ℕ → ℝ} (H : Sem cq val) (n : ℕ) (i : ℕ) (j : ℕ) {n_p : ℕ} {p : ℝ} (h_p : Rep val n_p p) {n_q : ℕ} {q : ℝ} (h_q : Rep val n_q q) {n_t : ℕ} {t : ℝ} (h_t : Rep val n_t t) {n_A : ℕ} {A : ℝ} (h_A : Rep val n_A A) {n_D : ℕ} {D : ℝ} (h_D : Rep val n_D D) {n_G : ℕ} {G : ℝ} (h_G : Rep val n_G G) {n_E : ℕ} {E : ℝ} (h_E : Rep val n_E E) :
    Rep val (Numerics.c_ksum cq n i j n_p n_q n_t n_A n_D n_G n_E) (ksum n i j p q t A D G E) := by
  unfold Numerics.c_ksum ksum
  --> ⊢ Rep val (if n = 0 then Numerics.nlin cq 0 6 0 6 else Numerics.nlin cq 1 (Numerics.c_ksum cq (n - 1) i j n_p n_q n_t n_A n_D n_G n_E) 1 (Numerics.c_kn cq (n - 1) i j n_p n_q n_t n_A n_D n_G n_E)) (if n = 0 then 0 else ksum (n - 1) i j p q t A D G E + kn (n - 1) i j p q t A D G E)
  with_reducible exact (Rep.ite (fun _h => (Rep.scale H (Sc.const H))) (fun _h => (Rep.add H (Sc.plain (rep_ksum H _ _ _ h_p h_q h_t h_A h_D h_G h_E)) (Sc.plain (rep_kn H _ _ _ h_p h_q h_t h_A h_D h_G h_E)))))
termination_by n
decreasing_by all_goals omega
theorem rep_ktest {cq : ℕ} {val : ℕ → ℝ} (H : Sem cq val) (i : ℕ) (j : ℕ) {n_p : ℕ} {p : ℝ} (h_p : Rep val n_p p) {n_q : ℕ} {q : ℝ} (h_q : Rep val n_q q) {n_t : ℕ} {t : ℝ} (h_t : Rep val n_t t) {n_A : ℕ} {A : ℝ} (h_A : Rep val n_A A) {n_D : ℕ} {D : ℝ} (h_D : Rep val n_D D) {n_G : ℕ} {G : ℝ} (h_G : Rep val n_G G) {n_E : ℕ} {E : ℝ} (h_E : Rep val n_E E) {n_s : ℕ} {s : ℝ} (h_s : Rep val n_s s) :
    Rep val (Numerics.c_ktest cq i j n_p n_q n_t n_A n_D n_G n_E n_s) (ktest i j p q t A D G E s) := by
  unfold Numerics.c_ktest ktest
  with_reducible exact (Rep.sub H (Sc.mul (rep_kd H h_p h_q h_t h_A h_D h_G h_s)) (Sc.mul (Rep.sub H (Sc.plain (rep_ksum H _ _ _ h_p h_q h_t h_A h_D h_G h_E)) (Sc.plain (rep_ksum H _ _ _ h_p h_q h_t (Rep.scale H (Sc.const H)) (Rep.scale H (Sc.const H)) (rep_cosOf H h_t) (rep_sq H (rep_sinOf H h_t)))))))
theorem rep_mwith {cq : ℕ} {val : ℕ → ℝ} (H : Sem cq val) {n_p : ℕ} {p : ℝ} (h_p : Rep val n_p p) {n_q : ℕ} {q : ℝ} (h_q : Rep val n_q q) {n_t : ℕ} {t : ℝ} (h_t : Rep val n_t t) {n_x : ℕ} {x : ℝ} (h_x : Rep val n_x x) {n_y : ℕ} {y : ℝ} (h_y : Rep val n_y y) {n_P : ℕ} {P : ℝ} (h_P : Rep val n_P P) {n_Q : ℕ} {Q : ℝ} (h_Q : Rep val n_Q Q) {n_R : ℕ} {R : ℝ} (h_R : Rep val n_R R) {n_v : ℕ} {v : ℝ} (h_v : Rep val n_v v) {n_w : ℕ} {w : ℝ} (h_w : Rep val n_w w) :
    Rep val (Numerics.c_mwith cq n_p n_q n_t n_x n_y n_P n_Q n_R n_v n_w) (mwith p q t x y P Q R v w) := by
  unfold Numerics.c_mwith mwith
  with_reducible exact (Rep.add H (Sc.plain (Rep.mul H (rep_ktest H _ _ h_p h_q h_t (Rep.add H (Sc.plain (Rep.sub H (Sc.const H) (Sc.plain (rep_sq H h_x)))) (Sc.plain (Rep.mul H (rep_sq H h_x) (Rep.mul H (Rep.add H (Sc.const H) (Sc.plain (Rep.mul H h_Q (rep_sq H (rep_sinOf H h_t))))) (Rep.inv H (Rep.add H (Sc.plain (Rep.add H (Sc.plain (Rep.add H (Sc.const H) (Sc.plain (Rep.add H (Sc.plain h_P) (Sc.plain (Rep.mul H (rep_cosOf H h_t) (Rep.sub H (Sc.plain (Rep.mul H (rep_cosOf H h_t) h_Q)) (Sc.mul h_R)))))))) (Sc.plain (Rep.mul H h_Q (rep_sq H (rep_sinOf H h_t)))))) (Sc.plain (Rep.mul H (Rep.sub … (18062 more characters)
theorem rep_mterm {cq : ℕ} {val : ℕ → ℝ} (H : Sem cq val) (n : ℕ) {n_p : ℕ} {p : ℝ} (h_p : Rep val n_p p) {n_q : ℕ} {q : ℝ} (h_q : Rep val n_q q) {n_t : ℕ} {t : ℝ} (h_t : Rep val n_t t) {n_x : ℕ} {x : ℝ} (h_x : Rep val n_x x) {n_y : ℕ} {y : ℝ} (h_y : Rep val n_y y) :
    Rep val (Numerics.c_mterm cq n n_p n_q n_t n_x n_y) (mterm n p q t x y) := by
  unfold Numerics.c_mterm mterm
  with_reducible exact (rep_mwith H h_p h_q h_t h_x h_y (rep_aQ H _ _ h_p (rep_sig H h_p h_q h_t)) (rep_aQ H _ _ h_q (rep_sig H h_p h_q h_t)) (rep_aG H _ h_p h_q (rep_sig H h_p h_q h_t)) (rep_kn H _ _ _ h_p h_q h_t (Rep.scale H (Sc.const H)) (Rep.scale H (Sc.const H)) (rep_cosOf H h_t) (rep_sq H (rep_sinOf H h_t))) (rep_kn H _ _ _ h_q h_p h_t (Rep.scale H (Sc.const H)) (Rep.scale H (Sc.const H)) (rep_cosOf H h_t) (rep_sq H (rep_sinOf H h_t))))
theorem rep_msum {cq : ℕ} {val : ℕ → ℝ} (H : Sem cq val) (n : ℕ) {n_p : ℕ} {p : ℝ} (h_p : Rep val n_p p) {n_q : ℕ} {q : ℝ} (h_q : Rep val n_q q) {n_t : ℕ} {t : ℝ} (h_t : Rep val n_t t) {n_x : ℕ} {x : ℝ} (h_x : Rep val n_x x) {n_y : ℕ} {y : ℝ} (h_y : Rep val n_y y) :
    Rep val (Numerics.c_msum cq n n_p n_q n_t n_x n_y) (msum n p q t x y) := by
  unfold Numerics.c_msum msum
  --> ⊢ Rep val (if n = 0 then Numerics.nlin cq 0 6 0 6 else Numerics.nlin cq 1 (Numerics.c_msum cq (n - 1) n_p n_q n_t n_x n_y) 1 (Numerics.c_mterm cq (n - 1) n_p n_q n_t n_x n_y)) (if n = 0 then 0 else msum (n - 1) p q t x y + mterm (n - 1) p q t x y)
  with_reducible exact (Rep.ite (fun _h => (Rep.scale H (Sc.const H))) (fun _h => (Rep.add H (Sc.plain (rep_msum H _ h_p h_q h_t h_x h_y)) (Sc.plain (rep_mterm H _ h_p h_q h_t h_x h_y)))))
termination_by n
decreasing_by all_goals omega
theorem rep_known {cq : ℕ} {val : ℕ → ℝ} (H : Sem cq val) {n_p : ℕ} {p : ℝ} (h_p : Rep val n_p p) {n_q : ℕ} {q : ℝ} (h_q : Rep val n_q q) {n_t : ℕ} {t : ℝ} (h_t : Rep val n_t t) :
    Rep val (Numerics.c_known cq n_p n_q n_t) (known p q t) := by
  unfold Numerics.c_known known
  with_reducible exact (Rep.add H (Sc.plain (Rep.mul H (Rep.mul H (rep_kzero H h_p h_q h_t) (Rep.add H (Sc.plain (rep_kzero H h_p h_q h_t)) (Sc.plain (Rep.mul H (rep_cosOf H h_t) (rep_kzero H h_q h_p h_t))))) (Rep.inv H (Rep.scale H (Sc.const H))))) (Sc.plain (Rep.mul H (rep_amp H h_p h_q h_t) (Rep.add H (Sc.plain (Rep.add H (Sc.mul (rep_Kedge H h_p h_q h_t)) (Sc.plain (Rep.mul H (rep_amp H h_p h_q h_t) (rep_ppr H (Rep.scale H (Sc.const H))))))) (Sc.plain (Rep.mul H (rep_amp H h_q h_p h_t) (Rep.mul H (rep_cosOf H h_t) (rep_ppr H (rep_cosOf H h_t)))))))))
theorem rep_check8 {cq : ℕ} {val : ℕ → ℝ} (H : Sem cq val) {n_y : ℕ} {y : ℝ} (h_y : Rep val n_y y) {n_t : ℕ} {t : ℝ} (h_t : Rep val n_t t) {n_h : ℕ} {h : ℝ} (h_h : Rep val n_h h) {n_r : ℕ} {r : ℝ} (h_r : Rep val n_r r) :
    Rep val (Numerics.c_check8 cq n_y n_t n_h n_r) (check8 y t h r) := by
  unfold Numerics.c_check8 check8
  with_reducible exact (Rep.add H (Sc.plain (Rep.add H (Sc.plain (Rep.sub H (Sc.plain (rep_poly H _ (Rep.sub H (Sc.plain (rep_sideOf H h_y h_t)) (Sc.plain (Rep.sub H (Sc.const H) (Sc.plain (rep_sideOf H h_y h_t))))) h_t)) (Sc.plain (rep_qmeans H _ (rep_sq H (rep_sideOf H h_y h_t)) (rep_sq H (Rep.sub H (Sc.const H) (Sc.plain (rep_sideOf H h_y h_t)))) (Rep.mul H (Rep.mul H (rep_sideOf H h_y h_t) (Rep.sub H (Sc.const H) (Sc.plain (rep_sideOf H h_y h_t)))) (rep_cosOf H h_t)) (Rep.mul H (Rep.mul H (rep_sideOf H h_y h_t) (Rep.sub H (Sc.const H) (Sc.plain (rep_sideOf H h_y h_t)))) (rep_sinOf H h_t)))))) (Sc.plain (Rep.add H (Sc.plain (rep_known H (rep_sideOf H h_y h_t) (Rep.sub H (Sc.const H) (Sc.plain (rep_sideOf H h_y h_t))) h_t)) (Sc.plain (rep_known H (Rep.sub H (Sc.const H) (Sc.plain (rep_sideOf H h_y h_t))) (rep_sideOf H h_y h_t) h_t)))))) (Sc.plain (rep_msum H _ (rep_sideOf H h_y h_t) (Rep.sub H (Sc.const H) (Sc.plain (rep_sideOf H h_y h_t))) h_t (Rep.scale H (Sc.const H)) (Rep.scale H (Sc.const H)))))
theorem rep_check9 {cq : ℕ} {val : ℕ → ℝ} (H : Sem cq val) {n_y : ℕ} {y : ℝ} (h_y : Rep val n_y y) {n_t : ℕ} {t : ℝ} (h_t : Rep val n_t t) {n_c : ℕ} {c : ℝ} (h_c : Rep val n_c c) {n_r : ℕ} {r : ℝ} (h_r : Rep val n_r r) :
    Rep val (Numerics.c_check9 cq n_y n_t n_c n_r) (check9 y t c r) := by
  unfold Numerics.c_check9 check9
  with_reducible exact (Rep.sub H (Sc.plain (Rep.sub H (Sc.plain (rep_polyc H _ _ (Rep.sub H (Sc.plain (rep_sideOf H h_y h_t)) (Sc.plain (Rep.sub H (Sc.const H) (Sc.plain (rep_sideOf H h_y h_t))))) h_t h_c)) (Sc.plain (rep_poly H _ (Rep.sub H (Sc.plain (rep_sideOf H h_y h_t)) (Sc.plain (Rep.sub H (Sc.const H) (Sc.plain (rep_sideOf H h_y h_t))))) h_t)))) (Sc.plain (rep_msum H _ (rep_sideOf H h_y h_t) (Rep.sub H (Sc.const H) (Sc.plain (rep_sideOf H h_y h_t))) h_t (Rep.scale H (Sc.const H)) h_c)))
theorem rep_check10 {cq : ℕ} {val : ℕ → ℝ} (H : Sem cq val) {n_y : ℕ} {y : ℝ} (h_y : Rep val n_y y) {n_t : ℕ} {t : ℝ} (h_t : Rep val n_t t) {n_c : ℕ} {c : ℝ} (h_c : Rep val n_c c) {n_r : ℕ} {r : ℝ} (h_r : Rep val n_r r) :
    Rep val (Numerics.c_check10 cq n_y n_t n_c n_r) (check10 y t c r) := …  -- left out, as it's much like another proof
theorem rep_Dpoly {cq : ℕ} {val : ℕ → ℝ} (H : Sem cq val) (f : ℕ) {n_x : ℕ} {x : ℝ} (h_x : Rep val n_x x) {n_t : ℕ} {t : ℝ} (h_t : Rep val n_t t) {n_c : ℕ} {c : ℝ} (h_c : Rep val n_c c) {n_d : ℕ} {d : ℝ} (h_d : Rep val n_d d) :
    Rep val (Numerics.c_Dpoly cq f n_x n_t n_c n_d) (Dpoly f x t c d) := by
  unfold Numerics.c_Dpoly Dpoly
  with_reducible exact (Rep.add H (Sc.plain (rep_polyc H _ _ h_x h_t h_c)) (Sc.plain (Rep.mul H (Rep.sub H (Sc.mul h_d) (Sc.const H)) (Rep.add H (Sc.plain (rep_polyc H _ _ h_x h_t h_c)) (Sc.plain (Rep.mul H (Rep.sub H (Sc.mul h_d) (Sc.const H)) (Rep.add H (Sc.plain (rep_polyc H _ _ h_x h_t h_c)) (Sc.plain (Rep.mul H (Rep.sub H (Sc.mul h_d) (Sc.const H)) (Rep.add H (Sc.plain (rep_polyc H _ _ h_x h_t h_c)) (Sc.plain (Rep.mul H (Rep.sub H (Sc.mul h_d) (Sc.const H)) (rep_poly H _ h_x h_t)))))))))))))
theorem rep_check11 {cq : ℕ} {val : ℕ → ℝ} (H : Sem cq val) {n_y : ℕ} {y : ℝ} (h_y : Rep val n_y y) {n_t : ℕ} {t : ℝ} (h_t : Rep val n_t t) {n_c : ℕ} {c : ℝ} (h_c : Rep val n_c c) {n_r : ℕ} {r : ℝ} (h_r : Rep val n_r r) :
    Rep val (Numerics.c_check11 cq n_y n_t n_c n_r) (check11 y t c r) := by
  unfold Numerics.c_check11 check11
  with_reducible exact (Rep.sub H (Sc.plain (rep_Dpoly H _ (Rep.sub H (Sc.plain (rep_sideOf H h_y h_t)) (Sc.plain (Rep.sub H (Sc.const H) (Sc.plain (rep_sideOf H h_y h_t))))) h_t (rep_cosOf H h_r) (Rep.add H (Sc.plain (Rep.mul H (rep_cosOf H h_t) (rep_cosOf H h_r))) (Sc.plain (Rep.mul H h_c (Rep.mul H (rep_sinOf H h_t) (rep_sinOf H h_r))))))) (Sc.plain (rep_polyc H _ _ (Rep.sub H (Sc.plain (rep_sideOf H h_y h_t)) (Sc.plain (Rep.sub H (Sc.const H) (Sc.plain (rep_sideOf H h_y h_t))))) h_t h_c)))
theorem rep_check11_1 {cq : ℕ} {val : ℕ → ℝ} (H : Sem cq val) {n_y : ℕ} {y : ℝ} (h_y : Rep val n_y y) {n_t : ℕ} {t : ℝ} (h_t : Rep val n_t t) {n_c : ℕ} {c : ℝ} (h_c : Rep val n_c c) {n_r : ℕ} {r : ℝ} (h_r : Rep val n_r r) :
    Rep val (Numerics.c_check11_1 cq n_y n_t n_c n_r) (check11_1 y t c r) := by
  unfold Numerics.c_check11_1 check11_1
  --> ⊢ Rep val (Numerics.nlin cq 1 (Numerics.nlin cq 1 (Numerics.nmul cq n_c (Numerics.nmul cq (Numerics.c_cosOf cq n_r) (Numerics.c_sinOf cq n_t))) (-1) (Numerics.nmul cq (Numerics.c_cosOf cq n_t) (Numerics.c_sinOf cq n_r))) (-95367431640625e-20) 6) (c * (cosOf r * sinOf t) - cosOf t * sinOf r - 95367431640625e-20)
  with_reducible exact (Rep.sub H (Sc.plain (Rep.sub H (Sc.plain (Rep.mul H h_c (Rep.mul H (rep_cosOf H h_r) (rep_sinOf H h_t)))) (Sc.plain (Rep.mul H (rep_cosOf H h_t) (rep_sinOf H h_r))))) (Sc.const H))
theorem rep_check12 {cq : ℕ} {val : ℕ → ℝ} (H : Sem cq val) {n_y : ℕ} {y : ℝ} (h_y : Rep val n_y y) {n_t : ℕ} {t : ℝ} (h_t : Rep val n_t t) {n_z : ℕ} {z : ℝ} (h_z : Rep val n_z z) {n_w : ℕ} {w : ℝ} (h_w : Rep val n_w w) :
    Rep val (Numerics.c_check12 cq n_y n_t n_z n_w) (check12 y t z w) := by
  unfold Numerics.c_check12 check12
  with_reducible exact (Rep.sub H (Sc.plain (Rep.add H (Sc.plain (rep_polyc H _ _ (Rep.sub H (Sc.plain (rep_sideOf H h_y h_t)) (Sc.plain (Rep.sub H (Sc.const H) (Sc.plain (rep_sideOf H h_y h_t))))) h_t h_z)) (Sc.plain (rep_polyc H _ _ (Rep.sub H (Sc.plain (rep_sideOf H h_y h_t)) (Sc.plain (Rep.sub H (Sc.const H) (Sc.plain (rep_sideOf H h_y h_t))))) h_t h_w)))) (Sc.plain (rep_polyc H _ _ (Rep.sub H (Sc.plain (rep_sideOf H h_y h_t)) (Sc.plain (Rep.sub H (Sc.const H) (Sc.plain (rep_sideOf H h_y h_t))))) h_t (Rep.sub H (Sc.const H) (Sc.plain (Rep.mul H (Rep.mul H (Rep.sub H (Sc.const H) (Sc.plain h_z)) (Rep.sub H (Sc.const H) (Sc.plain h_w))) (Rep.inv H (Rep.sub H (Sc.const H) (Sc.mul (Rep.mul H h_z h_w))))))))))
theorem rep_Dsym {cq : ℕ} {val : ℕ → ℝ} (H : Sem cq val) {n_p : ℕ} {p : ℝ} (h_p : Rep val n_p p) {n_q : ℕ} {q : ℝ} (h_q : Rep val n_q q) {n_t : ℕ} {t : ℝ} (h_t : Rep val n_t t) {n_c : ℕ} {c : ℝ} (h_c : Rep val n_c c) {n_d : ℕ} {d : ℝ} (h_d : Rep val n_d d) :
    Rep val (Numerics.c_Dsym cq n_p n_q n_t n_c n_d) (Dsym p q t c d) := by
  unfold Numerics.c_Dsym Dsym
  with_reducible exact (Rep.add H (Sc.plain (Rep.add H (Sc.plain (Rep.add H (Sc.plain (Rep.add H (Sc.plain (rep_poly H _ (Rep.sub H (Sc.const H) (Sc.mul (Rep.mul H h_p h_q))) h_t)) (Sc.plain (Rep.mul H (rep_poly H _ (Rep.sub H (Sc.const H) (Sc.mul (Rep.mul H h_p h_q))) h_t) (Rep.sub H (Sc.plain (Rep.add H (Sc.plain h_c) (Sc.plain h_d))) (Sc.const H)))))) (Sc.plain (Rep.add H (Sc.plain (Rep.mul H (rep_poly H _ (Rep.sub H (Sc.const H) (Sc.mul (Rep.mul H h_p h_q))) h_t) (rep_sq H (Rep.sub H (Sc.plain (Rep.add H (Sc.plain h_c) (Sc.plain h_d))) (Sc.const H))))) (Sc.plain (Rep.mul H (rep_poly H _ (R … (2841 more characters)
theorem rep_check13 {cq : ℕ} {val : ℕ → ℝ} (H : Sem cq val) {n_y : ℕ} {y : ℝ} (h_y : Rep val n_y y) {n_t : ℕ} {t : ℝ} (h_t : Rep val n_t t) {n_h : ℕ} {h : ℝ} (h_h : Rep val n_h h) {n_r : ℕ} {r : ℝ} (h_r : Rep val n_r r) :
    Rep val (Numerics.c_check13 cq n_y n_t n_h n_r) (check13 y t h r) := by
  unfold Numerics.c_check13 check13
  with_reducible exact (Rep.sub H (Sc.plain (Rep.sub H (Sc.plain (rep_Dsym H (rep_sideOf H h_y h_t) (Rep.sub H (Sc.const H) (Sc.plain (rep_sideOf H h_y h_t))) h_t (Rep.mul H h_r (rep_corr H h_t h_h (Rep.sub H (Sc.const H) (Sc.plain h_h)))) (Rep.mul H h_r (rep_corr H h_t (Rep.sub H (Sc.const H) (Sc.plain h_h)) h_h)))) (Sc.plain (Rep.add H (Sc.plain (rep_Dpoly H _ (Rep.sub H (Sc.plain (rep_sideOf H h_y h_t)) (Sc.plain (Rep.sub H (Sc.const H) (Sc.plain (rep_sideOf H h_y h_t))))) h_t (Rep.mul H h_r (rep_corr H h_t h_h (Rep.sub H (Sc.const H) (Sc.plain h_h)))) (Rep.mul H h_r (rep_corr H h_t (Rep.sub H (Sc.const H) (Sc.plain h_h)) h_h)))) (Sc.plain (rep_Dpoly H _ (Rep.sub H (Sc.plain (Rep.sub H (Sc.const H) (Sc.plain (rep_sideOf H h_y h_t)))) (Sc.plain (rep_sideOf H h_y h_t))) h_t (Rep.mul H h_r (rep_corr H h_t (Rep.sub H (Sc.const H) (Sc.plain h_h)) h_h)) (Rep.mul H h_r (rep_corr H h_t h_h (Rep.sub H (Sc.const H) (Sc.plain h_h)))))))))) (Sc.mul (rep_polyc H _ _ (Rep.sub H (Sc.plain (rep_sideOf H h_y h_t)) (Sc.plain (Rep.sub H (Sc.const H) (Sc.plain (rep_sideOf H h_y h_t))))) h_t (rep_sq H h_r))))
theorem rep_check13_1 {cq : ℕ} {val : ℕ → ℝ} (H : Sem cq val) {n_y : ℕ} {y : ℝ} (h_y : Rep val n_y y) {n_t : ℕ} {t : ℝ} (h_t : Rep val n_t t) {n_h : ℕ} {h : ℝ} (h_h : Rep val n_h h) {n_r : ℕ} {r : ℝ} (h_r : Rep val n_r r) :
    Rep val (Numerics.c_check13_1 cq n_y n_t n_h n_r) (check13_1 y t h r) := …  -- left out, as it's much like another proof
theorem rep_gker {cq : ℕ} {val : ℕ → ℝ} (H : Sem cq val) (n : ℕ) {n_v : ℕ} {v : ℝ} (h_v : Rep val n_v v) {n_w : ℕ} {w : ℝ} (h_w : Rep val n_w w) :
    Rep val (Numerics.c_gker cq n n_v n_w) (gker n v w) := by
  unfold Numerics.c_gker gker
  --> ⊢ Rep val (if n = 0 then Numerics.nlin cq 0 6 0 6 else Numerics.nlin cq 1 (Numerics.c_gker cq (n - 1) n_v n_w) 1 (Numerics.nmul cq (Numerics.c_poly cq (70 + (n - 1)) (Numerics.nlin cq 0 6 0 6) n_v) (Numerics.c_poly cq (80 + (n - 1)) (Numerics.nlin cq 0 6 0 6) n_w))) (if n = 0 then 0 else gker (n - 1) v w + poly (70 + (n - 1)) 0 v * poly (80 + (n - 1)) 0 w)
  with_reducible exact (Rep.ite (fun _h => (Rep.scale H (Sc.const H))) (fun _h => (Rep.add H (Sc.plain (rep_gker H _ h_v h_w)) (Sc.plain (Rep.mul H (rep_poly H _ (Rep.scale H (Sc.const H)) h_v) (rep_poly H _ (Rep.scale H (Sc.const H)) h_w))))))
termination_by n
decreasing_by all_goals omega
theorem rep_gside {cq : ℕ} {val : ℕ → ℝ} (H : Sem cq val) {n_v : ℕ} {v : ℝ} (h_v : Rep val n_v v) {n_s : ℕ} {s : ℝ} (h_s : Rep val n_s s) {n_z : ℕ} {z : ℝ} (h_z : Rep val n_z z) :
    Rep val (Numerics.c_gside cq n_v n_s n_z) (gside v s z) := by
  unfold Numerics.c_gside gside
  with_reducible exact (Rep.sub H (Sc.plain (Rep.mul H (rep_poly H _ (Rep.sub H (Sc.mul h_s) (Sc.const H)) h_v) (Rep.sub H (Sc.plain (Rep.add H (Sc.plain (rep_sq H h_s)) (Sc.mul (Rep.sub H (Sc.plain (rep_sq H h_z)) (Sc.plain (rep_sq H (Rep.mul H h_v h_s))))))) (Sc.const H)))) (Sc.plain (rep_poly H _ (Rep.scale H (Sc.const H)) h_v)))
theorem rep_check14 {cq : ℕ} {val : ℕ → ℝ} (H : Sem cq val) {n_t : ℕ} {t : ℝ} (h_t : Rep val n_t t) {n_x : ℕ} {x : ℝ} (h_x : Rep val n_x x) {n_v : ℕ} {v : ℝ} (h_v : Rep val n_v v) {n_r : ℕ} {r : ℝ} (h_r : Rep val n_r r) :
    Rep val (Numerics.c_check14 cq n_t n_x n_v n_r) (check14 t x v r) := by
  unfold Numerics.c_check14 check14
  with_reducible exact (Rep.sub H (Sc.plain (Rep.add H (Sc.plain (Rep.add H (Sc.plain (Rep.mul H (rep_sq H (Rep.mul H h_x h_t)) (rep_poly H _ (Rep.scale H (Sc.const H)) (rep_sq H (Rep.mul H h_v (Rep.mul H h_x h_t)))))) (Sc.plain (rep_gside H h_v (Rep.mul H h_x h_t) h_t)))) (Sc.plain (Rep.mul H (rep_sq H h_x) (rep_gside H (Rep.mul H h_v h_x) h_t (Rep.mul H h_x h_t)))))) (Sc.plain (Rep.mul H (Rep.scale H (Sc.mul h_x)) (Rep.add H (Sc.plain (rep_gker H _ h_v (Rep.mul H h_v h_x))) (Sc.plain (rep_gker H _ (Rep.mul H h_v h_x) h_v))))))
theorem rep_check15 {cq : ℕ} {val : ℕ → ℝ} (H : Sem cq val) {n_y : ℕ} {y : ℝ} (h_y : Rep val n_y y) {n_w : ℕ} {w : ℝ} (h_w : Rep val n_w w) {n_h : ℕ} {h : ℝ} (h_h : Rep val n_h h) {n_r : ℕ} {r : ℝ} (h_r : Rep val n_r r) :
    Rep val (Numerics.c_check15 cq n_y n_w n_h n_r) (check15 y w h r) := by
  unfold Numerics.c_check15 check15
  with_reducible exact (Rep.sub H (Sc.plain (Rep.mul H (Rep.mul H (Rep.add H (Sc.const H) (Sc.mul h_y)) (Rep.inv H (Rep.scale H (Sc.mul (Rep.add H (Sc.const H) (Sc.mul h_w)))))) (Rep.add H (Sc.plain (Rep.add H (Sc.plain (Rep.add H (Sc.plain (Rep.add H (Sc.plain (Rep.add H (Sc.const H) (Sc.mul (Rep.mul H h_w (Rep.mul H (Rep.add H (Sc.const H) (Sc.mul h_y)) (Rep.inv H (Rep.scale H (Sc.mul (Rep.add H (Sc.const H) (Sc.mul h_w)))))))))) (Sc.mul (Rep.mul H (Rep.add H (Sc.const H) (Sc.mul h_y)) (Rep.inv H (Rep.scale H (Sc.mul (Rep.add H (Sc.const H) (Sc.mul h_w))))))))) (Sc.mul (rep_sq H (Rep.mul H h_w (Rep.mul H (Rep.add H (Sc.const H) (Sc.mul h_y)) (Rep.inv H (Rep.scale H (Sc.mul (Rep.add H (Sc.const H) (Sc.mul h_w))))))))))) (Sc.mul (Rep.mul H (Rep.mul H h_w (Rep.mul H (Rep.add H (Sc.const H) (Sc.mul h_y)) (Rep.inv H (Rep.scale H (Sc.mul (Rep.add H (Sc.const H) (Sc.mul h_w))))))) (Rep.mul H (Rep.add H (Sc.const H) (Sc.mul h_y)) (Rep.inv H (Rep.scale H (Sc.mul (Rep.add H (Sc.const H) (Sc.mul h_w)))))))))) (Sc.mul (rep_sq H (Rep.mul H (Rep.add H (Sc.const H) (Sc.mul h_y)) (Rep.inv H (Rep.scale H (Sc.mul (Rep.add H (Sc.const H) (Sc.mul h_w))))))))))) (Sc.mul (rep_poly H _ (Rep.scale H (Sc.const H)) h_w)))
theorem rep_hup {cq : ℕ} {val : ℕ → ℝ} (H : Sem cq val) {n_t : ℕ} {t : ℝ} (h_t : Rep val n_t t) :
    Rep val (Numerics.c_hup cq n_t) (hup t) := by
  unfold Numerics.c_hup hup
  --> ⊢ Rep val (Numerics.nmul cq (Numerics.nmul cq (Numerics.c_sq cq (Numerics.nlin cq 1 6 1 (Numerics.c_sq cq n_t))) (Numerics.nlin cq 35 6 16 (Numerics.c_sq cq n_t))) (Numerics.ninv cq (Numerics.nlin cq 1 (Numerics.nlin cq 105 6 90 (Numerics.c_sq cq n_t)) 9 (Numerics.c_sq cq (Numerics.c_sq cq n_t))))) (sqr (1 + sqr t) * (35 + 16 * sqr t) * (105 + 90 * sqr t + 9 * sqr (sqr t))⁻¹)
  with_reducible exact (Rep.mul H (Rep.mul H (rep_sq H (Rep.add H (Sc.const H) (Sc.plain (rep_sq H h_t)))) (Rep.add H (Sc.const H) (Sc.mul (rep_sq H h_t)))) (Rep.inv H (Rep.add H (Sc.plain (Rep.add H (Sc.const H) (Sc.mul (rep_sq H h_t)))) (Sc.mul (rep_sq H (rep_sq H h_t))))))
theorem rep_kone {cq : ℕ} {val : ℕ → ℝ} (H : Sem cq val) {n_p : ℕ} {p : ℝ} (h_p : Rep val n_p p) {n_q : ℕ} {q : ℝ} (h_q : Rep val n_q q) {n_t : ℕ} {t : ℝ} (h_t : Rep val n_t t) :
    Rep val (Numerics.c_kone cq n_p n_q n_t) (kone p q t) := by
  unfold Numerics.c_kone kone
  --> ⊢ Rep val (Numerics.c_kraw cq (Numerics.c_sq cq n_p) (Numerics.c_sq cq n_q) (Numerics.nmul cq (Numerics.nmul cq n_p n_q) (Numerics.c_cosOf cq n_t)) (Numerics.nmul cq (Numerics.nmul cq n_p n_q) (Numerics.c_sinOf cq n_t))) (kraw (sqr p) (sqr q) (p * q * cosOf t) (p * q * sinOf t))
  with_reducible exact (rep_kraw H (rep_sq H h_p) (rep_sq H h_q) (Rep.mul H (Rep.mul H h_p h_q) (rep_cosOf H h_t)) (Rep.mul H (Rep.mul H h_p h_q) (rep_sinOf H h_t)))
theorem rep_check16 {cq : ℕ} {val : ℕ → ℝ} (H : Sem cq val) {n_y : ℕ} {y : ℝ} (h_y : Rep val n_y y) {n_t : ℕ} {t : ℝ} (h_t : Rep val n_t t) {n_h : ℕ} {h : ℝ} (h_h : Rep val n_h h) {n_r : ℕ} {r : ℝ} (h_r : Rep val n_r r) :
    Rep val (Numerics.c_check16 cq n_y n_t n_h n_r) (check16 y t h r) := …  -- left out, as it's much like another proof
theorem rep_check17 {cq : ℕ} {val : ℕ → ℝ} (H : Sem cq val) {n_y : ℕ} {y : ℝ} (h_y : Rep val n_y y) {n_t : ℕ} {t : ℝ} (h_t : Rep val n_t t) {n_h : ℕ} {h : ℝ} (h_h : Rep val n_h h) {n_r : ℕ} {r : ℝ} (h_r : Rep val n_r r) :
    Rep val (Numerics.c_check17 cq n_y n_t n_h n_r) (check17 y t h r) := by
  unfold Numerics.c_check17 check17
  with_reducible exact (Rep.sub H (Sc.plain (Rep.mul H (rep_sq H (Rep.inv H (Rep.sqrt H (rep_sig H (rep_sideOf H h_y h_t) (Rep.sub H (Sc.const H) (Sc.plain (rep_sideOf H h_y h_t))) h_t)))) (rep_poly H _ (Rep.sub H (Sc.mul (Rep.mul H (Rep.mul H (Rep.sub H (Sc.const H) (Sc.plain (rep_sideOf H h_y h_t))) (Rep.inv H (Rep.sqrt H (rep_sig H (rep_sideOf H h_y h_t) (Rep.sub H (Sc.const H) (Sc.plain (rep_sideOf H h_y h_t))) h_t)))) (Rep.mul H (Rep.sqrt H (Rep.add H (Sc.plain (rep_sq H (Rep.sub H (Sc.plain (rep_sideOf H h_y h_t)) (Sc.plain (Rep.sub H (Sc.const H) (Sc.plain (rep_sideOf H h_y h_t))))))) (Sc.mul (Rep.mul H (Rep.mul H (rep_sideOf H h_y h_t) (Rep.sub H (Sc.const H) (Sc.plain (rep_sideOf H h_y h_t)))) (Rep.mul H (rep_sq H (Rep.sub H (Sc.const H) (Sc.plain h_t))) (Rep.inv H (Rep.add H (Sc.const H) (Sc.plain (rep_sq H h_t))))))))) (Rep.inv H (Rep.sqrt H (rep_sig H (rep_sideOf H h_y h_t) (Rep.sub H (Sc.const H) (Sc.plain (rep_sideOf H h_y h_t))) h_t)))))) (Sc.const H)) (Rep.mul H (rep_sideOf H h_y h_t) (Rep.inv H (Rep.sqrt H (rep_sig H (rep_sideOf H h_y h_t) (Rep.sub H (Sc.const H) (Sc.plain (rep_sideOf H h_y h_t))) h_t))))))) (Sc.plain (rep_kone H (rep_sideOf H h_y h_t) (Rep.sub H (Sc.const H) (Sc.plain (rep_sideOf H h_y h_t))) h_t)))
theorem rep_check18 {cq : ℕ} {val : ℕ → ℝ} (H : Sem cq val) {n_y : ℕ} {y : ℝ} (h_y : Rep val n_y y) {n_t : ℕ} {t : ℝ} (h_t : Rep val n_t t) {n_h : ℕ} {h : ℝ} (h_h : Rep val n_h h) {n_r : ℕ} {r : ℝ} (h_r : Rep val n_r r) :
    Rep val (Numerics.c_check18 cq n_y n_t n_h n_r) (check18 y t h r) := by
  unfold Numerics.c_check18 check18
  with_reducible exact (Rep.sub H (Sc.plain (rep_poly H _ (Rep.sub H (Sc.plain (rep_sideOf H h_y h_t)) (Sc.plain (Rep.sub H (Sc.const H) (Sc.plain (rep_sideOf H h_y h_t))))) h_t)) (Sc.plain (Rep.add H (Sc.plain (Rep.mul H (rep_ppr H (Rep.scale H (Sc.const H))) (rep_amp H (rep_sideOf H h_y h_t) (Rep.sub H (Sc.const H) (Sc.plain (rep_sideOf H h_y h_t))) h_t))) (Sc.mul (rep_Kedge H (rep_sideOf H h_y h_t) (Rep.sub H (Sc.const H) (Sc.plain (rep_sideOf H h_y h_t))) h_t)))))
theorem rep_check19 {cq : ℕ} {val : ℕ → ℝ} (H : Sem cq val) {n_y : ℕ} {y : ℝ} (h_y : Rep val n_y y) {n_t : ℕ} {t : ℝ} (h_t : Rep val n_t t) {n_h : ℕ} {h : ℝ} (h_h : Rep val n_h h) {n_r : ℕ} {r : ℝ} (h_r : Rep val n_r r) :
    Rep val (Numerics.c_check19 cq n_y n_t n_h n_r) (check19 y t h r) := …  -- left out, as it's much like another proof
theorem rep_check20 {cq : ℕ} {val : ℕ → ℝ} (H : Sem cq val) {n_y : ℕ} {y : ℝ} (h_y : Rep val n_y y) {n_t : ℕ} {t : ℝ} (h_t : Rep val n_t t) {n_h : ℕ} {h : ℝ} (h_h : Rep val n_h h) {n_r : ℕ} {r : ℝ} (h_r : Rep val n_r r) :
    Rep val (Numerics.c_check20 cq n_y n_t n_h n_r) (check20 y t h r) := …  -- left out, as it's much like another proof
theorem rep_check21 {cq : ℕ} {val : ℕ → ℝ} (H : Sem cq val) {n_y : ℕ} {y : ℝ} (h_y : Rep val n_y y) {n_t : ℕ} {t : ℝ} (h_t : Rep val n_t t) {n_h : ℕ} {h : ℝ} (h_h : Rep val n_h h) {n_r : ℕ} {r : ℝ} (h_r : Rep val n_r r) :
    Rep val (Numerics.c_check21 cq n_y n_t n_h n_r) (check21 y t h r) := by
  unfold Numerics.c_check21 check21
  --> ⊢ Rep val (Numerics.nlin cq 1 (Numerics.c_poly cq 44 (Numerics.nlin cq 0 6 0 6) n_t) (-1) (Numerics.nmul cq (Numerics.c_sq cq (Numerics.c_cosOf cq n_t)) (Numerics.ninv cq (Numerics.nlin cq 2 6 (-1) (Numerics.c_sq cq (Numerics.c_cosOf cq n_t)))))) (poly 44 0 t - sqr (cosOf t) * (2 - sqr (cosOf t))⁻¹)
  with_reducible exact (Rep.sub H (Sc.plain (rep_poly H _ (Rep.scale H (Sc.const H)) h_t)) (Sc.plain (Rep.mul H (rep_sq H (rep_cosOf H h_t)) (Rep.inv H (Rep.sub H (Sc.const H) (Sc.plain (rep_sq H (rep_cosOf H h_t))))))))
theorem rep_alone {cq : ℕ} {val : ℕ → ℝ} (H : Sem cq val) {n_p : ℕ} {p : ℝ} (h_p : Rep val n_p p) {n_q : ℕ} {q : ℝ} (h_q : Rep val n_q q) {n_t : ℕ} {t : ℝ} (h_t : Rep val n_t t) :
    Rep val (Numerics.c_alone cq n_p n_q n_t) (alone p q t) := by
  unfold Numerics.c_alone alone
  with_reducible exact (Rep.sub H (Sc.plain (Rep.sub H (Sc.plain (rep_kone H h_p h_q h_t)) (Sc.mul (Rep.add H (Sc.plain (Rep.add H (Sc.plain (Rep.mul H (rep_kone H h_p h_q h_t) (Rep.inv H (Rep.scale H (Sc.const H))))) (Sc.plain (rep_poly H _ (Rep.sub H (Sc.plain h_p) (Sc.plain h_q)) h_t)))) (Sc.plain (rep_polyi H _ _ (Rep.sub H (Sc.plain h_p) (Sc.plain h_q)) h_t)))))) (Sc.mul (Rep.add H (Sc.mul (rep_polyc H _ _ (Rep.sub H (Sc.plain h_p) (Sc.plain h_q)) h_t (Rep.scale H (Sc.const H)))) (Sc.plain (Rep.mul H (rep_poly H _ (Rep.scale H (Sc.const H)) h_t) (Rep.mul H (rep_amp H h_p h_q h_t) (rep_amp H h_q h_p h_t)))))))
theorem rep_check22 {cq : ℕ} {val : ℕ → ℝ} (H : Sem cq val) {n_y : ℕ} {y : ℝ} (h_y : Rep val n_y y) {n_t : ℕ} {t : ℝ} (h_t : Rep val n_t t) {n_h : ℕ} {h : ℝ} (h_h : Rep val n_h h) {n_r : ℕ} {r : ℝ} (h_r : Rep val n_r r) :
    Rep val (Numerics.c_check22 cq n_y n_t n_h n_r) (check22 y t h r) := …  -- left out, as it's much like another proof
theorem rep_kbar {cq : ℕ} {val : ℕ → ℝ} (H : Sem cq val) {n_S : ℕ} {S : ℝ} (h_S : Rep val n_S S) {n_u : ℕ} {u : ℝ} (h_u : Rep val n_u u) {n_v : ℕ} {v : ℝ} (h_v : Rep val n_v v) {n_w : ℕ} {w : ℝ} (h_w : Rep val n_w w) :
    Rep val (Numerics.c_kbar cq n_S n_u n_v n_w) (kbar S u v w) := by
  unfold Numerics.c_kbar kbar
  --> ⊢ Rep val (Numerics.nmul cq (Numerics.nmul cq n_S n_u) (Numerics.c_poly cq 40 (Numerics.nlin cq 2 (Numerics.nmul cq n_v n_w) (-1) 6) n_u)) (S * u * poly 40 (2 * (v * w) - 1) u)
  with_reducible exact (Rep.mul H (Rep.mul H h_S h_u) (rep_poly H _ (Rep.sub H (Sc.mul (Rep.mul H h_v h_w)) (Sc.const H)) h_u))
theorem rep_square {cq : ℕ} {val : ℕ → ℝ} (H : Sem cq val) (n : ℕ) {n_S : ℕ} {S : ℝ} (h_S : Rep val n_S S) {n_u : ℕ} {u : ℝ} (h_u : Rep val n_u u) {n_v : ℕ} {v : ℝ} (h_v : Rep val n_v v) {n_w : ℕ} {w : ℝ} (h_w : Rep val n_w w) {n_Z : ℕ} {Z : ℝ} (h_Z : Rep val n_Z Z) {n_x : ℕ} {x : ℝ} (h_x : Rep val n_x x) {n_y : ℕ} {y : ℝ} (h_y : Rep val n_y y) {n_z : ℕ} {z : ℝ} (h_z : Rep val n_z z) :
    Rep val (Numerics.c_square cq n n_S n_u n_v n_w n_Z n_x n_y n_z) (square n S u v w Z x y z) := by
  unfold Numerics.c_square square
  with_reducible exact (Rep.ite (fun _h => (Rep.scale H (Sc.const H))) (fun _h => (Rep.add H (Sc.plain (Rep.add H (Sc.plain (rep_square H _ h_S h_u h_v h_w h_Z h_x h_y h_z)) (Sc.plain (Rep.mul H (rep_poly H _ (Rep.sub H (Sc.mul (Rep.mul H h_v h_w)) (Sc.const H)) h_u) (rep_poly H _ (Rep.sub H (Sc.mul (Rep.mul H h_y h_z)) (Sc.const H)) h_x))))) (Sc.plain (Rep.mul H (Rep.mul H (Rep.sub H (Sc.plain h_v) (Sc.plain h_w)) (rep_poly H _ (Rep.sub H (Sc.mul (Rep.mul H h_v h_w)) (Sc.const H)) h_u)) (Rep.mul H (Rep.sub H (Sc.plain h_y) (Sc.plain h_z)) (rep_poly H _ (Rep.sub H (Sc.mul (Rep.mul H h_y h_z)) (Sc.const H)) h_x)))))))
termination_by n
decreasing_by all_goals omega
theorem rep_oneT {cq : ℕ} {val : ℕ → ℝ} (H : Sem cq val) {n_I : ℕ} {I : ℝ} (h_I : Rep val n_I I) {n_p : ℕ} {p : ℝ} (h_p : Rep val n_p p) {n_q : ℕ} {q : ℝ} (h_q : Rep val n_q q) {n_t : ℕ} {t : ℝ} (h_t : Rep val n_t t) {n_S : ℕ} {S : ℝ} (h_S : Rep val n_S S) {n_u : ℕ} {u : ℝ} (h_u : Rep val n_u u) {n_v : ℕ} {v : ℝ} (h_v : Rep val n_v v) {n_w : ℕ} {w : ℝ} (h_w : Rep val n_w w) {n_c : ℕ} {c : ℝ} (h_c : Rep val n_c c) {n_e : ℕ} {e : ℝ} (h_e : Rep val n_e e) :
    Rep val (Numerics.c_oneT cq n_I n_p n_q n_t n_S n_u n_v n_w n_c n_e) (oneT I p q t S u v w c e) := by
  unfold Numerics.c_oneT oneT
  with_reducible exact (Rep.add H (Sc.plain (Rep.add H (Sc.plain (Rep.sub H (Sc.plain (Rep.mul H (rep_sq H h_I) (Rep.add H (Sc.mul (Rep.mul H (rep_sq H (Rep.inv H (Rep.add H (Sc.plain h_p) (Sc.const H)))) (Rep.add H (Sc.plain (Rep.add H (Sc.const H) (Sc.mul (Rep.inv H (Rep.add H (Sc.plain h_p) (Sc.const H)))))) (Sc.plain (Rep.mul H (rep_sq H (Rep.inv H (Rep.add H (Sc.plain h_p) (Sc.const H)))) (Rep.add H (Sc.plain (Rep.add H (Sc.const H) (Sc.mul (Rep.inv H (Rep.add H (Sc.plain h_p) (Sc.const H)))))) (Sc.mul (rep_sq H (Rep.inv H (Rep.add H (Sc.plain h_p) (Sc.const H))))))))))) (Sc.mul (rep_poly H _ (Rep.sub H (Sc.plain h_p) (Sc.plain h_q)) h_t))))) (Sc.mul (Rep.scale H (Sc.mul (Rep.mul H (rep_poly H _ (Rep.scale H (Sc.const H)) h_t) h_e)))))) (Sc.plain (Rep.mul H (Rep.scale H (Sc.mul (Rep.scale H (Sc.mul (Rep.scale H (Sc.mul (Rep.scale H (Sc.mul (Rep.mul H (rep_kbar H h_S h_u h_v h_w) (Rep.sub H (Sc.plain (Rep.mul H h_c (rep_kbar H h_S h_v h_u h_w))) (Sc.mul (rep_kbar H h_S h_u h_v h_w)))))))))))) (Rep.inv H (Rep.scale H (Sc.const H))))))) (Sc.mul (Rep.mul H (rep_sq H h_S) (rep_poly H _ (Rep.scale H (Sc.const H)) h_u))))
theorem rep_bothT {cq : ℕ} {val : ℕ → ℝ} (H : Sem cq val) {n_I : ℕ} {I : ℝ} (h_I : Rep val n_I I) {n_p : ℕ} {p : ℝ} (h_p : Rep val n_p p) {n_q : ℕ} {q : ℝ} (h_q : Rep val n_q q) {n_t : ℕ} {t : ℝ} (h_t : Rep val n_t t) {n_S : ℕ} {S : ℝ} (h_S : Rep val n_S S) {n_u : ℕ} {u : ℝ} (h_u : Rep val n_u u) {n_v : ℕ} {v : ℝ} (h_v : Rep val n_v v) {n_w : ℕ} {w : ℝ} (h_w : Rep val n_w w) {n_J : ℕ} {J : ℝ} (h_J : Rep val n_J J) {n_P : ℕ} {P : ℝ} (h_P : Rep val n_P P) {n_Q : ℕ} {Q : ℝ} (h_Q : Rep val n_Q Q) {n_T : ℕ} {T : ℝ} (h_T : Rep val n_T T) {n_Z : ℕ} {Z : ℝ} (h_Z : Rep val n_Z Z) {n_x : ℕ} {x : ℝ} (h_x : Rep val n_x x) {n_y : ℕ} {y : ℝ} (h_y : Rep val n_y y) {n_z : ℕ} {z : ℝ} (h_z : Rep val n_z z) {n_c : ℕ} {c : ℝ} (h_c : Rep val n_c c) {n_g : ℕ} {g : ℝ} (h_g : Rep val n_g g) :
    Rep val (Numerics.c_bothT cq n_I n_p n_q n_t n_S n_u n_v n_w n_J n_P n_Q n_T n_Z n_x n_y n_z n_c n_g) (bothT I p q t S u v w J P Q T Z x y z c g) := by
  unfold Numerics.c_bothT bothT
  with_reducible exact (Rep.sub H (Sc.mul (Rep.add H (Sc.plain (Rep.mul H (Rep.mul H (rep_kbar H h_S h_u h_v h_w) (Rep.add H (Sc.mul h_g) (Sc.mul (Rep.add H (Sc.mul (rep_kbar H h_Z h_x h_y h_z)) (Sc.mul (Rep.sub H (Sc.mul (Rep.mul H h_c (rep_kbar H h_Z h_y h_x h_z))) (Sc.plain (rep_kbar H h_Z h_x h_y h_z)))))))) (Rep.inv H (Rep.scale H (Sc.const H))))) (Sc.plain (Rep.mul H (Rep.mul H h_I (rep_amp H h_p h_q h_t)) (Rep.add H (Sc.mul (Rep.mul H h_g (rep_poly H _ (Rep.scale H (Sc.const H)) h_T))) (Sc.mul (Rep.mul H h_J (rep_poly H _ (Rep.sub H (Sc.plain h_P) (Sc.plain h_Q)) h_T)))))))) (Sc.plain (Rep.mul H (Rep.mul H h_S h_Z) (rep_square H _ h_S h_u h_v h_w h_Z h_x h_y h_z))))
theorem rep_Aint {cq : ℕ} {val : ℕ → ℝ} (H : Sem cq val) {n_x : ℕ} {x : ℝ} (h_x : Rep val n_x x) {n_t : ℕ} {t : ℝ} (h_t : Rep val n_t t) {n_y : ℕ} {y : ℝ} (h_y : Rep val n_y y) {n_z : ℕ} {z : ℝ} (h_z : Rep val n_z z) {n_h : ℕ} {h : ℝ} (h_h : Rep val n_h h) :
    Rep val (Numerics.c_Aint cq n_x n_t n_y n_z n_h) (Aint x t y z h) := by
  unfold Numerics.c_Aint Aint
  with_reducible exact (Rep.mul H (Rep.add H (Sc.plain (Rep.add H (Sc.plain (Rep.add H (Sc.plain (Rep.add H (Sc.plain (Rep.add H (Sc.plain (Rep.add H (Sc.plain (Rep.add H (Sc.mul (rep_poly H _ h_x h_t)) (Sc.plain (Rep.mul H (rep_poly H _ h_x h_t) (Rep.scale H (Sc.mul h_y)))))) (Sc.plain (Rep.mul H (rep_poly H _ h_x h_t) (Rep.scale H (Sc.mul (rep_sq H h_y))))))) (Sc.plain (Rep.mul H (rep_poly H _ h_x h_t) (Rep.scale H (Sc.mul (rep_sq H (rep_sq H h_y)))))))) (Sc.plain (Rep.mul H (rep_poly H _ h_x h_t) (Rep.scale H (Sc.mul h_z)))))) (Sc.plain (Rep.mul H (rep_poly H _ h_x h_t) (Rep.scale H (Sc.mul (Rep.mul H h_y h_z))))))) (Sc.plain (Rep.mul H (rep_poly H _ h_x h_t) (Rep.scale H (Sc.mul (rep_sq H (Rep.mul H h_y h_z)))))))) (Sc.plain (Rep.mul H (rep_poly H _ h_x h_t) (Rep.sub H (Sc.plain (Rep.sub H (Sc.plain (Rep.sub H (Sc.plain (Rep.sub H (Sc.mul h_h) (Sc.const H))) (Sc.mul h_y))) (Sc.mul (rep_sq H h_y)))) (Sc.mul (Rep.mul H h_y (rep_sq H h_y))))))) (Rep.inv H (Rep.scale H (Sc.const H))))
theorem rep_twoT {cq : ℕ} {val : ℕ → ℝ} (H : Sem cq val) {n_I : ℕ} {I : ℝ} (h_I : Rep val n_I I) {n_p : ℕ} {p : ℝ} (h_p : Rep val n_p p) {n_q : ℕ} {q : ℝ} (h_q : Rep val n_q q) {n_t : ℕ} {t : ℝ} (h_t : Rep val n_t t) {n_S : ℕ} {S : ℝ} (h_S : Rep val n_S S) {n_u : ℕ} {u : ℝ} (h_u : Rep val n_u u) {n_J : ℕ} {J : ℝ} (h_J : Rep val n_J J) {n_P : ℕ} {P : ℝ} (h_P : Rep val n_P P) {n_Q : ℕ} {Q : ℝ} (h_Q : Rep val n_Q Q) {n_T : ℕ} {T : ℝ} (h_T : Rep val n_T T) {n_Z : ℕ} {Z : ℝ} (h_Z : Rep val n_Z Z) {n_x : ℕ} {x : ℝ} (h_x : Rep val n_x x) {n_c : ℕ} {c : ℝ} (h_c : Rep val n_c c) {n_g : ℕ} {g : ℝ} (h_g : Rep val n_g g) {n_d : ℕ} {d : ℝ} (h_d : Rep val n_d d) :
    Rep val (Numerics.c_twoT cq n_I n_p n_q n_t n_S n_u n_J n_P n_Q n_T n_Z n_x n_c n_g n_d) (twoT I p q t S u J P Q T Z x c g d) := by
  unfold Numerics.c_twoT twoT
  with_reducible exact (Rep.sub H (Sc.plain (Rep.mul H (Rep.mul H h_S h_Z) (rep_gker H _ h_u h_x))) (Sc.mul (Rep.add H (Sc.mul (Rep.mul H (Rep.mul H h_I h_g) (rep_Aint H (Rep.sub H (Sc.plain h_p) (Sc.plain h_q)) h_t (rep_sq H h_c) (rep_sq H h_d) (rep_poly H _ (Rep.scale H (Sc.const H)) h_T)))) (Sc.mul (Rep.add H (Sc.mul (Rep.mul H (rep_sq H h_I) (rep_Dsym H h_p h_q h_t h_c h_d))) (Sc.plain (Rep.mul H (Rep.mul H (rep_poly H _ (Rep.scale H (Sc.const H)) h_T) (Rep.mul H h_I (Rep.add H (Sc.plain (rep_amp H h_p h_q h_t)) (Sc.plain (rep_poly H _ (Rep.sub H (Sc.plain h_p) (Sc.plain h_q)) h_t))))) (Rep.add H (Sc.mul (Rep.mul H h_J (rep_amp H h_Q h_P h_T))) (Sc.mul (Rep.mul H h_I (Rep.add H (Sc.plain (rep_amp H h_p h_q h_t)) (Sc.plain (rep_poly H _ (Rep.sub H (Sc.plain h_p) (Sc.plain h_q)) h_t)))))))))))))
theorem rep_fside {cq : ℕ} {val : ℕ → ℝ} (H : Sem cq val) (i : ℕ) {n_l : ℕ} {l : ℝ} (h_l : Rep val n_l l) {n_A : ℕ} {A : ℝ} (h_A : Rep val n_A A) {n_B : ℕ} {B : ℝ} (h_B : Rep val n_B B) :
    Rep val (Numerics.c_fside cq i n_l n_A n_B) (fside i l A B) := by
  unfold Numerics.c_fside fside
  --> ⊢ Rep val (if i = 0 then Numerics.nsqrt cq n_B else if i = 1 then Numerics.nsqrt cq n_A else n_l) (if i = 0 then √B else if i = 1 then √A else l)
  with_reducible exact (Rep.ite (fun _h => (Rep.sqrt H h_B)) (fun _h => (Rep.ite (fun _h => (Rep.sqrt H h_A)) (fun _h => h_l))))
theorem rep_fcos {cq : ℕ} {val : ℕ → ℝ} (H : Sem cq val) (i : ℕ) {n_l : ℕ} {l : ℝ} (h_l : Rep val n_l l) {n_v : ℕ} {v : ℝ} (h_v : Rep val n_v v) {n_A : ℕ} {A : ℝ} (h_A : Rep val n_A A) {n_B : ℕ} {B : ℝ} (h_B : Rep val n_B B) :
    Rep val (Numerics.c_fcos cq i n_l n_v n_A n_B) (fcos i l v A B) := by
  unfold Numerics.c_fcos fcos
  with_reducible exact (Rep.ite (fun _h => (Rep.mul H (Rep.mul H h_v h_l) (Rep.inv H (Rep.sqrt H h_A)))) (fun _h => (Rep.ite (fun _h => (Rep.mul H (Rep.mul H (Rep.sub H (Sc.const H) (Sc.plain h_v)) h_l) (Rep.inv H (Rep.sqrt H h_B)))) (fun _h => (Rep.mul H (Rep.sub H (Sc.plain h_A) (Sc.plain (Rep.mul H h_v (rep_sq H h_l)))) (Rep.inv H (Rep.mul H (Rep.sqrt H h_A) (Rep.sqrt H h_B))))))))
theorem rep_fe {cq : ℕ} {val : ℕ → ℝ} (H : Sem cq val) (i : ℕ) {n_l : ℕ} {l : ℝ} (h_l : Rep val n_l l) {n_v : ℕ} {v : ℝ} (h_v : Rep val n_v v) {n_A : ℕ} {A : ℝ} (h_A : Rep val n_A A) {n_B : ℕ} {B : ℝ} (h_B : Rep val n_B B) :
    Rep val (Numerics.c_fe cq i n_l n_v n_A n_B) (fe i l v A B) := by
  unfold Numerics.c_fe fe
  with_reducible exact (Rep.ite (fun _h => (Rep.mul H h_v (Rep.inv H h_A))) (fun _h => (Rep.ite (fun _h => (Rep.mul H (Rep.sub H (Sc.const H) (Sc.plain h_v)) (Rep.inv H h_B))) (fun _h => (Rep.sub H (Sc.plain (Rep.add H (Sc.plain (Rep.mul H (Rep.sub H (Sc.const H) (Sc.plain h_v)) (Rep.inv H h_B))) (Sc.plain (Rep.mul H h_v (Rep.inv H h_A))))) (Sc.mul (Rep.mul H (Rep.mul H (Rep.mul H (Rep.mul H h_v (Rep.sub H (Sc.const H) (Sc.plain h_v))) (rep_sq H h_l)) (Rep.inv H h_A)) (Rep.inv H h_B))))))))
theorem rep_fg {cq : ℕ} {val : ℕ → ℝ} (H : Sem cq val) (i : ℕ) (j : ℕ) {n_l : ℕ} {l : ℝ} (h_l : Rep val n_l l) {n_v : ℕ} {v : ℝ} (h_v : Rep val n_v v) {n_A : ℕ} {A : ℝ} (h_A : Rep val n_A A) {n_B : ℕ} {B : ℝ} (h_B : Rep val n_B B) :
    Rep val (Numerics.c_fg cq i j n_l n_v n_A n_B) (fg i j l v A B) := by
  unfold Numerics.c_fg fg
  --> ⊢ Rep val (Numerics.nmul cq (Numerics.c_fe cq i n_l n_v n_A n_B) (Numerics.c_fside cq (3 - i - j) n_l n_A n_B)) (fe i l v A B * fside (3 - i - j) l A B)
  with_reducible exact (Rep.mul H (rep_fe H _ h_l h_v h_A h_B) (rep_fside H _ h_l h_A h_B))
theorem rep_ftau {cq : ℕ} {val : ℕ → ℝ} (H : Sem cq val) (i : ℕ) {n_l : ℕ} {l : ℝ} (h_l : Rep val n_l l) {n_v : ℕ} {v : ℝ} (h_v : Rep val n_v v) {n_A : ℕ} {A : ℝ} (h_A : Rep val n_A A) {n_B : ℕ} {B : ℝ} (h_B : Rep val n_B B) :
    Rep val (Numerics.c_ftau cq i n_l n_v n_A n_B) (ftau i l v A B) := by
  unfold Numerics.c_ftau ftau
  with_reducible exact (Rep.ite (fun _h => (Rep.mul H (Rep.mul H h_v h_l) (Rep.inv H (Rep.add H (Sc.plain (Rep.sqrt H h_A)) (Sc.plain (Rep.sqrt H (Rep.sub H (Sc.plain h_A) (Sc.plain (rep_sq H (Rep.mul H h_v h_l)))))))))) (fun _h => (Rep.ite (fun _h => (Rep.mul H (Rep.mul H (Rep.sub H (Sc.const H) (Sc.plain h_v)) h_l) (Rep.inv H (Rep.add H (Sc.plain (Rep.sqrt H h_B)) (Sc.plain (Rep.sqrt H (Rep.sub H (Sc.plain h_A) (Sc.plain (rep_sq H (Rep.mul H h_v h_l)))))))))) (fun _h => (Rep.mul H (Rep.sub H (Sc.plain h_A) (Sc.plain (Rep.mul H h_v (rep_sq H h_l)))) (Rep.inv H (Rep.add H (Sc.plain (Rep.mul H (Rep.sqrt H h_A) (Rep.sqrt H h_B))) (Sc.plain (Rep.mul H (Rep.sqrt H (Rep.sub H (Sc.plain h_A) (Sc.plain (rep_sq H (Rep.mul H h_v h_l))))) h_l)))))))))
theorem rep_face {cq : ℕ} {val : ℕ → ℝ} (H : Sem cq val) (r : ℕ) (i : ℕ) (j : ℕ) {n_f : ℕ} {f : ℝ} (h_f : Rep val n_f f) {n_l : ℕ} {l : ℝ} (h_l : Rep val n_l l) {n_v : ℕ} {v : ℝ} (h_v : Rep val n_v v) {n_A : ℕ} {A : ℝ} (h_A : Rep val n_A A) {n_B : ℕ} {B : ℝ} (h_B : Rep val n_B B) :
    Rep val (Numerics.c_face cq r i j n_f n_l n_v n_A n_B) (face r i j f l v A B) := by
  unfold Numerics.c_face face
  with_reducible exact (Rep.ite (fun _h => (Rep.mul H h_f (Rep.inv H (Rep.add H (Sc.plain (rep_fside H _ h_l h_A h_B)) (Sc.plain (rep_fside H _ h_l h_A h_B)))))) (fun _h => (Rep.ite (fun _h => (Rep.mul H (rep_fside H _ h_l h_A h_B) (Rep.inv H (Rep.add H (Sc.plain (rep_fside H _ h_l h_A h_B)) (Sc.plain (rep_fside H _ h_l h_A h_B)))))) (fun _h => (Rep.ite (fun _h => (Rep.mul H (rep_fside H _ h_l h_A h_B) (Rep.inv H (Rep.add H (Sc.plain (rep_fside H _ h_l h_A h_B)) (Sc.plain (rep_fside H _ h_l h_A h_B)))))) (fun _h => (Rep.ite (fun _h => (rep_ftau H _ h_l h_v h_A h_B)) (fun _h => (Rep.ite (fun _h => (Rep.mul H h_f (Rep.inv H (Rep.sqrt H (Rep.scale H (Sc.mul (Rep.add H (Sc.plain (Rep.add H (Sc.plain (rep_sq H h_l)) (Sc.plain h_A))) (Sc.plain h_B)))))))) (fun _h => (Rep.ite (fun _h => (Rep.mul H (rep_fside H _ h_l h_A h_B) (Rep.inv H (Rep.sqrt H (Rep.scale H (Sc.mul (Rep.add H (Sc.plain (Rep.add H (Sc.plain (rep_sq H h_l)) (Sc.plain h_A))) (Sc.plain h_B)))))))) (fun _h => (Rep.ite (fun _h => (Rep.mul H (rep_fside H _ h_l h_A h_B) (Rep.inv H (Rep.sqrt H (Rep.scale H (Sc.mul (Rep.add H (Sc.plain (Rep.add H (Sc.plain (rep_sq H h_l)) (Sc.plain h_A))) (Sc.plain h_B)))))))) (fun _h => (Rep.ite (fun _h => (Rep.mul H (rep_fside H _ h_l h_A h_B) (Rep.inv H (Rep.sqrt H (Rep.scale H (Sc.mul (Rep.add H (Sc.plain (Rep.add H (Sc.plain (rep_sq H h_l)) (Sc.plain h_A))) (Sc.plain h_B)))))))) (fun _h => (Rep.ite (fun _h => (rep_fcos H _ h_l h_v h_A h_B)) (fun _h => (Rep.ite (fun _h => (Rep.mul H h_f (rep_fg H _ _ h_l h_v h_A h_B))) (fun _h => (Rep.mul H (rep_sq H h_f) (rep_fe H _ h_l h_v h_A h_B))))))))))))))))))))))
theorem rep_corner {cq : ℕ} {val : ℕ → ℝ} (H : Sem cq val) (i : ℕ) (j : ℕ) {n_f : ℕ} {f : ℝ} (h_f : Rep val n_f f) {n_l : ℕ} {l : ℝ} (h_l : Rep val n_l l) {n_v : ℕ} {v : ℝ} (h_v : Rep val n_v v) {n_A : ℕ} {A : ℝ} (h_A : Rep val n_A A) {n_B : ℕ} {B : ℝ} (h_B : Rep val n_B B) (k : ℕ) (m : ℕ) {n_g : ℕ} {g : ℝ} (h_g : Rep val n_g g) {n_n : ℕ} {n : ℝ} (h_n : Rep val n_n n) {n_w : ℕ} {w : ℝ} (h_w : Rep val n_w w) {n_C : ℕ} {C : ℝ} (h_C : Rep val n_C C) {n_D : ℕ} {D : ℝ} (h_D : Rep val n_D D) {n_d : ℕ} {d : ℝ} (h_d : Rep val n_d d) :
    Rep val (Numerics.c_corner cq i j n_f n_l n_v n_A n_B k m n_g n_n n_w n_C n_D n_d) (corner i j f l v A B k m g n w C D d) := by
  unfold Numerics.c_corner corner
  with_reducible exact (Rep.add H (Sc.plain (Rep.add H (Sc.plain (rep_oneT H (rep_face H _ _ _ h_f h_l h_v h_A h_B) (rep_face H _ _ _ h_f h_l h_v h_A h_B) (rep_face H _ _ _ h_f h_l h_v h_A h_B) (rep_face H _ _ _ h_f h_l h_v h_A h_B) (rep_face H _ _ _ h_f h_l h_v h_A h_B) (rep_face H _ _ _ h_f h_l h_v h_A h_B) (rep_face H _ _ _ h_f h_l h_v h_A h_B) (rep_face H _ _ _ h_f h_l h_v h_A h_B) (rep_face H _ _ _ h_f h_l h_v h_A h_B) (rep_face H _ _ _ h_f h_l h_v h_A h_B))) (Sc.plain (rep_bothT H (rep_face H _ _ _ h_f h_l h_v h_A h_B) (rep_face H _ _ _ h_f h_l h_v h_A h_B) (rep_face H _ _ _ h_f h_l h_v h_A h_B) (rep_face H _ _ _ h_f h_l h_v h_A h_B) (rep_face H _ _ _ h_f h_l h_v h_A h_B) (rep_face H _ _ _ h_f h_l h_v h_A h_B) (rep_face H _ _ _ h_f h_l h_v h_A h_B) (rep_face H _ _ _ h_f h_l h_v h_A h_B) (rep_face H _ _ _ h_f h_l h_v h_A h_B) (rep_face H _ _ _ h_f h_l h_v h_A h_B) (rep_face H _ _ _ h_f h_l h_v h_A h_B) (rep_face H _ _ _ h_f h_l h_v h_A h_B) (rep_face H _ _ _ h_f h_l h_v h_A h_B) (rep_face H _ _ _ h_f h_l h_v h_A h_B) (rep_face H _ _ _ h_f h_l h_v h_A h_B) (rep_face H _ _ _ h_f h_l h_v h_A h_B) (rep_face H _ _ _ h_f h_l h_v h_A h_B) (rep_face H _ _ _ h_f h_l h_v h_A h_B))))) (Sc.mul (Rep.add H (Sc.plain (rep_bothT H (rep_face H _ _ _ h_f h_l h_v h_A h_B) (rep_face H _ _ _ h_f h_l h_v h_A h_B) (rep_face H _ _ _ h_f h_l h_v h_A h_B) (rep_face H _ _ _ h_f h_l h_v h_A h_B) (rep_face H _ _ _ h_f h_l h_v h_A h_B) (rep_face H _ _ _ h_f h_l h_v h_A h_B) (rep_face H _ _ _ h_f h_l h_v h_A h_B) (rep_face H _ _ _ h_f h_l h_v h_A h_B) (rep_face H _ _ _ h_g h_n h_w h_C h_D) (rep_face H _ _ _ h_g h_n h_w h_C h_D) (rep_face H _ _ _ h_g h_n h_w h_C h_D) (rep_face H _ _ _ h_g h_n h_w h_C h_D) (rep_face H _ _ _ h_g h_n h_w h_C h_D) (rep_face H _ _ _ h_g h_n h_w h_C h_D) (rep_face H _ _ _ h_g h_n h_w h_C h_D) (rep_face H _ _ _ h_g h_n h_w h_C h_D) (rep_face H _ _ _ h_g h_n h_w h_C h_D) (rep_face H _ _ _ h_g h_n h_w h_C h_D))) (Sc.plain (rep_twoT H (rep_face H _ _ _ h_f h_l h_v h_A h_B) (rep_face H _ _ _ h_f h_l h_v h_A h_B) (rep_face H _ _ _ h_f h_l h_v h_A h_B) (rep_face H _ _ _ h_f h_l h_v h_A h_B) (rep_face H _ _ _ h_f h_l h_v h_A h_B) (rep_face H _ _ _ h_f h_l h_v h_A h_B) (rep_face H _ _ _ h_g h_n h_w h_C h_D) (rep_face H _ _ _ h_g h_n h_w h_C h_D) (rep_face H _ _ _ h_g h_n h_w h_C h_D) (rep_face H _ _ _ h_g h_n h_w h_C h_D) (rep_face H _ _ _ h_g h_n h_w h_C h_D) (rep_face H _ _ _ h_g h_n h_w h_C h_D) (rep_face H _ _ _ h_g h_n h_w h_C h_D) (rep_face H _ _ _ h_g h_n h_w h_C h_D) h_d)))))
theorem rep_check23 {cq : ℕ} {val : ℕ → ℝ} (H : Sem cq val) {n_x : ℕ} {x : ℝ} (h_x : Rep val n_x x) {n_y : ℕ} {y : ℝ} (h_y : Rep val n_y y) {n_u : ℕ} {u : ℝ} (h_u : Rep val n_u u) {n_v : ℕ} {v : ℝ} (h_v : Rep val n_v v) {n_w : ℕ} {w : ℝ} (h_w : Rep val n_w w) :
    Rep val (Numerics.c_check23 cq n_x n_y n_u n_v n_w) (check23 x y u v w) := by
  unfold Numerics.c_check23 check23
  with_reducible exact (Rep.add H (Sc.plain (Rep.add H (Sc.plain (Rep.add H (Sc.plain (Rep.add H (Sc.plain (Rep.add H (Sc.plain (Rep.add H (Sc.plain (Rep.add H (Sc.plain (Rep.add H (Sc.plain (rep_corner H _ _ (Rep.scale H (Sc.const H)) (Rep.mul H h_x h_y) (Rep.sub H (Sc.const H) (Sc.mul h_u)) (Rep.scale H (Sc.const H)) (Rep.add H (Sc.const H) (Sc.plain (Rep.mul H (rep_sq H (Rep.mul H h_x h_y)) h_u))) _ _ (Rep.scale H (Sc.const H)) (Rep.mul H h_x h_y) (Rep.sub H (Sc.const H) (Sc.mul (Rep.sub H (Sc.plain (Rep.add H (Sc.plain h_u) (Sc.mul h_w))) (Sc.const H)))) (Rep.add H (Sc.const H) (Sc.plain ( … (24127 more characters)
theorem rep_check23_1 {cq : ℕ} {val : ℕ → ℝ} (H : Sem cq val) {n_x : ℕ} {x : ℝ} (h_x : Rep val n_x x) {n_y : ℕ} {y : ℝ} (h_y : Rep val n_y y) {n_u : ℕ} {u : ℝ} (h_u : Rep val n_u u) {n_v : ℕ} {v : ℝ} (h_v : Rep val n_v v) {n_w : ℕ} {w : ℝ} (h_w : Rep val n_w w) :
    Rep val (Numerics.c_check23_1 cq n_x n_y n_u n_v n_w) (check23_1 x y u v w) := by
  unfold Numerics.c_check23_1 check23_1
  --> ⊢ Rep val (Numerics.nlin cq 1 (Numerics.nlin cq 1 (Numerics.nlin cq 1 (Numerics.nlin cq (0 - 1) n_v 2 (Numerics.c_sq cq n_x)) 1 (Numerics.nmul cq (Numerics.nlin cq (0 - 1) n_u 0 6) (Numerics.c_sq cq n_x))) 1 (Numerics.nmul cq (Numerics.nlin cq (0 - 4) n_w 0 6) (Numerics.c_sq cq n_x))) (-95367431640625e-20) 6) ((0 - 1) * v + 2 * sqr x + (0 - 1) * u * sqr x + (0 - 4) * w * sqr x - 95367431640625e-20)
  with_reducible exact (Rep.sub H (Sc.plain (Rep.add H (Sc.plain (Rep.add H (Sc.plain (Rep.add H (Sc.mul h_v) (Sc.mul (rep_sq H h_x)))) (Sc.plain (Rep.mul H (Rep.scale H (Sc.mul h_u)) (rep_sq H h_x))))) (Sc.plain (Rep.mul H (Rep.scale H (Sc.mul h_w)) (rep_sq H h_x))))) (Sc.const H))
theorem rep_check23_2 {cq : ℕ} {val : ℕ → ℝ} (H : Sem cq val) {n_x : ℕ} {x : ℝ} (h_x : Rep val n_x x) {n_y : ℕ} {y : ℝ} (h_y : Rep val n_y y) {n_u : ℕ} {u : ℝ} (h_u : Rep val n_u u) {n_v : ℕ} {v : ℝ} (h_v : Rep val n_v v) {n_w : ℕ} {w : ℝ} (h_w : Rep val n_w w) :
    Rep val (Numerics.c_check23_2 cq n_x n_y n_u n_v n_w) (check23_2 x y u v w) := …  -- left out, as it's much like another proof
theorem rep_check23_3 {cq : ℕ} {val : ℕ → ℝ} (H : Sem cq val) {n_x : ℕ} {x : ℝ} (h_x : Rep val n_x x) {n_y : ℕ} {y : ℝ} (h_y : Rep val n_y y) {n_u : ℕ} {u : ℝ} (h_u : Rep val n_u u) {n_v : ℕ} {v : ℝ} (h_v : Rep val n_v v) {n_w : ℕ} {w : ℝ} (h_w : Rep val n_w w) :
    Rep val (Numerics.c_check23_3 cq n_x n_y n_u n_v n_w) (check23_3 x y u v w) := …  -- left out, as it's much like another proof
theorem rep_check23_4 {cq : ℕ} {val : ℕ → ℝ} (H : Sem cq val) {n_x : ℕ} {x : ℝ} (h_x : Rep val n_x x) {n_y : ℕ} {y : ℝ} (h_y : Rep val n_y y) {n_u : ℕ} {u : ℝ} (h_u : Rep val n_u u) {n_v : ℕ} {v : ℝ} (h_v : Rep val n_v v) {n_w : ℕ} {w : ℝ} (h_w : Rep val n_w w) :
    Rep val (Numerics.c_check23_4 cq n_x n_y n_u n_v n_w) (check23_4 x y u v w) := …  -- left out, as it's much like another proof
theorem rep_check23_5 {cq : ℕ} {val : ℕ → ℝ} (H : Sem cq val) {n_x : ℕ} {x : ℝ} (h_x : Rep val n_x x) {n_y : ℕ} {y : ℝ} (h_y : Rep val n_y y) {n_u : ℕ} {u : ℝ} (h_u : Rep val n_u u) {n_v : ℕ} {v : ℝ} (h_v : Rep val n_v v) {n_w : ℕ} {w : ℝ} (h_w : Rep val n_w w) :
    Rep val (Numerics.c_check23_5 cq n_x n_y n_u n_v n_w) (check23_5 x y u v w) := …  -- left out, as it's much like another proof
theorem rep_check23_6 {cq : ℕ} {val : ℕ → ℝ} (H : Sem cq val) {n_x : ℕ} {x : ℝ} (h_x : Rep val n_x x) {n_y : ℕ} {y : ℝ} (h_y : Rep val n_y y) {n_u : ℕ} {u : ℝ} (h_u : Rep val n_u u) {n_v : ℕ} {v : ℝ} (h_v : Rep val n_v v) {n_w : ℕ} {w : ℝ} (h_w : Rep val n_w w) :
    Rep val (Numerics.c_check23_6 cq n_x n_y n_u n_v n_w) (check23_6 x y u v w) := by
  unfold Numerics.c_check23_6 check23_6
  with_reducible exact (Rep.sub H (Sc.mul (Rep.add H (Sc.plain (Rep.add H (Sc.plain (Rep.add H (Sc.plain (Rep.add H (Sc.plain (Rep.add H (Sc.plain (Rep.add H (Sc.plain (Rep.add H (Sc.plain (Rep.add H (Sc.const H) (Sc.plain (rep_sq H h_y)))) (Sc.plain (Rep.mul H (rep_sq H h_v) (rep_sq H h_y))))) (Sc.plain (Rep.mul H (Rep.scale H (Sc.mul h_v)) (rep_sq H h_y))))) (Sc.plain (Rep.mul H (Rep.scale H (Sc.mul (rep_sq H h_x))) (rep_sq H h_y))))) (Sc.plain (Rep.mul H (Rep.mul H (Rep.scale H (Sc.mul h_w)) (rep_sq H h_x)) (rep_sq H h_y))))) (Sc.plain (Rep.mul H (Rep.mul H (Rep.scale H (Sc.mul h_u)) (rep_sq H h_x)) (rep_sq H h_y))))) (Sc.plain (Rep.mul H (Rep.mul H (Rep.scale H (Sc.mul h_v)) (rep_sq H h_x)) (rep_sq H h_y))))) (Sc.plain (Rep.mul H (Rep.mul H (Rep.mul H (Rep.scale H (Sc.mul h_v)) h_w) (rep_sq H h_x)) (rep_sq H h_y))))) (Sc.const H))
theorem rep_check23_7 {cq : ℕ} {val : ℕ → ℝ} (H : Sem cq val) {n_x : ℕ} {x : ℝ} (h_x : Rep val n_x x) {n_y : ℕ} {y : ℝ} (h_y : Rep val n_y y) {n_u : ℕ} {u : ℝ} (h_u : Rep val n_u u) {n_v : ℕ} {v : ℝ} (h_v : Rep val n_v v) {n_w : ℕ} {w : ℝ} (h_w : Rep val n_w w) :
    Rep val (Numerics.c_check23_7 cq n_x n_y n_u n_v n_w) (check23_7 x y u v w) := …  -- left out, as it's much like another proof
theorem rep_check23_8 {cq : ℕ} {val : ℕ → ℝ} (H : Sem cq val) {n_x : ℕ} {x : ℝ} (h_x : Rep val n_x x) {n_y : ℕ} {y : ℝ} (h_y : Rep val n_y y) {n_u : ℕ} {u : ℝ} (h_u : Rep val n_u u) {n_v : ℕ} {v : ℝ} (h_v : Rep val n_v v) {n_w : ℕ} {w : ℝ} (h_w : Rep val n_w w) :
    Rep val (Numerics.c_check23_8 cq n_x n_y n_u n_v n_w) (check23_8 x y u v w) := …  -- left out, as it's much like another proof
theorem rep_check23_9 {cq : ℕ} {val : ℕ → ℝ} (H : Sem cq val) {n_x : ℕ} {x : ℝ} (h_x : Rep val n_x x) {n_y : ℕ} {y : ℝ} (h_y : Rep val n_y y) {n_u : ℕ} {u : ℝ} (h_u : Rep val n_u u) {n_v : ℕ} {v : ℝ} (h_v : Rep val n_v v) {n_w : ℕ} {w : ℝ} (h_w : Rep val n_w w) :
    Rep val (Numerics.c_check23_9 cq n_x n_y n_u n_v n_w) (check23_9 x y u v w) := by
  unfold Numerics.c_check23_9 check23_9
  with_reducible exact (Rep.sub H (Sc.mul (Rep.add H (Sc.plain (Rep.add H (Sc.plain (Rep.add H (Sc.plain (Rep.add H (Sc.plain (Rep.add H (Sc.plain (Rep.add H (Sc.plain (Rep.add H (Sc.const H) (Sc.mul h_w))) (Sc.mul (rep_sq H h_y)))) (Sc.plain (Rep.mul H h_u (rep_sq H h_y))))) (Sc.plain (Rep.mul H h_v (rep_sq H h_y))))) (Sc.plain (Rep.mul H (Rep.scale H (Sc.mul h_w)) (rep_sq H h_y))))) (Sc.plain (Rep.mul H (Rep.mul H h_u h_v) (rep_sq H h_y))))) (Sc.plain (Rep.mul H (Rep.mul H (Rep.scale H (Sc.mul h_v)) h_w) (rep_sq H h_y))))) (Sc.const H))
theorem rep_check23_10 {cq : ℕ} {val : ℕ → ℝ} (H : Sem cq val) {n_x : ℕ} {x : ℝ} (h_x : Rep val n_x x) {n_y : ℕ} {y : ℝ} (h_y : Rep val n_y y) {n_u : ℕ} {u : ℝ} (h_u : Rep val n_u u) {n_v : ℕ} {v : ℝ} (h_v : Rep val n_v v) {n_w : ℕ} {w : ℝ} (h_w : Rep val n_w w) :
    Rep val (Numerics.c_check23_10 cq n_x n_y n_u n_v n_w) (check23_10 x y u v w) := …  -- left out, as it's much like another proof
theorem rep_check23_11 {cq : ℕ} {val : ℕ → ℝ} (H : Sem cq val) {n_x : ℕ} {x : ℝ} (h_x : Rep val n_x x) {n_y : ℕ} {y : ℝ} (h_y : Rep val n_y y) {n_u : ℕ} {u : ℝ} (h_u : Rep val n_u u) {n_v : ℕ} {v : ℝ} (h_v : Rep val n_v v) {n_w : ℕ} {w : ℝ} (h_w : Rep val n_w w) :
    Rep val (Numerics.c_check23_11 cq n_x n_y n_u n_v n_w) (check23_11 x y u v w) := …  -- left out, as it's much like another proof
theorem rep_check24 {cq : ℕ} {val : ℕ → ℝ} (H : Sem cq val) {n_x : ℕ} {x : ℝ} (h_x : Rep val n_x x) {n_y : ℕ} {y : ℝ} (h_y : Rep val n_y y) {n_u : ℕ} {u : ℝ} (h_u : Rep val n_u u) {n_v : ℕ} {v : ℝ} (h_v : Rep val n_v v) {n_w : ℕ} {w : ℝ} (h_w : Rep val n_w w) :
    Rep val (Numerics.c_check24 cq n_x n_y n_u n_v n_w) (check24 x y u v w) := by
  unfold Numerics.c_check24 check24
  with_reducible exact (Rep.add H (Sc.plain (Rep.add H (Sc.plain (Rep.add H (Sc.plain (Rep.add H (Sc.plain (Rep.add H (Sc.plain (Rep.add H (Sc.plain (Rep.add H (Sc.plain (Rep.add H (Sc.plain (rep_corner H _ _ (Rep.scale H (Sc.const H)) h_x (Rep.sub H (Sc.const H) (Sc.mul h_u)) (Rep.scale H (Sc.const H)) (Rep.add H (Sc.const H) (Sc.plain (Rep.mul H (rep_sq H h_x) h_u))) _ _ h_y (Rep.mul H h_x h_y) (Rep.sub H (Sc.const H) (Sc.mul (Rep.sub H (Sc.plain (Rep.add H (Sc.plain h_u) (Sc.mul h_w))) (Sc.const H)))) (Rep.add H (Sc.const H) (Sc.plain (Rep.mul H (rep_sq H h_y) (Rep.sub H (Sc.plain h_v) (Sc. … (29383 more characters)

-- Left out here: 9 repetitive declarations (rep_check24_1, rep_check24_2, rep_check24_3, …, rep_check24_9).
theorem rep_check24_10 {cq : ℕ} {val : ℕ → ℝ} (H : Sem cq val) {n_x : ℕ} {x : ℝ} (h_x : Rep val n_x x) {n_y : ℕ} {y : ℝ} (h_y : Rep val n_y y) {n_u : ℕ} {u : ℝ} (h_u : Rep val n_u u) {n_v : ℕ} {v : ℝ} (h_v : Rep val n_v v) {n_w : ℕ} {w : ℝ} (h_w : Rep val n_w w) :
    Rep val (Numerics.c_check24_10 cq n_x n_y n_u n_v n_w) (check24_10 x y u v w) := by
  unfold Numerics.c_check24_10 check24_10
  with_reducible exact (Rep.sub H (Sc.mul (Rep.add H (Sc.plain (Rep.add H (Sc.plain (Rep.add H (Sc.plain (Rep.add H (Sc.plain (Rep.add H (Sc.plain (Rep.add H (Sc.plain (Rep.add H (Sc.plain (Rep.add H (Sc.const H) (Sc.mul h_w))) (Sc.mul h_u))) (Sc.mul (rep_sq H h_x)))) (Sc.mul h_v))) (Sc.plain (Rep.mul H (Rep.scale H (Sc.mul h_u)) h_v)))) (Sc.plain (Rep.mul H (Rep.scale H (Sc.mul h_u)) (rep_sq H h_x))))) (Sc.plain (Rep.mul H (Rep.scale H (Sc.mul h_w)) (rep_sq H h_x))))) (Sc.plain (Rep.mul H (Rep.mul H (Rep.scale H (Sc.mul h_u)) h_w) (rep_sq H h_x))))) (Sc.const H))
theorem rep_check24_11 {cq : ℕ} {val : ℕ → ℝ} (H : Sem cq val) {n_x : ℕ} {x : ℝ} (h_x : Rep val n_x x) {n_y : ℕ} {y : ℝ} (h_y : Rep val n_y y) {n_u : ℕ} {u : ℝ} (h_u : Rep val n_u u) {n_v : ℕ} {v : ℝ} (h_v : Rep val n_v v) {n_w : ℕ} {w : ℝ} (h_w : Rep val n_w w) :
    Rep val (Numerics.c_check24_11 cq n_x n_y n_u n_v n_w) (check24_11 x y u v w) := …  -- left out, as it's much like another proof
theorem rep_check24_12 {cq : ℕ} {val : ℕ → ℝ} (H : Sem cq val) {n_x : ℕ} {x : ℝ} (h_x : Rep val n_x x) {n_y : ℕ} {y : ℝ} (h_y : Rep val n_y y) {n_u : ℕ} {u : ℝ} (h_u : Rep val n_u u) {n_v : ℕ} {v : ℝ} (h_v : Rep val n_v v) {n_w : ℕ} {w : ℝ} (h_w : Rep val n_w w) :
    Rep val (Numerics.c_check24_12 cq n_x n_y n_u n_v n_w) (check24_12 x y u v w) := …  -- left out, as it's much like another proof
theorem rep_check24_13 {cq : ℕ} {val : ℕ → ℝ} (H : Sem cq val) {n_x : ℕ} {x : ℝ} (h_x : Rep val n_x x) {n_y : ℕ} {y : ℝ} (h_y : Rep val n_y y) {n_u : ℕ} {u : ℝ} (h_u : Rep val n_u u) {n_v : ℕ} {v : ℝ} (h_v : Rep val n_v v) {n_w : ℕ} {w : ℝ} (h_w : Rep val n_w w) :
    Rep val (Numerics.c_check24_13 cq n_x n_y n_u n_v n_w) (check24_13 x y u v w) := …  -- left out, as it's much like another proof
/-! ### From the tree of boxes to the checks -/
section Tree
open Numerics (size npair pl pr lim mdeg nmon expo dim lo width child how task nbox output cls)

theorem covered (F : Facts) {j : ℕ} (hj : j < 25) (z : ℕ → ℝ) (hz : ∀ v < 5, In01 (z v)) :
    ∃ q val, q < 55 ∧ Numerics.owner q = j ∧ Sem q val ∧ (∀ v < 5, Rep val (v + 1) (z v)) ∧ ∀ x, Rep val (output q) x → 0 ≤ x := by
  obtain ⟨f1, f2, f3, f4, f5, f6, ⟨f7, f8⟩, f9, -⟩ := F
  --> f4 : ∀ t < 6, ∀ z0 < Numerics.count t 0, ∀ z1 < Numerics.count t 1, ∀ z2 < Numerics.count t 2, ∀ z3 < Numerics.count t 3, ∀ z4 < Numerics.count t 4, ∀ c < nmon t, |↑(Numerics.wwhole t (128 * (z4 + 5 * (z3 + 5 * (z2 + 7 * (z1 + 7 * z0)))) + c)) - 536870912 - 268435456 * Numerics.weight t z0 z1 z2 z3 z4 c| ≤ 1 ∧ Numerics.wwhole t (128 * (z4 + 5 * (z3 + 5 * (z2 + 7 * (z1 + 7 * z0)))) + c) ≤ 1073741824
  --> f5 : ∀ q < 55, ∀ m < size q, 0 < Numerics.divisor q m ∧ ∀ s < Numerics.arity q m, Numerics.nwhole (Numerics.base q m + s) ≤ 1073741824
  --> f6 : ∀ q < 55, 0 < output q ∧ output q < size q ∧ cls q < 6 ∧ Numerics.job q = Numerics.owner q
  --> f7 : 25 ≤ nbox;  f8 : ∀ b < 25, ∀ v < 5, task b = b ∧ lo b v = 0 ∧ width b v = 134217728
  suffices key : ∀ k b, nbox - b = k → b < nbox → task b = j → (∀ v < 5, (lo b v : ℝ) + width b v ≤ 134217728 ∧ lo b v ≤ 134217728 * z v ∧ 134217728 * z v ≤ lo b v + width b v) → _ from
    key _ j rfl (by omega) (f8 j hj 0 (by omega)).1 fun v hv => by simpa [f8 j hj v hv, In01] using hz v hv
  --> ⊢ ∀ (k b : ℕ), nbox - b = k → b < nbox → task b = j → (∀ v < 5, ↑(lo b v) + ↑(width b v) ≤ 134217728 ∧ ↑(lo b v) ≤ 134217728 * z v ∧ 134217728 * z v ≤ ↑(lo b v) + ↑(width b v)) → …
  intro k; induction k using Nat.strong_induction_on with | _ k ih =>
  --> k : ℕ
  --> ih : ∀ m < k, ∀ (b : ℕ), nbox - b = m → b < nbox → task b = j → (∀ v < 5, ↑(lo b v) + ↑(width b v) ≤ 134217728 ∧ ↑(lo b v) ≤ 134217728 * z v ∧ 134217728 * z v ≤ ↑(lo b v) + ↑(width b v)) → ∃ q val, q < 55 ∧ Numerics.owner q = j ∧ Sem q val ∧ (∀ v < 5, Rep val (v + 1) (z v)) ∧ ∀ (x : ℝ), Rep val (output q) x → 0 ≤ x
  --> ⊢ ∀ (b : ℕ), nbox - b = k → b < nbox → task b = j → (∀ v < 5, ↑(lo b v) + ↑(width b v) ≤ 134217728 ∧ ↑(lo b v) ≤ 134217728 * z v ∧ 134217728 * z v ≤ ↑(lo b v) + ↑(width b v)) → ∃ q val, q < 55 ∧ Numerics.owner q = j ∧ Sem q val ∧ (∀ v < 5, Rep val (v + 1) (z v)) ∧ ∀ (x : ℝ), Rep val (output q) x → 0 ≤ x
  intro b ek hb tb inb
  --> b : ℕ;  ek : nbox - b = k;  hb : b < nbox;  tb : task b = j
  --> inb : ∀ v < 5, ↑(lo b v) + ↑(width b v) ≤ 134217728 ∧ ↑(lo b v) ≤ 134217728 * z v ∧ 134217728 * z v ≤ ↑(lo b v) + ↑(width b v)
  have f := f9 b hb; clear f9 f8
  by_cases hw : how b < 5
  --> hw : how b < 5
  · rw [if_pos hw] at f; obtain ⟨c1, c2, c3, c4, c5⟩ := f
    --> c1 : b < child b;  c2 : child b + 1 < nbox;  c3 : task (child b) = task b
    --> c4 : task (child b + 1) = task b
    --> c5 : ∀ v < 5, lo (child b) v = lo b v ∧ lo (child b + 1) v + width (child b + 1) v = lo b v + width b v ∧ if v = how b then width (child b) v ≤ width b v ∧ lo (child b + 1) v = lo b v + width (child b) v else width (child b) v = width b v ∧ lo (child b + 1) v = lo b v
    clear f1 f2 f3 f4 f5 f6
    have c6 (v) (hv : v < 5) := c5 v hv
    --> c6 : ∀ v < 5, lo (child b) v = lo b v ∧ lo (child b + 1) v + width (child b + 1) v = lo b v + width b v ∧ if v = how b then width (child b) v ≤ width b v ∧ lo (child b + 1) v = lo b v + width (child b) v else width (child b) v = width b v ∧ lo (child b + 1) v = lo b v
    by_cases side : 134217728 * z (how b) ≤ lo b (how b) + width (child b) (how b)
    --> side : 134217728 * z (how b) ≤ ↑(lo b (how b)) + ↑(width (child b) (how b))
    on_goal 1 => refine ih _ (by omega) (child b) rfl (by omega) (c3.trans tb) fun v hv => ?_
    on_goal 2 => refine ih _ (by omega) (child b + 1) rfl c2 (c4.trans tb) fun v hv => ?_
    --> v : ℕ;  hv : v < 5
    --> ⊢ ↑(lo (child b) v) + ↑(width (child b) v) ≤ 134217728 ∧ ↑(lo (child b) v) ≤ 134217728 * z v ∧ 134217728 * z v ≤ ↑(lo (child b) v) + ↑(width (child b) v)
    all_goals
      obtain ⟨d1, d2, d3⟩ := c6 v hv; obtain ⟨i1, i2, i3⟩ := inb v hv
      have := Nat.cast_nonneg (α := ℝ) (width (child b) v)
      split_ifs at d3 with e <;> obtain ⟨d3, d4⟩ := d3 <;> rify at d1 d2 d3 d4 <;> (try rw [← e] at side) <;> refine ⟨?_, ?_, ?_⟩ <;> linarith
  --> hw : ¬how b < 5
  rw [if_neg hw] at f; obtain ⟨hq, jq, pass⟩ := f; clear ih
  --> hq : child b < 55;  jq : Numerics.job (child b) = task b
  --> pass : if how b = 5 then Numerics.passes (child b) b (output (child b)) (cls (child b)) (nmon (cls (child b))) = 1 else Numerics.fixed (child b) ≠ 0 ∧ Numerics.passesFixed (child b) b (output (child b)) (cls (child b)) (nmon (cls (child b))) = 1
  generalize child b = q at *
  --> q : ℕ;  hq : q < 55;  jq : Numerics.job q = task b
  --> pass : if how b = 5 then Numerics.passes q b (output q) (cls q) (nmon (cls q)) = 1 else Numerics.fixed q ≠ 0 ∧ Numerics.passesFixed q b (output q) (cls q) (nmon (cls q)) = 1
  obtain ⟨o0, os, ht, ow⟩ := f6 q hq
  --> o0 : 0 < output q;  os : output q < size q;  ht : cls q < 6;  ow : Numerics.job q = Numerics.owner q
  have W : Wired q := ⟨(f1 q hq).1, (f1 q hq).2.1, (f1 q hq).2.2⟩
  generalize cls q = t at *
  --> t : ℕ
  --> pass : if how b = 5 then Numerics.passes q b (output q) t (nmon t) = 1 else Numerics.fixed q ≠ 0 ∧ Numerics.passesFixed q b (output q) t (nmon t) = 1
  --> ht : t < 6
  obtain ⟨t1, t2, t3, t4, t5⟩ := f2 t ht
  --> t1 : dim t < nmon t;  t2 : Numerics.lim t 0 = nmon t
  --> t3 : ∀ c < nmon t, ∀ v < 5, expo t c v < Numerics.points t ∧ (v < dim t ∨ expo t c v = 0) ∧ (dim t < c ∨ expo t c v = if c = v + 1 then 1 else 0)
  --> t4 : ∀ c < nmon t, ∀ s < npair (128 * t + c), pl (32 * (128 * t + c) + s) < nmon t ∧ pr (32 * (128 * t + c) + s) < nmon t ∧ ∀ v < 5, expo t c v = expo t (pl (32 * (128 * t + c) + s)) v + expo t (pr (32 * (128 * t + c) + s)) v
  --> t5 : ∀ i < nmon t, Numerics.lim t (mdeg (128 * t + i)) ≤ nmon t ∧ ∀ j < nmon t, (∑ c ∈ range (nmon t), ∑ s ∈ range (npair (128 * t + c)), if pl (32 * (128 * t + c) + s) = i ∧ pr (32 * (128 * t + c) + s) = j then 1 else 0) = if j < Numerics.lim t (mdeg (128 * t + i)) then 1 else 0
  replace f3 := f3 q hq; replace f5 := f5 q hq; replace f4 := f4 t ht; clear f1 f2 f6
  --> f5 : ∀ m < size q, 0 < Numerics.divisor q m ∧ ∀ s < Numerics.arity q m, Numerics.nwhole (Numerics.base q m + s) ≤ 1073741824
  --> f4 : ∀ z0 < Numerics.count t 0, ∀ z1 < Numerics.count t 1, ∀ z2 < Numerics.count t 2, ∀ z3 < Numerics.count t 3, ∀ z4 < Numerics.count t 4, ∀ c < nmon t, |↑(Numerics.wwhole t (128 * (z4 + 5 * (z3 + 5 * (z2 + 7 * (z1 + 7 * z0)))) + c)) - 536870912 - 268435456 * Numerics.weight t z0 z1 z2 z3 z4 c| ≤ 1 ∧ Numerics.wwhole t (128 * (z4 + 5 * (z3 + 5 * (z2 + 7 * (z1 + 7 * z0)))) + c) ≤ 1073741824
  obtain ⟨val, V, ev⟩ := W.exists_val (fun m => if m = 0 ∨ m = 6 then 1 else z (m - 1)) (by simp)
  --> val : ℕ → ℝ;  V : Sem q val;  ev : ∀ m < 7, val m = if m = 0 ∨ m = 6 then 1 else z (m - 1)
  refine ⟨q, val, hq, by rw [← ow, jq, tb], V, fun v hv _ => by rw [ev _ (by omega), if_neg (by omega)]; rfl, fun x hx => hx o0.ne' ▸ ?_⟩
  --> x : ℝ;  hx : Rep val (output q) x  ⊢ 0 ≤ val (output q)
  have : ∀ v, ∃ u : ℝ, |u| ≤ 1 ∧ (v < 5 → 268435456 * z v = 2 * lo b v + width b v + width b v * u) := fun v => by
    --> v : ℕ  ⊢ ∃ u, |u| ≤ 1 ∧ (v < 5 → 268435456 * z v = 2 * ↑(lo b v) + ↑(width b v) + ↑(width b v) * u)
    by_cases hv : v < 5
    swap; /-> hv : ¬v < 5 -/ · exact ⟨0, by simp, fun h => absurd h hv⟩
    --> hv : v < 5
    obtain ⟨-, i2, i3⟩ := inb v hv
    --> i2 : ↑(lo b v) ≤ 134217728 * z v;  i3 : 134217728 * z v ≤ ↑(lo b v) + ↑(width b v)
    rcases (Nat.cast_nonneg (α := ℝ) (width b v)).eq_or_lt with e | e
    --> e : 0 = ↑(width b v)
    · exact ⟨0, by simp, fun _ => by linarith only [i2, i3, e]⟩
    --> e : 0 < ↑(width b v)
    · exact ⟨(268435456 * z v - 2 * lo b v - width b v) / width b v, by rw [abs_le]; constructor <;> field_simp <;> linarith only [i2, i3], fun _ => by field_simp; /-> ⊢ 268435456 * z v = 2 * ↑(lo b v) + ↑(width b v) + (268435456 * z v - 2 * ↑(lo b v) - ↑(width b v)) -/ ring⟩
  choose u u1 eu using this
  --> u : ℕ → ℝ;  u1 : ∀ (v : ℕ), |u v| ≤ 1
  --> eu : ∀ v < 5, 268435456 * z v = 2 * ↑(lo b v) + ↑(width b v) + ↑(width b v) * u v
  obtain ⟨M, eM⟩ : ∃ M : ℕ → ℝ, ∀ c, M c = ∏ v ∈ range 5, u v ^ expo t c v := ⟨_, fun _ => rfl⟩
  have low (c) (hc : c ≤ dim t) : M c = ∏ v ∈ range 5, if c = v + 1 then u v else 1 :=
    (eM c).trans (prod_congr rfl fun v hv => by simp [(t3 c (hc.trans_lt t1) v (mem_range.1 hv)).2.2.resolve_left hc.not_gt])
  have h : Monos t (nmon t) M := by
    refine ⟨t1.pos, by simp [low], fun c => by rw [eM, abs_prod]; /-> c : ℕ  ⊢ ∏ x ∈ range 5, |u x ^ expo t c x| ≤ 1 -/ exact prod_le_one (by simp) fun v _ => by rw [abs_pow]; /-> v : ℕ;  x✝ : v ∈ range 5  ⊢ |u v| ^ expo t c v ≤ 1 -/ exact pow_le_one₀ (abs_nonneg _) (u1 v),
      t2, fun i hi => (t5 i hi).1, fun c hc s hs => ⟨(t4 c hc s hs).1, (t4 c hc s hs).2.1⟩, fun x y => ?_⟩
    --> hx : Rep val (output q) x✝;  x y : ℕ → ℝ
    --> ⊢ ∑ c ∈ range (nmon t), (∑ s ∈ range (npair (128 * t + c)), x (pl (32 * (128 * t + c) + s)) * y (pr (32 * (128 * t + c) + s))) * M c = ∑ i ∈ range (nmon t), x i * M i * ∑ j ∈ range (Numerics.lim t (mdeg (128 * t + i))), y j * M j
    trans ∑ i ∈ range (nmon t), ∑ j ∈ range (nmon t), ((∑ c ∈ range (nmon t), ∑ s ∈ range (npair (128 * t + c)), if pl (32 * (128 * t + c) + s) = i ∧ pr (32 * (128 * t + c) + s) = j then 1 else 0 : ℕ) : ℝ) * (x i * M i * (y j * M j))
    --> ⊢ … = ∑ i ∈ range (nmon t), ∑ j ∈ range (nmon t), ↑(∑ c ∈ range (nmon t), ∑ s ∈ range (npair (128 * t + c)), if pl (32 * (128 * t + c) + s) = i ∧ pr (32 * (128 * t + c) + s) = j then 1 else 0) * (x i * M i * (y j * M j))
    · push_cast; simp only [sum_mul]; rw [← sum_product', sum_comm (t := range _)]; refine sum_congr rfl fun c hc => ?_
      --> c : ℕ;  hc : c ∈ range (nmon t)
      --> ⊢ ∑ i ∈ range (npair (128 * t + c)), x (pl (32 * (128 * t + c) + i)) * y (pr (32 * (128 * t + c) + i)) * M c = ∑ x_1 ∈ range (nmon t) ×ˢ range (nmon t), ∑ i ∈ range (npair (128 * t + c)), (if pl (32 * (128 * t + c) + i) = x_1.1 ∧ pr (32 * (128 * t + c) + i) = x_1.2 then 1 else 0) * (x x_1.1 * M x_1.1 * (y x_1.2 * M x_1.2))
      rw [sum_comm]; refine sum_congr rfl fun s hs => ?_
      --> s : ℕ;  hs : s ∈ range (npair (128 * t + c))
      --> ⊢ x (pl (32 * (128 * t + c) + s)) * y (pr (32 * (128 * t + c) + s)) * M c = ∑ x_1 ∈ range (nmon t) ×ˢ range (nmon t), (if pl (32 * (128 * t + c) + s) = x_1.1 ∧ pr (32 * (128 * t + c) + s) = x_1.2 then 1 else 0) * …
      obtain ⟨a1, a2, a3⟩ := t4 c (mem_range.1 hc) s (mem_range.1 hs)
      --> a1 : pl (32 * (128 * t + c) + s) < nmon t;  a2 : pr (32 * (128 * t + c) + s) < nmon t
      --> a3 : ∀ v < 5, expo t c v = expo t (pl (32 * (128 * t + c) + s)) v + expo t (pr (32 * (128 * t + c) + s)) v
      have : M c = M (pl (32 * (128 * t + c) + s)) * M (pr (32 * (128 * t + c) + s)) := by simp only [eM, ← prod_mul_distrib]; /-> ⊢ ∏ v ∈ range 5, u v ^ expo t c v = ∏ x ∈ range 5, u x ^ expo t (pl (32 * (128 * t + c) + s)) x * u x ^ expo t (pr (32 * (128 * t + c) + s)) x -/ exact prod_congr rfl fun v hv => by rw [a3 v (mem_range.1 hv), pow_add]
      simp [sum_product, ite_and, a1, a2, this]; /-> ⊢ … * (M (pl (32 * (128 * t + c) + s)) * M (pr (32 * (128 * t + c) + s))) = x (pl (32 * (128 * t + c) + s)) * M (pl (32 * (128 * t + c) + s)) * (y (pr (32 * (128 * t + c) + s)) * M (pr (32 * (128 * t + c) + s))) -/ ring
    --> ⊢ ∑ i ∈ range (nmon t), ∑ j ∈ range (nmon t), ↑(∑ c ∈ range (nmon t), ∑ s ∈ range (npair (128 * t + c)), if pl (32 * (128 * t + c) + s) = i ∧ pr (32 * (128 * t + c) + s) = j then 1 else 0) * (x i * M i * (y j * M j)) = …
    · refine sum_congr rfl fun i hi => ?_
      --> i : ℕ;  hi : i ∈ range (nmon t)
      --> ⊢ ∑ j ∈ range (nmon t), ↑(∑ c ∈ range (nmon t), ∑ s ∈ range (npair (128 * t + c)), if pl (32 * (128 * t + c) + s) = i ∧ pr (32 * (128 * t + c) + s) = j then 1 else 0) * (x i * M i * (y j * M j)) = x i * M i * ∑ j ∈ range (Numerics.lim t (mdeg (128 * t + i))), y j * M j
      obtain ⟨a1, a2⟩ := t5 i (mem_range.1 hi)
      --> a1 : Numerics.lim t (mdeg (128 * t + i)) ≤ nmon t
      --> a2 : ∀ j < nmon t, (∑ c ∈ range (nmon t), ∑ s ∈ range (npair (128 * t + c)), if pl (32 * (128 * t + c) + s) = i ∧ pr (32 * (128 * t + c) + s) = j then 1 else 0) = if j < Numerics.lim t (mdeg (128 * t + i)) then 1 else 0
      rw [sum_congr rfl fun j hj => by rw [a2 j (mem_range.1 hj)], mul_sum, ← sum_subset (range_subset_range.2 a1) fun j _ hj => by rw [if_neg (by simpa using hj)]; /-> hj✝ : j✝ < 25;  tb : task b = j✝;  hx : Rep val (output q) x✝¹;  x✝ : j ∈ range (nmon t);  hj : j ∉ range (Numerics.lim t (mdeg (128 * t + i)))  ⊢ ↑0 * (x i * M i * (y j * M j)) = 0 -/ simp]
      --> ⊢ ∑ x_1 ∈ …, ↑(if x_1 < Numerics.lim t (mdeg (128 * t + i)) then 1 else 0) * (x i * M i * (y x_1 * M x_1)) = ∑ i_1 ∈ range (Numerics.lim t (mdeg (128 * t + i))), x i * M i * (y i_1 * M i_1)
      exact sum_congr rfl fun j hj => by simp [mem_range.1 hj]
  have fi (m) (hm : m < 7) : Enc (nmon t) M (fun c => Numerics.first t b m c) (Numerics.first t b m (nmon t)) (268435456 * val m) := by
    clear pass f3 f4 f5
    rw [ev m hm]; by_cases e : m = 0 ∨ m = 6
    --> e : m = 0 ∨ m = 6
    --> ⊢ Enc (nmon t) M … (↑(Numerics.first t b m (nmon t))) (268435456 * if m = 0 ∨ m = 6 then 1 else z (m - 1))
    · simp [Enc, Numerics.first, e, h.pos, h.pos.ne', h.one]
    --> e : ¬(m = 0 ∨ m = 6)
    --> ⊢ Enc (nmon t) M … (↑(Numerics.first t b m (nmon t))) (268435456 * if m = 0 ∨ m = 6 then 1 else z (m - 1))
    rw [if_neg e, eu _ (by omega)]; by_cases d : m ≤ dim t
    --> d : m ≤ dim t
    --> ⊢ Enc (nmon t) M … (↑(Numerics.first t b m (nmon t))) (2 * ↑(lo b (m - 1)) + ↑(width b (m - 1)) + ↑(width b (m - 1)) * u (m - 1))
    · have : Enc (nmon t) M (fun c => if c = m then width b (m - 1) else 0) 0 (width b (m - 1) * u (m - 1)) := by
        have : M m = u (m - 1) := by rw [low m d]; /-> ⊢ (∏ v ∈ range 5, if m = v + 1 then u v else 1) = u (m - 1) -/ interval_cases m <;> simp [prod_range_succ] at e ⊢
        simp [Enc, d.trans_lt t1, this]
      refine ((h.const (b := 2 * lo b (m - 1) + width b (m - 1)) le_rfl).add this).congr (fun c _ => ?_) (by simp)
      --> c : ℕ;  x✝ : c < nmon t
      --> ⊢ ((if c = 0 then … else 0) + if c = m then ↑(width b (m - 1)) else 0) = ↑(Numerics.first t b m c)
      simp only [Numerics.first, e, d, if_true, if_false]; split_ifs <;> simp; /-> h✝¹ : c = 0;  h✝ : c = m  ⊢ width b (m - 1) = 0 -/ omega
    --> d : ¬m ≤ dim t
    --> ⊢ Enc (nmon t) M … (↑(Numerics.first t b m (nmon t))) (2 * ↑(lo b (m - 1)) + ↑(width b (m - 1)) + ↑(width b (m - 1)) * u (m - 1))
    · refine (h.const (b := 2 * lo b (m - 1) + width b (m - 1)) le_rfl).congr (fun c hc => by simp [Numerics.first, e, d, hc.ne]) ?_
      --> ⊢ |… + ↑(width b (m - 1)) * u (m - 1) - (2 * ↑(lo b (m - 1)) + ↑(width b (m - 1)))| ≤ ↑(Numerics.first t b m (nmon t))
      simpa [Numerics.first, e, d, h.pos.ne'] using mul_le_of_le_one_right (Nat.cast_nonneg _) (u1 _)
  have fin {v} (e : ∃ x r, Enc (nmon t) M x r v ∧ Above t (nmon t) x r) : 0 ≤ v := by
    obtain ⟨x, r, e, a⟩ := e
    --> hx : Rep val (output q) x✝;  x : ℕ → ℝ;  r : ℝ;  e : Enc (nmon t) M x r v;  a : Above t (nmon t) x r
    have st (v) (hv : v < 5) {x} := bernstein_step (t := t) (n := nmon t) (x := x) (r := r) (e := fun c => expo t c v) (k := Numerics.count t v) (u1 v)
      (fun c hc => ⟨(t3 c hc v hv).1, (t3 c hc v hv).2.1.imp_left fun h => if_pos h⟩) (by unfold Numerics.count Numerics.points; /-> hx : Rep val (output q) x✝¹;  e : Enc (nmon t) M x✝ r v✝;  a : Above t (nmon t) x✝ r;  v : ℕ;  hv : v < 5  ⊢ 0 < if v < dim t then if 3 < dim t then 5 else 7 else 1 -/ positivity)
    --> st : ∀ v < 5, ∀ {x : ℕ → ℝ}, (∀ j < Numerics.count t v, r ≤ ∑ c ∈ range (nmon t), x c * Numerics.bern t (expo t c v) j) → r ≤ ∑ c ∈ range (nmon t), u v ^ expo t c v * x c
    have := st 0 (by decide) (x := fun c => u 1 ^ expo t c 1 * (u 2 ^ expo t c 2 * (u 3 ^ expo t c 3 * (u 4 ^ expo t c 4 * x c)))) fun z0 h0 => by
      --> z0 : ℕ;  h0 : z0 < Numerics.count t 0
      --> ⊢ r ≤ ∑ c ∈ range (nmon t), u 1 ^ expo t c 1 * (u 2 ^ expo t c 2 * (u 3 ^ expo t c 3 * (u 4 ^ expo t c 4 * x c))) * Numerics.bern t (expo t c 0) z0
      simp only [mul_assoc (u _ ^ _)]; refine st 1 (by decide) fun z1 h1 => ?_
      --> z1 : ℕ;  h1 : z1 < Numerics.count t 1
      --> ⊢ r ≤ ∑ c ∈ range (nmon t), u 2 ^ expo t c 2 * (u 3 ^ expo t c 3 * (u 4 ^ expo t c 4 * (x c * Numerics.bern t (expo t c 0) z0))) * Numerics.bern t (expo t c 1) z1
      simp only [mul_assoc (u _ ^ _)]; refine st 2 (by decide) fun z2 h2 => ?_
      --> z2 : ℕ;  h2 : z2 < Numerics.count t 2
      --> ⊢ r ≤ ∑ c ∈ range (nmon t), u 3 ^ expo t c 3 * (u 4 ^ expo t c 4 * (x c * Numerics.bern t (expo t c 0) z0 * Numerics.bern t (expo t c 1) z1)) * Numerics.bern t (expo t c 2) z2
      simp only [mul_assoc (u _ ^ _)]; refine st 3 (by decide) fun z3 h3 => ?_
      --> z3 : ℕ;  h3 : z3 < Numerics.count t 3
      --> ⊢ r ≤ ∑ c ∈ range (nmon t), u 4 ^ expo t c 4 * (… * Numerics.bern t (expo t c 1) z1 * Numerics.bern t (expo t c 2) z2) * Numerics.bern t (expo t c 3) z3
      simp only [mul_assoc (u _ ^ _)]; refine st 4 (by decide) fun z4 h4 => ?_
      --> z4 : ℕ;  h4 : z4 < Numerics.count t 4
      --> ⊢ r ≤ ∑ c ∈ range (nmon t), … * Numerics.bern t (expo t c 2) z2 * Numerics.bern t (expo t c 3) z3 * Numerics.bern t (expo t c 4) z4
      simpa only [Numerics.weight, mul_assoc] using a z0 h0 z1 h1 z2 h2 z3 h3 z4 h4
    --> this : r ≤ ∑ c ∈ range (nmon t), u 0 ^ expo t c 0 * (u 1 ^ expo t c 1 * (u 2 ^ expo t c 2 * (u 3 ^ expo t c 3 * (u 4 ^ expo t c 4 * x c))))
    replace this := this.trans_eq (sum_congr rfl (g := fun c => x c * M c) fun c _ => by simp [eM, prod_range_succ]; /-> hx : Rep val (output q) x✝¹;  c : ℕ;  x✝ : c ∈ range (nmon t)  ⊢ u 0 ^ expo t c 0 * (u 1 ^ expo t c 1 * (u 2 ^ expo t c 2 * (u 3 ^ expo t c 3 * (u 4 ^ expo t c 4 * x c)))) = x c * (u 0 ^ expo t c 0 * u 1 ^ expo t c 1 * u 2 ^ expo t c 2 * u 3 ^ expo t c 3 * u 4 ^ expo t c 4) -/ ring)
    --> this : r ≤ ∑ c ∈ range (nmon t), x c * M c
    linarith only [this, (abs_le.1 e).1]
  split_ifs at pass
  --> h✝ : how b = 5;  pass : Numerics.passes q b (output q) t (nmon t) = 1
  · exact fin (passes_sound h W V os fi pass)
  --> h✝ : ¬how b = 5;  pass : Numerics.fixed q ≠ 0 ∧ Numerics.passesFixed q b (output q) t (nmon t) = 1
  obtain ⟨s1, s2⟩ := f3.resolve_left pass.1
  --> s1 : Numerics.start q 52 = size q
  refine nonneg_of_mul_nonneg_right (fin (passesFixed_sound h W V ⟨s2, f5⟩ (s1 ▸ os) fi f4 pass.2)) (s2 _ os).1

theorem checks (F : Facts) : Checks := by
  have key (j) (hj : j < 25) {a b c d e} (ha : In01 a) (hb : In01 b) (hc : In01 c) (hd : In01 d) (he : In01 e) : ∃ q val, q < 55 ∧ Numerics.owner q = j ∧ Sem q val ∧
      Rep val 1 a ∧ Rep val 2 b ∧ Rep val 3 c ∧ Rep val 4 d ∧ Rep val 5 e ∧ ∀ x, Rep val (output q) x → 0 ≤ x := by
    obtain ⟨q, val, h1, h2, h3, h4, h5⟩ := covered F hj (fun v => [a, b, c, d, e].getD v 0) fun v hv => by interval_cases v <;> assumption
    exact ⟨q, val, h1, h2, h3, h4 0 (by omega), h4 1 (by omega), h4 2 (by omega), h4 3 (by omega), h4 4 (by omega), h5⟩
  obtain ⟨-, -, -, -, -, -, -, -, ⟨p0, p1, p2, p3, p4, p5, p6⟩, -⟩ := F
  refine ⟨p1, p2, p3, p0, p4, p5, p6, ?_, ?_, ?_, ?_, ?_, ?_, ?_, ?_, ?_, ?_, ?_, ?_, ?_, ?_, ?_, ?_, ?_, ?_, ?_, ?_, ?_, ?_, ?_, ?_, ?_⟩
  · intro a b c d ha hb hc hd
    obtain ⟨q, val, hq, o, H, r1, r2, r3, r4, r5, p⟩ := key 0 (by omega) ha hb hc hd ha
    obtain rfl := (by decide : ∀ q < 55, Numerics.owner q = 0 → q = 0) q hq o
    · simp only [output, Nat.reduceEqDiff, ↓reduceIte] at p; exact p _ (rep_check0 H r1 r2 r3 r4)
  · intro a b c d ha hb hc hd
    obtain ⟨q, val, hq, o, H, r1, r2, r3, r4, r5, p⟩ := key 1 (by omega) ha hb hc hd ha
    obtain rfl := (by decide : ∀ q < 55, Numerics.owner q = 1 → q = 1) q hq o
    · simp only [output, Nat.reduceEqDiff, ↓reduceIte] at p; exact p _ (rep_check1 H r1 r2 r3 r4)
  · intro a b c d ha hb hc hd
    obtain ⟨q, val, hq, o, H, r1, r2, r3, r4, r5, p⟩ := key 2 (by omega) ha hb hc hd ha
    obtain rfl := (by decide : ∀ q < 55, Numerics.owner q = 2 → q = 2) q hq o
    · simp only [output, Nat.reduceEqDiff, ↓reduceIte] at p; exact p _ (rep_check2 H r1 r2 r3 r4)
  · intro a b c d ha hb hc hd
    obtain ⟨q, val, hq, o, H, r1, r2, r3, r4, r5, p⟩ := key 3 (by omega) ha hb hc hd ha
    obtain rfl := (by decide : ∀ q < 55, Numerics.owner q = 3 → q = 3) q hq o
    · simp only [output, Nat.reduceEqDiff, ↓reduceIte] at p; exact p _ (rep_check3 H r1 r2 r3 r4)
  · intro a b c d ha hb hc hd
    obtain ⟨q, val, hq, o, H, r1, r2, r3, r4, r5, p⟩ := key 4 (by omega) ha hb hc hd ha
    obtain rfl | rfl | rfl := (by decide : ∀ q < 55, Numerics.owner q = 4 → q = 4 ∨ q = 5 ∨ q = 6) q hq o
    · simp only [output, Nat.reduceEqDiff, ↓reduceIte] at p; exact .inl <| p _ (rep_check4 H r1 r2 r3 r4)
    · simp only [output, Nat.reduceEqDiff, ↓reduceIte] at p; exact .inr <| .inl <| p _ (rep_check4_1 H r1 r2 r3 r4)
    · simp only [output, Nat.reduceEqDiff, ↓reduceIte] at p; exact .inr <| .inr <| p _ (rep_check4_2 H r1 r2 r3 r4)
  · intro a b c d ha hb hc hd
    obtain ⟨q, val, hq, o, H, r1, r2, r3, r4, r5, p⟩ := key 5 (by omega) ha hb hc hd ha
    obtain rfl | rfl := (by decide : ∀ q < 55, Numerics.owner q = 5 → q = 7 ∨ q = 8) q hq o
    · simp only [output, Nat.reduceEqDiff, ↓reduceIte] at p; exact .inl <| p _ (rep_check5 H r1 r2 r3 r4)
    · simp only [output, Nat.reduceEqDiff, ↓reduceIte] at p; exact .inr <| p _ (rep_check5_1 H r1 r2 r3 r4)
  · intro a b c d ha hb hc hd
    obtain ⟨q, val, hq, o, H, r1, r2, r3, r4, r5, p⟩ := key 6 (by omega) ha hb hc hd ha
    obtain rfl | rfl := (by decide : ∀ q < 55, Numerics.owner q = 6 → q = 9 ∨ q = 10) q hq o
    · simp only [output, Nat.reduceEqDiff, ↓reduceIte] at p; exact .inl <| p _ (rep_check6 H r1 r2 r3 r4)
    · simp only [output, Nat.reduceEqDiff, ↓reduceIte] at p; exact .inr <| p _ (rep_check6_1 H r1 r2 r3 r4)
  · intro a b c d ha hb hc hd
    obtain ⟨q, val, hq, o, H, r1, r2, r3, r4, r5, p⟩ := key 7 (by omega) ha hb hc hd ha
    obtain rfl := (by decide : ∀ q < 55, Numerics.owner q = 7 → q = 11) q hq o
    … (14 more lines like those above)
    obtain ⟨q, val, hq, o, H, r1, r2, r3, r4, r5, p⟩ := key 11 (by omega) ha hb hc hd ha
    obtain rfl | rfl := (by decide : ∀ q < 55, Numerics.owner q = 11 → q = 15 ∨ q = 16) q hq o
    · simp only [output, Nat.reduceEqDiff, ↓reduceIte] at p; exact .inl <| p _ (rep_check11 H r1 r2 r3 r4)
    · simp only [output, Nat.reduceEqDiff, ↓reduceIte] at p; exact .inr <| p _ (rep_check11_1 H r1 r2 r3 r4)
  · intro a b c d ha hb hc hd
    obtain ⟨q, val, hq, o, H, r1, r2, r3, r4, r5, p⟩ := key 12 (by omega) ha hb hc hd ha
    obtain rfl := (by decide : ∀ q < 55, Numerics.owner q = 12 → q = 17) q hq o
    … (41 more lines like those above)
    · simp only [output, Nat.reduceEqDiff, ↓reduceIte] at p; exact p _ (rep_check22 H r1 r2 r3 r4)
  · intro e he a b c d ha hb hc hd
    obtain ⟨q, val, hq, o, H, r1, r2, r3, r4, r5, p⟩ := key 23 (by omega) ha hb hc hd he
    obtain rfl | rfl | rfl | rfl | rfl | rfl | rfl | rfl | rfl | rfl | rfl | rfl := (by decide : ∀ q < 55, Numerics.owner q = 23 → q = 29 ∨ q = 30 ∨ q = 31 ∨ q = 32 ∨ q = 33 ∨ q = 34 ∨ q = 35 ∨ q = 36 ∨ q = 37 ∨ q = 38 ∨ q = 39 ∨ q = 40) q hq o
    · simp only [output, Nat.reduceEqDiff, ↓reduceIte] at p; exact .inl <| p _ (rep_check23 H r1 r2 r3 r4 r5)
    · simp only [output, Nat.reduceEqDiff, ↓reduceIte] at p; exact .inr <| .inl <| p _ (rep_check23_1 H r1 r2 r3 r4 r5)
    · simp only [output, Nat.reduceEqDiff, ↓reduceIte] at p; exact .inr <| .inr <| .inl <| p _ (rep_check23_2 H r1 r2 r3 r4 r5)
    · simp only [output, Nat.reduceEqDiff, ↓reduceIte] at p; exact .inr <| .inr <| .inr <| .inl <| p _ (rep_check23_3 H r1 r2 r3 r4 r5)
    · simp only [output, Nat.reduceEqDiff, ↓reduceIte] at p; exact .inr <| .inr <| .inr <| .inr <| .inl <| p _ (rep_check23_4 H r1 r2 r3 r4 r5)
    · simp only [output, Nat.reduceEqDiff, ↓reduceIte] at p; exact .inr <| .inr <| .inr <| .inr <| .inr <| .inl <| p _ (rep_check23_5 H r1 r2 r3 r4 r5)
    · simp only [output, Nat.reduceEqDiff, ↓reduceIte] at p; exact .inr <| .inr <| .inr <| .inr <| .inr <| .inr <| .inl <| p _ (rep_check23_6 H r1 r2 r3 r4 r5)
    · simp only [output, Nat.reduceEqDiff, ↓reduceIte] at p; exact .inr <| .inr <| .inr <| .inr <| .inr <| .inr <| .inr <| .inl <| p _ (rep_check23_7 H r1 r2 r3 r4 r5)
    · simp only [output, Nat.reduceEqDiff, ↓reduceIte] at p; exact .inr <| .inr <| .inr <| .inr <| .inr <| .inr <| .inr <| .inr <| .inl <| p _ (rep_check23_8 H r1 r2 r3 r4 r5)
    · simp only [output, Nat.reduceEqDiff, ↓reduceIte] at p; exact .inr <| .inr <| .inr <| .inr <| .inr <| .inr <| .inr <| .inr <| .inr <| .inl <| p _ (rep_check23_9 H r1 r2 r3 r4 r5)
    · simp only [output, Nat.reduceEqDiff, ↓reduceIte] at p; exact .inr <| .inr <| .inr <| .inr <| .inr <| .inr <| .inr <| .inr <| .inr <| .inr <| .inl <| p _ (rep_check23_10 H r1 r2 r3 r4 r5)
    · simp only [output, Nat.reduceEqDiff, ↓reduceIte] at p; exact .inr <| .inr <| .inr <| .inr <| .inr <| .inr <| .inr <| .inr <| .inr <| .inr <| .inr <| p _ (rep_check23_11 H r1 r2 r3 r4 r5)
  · intro e he a b c d ha hb hc hd
    obtain ⟨q, val, hq, o, H, r1, r2, r3, r4, r5, p⟩ := key 24 (by omega) ha hb hc hd he
    obtain rfl | rfl | rfl | rfl | rfl | rfl | rfl | rfl | rfl | rfl | rfl | rfl | rfl | rfl := (by decide : ∀ q < 55, Numerics.owner q = 24 → q = 41 ∨ q = 42 ∨ q = 43 ∨ q = 44 ∨ q = 45 ∨ q = 46 ∨ q = 47 ∨ q = 48 ∨ q = 49 ∨ q = 50 ∨ q = 51 ∨ q = 52 ∨ q = 53 ∨ q = 54) q hq o
    · simp only [output, Nat.reduceEqDiff, ↓reduceIte] at p; exact .inl <| p _ (rep_check24 H r1 r2 r3 r4 r5)
    · simp only [output, Nat.reduceEqDiff, ↓reduceIte] at p; exact .inr <| .inl <| p _ (rep_check24_1 H r1 r2 r3 r4 r5)
    · simp only [output, Nat.reduceEqDiff, ↓reduceIte] at p; exact .inr <| .inr <| .inl <| p _ (rep_check24_2 H r1 r2 r3 r4 r5)
    · simp only [output, Nat.reduceEqDiff, ↓reduceIte] at p; exact .inr <| .inr <| .inr <| .inl <| p _ (rep_check24_3 H r1 r2 r3 r4 r5)
    · simp only [output, Nat.reduceEqDiff, ↓reduceIte] at p; exact .inr <| .inr <| .inr <| .inr <| .inl <| p _ (rep_check24_4 H r1 r2 r3 r4 r5)
    · simp only [output, Nat.reduceEqDiff, ↓reduceIte] at p; exact .inr <| .inr <| .inr <| .inr <| .inr <| .inl <| p _ (rep_check24_5 H r1 r2 r3 r4 r5)
    · simp only [output, Nat.reduceEqDiff, ↓reduceIte] at p; exact .inr <| .inr <| .inr <| .inr <| .inr <| .inr <| .inl <| p _ (rep_check24_6 H r1 r2 r3 r4 r5)
    · simp only [output, Nat.reduceEqDiff, ↓reduceIte] at p; exact .inr <| .inr <| .inr <| .inr <| .inr <| .inr <| .inr <| .inl <| p _ (rep_check24_7 H r1 r2 r3 r4 r5)
    · simp only [output, Nat.reduceEqDiff, ↓reduceIte] at p; exact .inr <| .inr <| .inr <| .inr <| .inr <| .inr <| .inr <| .inr <| .inl <| p _ (rep_check24_8 H r1 r2 r3 r4 r5)
    · simp only [output, Nat.reduceEqDiff, ↓reduceIte] at p; exact .inr <| .inr <| .inr <| .inr <| .inr <| .inr <| .inr <| .inr <| .inr <| .inl <| p _ (rep_check24_9 H r1 r2 r3 r4 r5)
    · simp only [output, Nat.reduceEqDiff, ↓reduceIte] at p; exact .inr <| .inr <| .inr <| .inr <| .inr <| .inr <| .inr <| .inr <| .inr <| .inr <| .inl <| p _ (rep_check24_10 H r1 r2 r3 r4 r5)
    · simp only [output, Nat.reduceEqDiff, ↓reduceIte] at p; exact .inr <| .inr <| .inr <| .inr <| .inr <| .inr <| .inr <| .inr <| .inr <| .inr <| .inr <| .inl <| p _ (rep_check24_11 H r1 r2 r3 r4 r5)
    · simp only [output, Nat.reduceEqDiff, ↓reduceIte] at p; exact .inr <| .inr <| .inr <| .inr <| .inr <| .inr <| .inr <| .inr <| .inr <| .inr <| .inr <| .inr <| .inl <| p _ (rep_check24_12 H r1 r2 r3 r4 r5)
    · simp only [output, Nat.reduceEqDiff, ↓reduceIte] at p; exact .inr <| .inr <| .inr <| .inr <| .inr <| .inr <| .inr <| .inr <| .inr <| .inr <| .inr <| .inr <| .inr <| p _ (rep_check24_13 H r1 r2 r3 r4 r5)

end Tree

/-! ### Centred Gaussian vectors in space, with the same covariance in each coordinate -/
section Gauss
variable {Ω E : Type} [MeasurableSpace Ω] [AddCommGroup E] [Module ℝ E]

structure IsG (μ : Measure Ω) (Y : E →ₗ[ℝ] Ω → Space) (B : E →ₗ[ℝ] E →ₗ[ℝ] ℝ) : Prop where
  prob : IsProbabilityMeasure μ
  meas : ∀ u, Measurable (Y u)
  symm : ∀ u v, B u v = B v u
  pos : ∀ u, 0 ≤ B u u
  char : ∀ u : Fin 3 → E, ∫ ω, Complex.exp ((∑ k, Y (u k) ω k : ℝ) * Complex.I) ∂μ =
    Complex.exp (-(∑ k, B (u k) (u k)) / 2 : ℝ)

variable {μ : Measure Ω} {Y : E →ₗ[ℝ] Ω → Space} {B : E →ₗ[ℝ] E →ₗ[ℝ] ℝ}

lemma inner3 (x y : Space) : ⟪x, y⟫ = ∑ k, x k * y k := by
  simp [PiLp.inner_apply, mul_comm]

lemma int_inner {f g : Ω → Space} (hf : MemLp f 2 μ) (hg : MemLp g 2 μ) :
    Integrable (fun ω => ⟪f ω, g ω⟫) μ :=
  (hf.norm.integrable_mul hg.norm).mono' (hf.1.inner hg.1) (.of_forall fun ω => norm_inner_le_norm _ _)

lemma IsG.law (h : IsG μ Y B) (u : Fin 3 → E) :
    μ.map (fun ω => ∑ k, Y (u k) ω k) = gaussianReal 0 (∑ k, B (u k) (u k)).toNNReal := by
  have := h.prob
  --> this : IsProbabilityMeasure μ
  have hm := h.meas
  --> hm : ∀ (u : E), Measurable (Y u)
  refine Measure.ext_of_charFun (funext fun t => ?_)
  --> t : ℝ
  --> ⊢ charFun (Measure.map (fun ω => ∑ k, (Y (u k) ω).ofLp k) μ) t = charFun (gaussianReal 0 (∑ k, (B (u k)) (u k)).toNNReal) t
  rw [charFun_gaussianReal, charFun_apply_real, integral_map (by fun_prop) (by fun_prop),
    Real.coe_toNNReal _ (sum_nonneg fun k _ => h.pos _)]
  --> ⊢ ∫ (x : Ω), Complex.exp (↑t * ↑(∑ k, (Y (u k) x).ofLp k) * Complex.I) ∂μ = Complex.exp (↑t * ↑0 * Complex.I - ↑(∑ i, (B (u i)) (u i)) * ↑t ^ 2 / 2)
  convert h.char (fun k => t • u k) using 2
  --> ⊢ (fun x => …) = fun ω => Complex.exp (↑(∑ k, (Y (t • u k) ω).ofLp k) * Complex.I)
  · ext ω; /-> ω : Ω  ⊢ Complex.exp (↑t * ↑(∑ k, (Y (u k) ω).ofLp k) * Complex.I) = … -/ simp [mul_sum]
  --> ⊢ ↑t * ↑0 * Complex.I - ↑(∑ i, (B (u i)) (u i)) * ↑t ^ 2 / 2 = ↑((-∑ k, (B (t • u k)) (t • u k)) / 2)
  · simp [Fin.sum_univ_three]; /-> ⊢ -((↑((B (u 0)) (u 0)) + ↑((B (u 1)) (u 1)) + ↑((B (u 2)) (u 2))) * ↑t ^ 2 / 2) = (-(↑t * (↑t * ↑((B (u 2)) (u 2)))) + (-(↑t * (↑t * ↑((B (u 1)) (u 1)))) + -(↑t * (↑t * ↑((B (u 0)) (u 0)))))) / 2 -/ ring

lemma IsG.second (h : IsG μ Y B) (u : Fin 3 → E) : MemLp (fun ω => ∑ k, Y (u k) ω k) 2 μ ∧
    ∫ ω, (∑ k, Y (u k) ω k) ^ 2 ∂μ = ∑ k, B (u k) (u k) := by
  have hm := h.meas
  --> hm : ∀ (u : E), Measurable (Y u)
  have hm' : AEMeasurable (fun ω => ∑ k, Y (u k) ω k) μ := by fun_prop
  constructor
  --> ⊢ MemLp (fun ω => ∑ k, (Y (u k) ω).ofLp k) 2 μ
  · have : MemLp id 2 (μ.map fun ω => ∑ k, Y (u k) ω k) := by rw [h.law]; /-> ⊢ MemLp id 2 (gaussianReal 0 (∑ k, (B (u k)) (u k)).toNNReal) -/ exact memLp_id_gaussianReal 2
    exact this.comp_of_map hm'
  --> ⊢ ∫ (ω : Ω), (∑ k, (Y (u k) ω).ofLp k) ^ 2 ∂μ = ∑ k, (B (u k)) (u k)
  · rw [← integral_map (f := fun x : ℝ => x ^ 2) hm' (by fun_prop), h.law]
    --> ⊢ ∫ (y : ℝ), y ^ 2 ∂gaussianReal 0 (∑ k, (B (u k)) (u k)).toNNReal = ∑ k, (B (u k)) (u k)
    have := variance_fun_id_gaussianReal (μ := 0) (v := (∑ k, B (u k) (u k)).toNNReal)
    --> this : Var[fun x => x; gaussianReal 0 (∑ k, (B (u k)) (u k)).toNNReal] = ↑(∑ k, (B (u k)) (u k)).toNNReal
    rw [variance_eq_integral (by fun_prop), Real.coe_toNNReal _ (sum_nonneg fun k _ => h.pos _)] at this
    --> this : ∫ (ω : ℝ), (ω - ∫ (x : ℝ), x ∂…) ^ 2 ∂gaussianReal 0 (∑ k, (B (u k)) (u k)).toNNReal = ∑ i, (B (u i)) (u i)
    simpa using this

lemma IsG.coord (h : IsG μ Y B) (u : E) (k : Fin 3) : μ.map (fun ω => Y u ω k) = gaussianReal 0 (B u u).toNNReal ∧
    MemLp (fun ω => Y u ω k) 2 μ ∧ ∫ ω, Y u ω k ^ 2 ∂μ = B u u := by
  have := And.intro (h.law (Pi.single k u)) (h.second (Pi.single k u))
  --> this : Measure.map (fun ω => ∑ k_1, (Y (Pi.single k u k_1) ω).ofLp k_1) μ = gaussianReal 0 (∑ k_1, (B (Pi.single k u k_1)) (Pi.single k u k_1)).toNNReal ∧ MemLp (fun ω => ∑ k_1, (Y (Pi.single k u k_1) ω).ofLp k_1) 2 μ ∧ ∫ (ω : Ω), (∑ k_1, (Y (Pi.single k u k_1) ω).ofLp k_1) ^ 2 ∂μ = ∑ k_1, (B (Pi.single k u k_1)) (Pi.single k u k_1)
  fin_cases k <;> simpa [Fin.sum_univ_three] using this

lemma IsG.memLp (h : IsG μ Y B) (u : E) : MemLp (Y u) 2 μ :=
  memLp_piLp_iff.2 fun k => (h.coord u k).2.1

lemma IsG.inner (h : IsG μ Y B) (u v : E) : ∫ ω, ⟪Y u ω, Y v ω⟫ ∂μ = 3 * B u v := by
  have h1 (u : E) : ∫ ω, ⟪Y u ω, Y u ω⟫ ∂μ = 3 * B u u := by
    simp_rw [inner3, ← sq]
    --> ⊢ ∫ (ω : Ω), ∑ x, (Y u ω).ofLp x ^ 2 ∂μ = 3 * (B u) u
    rw [integral_finset_sum _ fun k _ => (h.coord u k).2.1.integrable_sq]
    --> ⊢ ∑ i, ∫ (a : Ω), (Y u a).ofLp i ^ 2 ∂μ = 3 * (B u) u
    simp [(h.coord u _).2.2]
  have h2 (ω) : ⟪Y u ω, Y v ω⟫ = (⟪Y (u + v) ω, Y (u + v) ω⟫ - ⟪Y (u - v) ω, Y (u - v) ω⟫) / 4 := by
    simp only [inner3]; simp [Fin.sum_univ_three]; ring
  simp_rw [h2]
  --> ⊢ ∫ (ω : Ω), (⟪Y (u + v) ω, Y (u + v) ω⟫ - ⟪Y (u - v) ω, Y (u - v) ω⟫) / 4 ∂μ = 3 * (B u) v
  rw [integral_div, integral_sub (int_inner (h.memLp _) (h.memLp _)) (int_inner (h.memLp _) (h.memLp _)), h1, h1]
  --> ⊢ (3 * (B (u + v)) (u + v) - 3 * (B (u - v)) (u - v)) / 4 = 3 * (B u) v
  simp [h.symm v u]; /-> ⊢ (3 * ((B u) u + (B u) v + ((B u) v + (B v) v)) - 3 * ((B u) u - (B u) v - ((B u) v - (B v) v))) / 4 = 3 * (B u) v -/ ring

lemma IsG.ne (h : IsG μ Y B) {u : E} (hu : 0 < B u u) : ∀ᵐ ω ∂μ, Y u ω ≠ 0 := by
  have hm := h.meas
  --> hm : ∀ (u : E), Measurable (Y u)
  have : ∀ᵐ x ∂μ.map (fun ω => Y u ω 0), x ≠ 0 := by
    rw [(h.coord u 0).1]
    --> ⊢ ∀ᵐ (x : (fun x => ℝ) 0) ∂gaussianReal 0 ((B u) u).toNNReal, x ≠ 0
    exact (gaussianReal_absolutelyContinuous 0 (by simpa using hu)).ae_le (Measure.ae_ne _ _)
  filter_upwards [ae_of_ae_map (by fun_prop) this] with ω h1 h2
  --> ω : Ω;  h1 : (Y u ω).ofLp 0 ≠ 0;  h2 : Y u ω = 0  ⊢ False
  simp [h2] at h1

lemma IsG.cs (h : IsG μ Y B) (u v : E) : B u v ^ 2 ≤ B u u * B v v := by
  have := discrim_le_zero (a := B u u) (b := 2 * B u v) (c := B v v) fun x => by
    --> x : ℝ  ⊢ 0 ≤ (B u) u * (x * x) + 2 * (B u) v * x + (B v) v
    have := h.pos (x • u + v); simp [h.symm v u] at this; /-> this : 0 ≤ x * (x * (B u) u + (B u) v) + (x * (B u) v + (B v) v) -/ linarith
  --> this : discrim ((B u) u) (2 * (B u) v) ((B v) v) ≤ 0
  unfold discrim at this; /-> this : (2 * (B u) v) ^ 2 - 4 * (B u) u * (B v) v ≤ 0 -/ linarith

def m32 (x : ℝ) : ℝ := (√x)⁻¹ ^ 3

lemma m32_pos {x : ℝ} (h : 0 < x) : 0 < m32 x := by unfold m32; positivity

lemma m32_mul {x : ℝ} (h : 0 ≤ x) (y : ℝ) : m32 (x * y) = m32 x * m32 y := by
  simp only [m32, Real.sqrt_mul h]; ring

lemma gauss3 {a : ℝ} (ha : 0 < a) (c : Fin 3 → ℂ) :
    ∫ z : Fin 3 → ℝ, Complex.exp (-(Real.pi * a : ℝ) * ∑ k, (z k : ℂ) ^ 2 + ∑ k, c k * z k) =
      m32 a * Complex.exp ((∑ k, c k ^ 2) / (4 * (Real.pi * a : ℝ))) := by
  rw [GaussianFourier.integral_cexp_neg_mul_sum_add (by rw [Complex.ofReal_re]; /-> ⊢ 0 < Real.pi * a -/ positivity)]
  --> ⊢ (↑Real.pi / ↑(Real.pi * a)) ^ (↑(Fintype.card (Fin 3)) / 2) * Complex.exp ((∑ i, c i ^ 2) / (4 * ↑(Real.pi * a))) = …
  congr 1
  --> ⊢ (↑Real.pi / ↑(Real.pi * a)) ^ (↑(Fintype.card (Fin 3)) / 2) = ↑(m32 a)
  have : m32 a = (Real.pi / (Real.pi * a)) ^ (3 / 2 : ℝ) := by
    rw [m32, ← Real.sqrt_inv, Real.sqrt_eq_rpow, ← Real.rpow_natCast, ← Real.rpow_mul (by positivity)]
    --> ⊢ a⁻¹ ^ (1 / 2 * ↑3) = (Real.pi / (Real.pi * a)) ^ (3 / 2)
    congr 1
    --> ⊢ a⁻¹ = Real.pi / (Real.pi * a)
    · field_simp
    --> ⊢ 1 / 2 * ↑3 = 3 / 2
    · norm_num
  rw [this, Complex.ofReal_cpow (by positivity)]; /-> ⊢ (↑Real.pi / ↑(Real.pi * a)) ^ (↑(Fintype.card (Fin 3)) / 2) = ↑(Real.pi / (Real.pi * a)) ^ ↑(3 / 2) -/ simp

/-- A Gaussian factor in one vector makes the Gaussian narrower. -/
lemma IsG.tilt (h : IsG μ Y B) (o : E) {t : ℝ} (ht : 0 ≤ t) : ∃ (ν : Measure Ω) (B' : E →ₗ[ℝ] E →ₗ[ℝ] ℝ),
    IsG ν Y B' ∧ (∀ u v, B' u v = B u v - t / (1 + t * B o o) * (B u o * B v o)) ∧ (∀ u, 0 < B u u → 0 < B' u u) ∧
    ∀ f : Ω → ℝ, ∫ ω, Real.exp (-(t * ‖Y o ω‖ ^ 2) / 2) * f ω ∂μ = m32 (1 + t * B o o) * ∫ ω, f ω ∂ν := by
  have := h.prob
  --> this : IsProbabilityMeasure μ
  have hm := h.meas
  --> hm : ∀ (u : E), Measurable (Y u)
  have ho := h.pos o
  --> ho : 0 ≤ (B o) o
  have hD : 0 < 1 + t * B o o := by positivity
  have hD' := m32_pos hD
  --> hD' : 0 < m32 (1 + t * (B o) o)
  let B' := B - (t / (1 + t * B o o)) • (B o).smulRight (B o)
  have hB (u v) : B' u v = B u v - t / (1 + t * B o o) * (B u o * B v o) := by simp [B', h.symm o u, h.symm o v]
  have hp (u) : B u u / (1 + t * B o o) ≤ B' u u := by
    rw [hB]; field_simp; /-> ⊢ (B u) u ≤ (B u) u * (1 + t * (B o) o) - t * (B u) o ^ 2 -/ nlinarith [mul_le_mul_of_nonneg_left (h.cs u o) ht]
  let ν := μ.withDensity fun ω => ENNReal.ofReal ((m32 (1 + t * B o o))⁻¹ * Real.exp (-(t * ‖Y o ω‖ ^ 2) / 2))
  have hν {F : Type} [NormedAddCommGroup F] [NormedSpace ℝ F] (f : Ω → F) :
      ∫ ω, f ω ∂ν = (m32 (1 + t * B o o))⁻¹ • ∫ ω, Real.exp (-(t * ‖Y o ω‖ ^ 2) / 2) • f ω ∂μ := by
    rw [integral_withDensity_eq_integral_toReal_smul (by fun_prop) (by simp), ← integral_smul]
    --> ⊢ ∫ (x : Ω), (ENNReal.ofReal ((m32 (1 + t * (B o) o))⁻¹ * Real.exp (-(t * ‖Y o x‖ ^ 2) / 2))).toReal • f x ∂μ = ∫ (a : Ω), (m32 (1 + t * (B o) o))⁻¹ • Real.exp (-(t * ‖Y o a‖ ^ 2) / 2) • f a ∂μ
    congr 1; ext ω; /-> ω : Ω  ⊢ (ENNReal.ofReal ((m32 (1 + t * (B o) o))⁻¹ * Real.exp (-(t * ‖Y o ω‖ ^ 2) / 2))).toReal • f ω = (m32 (1 + t * (B o) o))⁻¹ • Real.exp (-(t * ‖Y o ω‖ ^ 2) / 2) • f ω -/ rw [ENNReal.toReal_ofReal (by positivity), mul_smul]
  have key (u : Fin 3 → E) : ∫ ω, Complex.exp ((∑ k, Y (u k) ω k : ℝ) * Complex.I) ∂ν =
      Complex.exp (-(∑ k, B' (u k) (u k)) / 2 : ℝ) := by
    obtain ⟨s, hs⟩ : ∃ s : ℝ, s ^ 2 = 2 * Real.pi * t := ⟨√_, Real.sq_sqrt (by positivity)⟩
    let F (z : Fin 3 → ℝ) (ω : Ω) : ℂ := Complex.exp (-(Real.pi * 1 : ℝ) * ∑ k, (z k : ℂ) ^ 2) *
      Complex.exp ((∑ k, Y (u k + (s * z k) • o) ω k : ℝ) * Complex.I)
    have hi : Integrable (Function.uncurry F) (volume.prod μ) := by
      have := GaussianFourier.integrable_cexp_neg_mul_sum_add (ι := Fin 3) (b := (Real.pi * 1 : ℝ)) (by simp [Real.pi_pos]) 0
      --> this : Integrable (fun v => Complex.exp (-↑(Real.pi * 1) * ∑ i, ↑(v i) ^ 2 + ∑ i, 0 i * ↑(v i))) ℙ
      simp only [Pi.zero_apply, zero_mul, sum_const_zero, add_zero] at this
      --> this : Integrable (fun v => Complex.exp (-↑(Real.pi * 1) * ∑ i, ↑(v i) ^ 2)) ℙ
      refine (this.comp_fst μ).mul_bdd (c := 1) (Measurable.aestronglyMeasurable ?_) (.of_forall fun x => (Complex.norm_exp_ofReal_mul_I _).le)
      --> ⊢ Measurable fun x => Complex.exp (↑(∑ k, (Y (u k + (s * x.1 k) • o) x.2).ofLp k) * Complex.I)
      simp; /-> ⊢ Measurable fun x => Complex.exp ((∑ x_1, (↑((Y (u x_1) x.2).ofLp x_1) + ↑s * ↑(x.1 x_1) * ↑((Y o x.2).ofLp x_1))) * Complex.I) -/ fun_prop
    have h1 (ω) : ∫ z, F z ω = Real.exp (-(t * ‖Y o ω‖ ^ 2) / 2) • Complex.exp ((∑ k, Y (u k) ω k : ℝ) * Complex.I) := by
      have := congrArg (· * Complex.exp ((∑ k, Y (u k) ω k : ℝ) * Complex.I)) (gauss3 one_pos fun k => s * Y o ω k * Complex.I)
      --> this : (∫ (z : Fin 3 → ℝ), Complex.exp (-↑(Real.pi * 1) * ∑ k, ↑(z k) ^ 2 + ∑ k, ↑s * ↑((Y o ω).ofLp k) * Complex.I * ↑(z k))) * Complex.exp (↑(∑ k, (Y (u k) ω).ofLp k) * Complex.I) = ↑(m32 1) * Complex.exp ((∑ k, (↑s * ↑((Y o ω).ofLp k) * Complex.I) ^ 2) / (4 * ↑(Real.pi * 1))) * Complex.exp (↑(∑ k, (Y (u k) ω).ofLp k) * Complex.I)
      simp only [← integral_mul_const] at this
      --> this : ∫ (a : Fin 3 → ℝ), Complex.exp (-↑(Real.pi * 1) * ∑ k, ↑(a k) ^ 2 + ∑ x, ↑s * ↑((Y o ω).ofLp x) * Complex.I * ↑(a x)) * Complex.exp (↑(∑ x, (Y (u x) ω).ofLp x) * Complex.I) = ↑(m32 1) * Complex.exp ((∑ x, (↑s * ↑((Y o ω).ofLp x) * Complex.I) ^ 2) / (4 * ↑(Real.pi * 1))) * Complex.exp (↑(∑ x, (Y (u x) ω).ofLp x) * Complex.I)
      convert this using 1
      --> ⊢ ∫ (z : Fin 3 → ℝ), F z ω = ∫ (a : Fin 3 → ℝ), Complex.exp (-↑(Real.pi * 1) * ∑ k, ↑(a k) ^ 2 + ∑ x, ↑s * ↑((Y o ω).ofLp x) * Complex.I * ↑(a x)) * Complex.exp (↑(∑ x, (Y (u x) ω).ofLp x) * Complex.I)
      · congr 1; ext z; simp only [F, ← Complex.exp_add]; congr 1; simp [Fin.sum_univ_three]; /-> z : Fin 3 → ℝ  ⊢ (long) -/ ring
      --> ⊢ … = ↑(m32 1) * Complex.exp ((∑ x, (↑s * ↑((Y o ω).ofLp x) * Complex.I) ^ 2) / (4 * ↑(Real.pi * 1))) * Complex.exp (↑(∑ x, (Y (u x) ω).ofLp x) * Complex.I)
      · have hs' : (s : ℂ) ^ 2 = 2 * Real.pi * t := by exact_mod_cast hs
        simp [m32, EuclideanSpace.real_norm_sq_eq, Fin.sum_univ_three, mul_pow, hs']
        --> ⊢ Complex.exp (-(↑t * (↑((Y o ω).ofLp 0) ^ 2 + ↑((Y o ω).ofLp 1) ^ 2 + ↑((Y o ω).ofLp 2) ^ 2)) / 2) = Complex.exp ((-(2 * ↑Real.pi * ↑t * ↑((Y o ω).ofLp 2) ^ 2) + (-(2 * ↑Real.pi * ↑t * ↑((Y o ω).ofLp 1) ^ 2) + -(2 * ↑Real.pi * ↑t * ↑((Y o ω).ofLp 0) ^ 2))) / (4 * ↑Real.pi))
        congr 1; field_simp; /-> ⊢ -(↑t * … * 4) = ↑t * 2 ^ 2 * (-↑((Y o ω).ofLp 2) ^ 2 + (-↑((Y o ω).ofLp 1) ^ 2 + -↑((Y o ω).ofLp 0) ^ 2)) -/ ring
    have h2 : ∫ z, ∫ ω, F z ω ∂μ = m32 (1 + t * B o o) • Complex.exp (-(∑ k, B' (u k) (u k)) / 2 : ℝ) := by
      have := congrArg (· * Complex.exp (-(∑ k, B (u k) (u k)) / 2 : ℝ)) (gauss3 hD fun k => (-s * B (u k) o : ℝ))
      --> this : (∫ (z : Fin 3 → ℝ), Complex.exp (-↑(Real.pi * (1 + t * (B o) o)) * ∑ k, ↑(z k) ^ 2 + ∑ k, ↑(-s * (B (u k)) o) * ↑(z k))) * Complex.exp ↑((-∑ k, (B (u k)) (u k)) / 2) = ↑(m32 (1 + t * (B o) o)) * Complex.exp ((∑ k, ↑(-s * (B (u k)) o) ^ 2) / (4 * ↑(Real.pi * (1 + t * (B o) o)))) * Complex.exp ↑((-∑ k, (B (u k)) (u k)) / 2)
      simp only [← integral_mul_const] at this
      --> this : ∫ (a : Fin 3 → ℝ), Complex.exp (-↑(Real.pi * (1 + t * (B o) o)) * ∑ k, ↑(a k) ^ 2 + ∑ k, ↑(-s * (B (u k)) o) * ↑(a k)) * … = …
      convert this using 1
      --> ⊢ … = ∫ (a : Fin 3 → ℝ), Complex.exp (-↑(Real.pi * (1 + t * (B o) o)) * ∑ k, ↑(a k) ^ 2 + ∑ k, ↑(-s * (B (u k)) o) * ↑(a k)) * Complex.exp ↑((-∑ k, (B (u k)) (u k)) / 2)
      · congr 1; ext z; simp only [F]; rw [integral_const_mul, h.char]
        --> z : Fin 3 → ℝ
        --> ⊢ Complex.exp (-↑(Real.pi * 1) * ∑ k, ↑(z k) ^ 2) * Complex.exp ↑((-∑ k, (B (u k + (s * z k) • o)) (u k + (s * z k) • o)) / 2) = Complex.exp (-↑(Real.pi * (1 + t * (B o) o)) * ∑ k, ↑(z k) ^ 2 + ∑ k, ↑(-s * (B (u k)) o) * ↑(z k)) * …
        simp only [← Complex.exp_add]; congr 1; norm_cast; simp [Fin.sum_univ_three, h.symm o (u _)]
        linear_combination (-(z 0 ^ 2 + z 1 ^ 2 + z 2 ^ 2) * B o o / 2) * hs
      --> ⊢ … = ↑(m32 (1 + t * (B o) o)) * Complex.exp ((∑ k, ↑(-s * (B (u k)) o) ^ 2) / (4 * ↑(Real.pi * (1 + t * (B o) o)))) * Complex.exp ↑((-∑ k, (B (u k)) (u k)) / 2)
      · rw [mul_assoc, ← Complex.exp_add, Complex.real_smul]; congr 2; norm_cast
        --> ⊢ (-∑ k, (B' (u k)) (u k)) / 2 = (∑ i, (-s * (B (u i)) o) ^ 2) / (4 * (Real.pi * (1 + t * (B o) o))) + (-∑ k, (B (u k)) (u k)) / 2
        simp [hB, Fin.sum_univ_three, mul_pow, hs]; field_simp; /-> ⊢ (t * ((B (u 0)) o ^ 2 + (B (u 1)) o ^ 2 + (B (u 2)) o ^ 2) - (1 + t * (B o) o) * ((B (u 0)) (u 0) + (B (u 1)) (u 1) + (B (u 2)) (u 2))) * 4 = t * ((B (u 0)) o ^ 2 + (B (u 1)) o ^ 2 + (B (u 2)) o ^ 2) * 2 ^ 2 + (1 + t * (B o) o) * 4 * (-(B (u 2)) (u 2) + (-(B (u 1)) (u 1) + -(B (u 0)) (u 0))) -/ ring
    rw [hν]; simp_rw [← h1]
    --> ⊢ (m32 (1 + t * (B o) o))⁻¹ • ∫ (ω : Ω), ∫ (z : Fin 3 → ℝ), F z ω ∂μ = …
    rw [← integral_integral_swap hi, h2, inv_smul_smul₀ hD'.ne']
  refine ⟨ν, B', ⟨?_, hm, fun u v => by rw [hB, hB, h.symm u v]; ring, fun u => (div_nonneg (h.pos u) hD.le).trans (hp u), key⟩,
    hB, fun u hu => (div_pos hu hD).trans_le (hp u), fun f => by rw [hν]; /-> f : Ω → ℝ  ⊢ … = m32 (1 + t * (B o) o) * (m32 (1 + t * (B o) o))⁻¹ • ∫ (ω : Ω), Real.exp (-(t * ‖Y o ω‖ ^ 2) / 2) • f ω ∂μ -/ simp [hD'.ne']⟩
  --> ⊢ IsProbabilityMeasure ν
  rw [isProbabilityMeasure_iff_real]; /-> ⊢ ν.real Set.univ = 1 -/ simpa using key 0

lemma IsG.unique {Ω' E' : Type} [MeasurableSpace Ω'] [AddCommGroup E'] [Module ℝ E'] {μ' : Measure Ω'}
    {Y' : E' →ₗ[ℝ] Ω' → Space} {B' : E' →ₗ[ℝ] E' →ₗ[ℝ] ℝ} (h : IsG μ Y B) (h' : IsG μ' Y' B') {ι : Type} [Fintype ι]
    (e : ι → E) (e' : ι → E') (he : ∀ i j, B (e i) (e j) = B' (e' i) (e' j)) {f : (ι → Space) → ℝ} (hf : Measurable f) :
    ∫ ω, f (fun i => Y (e i) ω) ∂μ = ∫ ω, f (fun i => Y' (e' i) ω) ∂μ' := by
  classical
  have := h.prob; have := h'.prob; have hm := h.meas; have hm' := h'.meas
  --> this✝ : IsProbabilityMeasure μ;  this : IsProbabilityMeasure μ';  hm : ∀ (u : E), Measurable (Y u)
  --> hm' : ∀ (u : E'), Measurable (Y' u)
  rw [← integral_map (φ := fun ω i => Y (e i) ω) (by fun_prop) hf.aestronglyMeasurable,
    ← integral_map (φ := fun ω i => Y' (e' i) ω) (by fun_prop) hf.aestronglyMeasurable]
  --> ⊢ ∫ (y : ι → Space), f y ∂Measure.map (fun ω i => Y (e i) ω) μ = ∫ (y : ι → Space), f y ∂Measure.map (fun ω i => Y' (e' i) ω) μ'
  congr 1
  --> ⊢ Measure.map (fun ω i => Y (e i) ω) μ = Measure.map (fun ω i => Y' (e' i) ω) μ'
  refine Measure.ext_of_charFunDual (funext fun L => ?_)
  --> L : StrongDual ℝ (ι → Space)
  --> ⊢ charFunDual (Measure.map (fun ω i => Y (e i) ω) μ) L = charFunDual (Measure.map (fun ω i => Y' (e' i) ω) μ') L
  rw [charFunDual_apply, charFunDual_apply, integral_map (by fun_prop) (by fun_prop), integral_map (by fun_prop) (by fun_prop)]
  --> ⊢ ∫ (x : Ω), Complex.exp (↑(L fun i => Y (e i) x) * Complex.I) ∂μ = ∫ (x : Ω'), Complex.exp (↑(L fun i => Y' (e' i) x) * Complex.I) ∂μ'
  obtain ⟨c, hc⟩ : ∃ c : Fin 3 → ι → ℝ, ∀ x, L x = ∑ k, ∑ i, c k i * x i k := by
    refine ⟨fun k i => L (Pi.single i (EuclideanSpace.single k 1)), fun x => ?_⟩
    --> x : ι → Space
    --> ⊢ L x = ∑ k, ∑ i, (fun k i => L (Pi.single i (EuclideanSpace.single k 1))) k i * (x i).ofLp k
    have : x = ∑ k, ∑ i, x i k • (Pi.single i (EuclideanSpace.single k 1) : ι → Space) := by
      ext i k; /-> i : ι;  k : Fin 3  ⊢ (x i).ofLp k = ((∑ k, ∑ i, (x i).ofLp k • Pi.single i (EuclideanSpace.single k 1)) i).ofLp k -/ simp [Pi.single_apply, apply_ite (fun v : Space => v k)]
    conv_lhs => rw [this]
    --> ⊢ L (∑ k, ∑ i, (x i).ofLp k • Pi.single i (EuclideanSpace.single k 1)) = …
    simp [mul_comm]
  have a := h.char fun k => ∑ i, c k i • e i
  --> a : ∫ (ω : Ω), Complex.exp (↑(∑ k, (Y (∑ i, c k i • e i) ω).ofLp k) * Complex.I) ∂μ = Complex.exp ↑((-∑ k, (B (∑ i, c k i • e i)) (∑ i, c k i • e i)) / 2)
  have b := h'.char fun k => ∑ i, c k i • e' i
  --> b : ∫ (ω : Ω'), Complex.exp (↑(∑ k, (Y' (∑ i, c k i • e' i) ω).ofLp k) * Complex.I) ∂μ' = Complex.exp ↑((-∑ k, (B' (∑ i, c k i • e' i)) (∑ i, c k i • e' i)) / 2)
  simp [he] at a b; /-> a : ∫ (ω : Ω), Complex.exp ((∑ x, ∑ x_1, ↑(c x x_1) * ↑((Y (e x_1) ω).ofLp x)) * Complex.I) ∂μ = Complex.exp ((-∑ x, ∑ x_1, ↑(c x x_1) * ∑ x_2, ↑(c x x_2) * ↑((B' (e' x_2)) (e' x_1))) / 2);  b : ∫ (ω : Ω'), Complex.exp ((∑ x, ∑ x_1, ↑(c x x_1) * ↑((Y' (e' x_1) ω).ofLp x)) * Complex.I) ∂μ' = Complex.exp ((-∑ x, ∑ x_1, ↑(c x x_1) * ∑ x_2, ↑(c x x_2) * ↑((B' (e' x_2)) (e' x_1))) / 2) -/ simp [hc, a, b]

lemma exists_gauss {ι : Type} [Fintype ι] (S : ι → ι → ℝ) (hs : ∀ i j, S i j = S j i) (hp : ∀ x : ι → ℝ, 0 ≤ ∑ i, ∑ j, x i * (S i j * x j)) :
    ∃ (Ω E : Type) (_ : MeasurableSpace Ω) (_ : AddCommGroup E) (_ : Module ℝ E) (μ : Measure Ω) (Y : E →ₗ[ℝ] Ω → Space)
      (B : E →ₗ[ℝ] E →ₗ[ℝ] ℝ) (e : ι → E), IsG μ Y B ∧ ∀ i j, B (e i) (e j) = S i j := by
  classical
  have hS : (Matrix.of S).PosSemidef := .of_dotProduct_mulVec_nonneg (by ext i j; /-> i j : ι  ⊢ (Matrix.of S).conjTranspose i j = Matrix.of S i j -/ simp [hs i j])
    fun x => by simpa [dotProduct, Matrix.mulVec, mul_sum] using hp x
  refine ⟨Fin 3 → EuclideanSpace ℝ ι, ι → ℝ, inferInstance, inferInstance, inferInstance, Measure.pi fun _ => multivariateGaussian 0 (.of S),
    ⟨⟨fun u ω => WithLp.toLp 2 fun k => ∑ i, u i * ω k i, fun u v => by ext; /-> u v : ι → ℝ;  x✝ : Fin 3 → EuclideanSpace ℝ ι;  i✝ : Fin 3  ⊢ (WithLp.toLp 2 fun k => ∑ i, (u + v) i * (x✝ k).ofLp i).ofLp i✝ = (((fun ω => WithLp.toLp 2 fun k => ∑ i, u i * (ω k).ofLp i) + fun ω => WithLp.toLp 2 fun k => ∑ i, v i * (ω k).ofLp i) x✝).ofLp i✝ -/ simp [add_mul, sum_add_distrib]⟩,
      fun c u => by ext; simp [mul_sum, mul_assoc]⟩, Matrix.toLinearMap₂' ℝ (.of S), fun i => Pi.single i 1,
    ⟨inferInstance, fun u => by simp; fun_prop, fun u v => ?_, fun u => ?_, fun u => ?_⟩, fun i j => by simp [Matrix.toLinearMap₂'_apply']⟩
  --> u v : ι → ℝ
  --> ⊢ (((Matrix.toLinearMap₂' ℝ) (Matrix.of S)) u) v = (((Matrix.toLinearMap₂' ℝ) (Matrix.of S)) v) u
  · simp only [Matrix.toLinearMap₂'_apply]; rw [sum_comm]; /-> ⊢ ∑ y, ∑ x, u x • v y • Matrix.of S x y = ∑ i, ∑ j, v i • u j • Matrix.of S i j -/ simp [hs, mul_left_comm]
  --> u : ι → ℝ  ⊢ 0 ≤ (((Matrix.toLinearMap₂' ℝ) (Matrix.of S)) u) u
  · simpa [Matrix.toLinearMap₂'_apply'] using hS.dotProduct_mulVec_nonneg u
  --> u : Fin 3 → ι → ℝ
  --> ⊢ (∫ (ω : Fin 3 → EuclideanSpace ℝ ι), Complex.exp (↑(∑ k, ({ toFun := fun u ω => WithLp.toLp 2 fun k => ∑ i, u i * (ω k).ofLp i, map_add' := ⋯, map_smul' := ⋯ } (u k) ω).ofLp k) * Complex.I) ∂Measure.pi fun x => multivariateGaussian 0 (Matrix.of S)) = Complex.exp ↑((-∑ k, (((Matrix.toLinearMap₂' ℝ) (Matrix.of S)) (u k)) (u k)) / 2)
  · have := integral_fintype_prod_eq_prod (fun (k : Fin 3) (x : EuclideanSpace ℝ ι) => Complex.exp (⟪x, WithLp.toLp 2 (u k)⟫ * Complex.I))
      (μ := fun _ => multivariateGaussian 0 (.of S))
    --> this : (∫ (x : Fin 3 → EuclideanSpace ℝ ι), ∏ i, Complex.exp (↑⟪x i, WithLp.toLp 2 (u i)⟫ * Complex.I) ∂Measure.pi fun x => multivariateGaussian 0 (Matrix.of S)) = ∏ i, ∫ (x : EuclideanSpace ℝ ι), Complex.exp (↑⟪x, WithLp.toLp 2 (u i)⟫ * Complex.I) ∂multivariateGaussian 0 (Matrix.of S)
    simp only [← charFun_apply, charFun_multivariateGaussian hS, ← Complex.exp_sum] at this
    --> this : (∫ (x : Fin 3 → EuclideanSpace ℝ ι), Complex.exp (∑ x_1, ↑⟪x x_1, WithLp.toLp 2 (u x_1)⟫ * Complex.I) ∂…) = Complex.exp (∑ x, (↑⟪WithLp.toLp 2 (u x), 0⟫ * Complex.I - ↑(u x ⬝ᵥ (Matrix.of S).mulVec (u x)) / 2))
    simpa [PiLp.inner_apply, Matrix.toLinearMap₂'_apply', sum_mul, neg_div, sum_div] using this

end Gauss

/-! ### Gaussian means of the fields -/
section Fields
variable {Ω E : Type} [MeasurableSpace Ω] [AddCommGroup E] [Module ℝ E]
variable {μ : Measure Ω} {Y : E →ₗ[ℝ] Ω → Space} {B : E →ₗ[ℝ] E →ₗ[ℝ] ℝ}

@[simp] lemma sqr_eq (x : ℝ) : sqr x = x ^ 2 := (sq x).symm

lemma m52_eq {x : ℝ} (h : 0 < x) : m52 x = m32 x / x := by
  obtain ⟨r, hr, rfl⟩ : ∃ r, 0 < r ∧ x = r ^ 2 := ⟨√x, by positivity, (Real.sq_sqrt h.le).symm⟩
  --> ⊢ m52 (r ^ 2) = m32 (r ^ 2) / r ^ 2
  simp only [m52, m32, sqr_eq, Real.sqrt_sq hr.le]; /-> ⊢ r * (r ^ 2)⁻¹ * (r ^ 2)⁻¹ ^ 2 = r⁻¹ ^ 3 / r ^ 2 -/ field_simp

def qf (P Q R : ℝ) (x y : Space) : ℝ := P * ‖x‖ ^ 2 + Q * ‖y‖ ^ 2 - 2 * R * ⟪x, y⟫

def shr (P Q R A D G u v x y : ℝ) : ℝ :=
  ((P + (P * Q - R ^ 2) * D) * (u * x) + (Q + (P * Q - R ^ 2) * A) * (v * y) - (R + (P * Q - R ^ 2) * G) * (u * y + v * x)) /
    adet P Q R A D G

lemma norm_comb (v w : ℝ) (x y : Space) : ‖v • x + w • y‖ ^ 2 = qf (v ^ 2) (w ^ 2) (-(v * w)) x y := by
  simp [qf, norm_add_sq_real, norm_smul, mul_pow, inner_smul_left, inner_smul_right]; /-> ⊢ v ^ 2 * ‖x‖ ^ 2 + 2 * (w * (v * ⟪x, y⟫)) + w ^ 2 * ‖y‖ ^ 2 = v ^ 2 * ‖x‖ ^ 2 + w ^ 2 * ‖y‖ ^ 2 + 2 * (v * w) * ⟪x, y⟫ -/ ring

lemma chol {P Q R : ℝ} (hP : 0 ≤ P) (hQ : 0 ≤ Q) (hR : R ^ 2 ≤ P * Q) : ∃ l b, 0 ≤ b ∧ R = -(P * l) ∧ Q = P * l ^ 2 + b := by
  rcases hP.eq_or_lt with rfl | hP
  --> hP : 0 ≤ 0;  hR : R ^ 2 ≤ 0 * Q  ⊢ ∃ l b, 0 ≤ b ∧ R = -(0 * l) ∧ Q = 0 * l ^ 2 + b
  · exact ⟨0, Q, hQ, by simpa using hR, by simp⟩
  --> hP : 0 < P
  · exact ⟨-R / P, (P * Q - R ^ 2) / P, div_nonneg (by linarith) hP.le, by field_simp, by field_simp; /-> ⊢ Q * P = R ^ 2 + (Q * P - R ^ 2) -/ ring⟩

lemma qf_chol (P l b : ℝ) (x y : Space) : qf P (P * l ^ 2 + b) (-(P * l)) x y = P * ‖x + l • y‖ ^ 2 + b * ‖y‖ ^ 2 := by
  have := norm_comb 1 l x y
  --> this : ‖1 • x + l • y‖ ^ 2 = qf (1 ^ 2) (l ^ 2) (-(1 * l)) x y
  rw [one_smul] at this; simp only [this, qf]; /-> this : ‖x + l • y‖ ^ 2 = qf (1 ^ 2) (l ^ 2) (-(1 * l)) x y  ⊢ P * ‖x‖ ^ 2 + (P * l ^ 2 + b) * ‖y‖ ^ 2 - 2 * -(P * l) * ⟪x, y⟫ = P * (1 ^ 2 * ‖x‖ ^ 2 + l ^ 2 * ‖y‖ ^ 2 - 2 * -(1 * l) * ⟪x, y⟫) + b * ‖y‖ ^ 2 -/ ring

lemma IsG.tilt2 (h : IsG μ Y B) (a b : E) {P Q R : ℝ} (hP : 0 ≤ P) (hQ : 0 ≤ Q) (hR : R ^ 2 ≤ P * Q) :
    ∃ (ν : Measure Ω) (B' : E →ₗ[ℝ] E →ₗ[ℝ] ℝ), IsG ν Y B' ∧
    (∀ u v, B' u v = B u v - shr P Q R (B a a) (B b b) (B a b) (B u a) (B u b) (B v a) (B v b)) ∧ (∀ u, 0 < B u u → 0 < B' u u) ∧
    (∀ u v w, m32 (adet P Q R (B a a) (B b b) (B a b)) * B' u (v • a + w • b) =
      katom P Q R v w (B a a) (B b b) (B a b) * B u a + katom Q P R w v (B b b) (B a a) (B a b) * B u b) ∧
    ∀ f : Ω → ℝ, ∫ ω, Real.exp (-qf P Q R (Y a ω) (Y b ω) / 2) * f ω ∂μ = m32 (adet P Q R (B a a) (B b b) (B a b)) * ∫ ω, f ω ∂ν := by
  obtain ⟨l, s, hs, eR, eQ⟩ := chol hP hQ hR
  --> l s : ℝ;  hs : 0 ≤ s;  eR : R = -(P * l);  eQ : Q = P * l ^ 2 + s
  obtain ⟨ν₁, B₁, h₁, e₁, p₁, i₁⟩ := h.tilt (a + l • b) hP
  --> ν₁ : Measure Ω;  B₁ : E →ₗ[ℝ] E →ₗ[ℝ] ℝ;  h₁ : IsG ν₁ Y B₁
  --> e₁ : ∀ (u v : E), (B₁ u) v = (B u) v - P / (1 + P * (B (a + l • b)) (a + l • b)) * ((B u) (a + l • b) * (B v) (a + l • b))
  --> p₁ : ∀ (u : E), 0 < (B u) u → 0 < (B₁ u) u
  --> i₁ : ∀ (f : Ω → ℝ), ∫ (ω : Ω), Real.exp (-(P * ‖Y (a + l • b) ω‖ ^ 2) / 2) * f ω ∂μ = m32 (1 + P * (B (a + l • b)) (a + l • b)) * ∫ (ω : Ω), f ω ∂ν₁
  obtain ⟨ν₂, B₂, h₂, e₂, p₂, i₂⟩ := h₁.tilt b hs
  --> ν₂ : Measure Ω;  B₂ : E →ₗ[ℝ] E →ₗ[ℝ] ℝ;  h₂ : IsG ν₂ Y B₂
  --> e₂ : ∀ (u v : E), (B₂ u) v = (B₁ u) v - s / (1 + s * (B₁ b) b) * ((B₁ u) b * (B₁ v) b)
  --> p₂ : ∀ (u : E), 0 < (B₁ u) u → 0 < (B₂ u) u
  --> i₂ : ∀ (f : Ω → ℝ), ∫ (ω : Ω), Real.exp (-(s * ‖Y b ω‖ ^ 2) / 2) * f ω ∂ν₁ = m32 (1 + s * (B₁ b) b) * ∫ (ω : Ω), f ω ∂ν₂
  have d₁ : 0 < 1 + P * B (a + l • b) (a + l • b) := by have := h.pos (a + l • b); /-> this : 0 ≤ (B (a + l • b)) (a + l • b) -/ positivity
  have d₂ : 0 < 1 + s * B₁ b b := by have := h₁.pos b; /-> this : 0 ≤ (B₁ b) b -/ positivity
  generalize hx : 1 + P * B (a + l • b) (a + l • b) = x at *
  --> x : ℝ;  hx : 1 + P * (B (a + l • b)) (a + l • b) = x
  --> e₁ : ∀ (u v : E), (B₁ u) v = (B u) v - P / x * ((B u) (a + l • b) * (B v) (a + l • b))
  --> i₁ : ∀ (f : Ω → ℝ), ∫ (ω : Ω), Real.exp (-(P * ‖Y (a + l • b) ω‖ ^ 2) / 2) * f ω ∂μ = m32 x * ∫ (ω : Ω), f ω ∂ν₁
  --> d₁ : 0 < x
  have ed : adet P Q R (B a a) (B b b) (B a b) = x * (1 + s * B₁ b b) := by
    rw [e₁]; field_simp; simp [← hx, adet, eR, eQ, h.symm b a]; /-> ⊢ P * (B a) a + (P * l ^ 2 + s) * (B b) b + (1 + 2 * (P * l * (B a) b)) + (P * (P * l ^ 2 + s) - (P * l) ^ 2) * ((B a) a * (B b) b - (B a) b ^ 2) = 1 + P * ((B a) a + l * (B a) b + l * ((B a) b + l * (B b) b)) + s * ((1 + P * ((B a) a + l * (B a) b + l * ((B a) b + l * (B b) b))) * (B b) b - P * ((B a) b + l * (B b) b) ^ 2) -/ ring
  have d₃ : 0 < adet P Q R (B a a) (B b b) (B a b) := by rw [ed]; /-> ⊢ 0 < x * (1 + s * (B₁ b) b) -/ positivity
  have key (u v) : B₂ u v = B u v - shr P Q R (B a a) (B b b) (B a b) (B u a) (B u b) (B v a) (B v b) := by
    rw [e₂, shr, show 1 + s * B₁ b b = adet P Q R (B a a) (B b b) (B a b) / x by rw [ed]; /-> ⊢ 1 + s * (B₁ b) b = x * (1 + s * (B₁ b) b) / x -/ field_simp]
    --> ⊢ (B₁ u) v - s / (adet P Q R ((B a) a) ((B b) b) ((B a) b) / x) * ((B₁ u) b * (B₁ v) b) = (B u) v - ((P + (P * Q - R ^ 2) * (B b) b) * ((B u) a * (B v) a) + (Q + (P * Q - R ^ 2) * (B a) a) * ((B u) b * (B v) b) - (R + (P * Q - R ^ 2) * (B a) b) * ((B u) a * (B v) b + (B u) b * (B v) a)) / adet P Q R ((B a) a) ((B b) b) ((B a) b)
    simp only [e₁]; field_simp; simp [← hx, adet, eR, eQ, h.symm b a]; ring
  refine ⟨ν₂, B₂, h₂, key, fun u hu => p₂ u (p₁ u hu), fun u v w => ?_, fun f => ?_⟩
  --> u : E;  v w : ℝ  ⊢ … * (B₂ u) (v • a + w • b) = …
  · have : adet Q P R (B b b) (B a a) (B a b) = adet P Q R (B a a) (B b b) (B a b) := by unfold adet; /-> ⊢ Q * (B b) b + P * (B a) a + (1 - 2 * (R * (B a) b)) + (Q * P - sqr R) * ((B b) b * (B a) a - sqr ((B a) b)) = P * (B a) a + Q * (B b) b + (1 - 2 * (R * (B a) b)) + (P * Q - sqr R) * ((B a) a * (B b) b - sqr ((B a) b)) -/ ring
    simp only [map_add, map_smul, LinearMap.add_apply, LinearMap.smul_apply, smul_eq_mul, key, katom, this, m52_eq d₃, shr, h.symm b a]
    generalize m32 _ = m; field_simp; simp only [adet, sqr]; /-> m : ℝ  ⊢ (long) -/ ring
  --> f : Ω → ℝ  ⊢ … = … * ∫ (ω : Ω), f ω ∂ν₂
  · rw [ed, m32_mul d₁.le, mul_assoc, ← i₂, ← i₁]
    --> ⊢ … = ∫ (ω : Ω), Real.exp (-(P * ‖Y (a + l • b) ω‖ ^ 2) / 2) * (Real.exp (-(s * ‖Y b ω‖ ^ 2) / 2) * f ω) ∂μ
    congr 1; ext ω; rw [eR, eQ, qf_chol, ← mul_assoc, ← Real.exp_add]; congr 2; simp; /-> ω : Ω  ⊢ (-(s * ‖Y b ω‖ ^ 2) + -(P * ‖Y a ω + l • Y b ω‖ ^ 2)) / 2 = -(P * ‖Y a ω + l • Y b ω‖ ^ 2) / 2 + -(s * ‖Y b ω‖ ^ 2) / 2 -/ ring

lemma IsG.pd_pos (h : IsG μ Y B) {u v : E} (hd : B u v ^ 2 < B u u * B v v) : 0 < B v v ∧ ∀ l : ℝ, 0 < B (u + l • v) (u + l • v) := by
  have : 0 < B v v := pos_of_mul_pos_right ((sq_nonneg _).trans_lt hd) (h.pos u)
  refine ⟨this, fun l => pos_of_mul_pos_right ?_ this.le⟩
  --> l : ℝ  ⊢ 0 < (B v) v * (B (u + l • v)) (u + l • v)
  simp [h.symm v u]; /-> ⊢ 0 < (B v) v * ((B u) u + l * (B u) v + l * ((B u) v + l * (B v) v)) -/ nlinarith [sq_nonneg (B u v + l * B v v)]

lemma IsG.pd_of {ν : Measure Ω} {B' : E →ₗ[ℝ] E →ₗ[ℝ] ℝ} (h : IsG μ Y B) (h' : IsG ν Y B') (hp : ∀ u, 0 < B u u → 0 < B' u u)
    {u v : E} (hd : B u v ^ 2 < B u u * B v v) : B' u v ^ 2 < B' u u * B' v v := by
  have := discrim_lt_zero (b := 2 * B' u v) (c := B' u u) (hp _ (h.pd_pos hd).1).ne' fun x => by
    --> x : ℝ  ⊢ 0 < (B' v) v * (x * x) + 2 * (B' u) v * x + (B' u) u
    have := hp _ ((h.pd_pos hd).2 x); simp [h'.symm v u] at this; /-> this : 0 < (B' u) u + x * (B' u) v + x * ((B' u) v + x * (B' v) v) -/ linarith
  --> this : discrim ((B' v) v) (2 * (B' u) v) ((B' u) u) < 0
  unfold discrim at this; /-> this : (2 * (B' u) v) ^ 2 - 4 * (B' v) v * (B' u) u < 0 -/ linarith

/-- The field `f` is square integrable, and `k`, `l` give its products with linear fields. -/
def HasK (f : Space → Space → Space) (k l : ℝ → ℝ → ℝ → ℝ) : Prop := Measurable (Function.uncurry f) ∧
  ∀ {Ω E : Type} [MeasurableSpace Ω] [AddCommGroup E] [Module ℝ E] {μ : Measure Ω} {Y : E →ₗ[ℝ] Ω → Space} {B : E →ₗ[ℝ] E →ₗ[ℝ] ℝ},
    IsG μ Y B → ∀ {u v}, B u v ^ 2 < B u u * B v v → MemLp (fun ω => f (Y u ω) (Y v ω)) 2 μ ∧
      ∀ z, ∫ ω, ⟪f (Y u ω) (Y v ω), Y z ω⟫ ∂μ = k (B u u) (B v v) (B u v) * B u z + l (B u u) (B v v) (B u v) * B v z

variable {f g : Space → Space → Space} {k l k' l' : ℝ → ℝ → ℝ → ℝ}

lemma HasK.add (hf : HasK f k l) (hg : HasK g k' l') :
    HasK (fun x y => f x y + g x y) (fun A D G => k A D G + k' A D G) (fun A D G => l A D G + l' A D G) := by
  refine ⟨hf.1.add hg.1, fun h _ _ hd => ⟨(hf.2 h hd).1.add (hg.2 h hd).1, fun z => ?_⟩⟩
  --> Ω✝ E✝ : Type;  μ✝ : Measure Ω✝;  Y✝ : E✝ →ₗ[ℝ] Ω✝ → Space;  B✝ : E✝ →ₗ[ℝ] E✝ →ₗ[ℝ] ℝ
  --> h : IsG μ✝ Y✝ B✝;  x✝¹ x✝ : E✝;  hd : (B✝ x✝¹) x✝ ^ 2 < (B✝ x✝¹) x✝¹ * (B✝ x✝) x✝;  z : E✝
  --> ⊢ ∫ (ω : Ω✝), ⟪(fun x y => f x y + g x y) (Y✝ x✝¹ ω) (Y✝ x✝ ω), Y✝ z ω⟫ ∂μ✝ = (fun A D G => k A D G + k' A D G) ((B✝ x✝¹) x✝¹) ((B✝ x✝) x✝) ((B✝ x✝¹) x✝) * (B✝ x✝¹) z + (fun A D G => l A D G + l' A D G) ((B✝ x✝¹) x✝¹) ((B✝ x✝) x✝) ((B✝ x✝¹) x✝) * (B✝ x✝) z
  simp only [inner_add_left]
  --> ⊢ ∫ (ω : Ω✝), ⟪f (Y✝ x✝¹ ω) (Y✝ x✝ ω), Y✝ z ω⟫ + ⟪g (Y✝ x✝¹ ω) (Y✝ x✝ ω), Y✝ z ω⟫ ∂μ✝ = (k ((B✝ x✝¹) x✝¹) ((B✝ x✝) x✝) ((B✝ x✝¹) x✝) + k' ((B✝ x✝¹) x✝¹) ((B✝ x✝) x✝) ((B✝ x✝¹) x✝)) * (B✝ x✝¹) z + (l ((B✝ x✝¹) x✝¹) ((B✝ x✝) x✝) ((B✝ x✝¹) x✝) + l' ((B✝ x✝¹) x✝¹) ((B✝ x✝) x✝) ((B✝ x✝¹) x✝)) * (B✝ x✝) z
  rw [integral_add (int_inner (hf.2 h hd).1 (h.memLp z)) (int_inner (hg.2 h hd).1 (h.memLp z)), (hf.2 h hd).2, (hg.2 h hd).2]; /-> ⊢ … * (B✝ x✝¹) z + … * (B✝ x✝) z + (k' ((B✝ x✝¹) x✝¹) ((B✝ x✝) x✝) ((B✝ x✝¹) x✝) * (B✝ x✝¹) z + … * (B✝ x✝) z) = (k ((B✝ x✝¹) x✝¹) ((B✝ x✝) x✝) ((B✝ x✝¹) x✝) + k' ((B✝ x✝¹) x✝¹) ((B✝ x✝) x✝) ((B✝ x✝¹) x✝)) * (B✝ x✝¹) z + (l ((B✝ x✝¹) x✝¹) ((B✝ x✝) x✝) ((B✝ x✝¹) x✝) + l' ((B✝ x✝¹) x✝¹) ((B✝ x✝) x✝) ((B✝ x✝¹) x✝)) * (B✝ x✝) z -/ ring

lemma HasK.smul (hf : HasK f k l) (c : ℝ) : HasK (fun x y => c • f x y) (fun A D G => c * k A D G) (fun A D G => c * l A D G) := by
  refine ⟨hf.1.const_smul c, fun h _ _ hd => ⟨(hf.2 h hd).1.const_smul c, fun z => ?_⟩⟩
  --> Ω✝ E✝ : Type;  μ✝ : Measure Ω✝;  Y✝ : E✝ →ₗ[ℝ] Ω✝ → Space;  B✝ : E✝ →ₗ[ℝ] E✝ →ₗ[ℝ] ℝ
  --> h : IsG μ✝ Y✝ B✝;  x✝¹ x✝ : E✝;  hd : (B✝ x✝¹) x✝ ^ 2 < (B✝ x✝¹) x✝¹ * (B✝ x✝) x✝;  z : E✝
  --> ⊢ ∫ (ω : Ω✝), ⟪(fun x y => c • f x y) (Y✝ x✝¹ ω) (Y✝ x✝ ω), Y✝ z ω⟫ ∂μ✝ = (fun A D G => c * k A D G) ((B✝ x✝¹) x✝¹) ((B✝ x✝) x✝) ((B✝ x✝¹) x✝) * (B✝ x✝¹) z + (fun A D G => c * l A D G) ((B✝ x✝¹) x✝¹) ((B✝ x✝) x✝) ((B✝ x✝¹) x✝) * (B✝ x✝) z
  simp only [real_inner_smul_left, integral_const_mul, (hf.2 h hd).2]; /-> ⊢ c * (k ((B✝ x✝¹) x✝¹) ((B✝ x✝) x✝) ((B✝ x✝¹) x✝) * (B✝ x✝¹) z + l ((B✝ x✝¹) x✝¹) ((B✝ x✝) x✝) ((B✝ x✝¹) x✝) * (B✝ x✝) z) = c * k ((B✝ x✝¹) x✝¹) ((B✝ x✝) x✝) ((B✝ x✝¹) x✝) * (B✝ x✝¹) z + c * l ((B✝ x✝¹) x✝¹) ((B✝ x✝) x✝) ((B✝ x✝¹) x✝) * (B✝ x✝) z -/ ring

lemma HasK.swap (hf : HasK f k l) : HasK (fun x y => f y x) (fun A D G => l D A G) (fun A D G => k D A G) := by
  refine ⟨hf.1.comp measurable_swap, fun h u v hd => ?_⟩
  --> Ω✝ E✝ : Type;  μ✝ : Measure Ω✝;  Y✝ : E✝ →ₗ[ℝ] Ω✝ → Space;  B✝ : E✝ →ₗ[ℝ] E✝ →ₗ[ℝ] ℝ
  --> h : IsG μ✝ Y✝ B✝;  u v : E✝;  hd : (B✝ u) v ^ 2 < (B✝ u) u * (B✝ v) v
  --> ⊢ MemLp (fun ω => (fun x y => f y x) (Y✝ u ω) (Y✝ v ω)) 2 μ✝ ∧ ∀ (z : E✝), ∫ (ω : Ω✝), ⟪(fun x y => f y x) (Y✝ u ω) (Y✝ v ω), Y✝ z ω⟫ ∂μ✝ = (fun A D G => l D A G) ((B✝ u) u) ((B✝ v) v) ((B✝ u) v) * (B✝ u) z + (fun A D G => k D A G) ((B✝ u) u) ((B✝ v) v) ((B✝ u) v) * (B✝ v) z
  have := hf.2 h (u := v) (v := u) (by rw [h.symm v u]; /-> ⊢ (B✝ u) v ^ 2 < (B✝ v) v * (B✝ u) u -/ linarith)
  --> this : MemLp (fun ω => f (Y✝ v ω) (Y✝ u ω)) 2 μ✝ ∧ ∀ (z : E✝), ∫ (ω : Ω✝), ⟪f (Y✝ v ω) (Y✝ u ω), Y✝ z ω⟫ ∂μ✝ = k ((B✝ v) v) ((B✝ u) u) ((B✝ v) u) * (B✝ v) z + l ((B✝ v) v) ((B✝ u) u) ((B✝ v) u) * (B✝ u) z
  exact ⟨this.1, fun z => by rw [this.2, h.symm v u, add_comm]⟩

lemma HasK.congr (hf : HasK f k l) (e : ∀ x y, f x y = g x y)
    (ek : ∀ A D G, 0 < A → 0 < D → G ^ 2 < A * D → k A D G = k' A D G ∧ l A D G = l' A D G) : HasK g k' l' := by
  obtain rfl : f = g := funext₂ e
  --> ⊢ HasK f k' l'
  refine ⟨hf.1, fun h u v hd => ⟨(hf.2 h hd).1, fun z => ?_⟩⟩
  --> Ω✝ E✝ : Type;  μ✝ : Measure Ω✝;  Y✝ : E✝ →ₗ[ℝ] Ω✝ → Space;  B✝ : E✝ →ₗ[ℝ] E✝ →ₗ[ℝ] ℝ
  --> h : IsG μ✝ Y✝ B✝;  u v : E✝;  hd : (B✝ u) v ^ 2 < (B✝ u) u * (B✝ v) v;  z : E✝
  --> ⊢ ∫ (ω : Ω✝), ⟪f (Y✝ u ω) (Y✝ v ω), Y✝ z ω⟫ ∂μ✝ = k' ((B✝ u) u) ((B✝ v) v) ((B✝ u) v) * (B✝ u) z + l' ((B✝ u) u) ((B✝ v) v) ((B✝ u) v) * (B✝ v) z
  have := ek _ _ _ (by simpa using (h.pd_pos hd).2 0) (h.pd_pos hd).1 hd
  --> this : k ((B✝ u) u) ((B✝ v) v) ((B✝ u) v) = k' ((B✝ u) u) ((B✝ v) v) ((B✝ u) v) ∧ l ((B✝ u) u) ((B✝ v) v) ((B✝ u) v) = l' ((B✝ u) u) ((B✝ v) v) ((B✝ u) v)
  rw [(hf.2 h hd).2, this.1, this.2]

lemma hasK_lin : HasK (fun x _ => x) (fun _ _ _ => 3) (fun _ _ _ => 0) :=
  ⟨measurable_fst, fun h u _ _ => ⟨h.memLp u, fun z => by simp [h.inner]⟩⟩

def atomF (P Q R v w : ℝ) (x y : Space) : Space := Real.exp (-qf P Q R x y / 2) • (v • x + w • y)

lemma hasK_atom {P Q R : ℝ} (hP : 0 ≤ P) (hQ : 0 ≤ Q) (hR : R ^ 2 ≤ P * Q) (v w : ℝ) :
    HasK (atomF P Q R v w) (fun A D G => 3 * katom P Q R v w A D G) (fun A D G => 3 * katom Q P R w v D A G) := by
  refine ⟨by unfold atomF qf; fun_prop, fun {Ω E _ _ _ μ Y B} h a b _ => ⟨?_, fun z => ?_⟩⟩
  --> Ω E : Type;  x✝³ : MeasurableSpace Ω;  x✝² : AddCommGroup E;  x✝¹ : Module ℝ E;  μ : Measure Ω
  --> Y : E →ₗ[ℝ] Ω → Space;  B : E →ₗ[ℝ] E →ₗ[ℝ] ℝ;  h : IsG μ Y B;  a b : E
  --> x✝ : (B a) b ^ 2 < (B a) a * (B b) b  ⊢ MemLp (fun ω => atomF P Q R v w (Y a ω) (Y b ω)) 2 μ
  · have hm := h.meas
    --> hm : ∀ (u : E), Measurable (Y u)
    refine (h.memLp (v • a + w • b)).of_le (Measurable.aestronglyMeasurable (by unfold atomF qf; fun_prop)) (.of_forall fun ω => ?_)
    --> ω : Ω  ⊢ ‖atomF P Q R v w (Y a ω) (Y b ω)‖ ≤ ‖Y (v • a + w • b) ω‖
    obtain ⟨l, s, hs, rfl, rfl⟩ := chol hP hQ hR
    --> l s : ℝ;  hs : 0 ≤ s;  hQ : 0 ≤ P * l ^ 2 + s;  hR : (-(P * l)) ^ 2 ≤ P * (P * l ^ 2 + s)
    --> ⊢ ‖atomF P (P * l ^ 2 + s) (-(P * l)) v w (Y a ω) (Y b ω)‖ ≤ ‖Y (v • a + w • b) ω‖
    rw [atomF, norm_smul, qf_chol]; simp
    --> ⊢ Real.exp ((-(s * ‖Y b ω‖ ^ 2) + -(P * ‖Y a ω + l • Y b ω‖ ^ 2)) / 2) * ‖v • Y a ω + w • Y b ω‖ ≤ ‖v • Y a ω + w • Y b ω‖
    exact mul_le_of_le_one_left (norm_nonneg _) (Real.exp_le_one_iff.2 (by rw [← neg_add, neg_div, neg_nonpos]; /-> ⊢ 0 ≤ (s * ‖Y b ω‖ ^ 2 + P * ‖Y a ω + l • Y b ω‖ ^ 2) / 2 -/ positivity))
  --> Ω E : Type;  x✝³ : MeasurableSpace Ω;  x✝² : AddCommGroup E;  x✝¹ : Module ℝ E;  μ : Measure Ω
  --> Y : E →ₗ[ℝ] Ω → Space;  B : E →ₗ[ℝ] E →ₗ[ℝ] ℝ;  h : IsG μ Y B;  a b : E
  --> x✝ : (B a) b ^ 2 < (B a) a * (B b) b;  z : E
  --> ⊢ ∫ (ω : Ω), ⟪atomF P Q R v w (Y a ω) (Y b ω), Y z ω⟫ ∂μ = … ((B a) a) ((B b) b) ((B a) b) * (B a) z + (fun A D G => 3 * katom Q P R w v D A G) ((B a) a) ((B b) b) ((B a) b) * (B b) z
  · obtain ⟨ν, B', h', -, -, e, i⟩ := h.tilt2 a b hP hQ hR
    --> ν : Measure Ω;  B' : E →ₗ[ℝ] E →ₗ[ℝ] ℝ;  h' : IsG ν Y B'
    --> e : ∀ (u : E) (v w : ℝ), m32 (adet P Q R ((B a) a) ((B b) b) ((B a) b)) * (B' u) (v • a + w • b) = katom P Q R v w ((B a) a) ((B b) b) ((B a) b) * (B u) a + katom Q P R w v ((B b) b) ((B a) a) ((B a) b) * (B u) b
    --> i : ∀ (f : Ω → ℝ), ∫ (ω : Ω), Real.exp (-qf P Q R (Y a ω) (Y b ω) / 2) * f ω ∂μ = m32 (adet P Q R ((B a) a) ((B b) b) ((B a) b)) * ∫ (ω : Ω), f ω ∂ν
    have := h'.inner (v • a + w • b) z
    --> this : ∫ (ω : Ω), ⟪Y (v • a + w • b) ω, Y z ω⟫ ∂ν = 3 * (B' (v • a + w • b)) z
    simp only [map_add Y, map_smul Y, Pi.add_apply, Pi.smul_apply] at this
    --> this : ∫ (ω : Ω), ⟪v • Y a ω + w • Y b ω, Y z ω⟫ ∂ν = 3 * (B' (v • a + w • b)) z
    simp only [atomF, real_inner_smul_left]
    --> ⊢ ∫ (ω : Ω), Real.exp (-qf P Q R (Y a ω) (Y b ω) / 2) * ⟪v • Y a ω + w • Y b ω, Y z ω⟫ ∂μ = 3 * katom P Q R v w ((B a) a) ((B b) b) ((B a) b) * (B a) z + 3 * katom Q P R w v ((B b) b) ((B a) a) ((B a) b) * (B b) z
    rw [i, this, h'.symm, mul_left_comm, e, h.symm z, h.symm z]; /-> ⊢ 3 * (… * (B a) z + … * (B b) z) = 3 * katom P Q R v w ((B a) a) ((B b) b) ((B a) b) * (B a) z + 3 * katom Q P R w v ((B b) b) ((B a) a) ((B a) b) * (B b) z -/ ring

lemma laplace_one {q : ℝ} (hq : 0 < q) (g : ℝ) : IntegrableOn (fun t => Real.exp (-(t * q) / 2) * g) (Set.Ioi 0) ∧
    ∫ t in Set.Ioi 0, Real.exp (-(t * q) / 2) * g = 2 * (q⁻¹ * g) := by
  have e (t) : -(t * q) / 2 = -(q / 2) * t := by ring
  simp only [e]
  --> ⊢ IntegrableOn (fun t => Real.exp (-(q / 2) * t) * g) (Set.Ioi 0) ℙ ∧ ∫ (t : ℝ) in Set.Ioi 0, Real.exp (-(q / 2) * t) * g = 2 * (q⁻¹ * g)
  refine ⟨(integrableOn_exp_mul_Ioi (by linarith) 0).mul_const g, ?_⟩
  --> ⊢ ∫ (t : ℝ) in Set.Ioi 0, Real.exp (-(q / 2) * t) * g = 2 * (q⁻¹ * g)
  rw [integral_mul_const, integral_exp_mul_Ioi (by linarith)]; simp; /-> ⊢ 2 / q * g = 2 * (q⁻¹ * g) -/ ring

lemma laplace [SFinite μ] {q g : Ω → ℝ} (mq : Measurable q) (mg : Measurable g) (hq : ∀ᵐ ω ∂μ, 0 < q ω)
    (hi : Integrable (fun ω => (q ω)⁻¹ * g ω) μ) : IntegrableOn (fun t => ∫ ω, Real.exp (-(t * q ω) / 2) * g ω ∂μ) (Set.Ioi 0) ∧
    ∫ t in Set.Ioi 0, ∫ ω, Real.exp (-(t * q ω) / 2) * g ω ∂μ = 2 * ∫ ω, (q ω)⁻¹ * g ω ∂μ := by
  have : Integrable (Function.uncurry fun t ω => Real.exp (-(t * q ω) / 2) * g ω) ((volume.restrict (Set.Ioi 0)).prod μ) := by
    refine (integrable_prod_iff' (Measurable.aestronglyMeasurable (by fun_prop))).2 ⟨hq.mono fun ω h => (laplace_one h (g ω)).1, (hi.norm.const_mul 2).congr (hq.mono fun ω h => ?_)⟩
    --> ω : Ω;  h : 0 < q ω
    --> ⊢ (fun x => 2 * ‖(q x)⁻¹ * g x‖) ω = (fun y => ∫ (x : ℝ) in Set.Ioi 0, ‖Function.uncurry (fun t ω => Real.exp (-(t * q ω) / 2) * g ω) (x, y)‖) ω
    simp [(laplace_one h _).2, abs_of_pos h]
  refine ⟨this.integral_prod_left, ?_⟩
  --> ⊢ ∫ (t : ℝ) in Set.Ioi 0, ∫ (ω : Ω), Real.exp (-(t * q ω) / 2) * g ω ∂μ = 2 * ∫ (ω : Ω), (q ω)⁻¹ * g ω ∂μ
  rw [integral_integral_swap this, ← integral_const_mul]
  --> ⊢ ∫ (y : Ω), ∫ (x : ℝ) in Set.Ioi 0, Real.exp (-(x * q y) / 2) * g y ∂μ = ∫ (a : Ω), 2 * ((q a)⁻¹ * g a) ∂μ
  exact integral_congr_ae (hq.mono fun ω h => (laplace_one h _).2)

lemma laplace_int [IsFiniteMeasure μ] {q : Ω → ℝ} (mq : Measurable q) (hq : ∀ᵐ ω ∂μ, 0 < q ω)
    (hi : IntegrableOn (fun t => ∫ ω, Real.exp (-(t * q ω) / 2) * 1 ∂μ) (Set.Ioi 0)) : Integrable (fun ω => (q ω)⁻¹) μ := by
  have : Integrable (Function.uncurry fun t ω => Real.exp (-(t * q ω) / 2) * 1) ((volume.restrict (Set.Ioi 0)).prod μ) := by
    refine (integrable_prod_iff (Measurable.aestronglyMeasurable (by fun_prop))).2 ⟨?_, by simpa [IntegrableOn] using hi⟩
    --> ⊢ ∀ᵐ (x : ℝ) ∂ℙ.restrict (Set.Ioi 0), Integrable (fun y => Function.uncurry (fun t ω => Real.exp (-(t * q ω) / 2) * 1) (x, y)) μ
    filter_upwards [ae_restrict_mem measurableSet_Ioi] with t (ht : 0 < t)
    --> t : ℝ;  ht : 0 < t
    --> ⊢ Integrable (fun y => Function.uncurry (fun t ω => Real.exp (-(t * q ω) / 2) * 1) (t, y)) μ
    refine .of_bound (Measurable.aestronglyMeasurable (by fun_prop)) 1 (hq.mono fun ω h => ?_)
    --> ω : Ω;  h : 0 < q ω  ⊢ ‖Function.uncurry (fun t ω => Real.exp (-(t * q ω) / 2) * 1) (t, ω)‖ ≤ 1
    simp; /-> ⊢ -(t * q ω) / 2 ≤ 0 -/ nlinarith
  refine (this.integral_prod_right.div_const 2).congr (hq.mono fun ω h => ?_)
  --> ω : Ω;  h : 0 < q ω
  --> ⊢ (fun x => (∫ (x_1 : ℝ) in Set.Ioi 0, Function.uncurry (fun t ω => Real.exp (-(t * q ω) / 2) * 1) (x_1, x)) / 2) ω = (fun ω => (q ω)⁻¹) ω
  simp only [Function.uncurry, (laplace_one h _).2]; /-> ⊢ 2 * ((q ω)⁻¹ * 1) / 2 = (q ω)⁻¹ -/ ring

lemma tail_integral {T d : ℝ} (hT : 0 < T) (hd : 0 ≤ d) {v w : ℝ}
    (hi : 0 ≤ v ∧ 0 ≤ w ∨ IntegrableOn (fun t => m52 (1 + T * t + d ^ 2 * t ^ 2) * (v + t * w)) (Set.Ioi 0)) :
    ∫ t in Set.Ioi 0, m32 (1 + T * t + d ^ 2 * t ^ 2) = 2 / (T + 2 * d) ∧
    ∫ t in Set.Ioi 0, m52 (1 + T * t + d ^ 2 * t ^ 2) * (v + t * w) = 2 / 3 * (v * (T + 4 * d) + 2 * w) / (T + 2 * d) ^ 2 := by
  obtain ⟨r, er⟩ : ∃ r : ℝ → ℝ, ∀ t, √(1 + T * t + d ^ 2 * t ^ 2) = r t := ⟨_, fun _ => rfl⟩
  obtain ⟨Z, eZ⟩ : ∃ Z : ℝ → ℝ, ∀ t, T + 2 * d ^ 2 * t + 2 * d * r t = Z t := ⟨_, fun _ => rfl⟩
  have r0 : r 0 = 1 := by simp [← er]
  have facts (t : ℝ) (ht : 0 ≤ t) : 0 < r t ∧ T ≤ Z t ∧ 1 + T * t + d ^ 2 * t ^ 2 = r t ^ 2 ∧
      HasDerivAt r ((Z t - 2 * d * r t) / (2 * r t)) t ∧ HasDerivAt Z (d * Z t / r t) t := by
    have p : 0 < r t := by rw [← er]; /-> ⊢ 0 < √(1 + T * t + d ^ 2 * t ^ 2) -/ positivity
    have dr : HasDerivAt r ((Z t - 2 * d * r t) / (2 * r t)) t := by
      have := ((((hasDerivAt_id' t).const_mul T).const_add 1).fun_add ((hasDerivAt_pow 2 t).const_mul (d ^ 2))).sqrt (by positivity)
      --> this : HasDerivAt (fun y => √(1 + T * y + d ^ 2 * y ^ 2)) ((T * 1 + d ^ 2 * (↑2 * t ^ (2 - 1))) / (2 * √(1 + T * t + d ^ 2 * t ^ 2))) t
      simp only [er] at this; /-> this : HasDerivAt (fun y => r y) ((T * 1 + d ^ 2 * (↑2 * t ^ (2 - 1))) / (2 * r t)) t -/ exact this.congr_deriv (by rw [← eZ]; simp; /-> ⊢ (T + d ^ 2 * (2 * t)) / (2 * r t) = (T + 2 * d ^ 2 * t) / (2 * r t) -/ ring)
    refine ⟨p, by rw [← eZ, add_assoc, le_add_iff_nonneg_right]; positivity, by rw [← er, Real.sq_sqrt (by positivity)], dr, ?_⟩
    --> ⊢ HasDerivAt Z (d * Z t / r t) t
    have := (((hasDerivAt_id' t).const_mul (2 * d ^ 2)).const_add T).fun_add (dr.const_mul (2 * d))
    --> this : HasDerivAt (fun i => T + 2 * d ^ 2 * i + 2 * d * r i) (2 * d ^ 2 * 1 + 2 * d * ((Z t - 2 * d * r t) / (2 * r t))) t
    simp only [eZ] at this; /-> this : HasDerivAt (fun i => Z i) (2 * d ^ 2 * 1 + 2 * d * ((Z t - 2 * d * r t) / (2 * r t))) t -/ exact this.congr_deriv (by field_simp; /-> ⊢ d * (2 * d * r t + (Z t - 2 * d * r t)) = d * Z t -/ ring)
  have lim : Tendsto r atTop atTop := by
    rw [← funext er]
    --> ⊢ Tendsto (fun x => √(1 + T * x + d ^ 2 * x ^ 2)) atTop atTop
    exact Real.tendsto_sqrt_atTop.comp (tendsto_atTop_mono (fun t => by simp; nlinarith [sq_nonneg (d * t)]) (tendsto_id.const_mul_atTop hT))
  constructor
  --> ⊢ ∫ (t : ℝ) in Set.Ioi 0, m32 (1 + T * t + d ^ 2 * t ^ 2) = 2 / (T + 2 * d)
  · rw [integral_Ioi_of_hasDerivAt_of_nonneg' (g := fun t => -2 / (r t * Z t)) (l := 0)]
    --> ⊢ 0 - -2 / (r 0 * Z 0) = 2 / (T + 2 * d)
    · simp [← eZ, r0, neg_div]
    --> ⊢ ∀ x ∈ Set.Ici 0, HasDerivAt (fun t => -2 / (r t * Z t)) (m32 (1 + T * x + d ^ 2 * x ^ 2)) x
    · intro t ht
      --> t : ℝ;  ht : t ∈ Set.Ici 0
      --> ⊢ HasDerivAt (fun t => -2 / (r t * Z t)) (m32 (1 + T * t + d ^ 2 * t ^ 2)) t
      obtain ⟨p, z, e, dr, dZ⟩ := facts t ht
      --> p : 0 < r t;  z : T ≤ Z t;  e : 1 + T * t + d ^ 2 * t ^ 2 = r t ^ 2
      --> dr : HasDerivAt r ((Z t - 2 * d * r t) / (2 * r t)) t;  dZ : HasDerivAt Z (d * Z t / r t) t
      have := hT.trans_le z
      --> this : 0 < Z t
      exact ((hasDerivAt_const t _).fun_div (dr.fun_mul dZ) (by positivity)).congr_deriv (by rw [m32, er]; field_simp; /-> ⊢ 0 * r t ^ 2 - -(Z t - r t * 2 * d + r t * 2 * d) = Z t -/ ring)
    --> ⊢ ∀ x ∈ Set.Ioi 0, 0 ≤ m32 (1 + T * x + d ^ 2 * x ^ 2)
    · intro t _; unfold m32; /-> t : ℝ;  a✝ : t ∈ Set.Ioi 0  ⊢ 0 ≤ (√(1 + T * t + d ^ 2 * t ^ 2))⁻¹ ^ 3 -/ positivity
    --> ⊢ Tendsto (fun t => -2 / (r t * Z t)) atTop (𝓝 0)
    · refine tendsto_const_nhds.div_atTop (tendsto_atTop_mono' _ ?_ (lim.atTop_mul_const hT))
      --> ⊢ (fun x => r x * T) ≤ᶠ[atTop] fun t => r t * Z t
      filter_upwards [eventually_ge_atTop 0] with t ht using mul_le_mul_of_nonneg_left (facts t ht).2.1 (facts t ht).1.le
  --> ⊢ ∫ (t : ℝ) in Set.Ioi 0, m52 (1 + T * t + d ^ 2 * t ^ 2) * (v + t * w) = 2 / 3 * (v * (T + 4 * d) + 2 * w) / (T + 2 * d) ^ 2
  let F (t) := -2 / 3 * ((v + t * w) * (Z t + 2 * d * r t) + 2 * w * r t ^ 2) / (r t ^ 3 * Z t ^ 2)
  have dF (t) (ht : t ∈ Set.Ici 0) : HasDerivAt F (m52 (1 + T * t + d ^ 2 * t ^ 2) * (v + t * w)) t := by
    obtain ⟨p, z, e, dr, dZ⟩ := facts t ht
    --> p : 0 < r t;  z : T ≤ Z t;  e : 1 + T * t + d ^ 2 * t ^ 2 = r t ^ 2
    --> dr : HasDerivAt r ((Z t - 2 * d * r t) / (2 * r t)) t;  dZ : HasDerivAt Z (d * Z t / r t) t
    have := hT.trans_le z
    --> this : 0 < Z t
    refine (((((((hasDerivAt_id' t).mul_const w).const_add v).fun_mul (dZ.fun_add (dr.const_mul (2 * d)))).fun_add ((dr.fun_pow 2).const_mul (2 * w))).const_mul _).fun_div
      ((dr.fun_pow 3).fun_mul (dZ.fun_pow 2)) (by positivity)).congr_deriv ?_
    rw [m52_eq (by rw [e]; positivity), m32, er, e]; simp; field_simp; /-> ⊢ -(2 * r t * (w * r t * (Z t + 2 * d * r t) + d * (v + w * t) * (Z t + (Z t - 2 * d * r t)) + 2 * w * r t * (Z t - 2 * d * r t))) - -(((Z t + 2 * d * r t) * (v + w * t) + 2 * w * r t ^ 2) * (3 * (Z t - 2 * d * r t) + 2 ^ 2 * d * r t)) = 3 * Z t ^ 2 * (v + w * t) -/ ring
  have lF : Tendsto F atTop (𝓝 0) := by
    refine squeeze_zero_norm' ?_ ((tendsto_const_nhds (x := 2 / 3 * ((|v| + 1 / T * |w|) * 2 / T + 2 * |w| / T ^ 2))).div_atTop lim)
    --> ⊢ ∀ᶠ (n : ℝ) in atTop, ‖F n‖ ≤ 2 / 3 * ((|v| + 1 / T * |w|) * 2 / T + 2 * |w| / T ^ 2) / r n
    filter_upwards [eventually_ge_atTop 0] with t ht
    --> t : ℝ;  ht : 0 ≤ t  ⊢ ‖F t‖ ≤ 2 / 3 * ((|v| + 1 / T * |w|) * 2 / T + 2 * |w| / T ^ 2) / r t
    obtain ⟨p, z, e, -⟩ := facts t ht
    --> p : 0 < r t;  z : T ≤ Z t;  e : 1 + T * t + d ^ 2 * t ^ 2 = r t ^ 2
    have := hT.trans_le z
    --> this : 0 < Z t
    have e1 : F t = -(2 / 3 * ((v / r t ^ 2 + t / r t ^ 2 * w) * ((Z t + 2 * d * r t) / Z t) / Z t + 2 * w / Z t ^ 2)) / r t := by simp only [F]; /-> ⊢ -2 / 3 * ((v + t * w) * (Z t + 2 * d * r t) + 2 * w * r t ^ 2) / (r t ^ 3 * Z t ^ 2) = … -/ field_simp
    rw [e1, norm_div, norm_neg, norm_mul, Real.norm_of_nonneg p.le, Real.norm_of_nonneg (by norm_num : (0 : ℝ) ≤ 2 / 3)]
    --> ⊢ 2 / 3 * ‖(v / r t ^ 2 + t / r t ^ 2 * w) * ((Z t + 2 * d * r t) / Z t) / Z t + 2 * w / Z t ^ 2‖ / r t ≤ …
    gcongr
    --> ⊢ … ≤ (|v| + 1 / T * |w|) * 2 / T + 2 * |w| / T ^ 2
    refine (abs_add_le _ _).trans ?_
    --> ⊢ |…| + |2 * w / Z t ^ 2| ≤ …
    simp only [abs_div, abs_mul, abs_pow, abs_two, abs_of_pos this, abs_of_pos (show 0 < Z t + 2 * d * r t by positivity)]
    --> ⊢ |v / r t ^ 2 + t / r t ^ 2 * w| * ((Z t + 2 * d * r t) / Z t) / Z t + 2 * |w| / Z t ^ 2 ≤ …
    gcongr
    --> ⊢ |v / r t ^ 2 + t / r t ^ 2 * w| ≤ |v| + 1 / T * |w|
    · refine (abs_add_le _ _).trans ?_
      --> ⊢ |v / r t ^ 2| + |t / r t ^ 2 * w| ≤ |v| + 1 / T * |w|
      simp only [abs_div, abs_mul, abs_pow, abs_of_pos p, abs_of_nonneg ht]
      --> ⊢ |v| / r t ^ 2 + t / r t ^ 2 * |w| ≤ |v| + 1 / T * |w|
      refine add_le_add (div_le_self (abs_nonneg _) (by nlinarith [sq_nonneg (d * t)])) (mul_le_mul_of_nonneg_right ?_ (abs_nonneg _))
      --> ⊢ t / r t ^ 2 ≤ 1 / T
      field_simp; /-> ⊢ t * T ≤ r t ^ 2 -/ nlinarith [sq_nonneg (d * t)]
    --> ⊢ (Z t + 2 * d * r t) / Z t ≤ 2
    · rw [div_le_iff₀ this, ← eZ]; /-> ⊢ T + 2 * d ^ 2 * t + 2 * d * r t + 2 * d * r t ≤ 2 * (T + 2 * d ^ 2 * t + 2 * d * r t) -/ nlinarith [mul_nonneg (sq_nonneg d) ht]
  have : 2 / 3 * (v * (T + 4 * d) + 2 * w) / (T + 2 * d) ^ 2 = 0 - F 0 := by simp [F, ← eZ, r0]; /-> ⊢ … = -(-2 / 3 * (v * (T + 2 * d + 2 * d) + 2 * w) / (T + 2 * d) ^ 2) -/ ring
  rw [this]
  --> ⊢ ∫ (t : ℝ) in Set.Ioi 0, m52 (1 + T * t + d ^ 2 * t ^ 2) * (v + t * w) = 0 - F 0
  rcases hi with ⟨hv, hw⟩ | hi
  --> hv : 0 ≤ v;  hw : 0 ≤ w
  · exact integral_Ioi_of_hasDerivAt_of_nonneg' dF (fun t (ht : 0 < t) => by simp only [m52, sqr]; positivity) lF
  --> hi : IntegrableOn (fun t => m52 (1 + T * t + d ^ 2 * t ^ 2) * (v + t * w)) (Set.Ioi 0) ℙ
  · exact integral_Ioi_of_hasDerivAt_of_tendsto' dF hi lF

lemma IsG.form (h : IsG μ Y B) {a b : E} (hd : B a b ^ 2 < B a a * B b b) {P Q R : ℝ} (hP : 0 < P) (hR : R ^ 2 ≤ P * Q) {T d : ℝ}
    (eT : T = P * B a a + Q * B b b - 2 * R * B a b) (ed : d = √(P * Q - R ^ 2) * √(B a a * B b b - B a b ^ 2)) :
    (∀ᵐ ω ∂μ, 0 < qf P Q R (Y a ω) (Y b ω)) ∧ Integrable (fun ω => (qf P Q R (Y a ω) (Y b ω))⁻¹) μ ∧
    ∫ ω, (qf P Q R (Y a ω) (Y b ω))⁻¹ ∂μ = (T + 2 * d)⁻¹ ∧ ∀ v w C, (∀ x y, ‖v • x + w • y‖ ^ 2 ≤ C * qf P Q R x y) →
    MemLp (fun ω => (qf P Q R (Y a ω) (Y b ω))⁻¹ • (v • Y a ω + w • Y b ω)) 2 μ ∧
    ∀ z, ∫ ω, ⟪(qf P Q R (Y a ω) (Y b ω))⁻¹ • (v • Y a ω + w • Y b ω), Y z ω⟫ ∂μ = ((v * B a z + w * B b z) * (T + 4 * d) +
      2 * ((Q * v + R * w) * (B b b * B a z - B a b * B b z) + (R * v + P * w) * (B a a * B b z - B a b * B a z))) / (T + 2 * d) ^ 2 := by
  have := h.prob
  --> this : IsProbabilityMeasure μ
  have hm := h.meas
  --> hm : ∀ (u : E), Measurable (Y u)
  have hQ : 0 ≤ Q := by nlinarith [sq_nonneg R]
  have mq : Measurable fun ω => qf P Q R (Y a ω) (Y b ω) := by unfold qf; /-> ⊢ Measurable fun ω => P * ‖Y a ω‖ ^ 2 + Q * ‖Y b ω‖ ^ 2 - 2 * R * ⟪Y a ω, Y b ω⟫ -/ fun_prop
  obtain ⟨hq, hT⟩ : (∀ᵐ ω ∂μ, 0 < qf P Q R (Y a ω) (Y b ω)) ∧ 0 < T := by
    obtain ⟨l, s, hs, rfl, rfl⟩ := chol hP.le hQ hR
    --> l s : ℝ;  hs : 0 ≤ s;  hQ : 0 ≤ P * l ^ 2 + s;  hR : (-(P * l)) ^ 2 ≤ P * (P * l ^ 2 + s)
    --> eT : T = P * (B a) a + (P * l ^ 2 + s) * (B b) b - 2 * -(P * l) * (B a) b
    --> ed : d = √(P * (P * l ^ 2 + s) - (-(P * l)) ^ 2) * √((B a) a * (B b) b - (B a) b ^ 2)
    --> mq : Measurable fun ω => qf P (P * l ^ 2 + s) (-(P * l)) (Y a ω) (Y b ω)
    --> ⊢ (∀ᵐ (ω : Ω) ∂μ, 0 < qf P (P * l ^ 2 + s) (-(P * l)) (Y a ω) (Y b ω)) ∧ 0 < T
    have p := (h.pd_pos hd).2 l
    --> p : 0 < (B (a + l • b)) (a + l • b)
    refine ⟨(h.ne p).mono fun ω h => ?_, ?_⟩
    --> ω : Ω;  h : Y (a + l • b) ω ≠ 0  ⊢ 0 < qf P (P * l ^ 2 + s) (-(P * l)) (Y a ω) (Y b ω)
    · simp at h; rw [qf_chol]; /-> h : ¬Y a ω + l • Y b ω = 0  ⊢ 0 < P * ‖Y a ω + l • Y b ω‖ ^ 2 + s * ‖Y b ω‖ ^ 2 -/ positivity
    --> ⊢ 0 < T
    · simp [h.symm b a] at p; /-> p : 0 < (B a) a + l * (B a) b + l * ((B a) b + l * (B b) b) -/ nlinarith [mul_pos hP p, mul_nonneg hs (h.pos b)]
  have d0 : 0 ≤ d := by rw [ed]; /-> ⊢ 0 ≤ √(P * Q - R ^ 2) * √((B a) a * (B b) b - (B a) b ^ 2) -/ positivity
  have ea (t) : adet (t * P) (t * Q) (t * R) (B a a) (B b b) (B a b) = 1 + T * t + d ^ 2 * t ^ 2 := by
    rw [ed, mul_pow, Real.sq_sqrt (by linarith), Real.sq_sqrt (by linarith), eT]; simp only [adet, sqr]; /-> ⊢ t * P * (B a) a + t * Q * (B b) b + (1 - 2 * (t * R * (B a) b)) + (t * P * (t * Q) - t * R * (t * R)) * ((B a) a * (B b) b - (B a) b * (B a) b) = 1 + (P * (B a) a + Q * (B b) b - 2 * R * (B a) b) * t + (P * Q - R ^ 2) * ((B a) a * (B b) b - (B a) b ^ 2) * t ^ 2 -/ ring
  have eq (t x y) : qf (t * P) (t * Q) (t * R) x y = t * qf P Q R x y := by unfold qf; /-> ⊢ t * P * ‖x‖ ^ 2 + t * Q * ‖y‖ ^ 2 - 2 * (t * R) * ⟪x, y⟫ = t * (P * ‖x‖ ^ 2 + Q * ‖y‖ ^ 2 - 2 * R * ⟪x, y⟫) -/ ring
  have til (t : ℝ) (ht : 0 < t) := h.tilt2 a b (P := t * P) (Q := t * Q) (R := t * R) (by positivity) (by positivity) (by nlinarith [sq_nonneg t])
  simp only [ea, eq] at til
  have i1 : ∫ t in Set.Ioi 0, ∫ ω, Real.exp (-(t * qf P Q R (Y a ω) (Y b ω)) / 2) * 1 ∂μ = 2 / (T + 2 * d) := by
    rw [← (tail_integral hT d0 (.inl ⟨le_rfl, le_rfl⟩)).1]
    --> ⊢ … = ∫ (t : ℝ) in Set.Ioi 0, m32 (1 + T * t + d ^ 2 * t ^ 2)
    refine setIntegral_congr_fun measurableSet_Ioi fun t ht => ?_
    --> t : ℝ;  ht : t ∈ Set.Ioi 0
    --> ⊢ ∫ (ω : Ω), Real.exp (-(t * qf P Q R (Y a ω) (Y b ω)) / 2) * 1 ∂μ = m32 (1 + T * t + d ^ 2 * t ^ 2)
    obtain ⟨ν, B', h', -, -, -, i⟩ := til t ht
    --> ν : Measure Ω;  B' : E →ₗ[ℝ] E →ₗ[ℝ] ℝ;  h' : IsG ν Y B'
    --> i : ∀ (f : Ω → ℝ), ∫ (ω : Ω), Real.exp (-(t * qf P Q R (Y a ω) (Y b ω)) / 2) * f ω ∂μ = m32 (1 + T * t + d ^ 2 * t ^ 2) * ∫ (ω : Ω), f ω ∂ν
    have := h'.prob
    --> this : IsProbabilityMeasure ν
    simp only [i]; /-> ⊢ m32 (1 + T * t + d ^ 2 * t ^ 2) * ∫ (ω : Ω), 1 ∂ν = m32 (1 + T * t + d ^ 2 * t ^ 2) -/ simp
  have i2 := laplace_int mq hq (Integrable.of_integral_ne_zero (by rw [i1]; /-> ⊢ 2 / (T + 2 * d) ≠ 0 -/ positivity))
  --> i2 : Integrable (fun ω => (qf P Q R (Y a ω) (Y b ω))⁻¹) μ
  refine ⟨hq, i2, ?_, fun v w C hC => ?_⟩
  --> ⊢ ∫ (ω : Ω), (qf P Q R (Y a ω) (Y b ω))⁻¹ ∂μ = (T + 2 * d)⁻¹
  · rw [(laplace mq measurable_const hq (i2.mul_const 1)).2] at i1
    --> i1 : 2 * ∫ (ω : Ω), (qf P Q R (Y a ω) (Y b ω))⁻¹ * 1 ∂μ = 2 / (T + 2 * d)
    simp only [mul_one] at i1; /-> i1 : 2 * ∫ (ω : Ω), (qf P Q R (Y a ω) (Y b ω))⁻¹ ∂μ = 2 / (T + 2 * d) -/ linear_combination i1 / 2
  --> v w C : ℝ;  hC : ∀ (x y : Space), ‖v • x + w • y‖ ^ 2 ≤ C * qf P Q R x y
  have ml : MemLp (fun ω => (qf P Q R (Y a ω) (Y b ω))⁻¹ • (v • Y a ω + w • Y b ω)) 2 μ := by
    refine (memLp_two_iff_integrable_sq_norm (Measurable.aestronglyMeasurable (by fun_prop))).2 ((i2.const_mul C).mono' (Measurable.aestronglyMeasurable (by fun_prop)) (hq.mono fun ω h => ?_))
    --> ω : Ω;  h : 0 < qf P Q R (Y a ω) (Y b ω)
    --> ⊢ ‖‖(qf P Q R (Y a ω) (Y b ω))⁻¹ • (v • Y a ω + w • Y b ω)‖ ^ 2‖ ≤ C * (qf P Q R (Y a ω) (Y b ω))⁻¹
    rw [norm_pow, norm_norm, norm_smul, mul_pow, norm_inv, Real.norm_of_nonneg h.le]
    --> ⊢ (qf P Q R (Y a ω) (Y b ω))⁻¹ ^ 2 * ‖v • Y a ω + w • Y b ω‖ ^ 2 ≤ C * (qf P Q R (Y a ω) (Y b ω))⁻¹
    grw [hC]; field_simp; /-> ⊢ C ≤ C -/ rfl
  refine ⟨ml, fun z => ?_⟩
  --> z : E
  have i3 := int_inner ml (h.memLp z)
  --> i3 : Integrable (fun ω => ⟪(qf P Q R (Y a ω) (Y b ω))⁻¹ • (v • Y a ω + w • Y b ω), Y z ω⟫) μ
  simp only [real_inner_smul_left] at i3 ⊢
  --> i3 : Integrable (fun ω => (qf P Q R (Y a ω) (Y b ω))⁻¹ * ⟪v • Y a ω + w • Y b ω, Y z ω⟫) μ
  --> ⊢ ∫ (ω : Ω), (qf P Q R (Y a ω) (Y b ω))⁻¹ * ⟪v • Y a ω + w • Y b ω, Y z ω⟫ ∂μ = …
  obtain ⟨i4, i5⟩ := laplace mq (by fun_prop) hq i3
  --> i4 : IntegrableOn (fun t => ∫ (ω : Ω), Real.exp (-(t * qf P Q R (Y a ω) (Y b ω)) / 2) * ⟪v • Y a ω + w • Y b ω, Y z ω⟫ ∂μ) (Set.Ioi 0) ℙ
  --> i5 : ∫ (t : ℝ) in Set.Ioi 0, ∫ (ω : Ω), Real.exp (-(t * qf P Q R (Y a ω) (Y b ω)) / 2) * ⟪v • Y a ω + w • Y b ω, Y z ω⟫ ∂μ = 2 * ∫ (ω : Ω), (qf P Q R (Y a ω) (Y b ω))⁻¹ * ⟪v • Y a ω + w • Y b ω, Y z ω⟫ ∂μ
  have e : Set.EqOn (fun t => (∫ ω, Real.exp (-(t * qf P Q R (Y a ω) (Y b ω)) / 2) * ⟪v • Y a ω + w • Y b ω, Y z ω⟫ ∂μ) / 3)
      (fun t => m52 (1 + T * t + d ^ 2 * t ^ 2) * ((v * B a z + w * B b z) + t * ((Q * v + R * w) * (B b b * B a z - B a b * B b z) + (R * v + P * w) * (B a a * B b z - B a b * B a z)))) (Set.Ioi 0) := by
    intro t (ht : 0 < t)
    --> t : ℝ;  ht : 0 < t
    --> ⊢ (fun t => (∫ (ω : Ω), Real.exp (-(t * qf P Q R (Y a ω) (Y b ω)) / 2) * ⟪v • Y a ω + w • Y b ω, Y z ω⟫ ∂μ) / 3) t = (fun t => m52 (1 + T * t + d ^ 2 * t ^ 2) * (v * (B a) z + w * (B b) z + t * ((Q * v + R * w) * ((B b) b * (B a) z - (B a) b * (B b) z) + (R * v + P * w) * ((B a) a * (B b) z - (B a) b * (B a) z)))) t
    have := ((hasK_atom (P := t * P) (Q := t * Q) (R := t * R) (by positivity) (by positivity) (by nlinarith [sq_nonneg t]) v w).2 h hd).2 z
    --> this : ∫ (ω : Ω), ⟪atomF (t * P) (t * Q) (t * R) v w (Y a ω) (Y b ω), Y z ω⟫ ∂μ = (fun A D G => 3 * katom (t * P) (t * Q) (t * R) v w A D G) ((B a) a) ((B b) b) ((B a) b) * (B a) z + (fun A D G => 3 * katom (t * Q) (t * P) (t * R) w v D A G) ((B a) a) ((B b) b) ((B a) b) * (B b) z
    have e : adet (t * Q) (t * P) (t * R) (B b b) (B a a) (B a b) = 1 + T * t + d ^ 2 * t ^ 2 := by rw [← ea]; unfold adet; /-> ⊢ t * Q * (B b) b + t * P * (B a) a + (1 - 2 * (t * R * (B a) b)) + (t * Q * (t * P) - sqr (t * R)) * ((B b) b * (B a) a - sqr ((B a) b)) = t * P * (B a) a + t * Q * (B b) b + (1 - 2 * (t * R * (B a) b)) + (t * P * (t * Q) - sqr (t * R)) * ((B a) a * (B b) b - sqr ((B a) b)) -/ ring
    simp only [atomF, real_inner_smul_left, eq, katom, ea, e] at this
    --> this : ∫ (ω : Ω), Real.exp (-(t * qf P Q R (Y a ω) (Y b ω)) / 2) * ⟪v • Y a ω + w • Y b ω, Y z ω⟫ ∂μ = 3 * (m52 (1 + T * t + d ^ 2 * t ^ 2) * (v + (t * Q * v + t * R * w) * (B b) b - (t * R * v + t * P * w) * (B a) b)) * (B a) z + 3 * (m52 (1 + T * t + d ^ 2 * t ^ 2) * (w + (t * P * w + t * R * v) * (B a) a - (t * R * w + t * Q * v) * (B a) b)) * (B b) z
    simp only [this]; /-> ⊢ (3 * (m52 (1 + T * t + d ^ 2 * t ^ 2) * (v + (t * Q * v + t * R * w) * (B b) b - (t * R * v + t * P * w) * (B a) b)) * (B a) z + 3 * (m52 (1 + T * t + d ^ 2 * t ^ 2) * (w + (t * P * w + t * R * v) * (B a) a - (t * R * w + t * Q * v) * (B a) b)) * (B b) z) / 3 = … -/ ring
  have := (tail_integral hT d0 (.inr (IntegrableOn.congr_fun (i4.div_const 3) e measurableSet_Ioi))).2
  --> this : ∫ (t : ℝ) in Set.Ioi 0, m52 (1 + T * t + d ^ 2 * t ^ 2) * (v * (B a) z + w * (B b) z + t * ((Q * v + R * w) * ((B b) b * (B a) z - (B a) b * (B b) z) + (R * v + P * w) * ((B a) a * (B b) z - (B a) b * (B a) z))) = 2 / 3 * ((v * (B a) z + w * (B b) z) * (T + 4 * d) + 2 * ((Q * v + R * w) * ((B b) b * (B a) z - (B a) b * (B b) z) + (R * v + P * w) * ((B a) a * (B b) z - (B a) b * (B a) z))) / (T + 2 * d) ^ 2
  rw [← setIntegral_congr_fun measurableSet_Ioi e, integral_div, i5] at this
  --> this : (2 * ∫ (ω : Ω), (qf P Q R (Y a ω) (Y b ω))⁻¹ * ⟪v • Y a ω + w • Y b ω, Y z ω⟫ ∂μ) / 3 = …
  linear_combination 3 / 2 * this

def pairF (x : Space) : Space := (‖x‖ ^ 2)⁻¹ • x

lemma hasK_pair : HasK (fun x _ => pairF x) (fun A _ _ => A⁻¹) (fun _ _ _ => 0) := by
  refine ⟨by unfold pairF; fun_prop, fun {Ω E _ _ _ μ Y B} h a b hd => ?_⟩
  --> Ω E : Type;  x✝² : MeasurableSpace Ω;  x✝¹ : AddCommGroup E;  x✝ : Module ℝ E;  μ : Measure Ω
  --> Y : E →ₗ[ℝ] Ω → Space;  B : E →ₗ[ℝ] E →ₗ[ℝ] ℝ;  h : IsG μ Y B;  a b : E
  --> hd : (B a) b ^ 2 < (B a) a * (B b) b
  --> ⊢ MemLp (fun ω => (fun x x_1 => pairF x) (Y a ω) (Y b ω)) 2 μ ∧ ∀ (z : E), ∫ (ω : Ω), ⟪(fun x x_1 => pairF x) (Y a ω) (Y b ω), Y z ω⟫ ∂μ = (fun A x x_1 => A⁻¹) ((B a) a) ((B b) b) ((B a) b) * (B a) z + (fun x x_1 x_2 => 0) ((B a) a) ((B b) b) ((B a) b) * (B b) z
  have := (h.form hd (P := 1) (Q := 0) (R := 0) one_pos (by simp) rfl rfl).2.2.2 1 0 1 (by simp [qf])
  simp [qf] at this
  --> this : MemLp (fun ω => (‖Y a ω‖ ^ 2)⁻¹ • Y a ω) 2 μ ∧ ∀ (z : E), ∫ (ω : Ω), ⟪(‖Y a ω‖ ^ 2)⁻¹ • Y a ω, Y z ω⟫ ∂μ = (B a) z * (B a) a / (B a) a ^ 2
  exact ⟨this.1, fun z => (this.2 z).trans (by field_simp; /-> z : E  ⊢ (B a) z / (B a) a = (B a) z / (B a) a + 0 * (B b) z -/ simp)⟩

def formF (u v w : ℝ) (x y : Space) : Space := (qf (u + w) (v + w) w x y)⁻¹ • (u • x + v • y)

lemma hasK_form {u v w : ℝ} (hu : 0 < u) (hv : 0 < v) (hw : 0 < w) :
    HasK (formF u v w) (fun A D G => kform u v w A D G √(A * D - G ^ 2)) (fun A D G => kform v u w D A G √(A * D - G ^ 2)) := by
  refine ⟨by unfold formF qf; fun_prop, fun {Ω E _ _ _ μ Y B} h a b hd => ?_⟩
  --> Ω E : Type;  x✝² : MeasurableSpace Ω;  x✝¹ : AddCommGroup E;  x✝ : Module ℝ E;  μ : Measure Ω
  --> Y : E →ₗ[ℝ] Ω → Space;  B : E →ₗ[ℝ] E →ₗ[ℝ] ℝ;  h : IsG μ Y B;  a b : E
  --> hd : (B a) b ^ 2 < (B a) a * (B b) b
  --> ⊢ MemLp (fun ω => formF u v w (Y a ω) (Y b ω)) 2 μ ∧ ∀ (z : E), ∫ (ω : Ω), ⟪formF u v w (Y a ω) (Y b ω), Y z ω⟫ ∂μ = … ((B a) a) ((B b) b) ((B a) b) * (B a) z + (fun A D G => kform v u w D A G √(A * D - G ^ 2)) ((B a) a) ((B b) b) ((B a) b) * (B b) z
  have := (h.form hd (P := u + w) (Q := v + w) (R := w) (by positivity) (by nlinarith) rfl rfl).2.2.2 u v (u + v) fun x y => by
    --> x y : Space  ⊢ ‖u • x + v • y‖ ^ 2 ≤ (u + v) * qf (u + w) (v + w) w x y
    have := mul_nonneg (show 0 ≤ u * v + u * w + v * w by positivity) (sq_nonneg ‖x - y‖)
    --> this : 0 ≤ (u * v + u * w + v * w) * ‖x - y‖ ^ 2
    rw [norm_sub_sq_real] at this; simp only [norm_comb, qf]; /-> this : 0 ≤ (u * v + u * w + v * w) * (‖x‖ ^ 2 - 2 * ⟪x, y⟫ + ‖y‖ ^ 2)  ⊢ u ^ 2 * ‖x‖ ^ 2 + v ^ 2 * ‖y‖ ^ 2 - 2 * -(u * v) * ⟪x, y⟫ ≤ (u + v) * ((u + w) * ‖x‖ ^ 2 + (v + w) * ‖y‖ ^ 2 - 2 * w * ⟪x, y⟫) -/ linarith
  refine ⟨this.1, fun z => (this.2 z).trans ?_⟩
  --> z : E  ⊢ (long)
  simp only [kform, sqr_eq, show (u + w) * (v + w) - w ^ 2 = u * v + u * w + v * w by ring, show v * u + v * w + u * w = u * v + u * w + v * w by ring,
    add_comm ((v + w) * B b b) ((u + w) * B a a), div_eq_mul_inv, ← inv_pow]
  ring

lemma HasK.meas (hf : HasK f k l) (h : IsG μ Y B) (u v : E) : Measurable fun ω => f (Y u ω) (Y v ω) :=
  hf.1.comp ((h.meas u).prodMk (h.meas v))

def Kof (k l : ℝ → ℝ → ℝ → ℝ) (a c d s : ℝ) : ℝ :=
  c * k (1 - s * c ^ 2) (1 - s * d ^ 2) (a - s * (c * d)) + d * l (1 - s * c ^ 2) (1 - s * d ^ 2) (a - s * (c * d))

lemma HasK.tilt (hf : HasK f k l) (h : IsG μ Y B) {u v z : E} (hu : B u u = 1) (hv : B v v = 1) (hz : B z z = 1) (ha : B u v ^ 2 < 1) {t : ℝ} (ht : 0 ≤ t) :
    ∫ ω, Real.exp (-(t * ‖Y z ω‖ ^ 2) / 2) * ⟪f (Y u ω) (Y v ω), Y z ω⟫ ∂μ = m52 (1 + t) * Kof k l (B u v) (B u z) (B v z) (t / (1 + t)) := by
  obtain ⟨ν, B', h', e, p, i⟩ := h.tilt z ht
  --> ν : Measure Ω;  B' : E →ₗ[ℝ] E →ₗ[ℝ] ℝ;  h' : IsG ν Y B'
  --> e : ∀ (u v : E), (B' u) v = (B u) v - t / (1 + t * (B z) z) * ((B u) z * (B v) z)
  --> p : ∀ (u : E), 0 < (B u) u → 0 < (B' u) u
  --> i : ∀ (f : Ω → ℝ), ∫ (ω : Ω), Real.exp (-(t * ‖Y z ω‖ ^ 2) / 2) * f ω ∂μ = m32 (1 + t * (B z) z) * ∫ (ω : Ω), f ω ∂ν
  rw [i, (hf.2 h' (h.pd_of h' p (by rwa [hu, hv, one_mul]))).2, m52_eq (by positivity)]
  --> ⊢ m32 (1 + t * (B z) z) * (k ((B' u) u) ((B' v) v) ((B' u) v) * (B' u) z + l ((B' u) u) ((B' v) v) ((B' u) v) * (B' v) z) = m32 (1 + t) / (1 + t) * …
  simp only [e, Kof, hu, hv, hz, mul_one, sq]
  generalize k _ _ _ = x; generalize l _ _ _ = y; field_simp; /-> x y : ℝ  ⊢ m32 (1 + t) * (1 + t - t) * (x * (B u) z + y * (B v) z) = m32 (1 + t) * (x * (B u) z + y * (B v) z) -/ ring

/-- The product with the pair field is an integral over narrower Gaussians. -/
lemma HasK.pair_le (hf : HasK f k l) (h : IsG μ Y B) {u v z : E} (hu : B u u = 1) (hv : B v v = 1) (hz : B z z = 1) (ha : B u v ^ 2 < 1)
    (hP : MemLp (fun ω => pairF (Y z ω)) 2 μ) {g : ℝ → ℝ} (hg : ContinuousOn g (Set.Icc 0 1))
    (hb : ∀ U, 0 < U → U ≤ 1 → U ^ 2 * Kof k l (B u v) (B u z) (B v z) (1 - U ^ 2) ≤ g U) :
    ∫ ω, ⟪f (Y u ω) (Y v ω), pairF (Y z ω)⟫ ∂μ ≤ ∫ U in 0..1, g U := by
  have hm := h.meas
  --> hm : ∀ (u : E), Measurable (Y u)
  have := h.prob
  --> this : IsProbabilityMeasure μ
  have i := int_inner (hf.2 h (u := u) (v := v) (by rwa [hu, hv, one_mul])).1 hP
  --> i : Integrable (fun ω => ⟪f (Y u ω) (Y v ω), pairF (Y z ω)⟫) μ
  simp only [pairF, real_inner_smul_right] at i ⊢
  --> i : Integrable (fun ω => (‖Y z ω‖ ^ 2)⁻¹ * ⟪f (Y u ω) (Y v ω), Y z ω⟫) μ
  --> ⊢ ∫ (ω : Ω), (‖Y z ω‖ ^ 2)⁻¹ * ⟪f (Y u ω) (Y v ω), Y z ω⟫ ∂μ ≤ ∫ (U : ℝ) in 0..1, g U
  obtain ⟨i1, i2⟩ := laplace (q := fun ω => ‖Y z ω‖ ^ 2) (by fun_prop) ((hf.meas h u v).inner (hm z)) ((h.ne (u := z) (by simp [hz])).mono fun ω h => by positivity) i
  --> i1 : IntegrableOn (fun t => ∫ (ω : Ω), Real.exp (-(t * ‖Y z ω‖ ^ 2) / 2) * ⟪f (Y u ω) (Y v ω), Y z ω⟫ ∂μ) (Set.Ioi 0) ℙ
  --> i2 : ∫ (t : ℝ) in Set.Ioi 0, ∫ (ω : Ω), Real.exp (-(t * ‖Y z ω‖ ^ 2) / 2) * ⟪f (Y u ω) (Y v ω), Y z ω⟫ ∂μ = 2 * ∫ (ω : Ω), (‖Y z ω‖ ^ 2)⁻¹ * ⟪f (Y u ω) (Y v ω), Y z ω⟫ ∂μ
  have im : Set.Ioi (0 : ℝ) = (fun U : ℝ => (U ^ 2)⁻¹ - 1) '' Set.Ioo 0 1 := by
    ext t; constructor
    --> t : ℝ  ⊢ t ∈ Set.Ioi 0 → t ∈ (fun U => (U ^ 2)⁻¹ - 1) '' Set.Ioo 0 1
    · intro (ht : 0 < t)
      --> ht : 0 < t
      refine ⟨(√(1 + t))⁻¹, ⟨by positivity, inv_lt_one_of_one_lt₀ (Real.lt_sqrt_of_sq_lt (by linarith))⟩, ?_⟩
      --> ⊢ (fun U => (U ^ 2)⁻¹ - 1) (√(1 + t))⁻¹ = t
      simp [Real.sq_sqrt (show 0 ≤ 1 + t by positivity)]
    --> t : ℝ  ⊢ t ∈ (fun U => (U ^ 2)⁻¹ - 1) '' Set.Ioo 0 1 → t ∈ Set.Ioi 0
    · rintro ⟨U, ⟨h0, h1⟩, rfl⟩; show 0 < (U ^ 2)⁻¹ - 1; /-> U : ℝ;  h0 : 0 < U;  h1 : U < 1 -/ exact sub_pos.2 ((one_lt_inv₀ (by positivity)).2 (by nlinarith))
  have dU (U : ℝ) (h : U ∈ Set.Ioo 0 1) : HasDerivWithinAt (fun U : ℝ => (U ^ 2)⁻¹ - 1) (-(2 / U ^ 3)) (Set.Ioo 0 1) U := by
    have := h.1
    --> this : 0 < U
    exact ((((hasDerivAt_pow 2 U).fun_inv (by positivity)).sub_const 1).congr_deriv (by simp; field_simp)).hasDerivWithinAt
  have inj : Set.InjOn (fun U : ℝ => (U ^ 2)⁻¹ - 1) (Set.Ioo 0 1) := fun x hx y hy e => by simpa [hx.1.le, hy.1.le] using e
  rw [im, integrableOn_image_iff_integrableOn_abs_deriv_smul measurableSet_Ioo dU inj] at i1
  --> i1 : IntegrableOn (fun x => |(-(2 / x ^ 3))| • ∫ (ω : Ω), Real.exp (-(((x ^ 2)⁻¹ - 1) * ‖Y z ω‖ ^ 2) / 2) * ⟪f (Y u ω) (Y v ω), Y z ω⟫ ∂μ) (Set.Ioo 0 1) ℙ
  rw [im, integral_image_eq_integral_abs_deriv_smul measurableSet_Ioo dU inj] at i2
  --> i2 : ∫ (x : ℝ) in Set.Ioo 0 1, |(-(2 / x ^ 3))| • ∫ (ω : Ω), Real.exp (-(((x ^ 2)⁻¹ - 1) * ‖Y z ω‖ ^ 2) / 2) * ⟪f (Y u ω) (Y v ω), Y z ω⟫ ∂μ = …
  refine le_of_mul_le_mul_left ?_ two_pos
  --> ⊢ 2 * ∫ (ω : Ω), (‖Y z ω‖ ^ 2)⁻¹ * ⟪f (Y u ω) (Y v ω), Y z ω⟫ ∂μ ≤ 2 * ∫ (U : ℝ) in 0..1, g U
  rw [← i2, intervalIntegral.integral_of_le zero_le_one, integral_Ioc_eq_integral_Ioo, ← integral_const_mul]
  --> ⊢ ∫ (x : ℝ) in Set.Ioo 0 1, |(-(2 / x ^ 3))| • ∫ (ω : Ω), Real.exp (-(((x ^ 2)⁻¹ - 1) * ‖Y z ω‖ ^ 2) / 2) * ⟪f (Y u ω) (Y v ω), Y z ω⟫ ∂μ ≤ ∫ (a : ℝ) in Set.Ioo 0 1, 2 * g a ∂ℙ
  refine setIntegral_mono_on i1 ((hg.integrableOn_Icc.mono_set Set.Ioo_subset_Icc_self).const_mul 2) measurableSet_Ioo fun U ⟨h0, h1⟩ => ?_
  --> U : ℝ;  x✝ : U ∈ Set.Ioo 0 1;  h0 : 0 < U;  h1 : U < 1
  --> ⊢ |(-(2 / U ^ 3))| • ∫ (ω : Ω), Real.exp (-(((U ^ 2)⁻¹ - 1) * ‖Y z ω‖ ^ 2) / 2) * ⟪f (Y u ω) (Y v ω), Y z ω⟫ ∂μ ≤ 2 * g U
  rw [hf.tilt h hu hv hz ha (sub_nonneg.2 ((one_le_inv₀ (by positivity)).2 (by nlinarith)))]
  --> ⊢ |(-(2 / U ^ 3))| • (m52 (1 + ((U ^ 2)⁻¹ - 1)) * Kof k l ((B u) v) ((B u) z) ((B v) z) (((U ^ 2)⁻¹ - 1) / (1 + ((U ^ 2)⁻¹ - 1)))) ≤ 2 * g U
  grw [← hb U h0 h1.le]
  --> ⊢ … ≤ 2 * (U ^ 2 * Kof k l ((B u) v) ((B u) z) ((B v) z) (1 - U ^ 2))
  rw [add_sub_cancel, show ((U ^ 2)⁻¹ - 1) / (U ^ 2)⁻¹ = 1 - U ^ 2 by field_simp, m52_eq (by positivity), m32, Real.sqrt_inv, Real.sqrt_sq h0.le, abs_neg, abs_of_pos (by positivity), smul_eq_mul]
  --> ⊢ 2 / U ^ 3 * (U⁻¹⁻¹ ^ 3 / (U ^ 2)⁻¹ * …) ≤ 2 * (U ^ 2 * Kof k l ((B u) v) ((B u) z) ((B v) z) (1 - U ^ 2))
  field_simp; /-> ⊢ Kof k l ((B u) v) ((B u) z) ((B v) z) (1 - U ^ 2) ≤ Kof k l ((B u) v) ((B u) z) ((B v) z) (1 - U ^ 2) -/ rfl

/-- Two replicas with the cross-covariance `[[x, z], [z, y]]` have a correlation of `f` of at most `n`. -/
def Replica (f : Space → Space → Space) (a x y z n : ℝ) : Prop :=
  ∀ {Ω E : Type} [MeasurableSpace Ω] [AddCommGroup E] [Module ℝ E] {μ : Measure Ω} {Y : E →ₗ[ℝ] Ω → Space} {B : E →ₗ[ℝ] E →ₗ[ℝ] ℝ},
    IsG μ Y B → ∀ u v u' v', B u u = 1 ∧ B v v = 1 ∧ B u' u' = 1 ∧ B v' v' = 1 ∧ B u v = a ∧ B u' v' = a ∧
      B u u' = x ∧ B v v' = y ∧ B u v' = z ∧ B v u' = z → ∫ ω, ⟪f (Y u ω) (Y v ω), f (Y u' ω) (Y v' ω)⟫ ∂μ ≤ n

lemma inner_toLp {f g : Ω → Space} (hf : MemLp f 2 μ) (hg : MemLp g 2 μ) : ⟪hf.toLp f, hg.toLp g⟫ = ∫ ω, ⟪f ω, g ω⟫ ∂μ := by
  rw [L2.inner_def]; refine integral_congr_ae ?_
  --> ⊢ (fun a => ⟪↑↑(MemLp.toLp f hf) a, ↑↑(MemLp.toLp g hg) a⟫) =ᵐ[μ] fun ω => ⟪f ω, g ω⟫
  filter_upwards [hf.coeFn_toLp, hg.coeFn_toLp] with ω a b; /-> ω : Ω;  a : ↑↑(MemLp.toLp f hf) ω = f ω;  b : ↑↑(MemLp.toLp g hg) ω = g ω  ⊢ ⟪↑↑(MemLp.toLp f hf) ω, ↑↑(MemLp.toLp g hg) ω⟫ = ⟪f ω, g ω⟫ -/ rw [a, b]

/-- Reflection positivity, from the square of the sum of many replicas. -/
lemma reflect (hf : HasK f k l) (hg : HasK g k' l') (h : IsG μ Y B) {u v u' v' : E} (h1 : B u u = 1) (h2 : B v v = 1) (h3 : B u' u' = 1) (h4 : B v' v' = 1)
    (ha : B u v ^ 2 < 1) (ha' : B u' v' ^ 2 < 1) {x y z n x' y' z' n' : ℝ} (rf : Replica f (B u v) x y z n) (rg : Replica g (B u' v') x' y' z' n')
    (p1 : ∀ s t : ℝ, 0 ≤ (1 - x) * s ^ 2 + (1 - y) * t ^ 2 + 2 * (B u v - z) * s * t)
    (p2 : ∀ s t : ℝ, 0 ≤ (1 - x') * s ^ 2 + (1 - y') * t ^ 2 + 2 * (B u' v' - z') * s * t)
    (p3 : ∀ s t s' t' : ℝ, 0 ≤ x * s ^ 2 + y * t ^ 2 + 2 * z * s * t + (x' * s' ^ 2 + y' * t' ^ 2 + 2 * z' * s' * t') +
      2 * (B u u' * s * s' + B u v' * s * t' + B v u' * t * s' + B v v' * t * t')) :
    2 * ∫ ω, ⟪f (Y u ω) (Y v ω), g (Y u' ω) (Y v' ω)⟫ ∂μ ≤ n + n' := by
  let w : Fin 4 → E := ![u, v, u', v']
  let J : Fin 4 → Fin 4 → ℝ := ![![x, z, B u u', B u v'], ![z, y, B v u', B v v'], ![B u u', B v u', x', z'], ![B u v', B v v', z', y']]
  have sJ (i j) : J i j = J j i := by fin_cases i <;> fin_cases j <;> rfl
  set I := ∫ ω, ⟪f (Y u ω) (Y v ω), g (Y u' ω) (Y v' ω)⟫ ∂μ
  --> ⊢ 2 * I ≤ n + n'
  let M := ∫ ω, ⟪f (Y u ω) (Y v ω) - g (Y u' ω) (Y v' ω), f (Y u ω) (Y v ω) - g (Y u' ω) (Y v' ω)⟫ ∂μ
  suffices key : ∀ m : ℕ, 0 ≤ m * (m * (n + n' - 2 * I) + (M - (n + n' - 2 * I))) by
    --> key : ∀ (m : ℕ), 0 ≤ ↑m * (↑m * (n + n' - 2 * I) + (M - (n + n' - 2 * I)))
    by_contra! c
    --> c : n + n' < 2 * I  ⊢ False
    obtain ⟨m, hm⟩ := exists_nat_gt (M / (2 * I - (n + n')))
    --> m : ℕ;  hm : M / (2 * I - (n + n')) < ↑m
    rw [div_lt_iff₀ (by linarith)] at hm
    --> hm : M < ↑m * (2 * I - (n + n'))
    have := nonneg_of_mul_nonneg_right (key (m + 1)) (by positivity)
    --> this : 0 ≤ ↑(m + 1) * (n + n' - 2 * I) + (M - (n + n' - 2 * I))
    push_cast at this; /-> this : 0 ≤ (↑m + 1) * (n + n' - 2 * I) + (M - (n + n' - 2 * I)) -/ linarith
  intro m
  --> m : ℕ
  obtain ⟨Ω', E', _, _, _, ν, Z, C, e, G, he⟩ := exists_gauss (fun p q : Fin m × Fin 4 => J p.2 q.2 + if p.1 = q.1 then B (w p.2) (w q.2) - J p.2 q.2 else 0)
    (fun p q => by simp only [sJ p.2, h.symm (w p.2), eq_comm (a := p.1)]) fun s => by
      --> s : Fin m × Fin 4 → ℝ
      --> ⊢ 0 ≤ ∑ i, ∑ j, s i * ((J i.2 j.2 + if i.1 = j.1 then (B (w i.2)) (w j.2) - J i.2 j.2 else 0) * s j)
      simp only [add_mul, mul_add, sum_add_distrib]
      --> ⊢ 0 ≤ ∑ x, ∑ x_1, s x * (J x.2 x_1.2 * s x_1) + ∑ x, ∑ x_1, s x * ((if x.1 = x_1.1 then (B (w x.2)) (w x_1.2) - J x.2 x_1.2 else 0) * s x_1)
      refine add_nonneg ?_ ?_
      --> ⊢ 0 ≤ ∑ x, ∑ x_1, s x * (J x.2 x_1.2 * s x_1)
      · simp only [Fintype.sum_prod_type_right, ← mul_sum, ← sum_mul]
        --> ⊢ 0 ≤ ∑ x, (∑ i, s (i, x)) * ∑ x_1, J x x_1 * ∑ i, s (i, x_1)
        have := p3 (∑ a, s (a, 0)) (∑ a, s (a, 1)) (∑ a, s (a, 2)) (∑ a, s (a, 3))
        --> this : 0 ≤ x * (∑ a, s (a, 0)) ^ 2 + y * (∑ a, s (a, 1)) ^ 2 + (2 * z * ∑ a, s (a, 0)) * ∑ a, s (a, 1) + (x' * (∑ a, s (a, 2)) ^ 2 + y' * (∑ a, s (a, 3)) ^ 2 + (2 * z' * ∑ a, s (a, 2)) * ∑ a, s (a, 3)) + 2 * (((B u) u' * ∑ a, s (a, 0)) * ∑ a, s (a, 2) + ((B u) v' * ∑ a, s (a, 0)) * ∑ a, s (a, 3) + ((B v) u' * ∑ a, s (a, 1)) * ∑ a, s (a, 2) + ((B v) v' * ∑ a, s (a, 1)) * ∑ a, s (a, 3))
        simp [Fin.sum_univ_four, J]; linarith
      --> ⊢ 0 ≤ ∑ x, ∑ x_1, s x * ((if x.1 = x_1.1 then (B (w x.2)) (w x_1.2) - J x.2 x_1.2 else 0) * s x_1)
      · rw [Fintype.sum_prod_type]; refine sum_nonneg fun a _ => ?_
        --> a : Fin m;  x✝ : a ∈ univ
        --> ⊢ 0 ≤ ∑ y, ∑ x, s (a, y) * ((if (a, y).1 = x.1 then (B (w (a, y).2)) (w x.2) - J (a, y).2 x.2 else 0) * s x)
        simp only [Fintype.sum_prod_type_right, ite_mul, mul_ite, zero_mul, mul_zero, sum_ite_eq, mem_univ, if_true]
        --> ⊢ 0 ≤ ∑ x, ∑ x_1, s (a, x) * (((B (w x)) (w x_1) - J x x_1) * s (a, x_1))
        simp [Fin.sum_univ_four, J, w, h1, h2, h3, h4, h.symm v u, h.symm v' u', h.symm u' u, h.symm u' v, h.symm v' u, h.symm v' v]
        --> ⊢ 0 ≤ s (a, 0) * ((1 - x) * s (a, 0)) + s (a, 0) * (((B u) v - z) * s (a, 1)) + (s (a, 1) * (((B u) v - z) * s (a, 0)) + s (a, 1) * ((1 - y) * s (a, 1))) + (s (a, 2) * ((1 - x') * s (a, 2)) + s (a, 2) * (((B u') v' - z') * s (a, 3))) + (s (a, 3) * (((B u') v' - z') * s (a, 2)) + s (a, 3) * ((1 - y') * s (a, 3)))
        linarith [p1 (s (a, 0)) (s (a, 1)), p2 (s (a, 2)) (s (a, 3))]
  --> Ω' E' : Type;  w✝² : MeasurableSpace Ω';  w✝¹ : AddCommGroup E';  w✝ : Module ℝ E';  ν : Measure Ω'
  --> Z : E' →ₗ[ℝ] Ω' → Space;  C : E' →ₗ[ℝ] E' →ₗ[ℝ] ℝ;  e : Fin m × Fin 4 → E';  G : IsG ν Z C
  --> he : ∀ (i j : Fin m × Fin 4), (C (e i)) (e j) = J i.2 j.2 + if i.1 = j.1 then (B (w i.2)) (w j.2) - J i.2 j.2 else 0
  have mf (a) := (hf.2 G (u := e (a, 0)) (v := e (a, 1)) (by simpa [he, w, h1, h2] using ha)).1
  --> mf : ∀ (a : Fin m), MemLp (fun ω => f (Z (e (a, 0)) ω) (Z (e (a, 1)) ω)) 2 ν
  have mg (a) := (hg.2 G (u := e (a, 2)) (v := e (a, 3)) (by simpa [he, w, h3, h4] using ha')).1
  --> mg : ∀ (a : Fin m), MemLp (fun ω => g (Z (e (a, 2)) ω) (Z (e (a, 3)) ω)) 2 ν
  have m1 : Measurable fun x : Fin 4 → Space => f (x 0) (x 1) := hf.1.comp (f := fun x : Fin 4 → Space => (x 0, x 1)) (by fun_prop)
  have m2 : Measurable fun x : Fin 4 → Space => g (x 2) (x 3) := hg.1.comp (f := fun x : Fin 4 → Space => (x 2, x 3)) (by fun_prop)
  have cross (a b) : ⟪(mf a).toLp _, (mg b).toLp _⟫ = I := by
    rw [inner_toLp]
    --> ⊢ ∫ (ω : Ω'), ⟪f (Z (e (a, 0)) ω) (Z (e (a, 1)) ω), g (Z (e (b, 2)) ω) (Z (e (b, 3)) ω)⟫ ∂ν = I
    refine G.unique h ![e (a, 0), e (a, 1), e (b, 2), e (b, 3)] w (fun i j => ?_) (m1.inner m2)
    --> i j : Fin (Nat.succ 0).succ.succ.succ
    --> ⊢ (C (![e (a, 0), e (a, 1), e (b, 2), e (b, 3)] i)) (![e (a, 0), e (a, 1), e (b, 2), e (b, 3)] j) = (B (w i)) (w j)
    fin_cases i <;> fin_cases j <;> simp [he, J, w, h.symm u' u, h.symm u' v, h.symm v' u, h.symm v' v]
  --> cross : ∀ (a b : Fin m), ⟪MemLp.toLp (fun ω => f (Z (e (a, 0)) ω) (Z (e (a, 1)) ω)) ⋯, MemLp.toLp (fun ω => g (Z (e (b, 2)) ω) (Z (e (b, 3)) ω)) ⋯⟫ = I
  let V (a) := (mf a).toLp _ - (mg a).toLp _
  have bd (a b) : ⟪V a, V b⟫ ≤ n + n' - 2 * I + if a = b then M - (n + n' - 2 * I) else 0 := by
    split_ifs with c
    --> c : a = b  ⊢ ⟪V a, V b⟫ ≤ n + n' - 2 * I + (M - (n + n' - 2 * I))
    · subst c; simp only [V, ← MemLp.toLp_sub]; rw [inner_toLp, add_sub_cancel]
      --> ⊢ ∫ (ω : Ω'), ⟪((fun ω => f (Z (e (a, 0)) ω) (Z (e (a, 1)) ω)) - fun ω => g (Z (e (a, 2)) ω) (Z (e (a, 3)) ω)) ω, ((fun ω => f (Z (e (a, 0)) ω) (Z (e (a, 1)) ω)) - fun ω => g (Z (e (a, 2)) ω) (Z (e (a, 3)) ω)) ω⟫ ∂ν ≤ M
      exact (G.unique h (fun i => e (a, i)) w (fun i j => by simp [he]) ((m1.sub m2).inner (m1.sub m2))).le
    --> c : ¬a = b  ⊢ ⟪V a, V b⟫ ≤ n + n' - 2 * I + 0
    · simp only [V, inner_sub_left, inner_sub_right]
      rw [cross, real_inner_comm ((mf b).toLp _) ((mg a).toLp _), cross, inner_toLp, inner_toLp]
      --> ⊢ ∫ (ω : Ω'), ⟪f (Z (e (a, 0)) ω) (Z (e (a, 1)) ω), f (Z (e (b, 0)) ω) (Z (e (b, 1)) ω)⟫ ∂ν - I - (I - ∫ (ω : Ω'), ⟪g (Z (e (a, 2)) ω) (Z (e (a, 3)) ω), g (Z (e (b, 2)) ω) (Z (e (b, 3)) ω)⟫ ∂ν) ≤ n + n' - 2 * I + 0
      linarith [rf G (e (a, 0)) (e (a, 1)) (e (b, 0)) (e (b, 1)) (by simp [he, c, J, w, h1, h2]),
        rg G (e (a, 2)) (e (a, 3)) (e (b, 2)) (e (b, 3)) (by simp [he, c, J, w, h3, h4])]
  refine (real_inner_self_nonneg (x := ∑ a, V a)).trans ?_
  --> ⊢ ⟪∑ a, V a, ∑ a, V a⟫ ≤ ↑m * (↑m * (n + n' - 2 * I) + (M - (n + n' - 2 * I)))
  rw [sum_inner]; simp only [inner_sum]
  --> ⊢ ∑ x, ∑ i, ⟪V x, V i⟫ ≤ ↑m * (↑m * (n + n' - 2 * I) + (M - (n + n' - 2 * I)))
  refine (sum_le_sum fun a _ => sum_le_sum fun b _ => bd a b).trans_eq ?_
  --> ⊢ ∑ i, ∑ i_1, (n + n' - 2 * I + if i = i_1 then M - (n + n' - 2 * I) else 0) = …
  simp only [sum_add_distrib, sum_ite_eq]; simp; /-> ⊢ ↑m * (↑m * n) + ↑m * (↑m * n') - ↑m * (↑m * (2 * I)) + (↑m * M - (↑m * n + ↑m * n' - ↑m * (2 * I))) = … -/ ring

end Fields

/-! ### It is enough to prove the inequality for positive sums of Gaussians with attractive springs -/
section Cone
variable {N : ℕ}

abbrev Conf (N : ℕ) := Fin N → Space
abbrev Mat (N : ℕ) := Matrix (Fin N) (Fin N) ℝ

def lin : (Fin N → ℝ) →ₗ[ℝ] Conf N → Space where
  toFun u x := ∑ i, u i • x i
  map_add' u v := by ext1; /-> x✝ : Conf N  ⊢ ∑ i, (u + v) i • x✝ i = ((fun x => ∑ i, u i • x i) + fun x => ∑ i, v i • x i) x✝ -/ simp [add_smul, sum_add_distrib]
  map_smul' c u := by ext1; /-> x✝ : Conf N  ⊢ ∑ i, (c • u) i • x✝ i = ((RingHom.id ℝ) c • fun x => ∑ i, u i • x i) x✝ -/ simp [smul_sum, mul_smul]

lemma lin_apply (u : Fin N → ℝ) (x : Conf N) : lin u x = ∑ i, u i • x i := rfl

def cov (A : Mat N) : (Fin N → ℝ) →ₗ[ℝ] (Fin N → ℝ) →ₗ[ℝ] ℝ := Matrix.toLinearMap₂' ℝ A⁻¹

lemma cov_apply (A : Mat N) (u v) : cov A u v = u ⬝ᵥ A⁻¹.mulVec v := Matrix.toLinearMap₂'_apply' _ _ _

def col (x : Conf N) (k : Fin 3) : Fin N → ℝ := fun i => x i k
def bf (A : Mat N) (x y : Conf N) : ℝ := ∑ k, col x k ⬝ᵥ A.mulVec (col y k)
def gau (A : Mat N) (x : Conf N) : ℝ := Real.exp (-bf A x x / 2)

lemma bf_eq (A : Mat N) (x y : Conf N) : bf A x y = ∑ i, ⟪x i, lin (A i) y⟫ := by
  simp only [inner3]; rw [sum_comm]; /-> ⊢ bf A x y = ∑ y_1, ∑ x_1, (x x_1).ofLp y_1 * (lin (A x_1) y).ofLp y_1 -/ simp [bf, col, dotProduct, Matrix.mulVec, lin_apply]

lemma lin_col (u : Fin N → ℝ) (x : Conf N) (k) : lin u x k = u ⬝ᵥ col x k := by simp [lin_apply, dotProduct, col]

lemma gau_pos (A : Mat N) (x) : 0 < gau A x := Real.exp_pos _

@[fun_prop] lemma gau_cont (A : Mat N) : Continuous (gau A) := by
  unfold gau; simp only [bf_eq, lin_apply]; /-> ⊢ Continuous fun x => Real.exp ((-∑ i, ⟪x i, ∑ i_1, A i i_1 • x i_1⟫) / 2) -/ fun_prop

lemma gau_add (A A' : Mat N) (x) : gau (A + A') x = gau A x * gau A' x := by
  simp only [gau, ← Real.exp_add, bf, Matrix.add_mulVec, dotProduct_add, sum_add_distrib]; /-> ⊢ Real.exp (-(∑ x_1, col x x_1 ⬝ᵥ Matrix.mulVec A (col x x_1) + ∑ x_1, col x x_1 ⬝ᵥ Matrix.mulVec A' (col x x_1)) / 2) = Real.exp ((-∑ k, col x k ⬝ᵥ Matrix.mulVec A (col x k)) / 2 + (-∑ k, col x k ⬝ᵥ Matrix.mulVec A' (col x k)) / 2) -/ ring_nf

structure Springs (A : Mat N) : Prop where
  symm : A.IsSymm
  off : ∀ i j, i ≠ j → A i j ≤ 0
  row : ∀ i, 0 < ∑ j, A i j

variable {A A' : Mat N}

lemma dot_symm (h : A.IsSymm) (u v : Fin N → ℝ) : u ⬝ᵥ A.mulVec v = v ⬝ᵥ A.mulVec u := by
  rw [Matrix.dotProduct_mulVec, ← Matrix.mulVec_transpose, h.eq, dotProduct_comm]

lemma Springs.lower (h : Springs A) (u : Fin N → ℝ) : ∑ i, (∑ j, A i j) * u i ^ 2 ≤ u ⬝ᵥ A.mulVec u := by
  have a : ∑ i, ∑ j, (A i j * u i ^ 2 + A j i * u j ^ 2 - 2 * (u i * (A i j * u j))) ≤ 0 := by
    refine sum_nonpos fun i _ => sum_nonpos fun j _ => ?_
    --> i : Fin N;  x✝¹ : i ∈ univ;  j : Fin N;  x✝ : j ∈ univ
    --> ⊢ A i j * u i ^ 2 + A j i * u j ^ 2 - 2 * (u i * (A i j * u j)) ≤ 0
    rw [h.symm.apply i j]
    --> ⊢ A i j * u i ^ 2 + A i j * u j ^ 2 - 2 * (u i * (A i j * u j)) ≤ 0
    by_cases e : i = j
    --> e : i = j
    · subst e; /-> ⊢ A i i * u i ^ 2 + A i i * u i ^ 2 - 2 * (u i * (A i i * u i)) ≤ 0 -/ linarith
    --> e : ¬i = j
    · nlinarith [h.off i j e, sq_nonneg (u i - u j)]
  simp only [sum_sub_distrib, sum_add_distrib, ← mul_sum] at a
  --> a : ∑ x, ∑ x_1, A x x_1 * u x ^ 2 + ∑ x, ∑ x_1, A x_1 x * u x_1 ^ 2 - 2 * ∑ i, u i * ∑ i_1, A i i_1 * u i_1 ≤ 0
  rw [sum_comm (f := fun i j => A j i * u j ^ 2)] at a
  --> a : ∑ x, ∑ x_1, A x x_1 * u x ^ 2 + ∑ y, ∑ x, A y x * u y ^ 2 - 2 * ∑ i, u i * ∑ i_1, A i i_1 * u i_1 ≤ 0
  simp only [sum_mul, dotProduct, Matrix.mulVec]; /-> ⊢ ∑ x, ∑ i, A x i * u x ^ 2 ≤ ∑ x, u x * ∑ x_1, A x x_1 * u x_1 -/ linarith

lemma Springs.pd (h : Springs A) : A.PosDef := by
  refine .of_dotProduct_mulVec_pos (by ext i j; simpa using h.symm.apply i j) fun u hu => lt_of_lt_of_le ?_ (h.lower u)
  --> u : Fin N → ℝ;  hu : u ≠ 0  ⊢ 0 < ∑ i, (∑ j, A i j) * u i ^ 2
  obtain ⟨i, hi⟩ := Function.ne_iff.1 hu
  --> i : Fin N;  hi : u i ≠ 0 i
  exact sum_pos' (fun i _ => mul_nonneg (h.row i).le (sq_nonneg _)) ⟨i, mem_univ _, mul_pos (h.row i) (sq_pos_of_ne_zero hi)⟩

lemma Springs.inv (h : Springs A) (u) : A.mulVec (A⁻¹.mulVec u) = u := by
  simp [A.mul_nonsing_inv h.pd.det_pos.ne'.isUnit]

lemma Springs.inv' (h : Springs A) (u) : A⁻¹.mulVec (A.mulVec u) = u := by
  simp [A.nonsing_inv_mul h.pd.det_pos.ne'.isUnit]

lemma Springs.gau_le (h : Springs A) (x) : gau A x ≤ ∏ i, Real.exp (-((∑ j, A i j) / 2) * ‖x i‖ ^ 2) := by
  rw [← Real.exp_sum, gau, Real.exp_le_exp]
  --> ⊢ -bf A x x / 2 ≤ ∑ x_1, -((∑ j, A x_1 j) / 2) * ‖x x_1‖ ^ 2
  have := sum_le_sum (s := univ) fun k _ => h.lower (col x k)
  --> this : ∑ i, ∑ i_1, (∑ j, A i_1 j) * col x i i_1 ^ 2 ≤ ∑ i, col x i ⬝ᵥ Matrix.mulVec A (col x i)
  rw [sum_comm] at this
  --> this : ∑ y, ∑ x_1, (∑ j, A y j) * col x x_1 y ^ 2 ≤ ∑ i, col x i ⬝ᵥ Matrix.mulVec A (col x i)
  simp only [neg_mul, div_mul_eq_mul_div, sum_neg_distrib, ← sum_div, EuclideanSpace.real_norm_sq_eq, mul_sum]
  --> ⊢ -bf A x x / 2 ≤ -((∑ i, ∑ i_1, (∑ j, A i j) * (x i).ofLp i_1 ^ 2) / 2)
  rw [neg_div]; gcongr; /-> ⊢ ∑ i, ∑ i_1, (∑ j, A i j) * (x i).ofLp i_1 ^ 2 ≤ bf A x x -/ exact this

lemma Springs.le_one (h : Springs A) (x) : gau A x ≤ 1 :=
  (h.gau_le x).trans (prod_le_one (fun _ _ => by positivity) fun i _ => Real.exp_le_one_iff.2 (by nlinarith [h.row i, sq_nonneg ‖x i‖]))

lemma Springs.int (h : Springs A) : Integrable (gau A) := by
  refine (Integrable.fintype_prod (f := fun i (x : Space) => Real.exp (-((∑ j, A i j) / 2) * ‖x‖ ^ 2)) fun i => ?_).mono' (gau_cont A).aestronglyMeasurable
    (.of_forall fun x => by rw [Real.norm_of_nonneg (gau_pos A x).le]; /-> x : Fin N → Space  ⊢ gau A x ≤ ∏ i, Real.exp (-((∑ j, A i j) / 2) * ‖x i‖ ^ 2) -/ exact h.gau_le x)
  --> i : Fin N  ⊢ Integrable (fun x => Real.exp (-((∑ j, A i j) / 2) * ‖x‖ ^ 2)) ℙ
  have := h.row i
  --> this : 0 < ∑ j, A i j
  exact .of_integral_ne_zero (by rw [GaussianFourier.integral_rexp_neg_mul_sq_norm (by positivity)]; /-> ⊢ (Real.pi / ((∑ j, A i j) / 2)) ^ (↑(Module.finrank ℝ Space) / 2) ≠ 0 -/ positivity)

lemma Springs.mass (h : Springs A) : 0 < ∫ x, gau A x := integral_exp_pos h.int

lemma bf_add (h : A.IsSymm) (x y : Conf N) (t : ℝ) : bf A (x + t • y) (x + t • y) = bf A x x + 2 * t * bf A y x + t ^ 2 * bf A y y := by
  have (k : Fin 3) : col (x + t • y) k = col x k + t • col y k := rfl
  simp [bf, this, Matrix.mulVec_add, Matrix.mulVec_smul, Fin.sum_univ_three, dot_symm h (col x _) (col y _)]; ring

def gm (A : Mat N) : Measure (Conf N) := volume.withDensity fun x => ENNReal.ofReal ((∫ x, gau A x)⁻¹ * gau A x)

lemma Springs.gm_eq (h : Springs A) (f : Conf N → ℝ) : ∫ x, f x ∂gm A = (∫ x, gau A x)⁻¹ * ∫ x, gau A x * f x := by
  rw [gm, integral_withDensity_eq_integral_toReal_smul (by fun_prop) (by simp), ← integral_const_mul]
  --> ⊢ ∫ (x : Conf N), (ENNReal.ofReal ((∫ (x : Conf N), gau A x)⁻¹ * gau A x)).toReal • f x ∂ℙ = ∫ (a : Conf N), (∫ (x : Conf N), gau A x)⁻¹ * (gau A a * f a)
  congr 1; ext x; /-> x : Conf N  ⊢ … = (∫ (x : Conf N), gau A x)⁻¹ * (gau A x * f x) -/ rw [ENNReal.toReal_ofReal (mul_pos (inv_pos.2 h.mass) (gau_pos A x)).le, smul_eq_mul, mul_assoc]

lemma Springs.gm_int (h : Springs A) {f : Conf N → ℝ} (hf : Integrable f (gm A)) : Integrable fun x => gau A x * f x := by
  rw [gm, integrable_withDensity_iff (by fun_prop) (by simp)] at hf
  --> hf : Integrable (fun x => f x * (ENNReal.ofReal ((∫ (x : Conf N), gau A x)⁻¹ * gau A x)).toReal) ℙ
  refine (hf.const_mul (∫ x, gau A x)).congr (.of_forall fun x => ?_)
  --> x : Conf N
  --> ⊢ (fun x => (∫ (x : Conf N), gau A x) * (f x * (ENNReal.ofReal ((∫ (x : Conf N), gau A x)⁻¹ * gau A x)).toReal)) x = (fun x => gau A x * f x) x
  have := h.mass
  --> this : 0 < ∫ (x : Conf N), gau A x
  simp only [ENNReal.toReal_ofReal (mul_pos (inv_pos.2 h.mass) (gau_pos A x)).le]; /-> ⊢ (∫ (x : Conf N), gau A x) * (f x * ((∫ (x : Conf N), gau A x)⁻¹ * gau A x)) = gau A x * f x -/ field_simp

lemma Springs.shift (h : Springs A) (f : Conf N → ℝ) (y : Conf N) (t : ℝ) :
    ∫ x, f (x + t • y) ∂gm A = ∫ x, f x * Real.exp (t * bf A y x - t ^ 2 * bf A y y / 2) ∂gm A := by
  rw [h.gm_eq, h.gm_eq]; congr 1
  --> ⊢ ∫ (x : Conf N), gau A x * f (x + t • y) = ∫ (x : Conf N), gau A x * (f x * …)
  rw [← integral_add_right_eq_self _ ((-t) • y)]; congr 1; ext x
  --> x : Conf N
  --> ⊢ gau A (x + -t • y) * f (x + -t • y + t • y) = gau A x * (f x * Real.exp (t * bf A y x - t ^ 2 * bf A y y / 2))
  rw [gau, bf_add h.symm, mul_left_comm, gau, ← Real.exp_add, mul_comm]; congr 2
  --> ⊢ x + -t • y + t • y = x
  · simp
  --> ⊢ -(bf A x x + 2 * -t * bf A y x + (-t) ^ 2 * bf A y y) / 2 = -bf A x x / 2 + …
  · ring

lemma Springs.mgf (h : Springs A) (y : Conf N) (t : ℝ) : ∫ x, Real.exp (t * bf A y x) ∂gm A = Real.exp (t ^ 2 * bf A y y / 2) := by
  have := h.shift (fun _ => 1) y t
  --> this : ∫ (x : Conf N), 1 ∂gm A = ∫ (x : Conf N), 1 * Real.exp (t * bf A y x - t ^ 2 * bf A y y / 2) ∂gm A
  rw [h.gm_eq] at this
  --> this : (∫ (x : Conf N), gau A x)⁻¹ * ∫ (x : Conf N), gau A x * 1 = …
  simp only [mul_one, one_mul, Real.exp_sub, integral_div, inv_mul_cancel₀ h.mass.ne'] at this
  --> this : 1 = (∫ (a : Conf N), Real.exp (t * bf A y a) ∂gm A) / Real.exp (t ^ 2 * bf A y y / 2)
  exact eq_of_div_eq_one this.symm

lemma Springs.mgf' (h : Springs A) (u : Fin 3 → Fin N → ℝ) (t : ℝ) :
    ∫ x, Real.exp (t * ∑ k, lin (u k) x k) ∂gm A = Real.exp (t ^ 2 * (∑ k, cov A (u k) (u k)) / 2) := by
  have := h.mgf (fun i => WithLp.toLp 2 fun k => A⁻¹.mulVec (u k) i) t
  --> this : ∫ (x : Conf N), Real.exp (t * bf A (fun i => WithLp.toLp 2 fun k => Matrix.mulVec A⁻¹ (u k) i) x) ∂gm A = Real.exp ((t ^ 2 * bf A (fun i => WithLp.toLp 2 fun k => Matrix.mulVec A⁻¹ (u k) i) fun i => WithLp.toLp 2 fun k => Matrix.mulVec A⁻¹ (u k) i) / 2)
  have e (k) : col (fun i => WithLp.toLp 2 fun k => A⁻¹.mulVec (u k) i) k = A⁻¹.mulVec (u k) := rfl
  have e' (v w) : A⁻¹.mulVec v ⬝ᵥ A.mulVec w = v ⬝ᵥ w := by rw [dot_symm h.symm, h.inv, dotProduct_comm]
  simpa only [bf, e, e', lin_col, cov_apply] using this

lemma Springs.isG (h : Springs A) : IsG (gm A) lin (cov A) := by
  have p : IsProbabilityMeasure (gm A) := by rw [isProbabilityMeasure_iff_real]; /-> ⊢ (gm A).real Set.univ = 1 -/ simpa using h.mgf 0 0
  have m (u : Fin N → ℝ) : Measurable (lin u) := by rw [funext (lin_apply u)]; /-> ⊢ Measurable fun x => ∑ i, u i • x i -/ fun_prop
  have n (u) : 0 ≤ cov A u u := by simpa [cov_apply] using h.pd.inv.posSemidef.dotProduct_mulVec_nonneg u
  refine ⟨p, m, fun u v => by simp only [cov_apply, dot_symm h.symm.inv u], n, fun u => ?_⟩
  --> u : Fin 3 → Fin N → ℝ
  --> ⊢ ∫ (ω : Conf N), Complex.exp (↑(∑ k, (lin (u k) ω).ofLp k) * Complex.I) ∂gm A = Complex.exp ↑((-∑ k, ((cov A) (u k)) (u k)) / 2)
  obtain ⟨v, hv⟩ : ∃ v : NNReal, ∑ k, cov A (u k) (u k) = v := ⟨⟨∑ k, cov A (u k) (u k), sum_nonneg fun k _ => n (u k)⟩, rfl⟩
  have : ProbabilityTheory.mgf id (gaussianReal 0 v) = ProbabilityTheory.mgf (fun x => ∑ k, lin (u k) x k) (gm A) := by
    rw [mgf_id_gaussianReal]; ext t; rw [ProbabilityTheory.mgf, h.mgf', hv]; /-> t : ℝ  ⊢ Real.exp (0 * t + ↑v * t ^ 2 / 2) = Real.exp (t ^ 2 * ↑v / 2) -/ ring_nf
  have := eqOn_complexMGF_of_mgf this (x := Complex.I) (by simp)
  --> this : complexMGF id (gaussianReal 0 v) Complex.I = complexMGF (fun x => ∑ k, (lin (u k) x).ofLp k) (gm A) Complex.I
  rw [complexMGF_id_gaussianReal, complexMGF] at this
  --> this : Complex.exp (Complex.I * ↑0 + ↑↑v * Complex.I ^ 2 / 2) = ∫ (ω : Conf N), Complex.exp (Complex.I * ↑(∑ k, (lin (u k) ω).ofLp k)) ∂gm A
  simp only [mul_comm _ Complex.I, ← this, hv]; /-> ⊢ Complex.exp (Complex.I * ↑0 + ↑↑v * Complex.I ^ 2 / 2) = Complex.exp ↑(-↑v / 2) -/ simp

/-- The maximum principle. -/
lemma Springs.maxp (h : Springs A) (u : Fin N → ℝ) (i : Fin N) : ∃ m, (∀ j, u j ≤ u m) ∧ (∑ j, A m j) * u m ≤ A.mulVec u m := by
  obtain ⟨m, -, hm⟩ := exists_max_image univ u ⟨i, mem_univ i⟩
  --> m : Fin N;  hm : ∀ x' ∈ univ, u x' ≤ u m
  refine ⟨m, fun j => hm j (mem_univ _), ?_⟩
  --> ⊢ (∑ j, A m j) * u m ≤ Matrix.mulVec A u m
  rw [sum_mul]; refine sum_le_sum fun j hj => ?_
  --> j : Fin N;  hj : j ∈ univ  ⊢ A m j * u m ≤ (fun j => A m j) j * u j
  by_cases e : m = j
  --> e : m = j
  · rw [e]
  --> e : ¬m = j
  · exact mul_le_mul_of_nonpos_left (hm j hj) (h.off m j e)

lemma springs_smul {c : ℝ} (hc : 0 < c) : Springs (c • 1 : Mat N) :=
  ⟨Matrix.isSymm_one.smul c, fun i j e => by simp [e], fun i => by simp [Matrix.one_apply, hc]⟩

lemma Springs.add (h : Springs A) (s : A'.IsSymm) (o : ∀ i j, i ≠ j → A' i j ≤ 0) (r : ∀ i, 0 ≤ ∑ j, A' i j) : Springs (A + A') :=
  ⟨h.symm.add s, fun i j e => add_nonpos (h.off i j e) (o i j e), fun i => by simpa [sum_add_distrib] using add_pos_of_pos_of_nonneg (h.row i) (r i)⟩

inductive Mix : (Conf N → ℝ) → Prop
  | gen {c : ℝ} {A : Mat N} : 0 ≤ c → Springs A → Mix fun x => c * gau A x
  | add {f g} : Mix f → Mix g → Mix fun x => f x + g x

variable {f g W : Conf N → ℝ} {κ : ℝ}

lemma Mix.congr (hf : Mix f) (e : ∀ x, f x = g x) : Mix g := funext e ▸ hf

lemma Mix.mul_gau (hf : Mix f) {c : ℝ} (hc : 0 ≤ c) (s : A'.IsSymm) (o : ∀ i j, i ≠ j → A' i j ≤ 0) (r : ∀ i, 0 ≤ ∑ j, A' i j) :
    Mix fun x => c * gau A' x * f x := by
  induction hf with
  --> hd : 0 ≤ c✝;  h : Springs A✝  ⊢ Mix fun x => c * gau A' x * (fun x => c✝ * gau A✝ x) x
  | gen hd h => exact (Mix.gen (mul_nonneg hc hd) (h.add s o r)).congr fun x => by rw [gau_add]; /-> x : Conf N  ⊢ c * c✝ * (gau A✝ x * gau A' x) = c * gau A' x * (fun x => c✝ * gau A✝ x) x -/ ring
  --> a✝¹ : Mix f✝;  a✝ : Mix g✝;  a : Mix fun x => c * gau A' x * f✝ x
  --> b : Mix fun x => c * gau A' x * g✝ x  ⊢ Mix fun x => c * gau A' x * (fun x => f✝ x + g✝ x) x
  | add _ _ a b => exact (a.add b).congr fun x => by ring

lemma Mix.smul (hf : Mix f) {c : ℝ} (hc : 0 ≤ c) : Mix fun x => c * f x := by
  simpa [gau, bf] using hf.mul_gau (A' := 0) hc Matrix.isSymm_zero (by simp) (by simp)

lemma Mix.mul (hf : Mix f) (hg : Mix g) : Mix fun x => f x * g x := by
  induction hf with
  --> c✝ : ℝ;  A✝ : Mat N;  hd : 0 ≤ c✝;  h : Springs A✝  ⊢ Mix fun x => (fun x => c✝ * gau A✝ x) x * g x
  | gen hd h => exact hg.mul_gau hd h.symm h.off fun i => (h.row i).le
  --> a✝¹ : Mix f✝;  a✝ : Mix g✝;  a : Mix fun x => f✝ x * g x;  b : Mix fun x => g✝ x * g x
  --> ⊢ Mix fun x => (fun x => f✝ x + g✝ x) x * g x
  | add _ _ a b => exact (a.add b).congr fun x => by ring

lemma Mix.basic (hf : Mix f) : Continuous f ∧ Integrable f ∧ (∀ x, 0 ≤ f x) ∧ ∃ M, ∀ x, f x ≤ M := by
  induction hf with
  --> c✝ : ℝ;  A✝ : Mat N;  hd : 0 ≤ c✝;  h : Springs A✝
  --> ⊢ (Continuous fun x => c✝ * gau A✝ x) ∧ Integrable (fun x => c✝ * gau A✝ x) ℙ ∧ (∀ (x : Conf N), 0 ≤ (fun x => c✝ * gau A✝ x) x) ∧ ∃ M, ∀ (x : Conf N), (fun x => c✝ * gau A✝ x) x ≤ M
  | gen hd h => exact ⟨by fun_prop, h.int.const_mul _, fun x => mul_nonneg hd (gau_pos _ x).le, _, fun x => mul_le_of_le_one_right hd (h.le_one x)⟩
  | add _ _ a b =>
    --> a✝¹ : Mix f✝;  a✝ : Mix g✝
    --> a : Continuous f✝ ∧ Integrable f✝ ℙ ∧ (∀ (x : Conf N), 0 ≤ f✝ x) ∧ ∃ M, ∀ (x : Conf N), f✝ x ≤ M
    --> b : Continuous g✝ ∧ Integrable g✝ ℙ ∧ (∀ (x : Conf N), 0 ≤ g✝ x) ∧ ∃ M, ∀ (x : Conf N), g✝ x ≤ M
    --> ⊢ (Continuous fun x => f✝ x + g✝ x) ∧ Integrable (fun x => f✝ x + g✝ x) ℙ ∧ (∀ (x : Conf N), 0 ≤ (fun x => f✝ x + g✝ x) x) ∧ ∃ M, ∀ (x : Conf N), (fun x => f✝ x + g✝ x) x ≤ M
    obtain ⟨a1, a2, a3, M, a4⟩ := a; obtain ⟨b1, b2, b3, K, b4⟩ := b
    --> a1 : Continuous f✝;  a2 : Integrable f✝ ℙ;  a3 : ∀ (x : Conf N), 0 ≤ f✝ x;  M : ℝ
    --> a4 : ∀ (x : Conf N), f✝ x ≤ M;  b1 : Continuous g✝;  b2 : Integrable g✝ ℙ
    --> b3 : ∀ (x : Conf N), 0 ≤ g✝ x;  K : ℝ;  b4 : ∀ (x : Conf N), g✝ x ≤ K
    exact ⟨a1.add b1, a2.add b2, fun x => add_nonneg (a3 x) (b3 x), M + K, fun x => add_le_add (a4 x) (b4 x)⟩

/-- The heat flow, with the variance `1 / κ`. -/
def heat (κ : ℝ) (f : Conf N → ℝ) (x : Conf N) : ℝ := ∫ z, f (z + x) ∂gm (κ • 1)

def Dom (f : Conf N → ℝ) : Prop := Measurable f ∧ ∃ g, Mix g ∧ ∀ x, |f x| ≤ g x

lemma Mix.dom (hf : Mix f) : Dom f := ⟨hf.basic.1.measurable, f, hf, fun x => (abs_of_nonneg (hf.basic.2.2.1 x)).le⟩

lemma Dom.mul (hf : Dom f) (hg : Dom g) : Dom fun x => f x * g x := by
  obtain ⟨m, a, ha, la⟩ := hf; obtain ⟨n, b, hb, lb⟩ := hg
  --> m : Measurable f;  a : Conf N → ℝ;  ha : Mix a;  la : ∀ (x : Conf N), |f x| ≤ a x;  n : Measurable g
  --> b : Conf N → ℝ;  hb : Mix b;  lb : ∀ (x : Conf N), |g x| ≤ b x
  exact ⟨m.mul n, _, ha.mul hb, fun x => by rw [abs_mul]; /-> x : Conf N  ⊢ |f x| * |g x| ≤ a x * b x -/ exact mul_le_mul (la x) (lb x) (abs_nonneg _) ((abs_nonneg _).trans (la x))⟩

lemma Dom.int (hf : Dom f) : Integrable f := by
  obtain ⟨m, a, ha, la⟩ := hf; /-> m : Measurable f;  a : Conf N → ℝ;  ha : Mix a;  la : ∀ (x : Conf N), |f x| ≤ a x -/ exact ha.basic.2.1.mono' m.aestronglyMeasurable (.of_forall la)

lemma Dom.int' (hf : Dom f) (hκ : 0 < κ) (x : Conf N) : Integrable (fun z => f (z + x)) (gm (κ • 1)) := by
  have := (springs_smul (N := N) hκ).isG.prob
  --> this : IsProbabilityMeasure (gm (κ • 1))
  obtain ⟨m, a, ha, la⟩ := hf; obtain ⟨M, hM⟩ := ha.basic.2.2.2
  --> m : Measurable f;  a : Conf N → ℝ;  ha : Mix a;  la : ∀ (x : Conf N), |f x| ≤ a x;  M : ℝ
  --> hM : ∀ (x : Conf N), a x ≤ M
  exact .of_bound (Measurable.aestronglyMeasurable (by fun_prop)) M (.of_forall fun z => (la _).trans (hM _))

lemma bf_smul_one (κ : ℝ) (x y : Conf N) : bf (κ • 1) x y = κ * ∑ k, col x k ⬝ᵥ col y k := by simp [bf, Matrix.smul_mulVec, mul_sum]

lemma Mix.heat (hf : Mix f) (hκ : 0 < κ) : Mix (heat κ f) := by
  induction hf with
  --> hf : Mix f✝;  hg : Mix g✝;  a : Mix (Hardy.heat κ f✝);  b : Mix (Hardy.heat κ g✝)
  --> ⊢ Mix (Hardy.heat κ fun x => f✝ x + g✝ x)
  | add hf hg a b => exact (a.add b).congr fun x => (integral_add (hf.dom.int' hκ x) (hg.dom.int' hκ x)).symm
  | @gen c A hc h =>
    --> c : ℝ;  A : Mat N;  hc : 0 ≤ c;  h : Springs A  ⊢ Mix (Hardy.heat κ fun x => c * gau A x)
    have k := springs_smul (N := N) hκ
    --> k : Springs (κ • 1)
    have s := h.add k.symm k.off fun i => (k.row i).le
    --> s : Springs (A + κ • 1)
    have : Springs (κ • 1 - κ ^ 2 • (A + κ • 1)⁻¹) := by
      refine ⟨k.symm.sub (s.symm.inv.smul _), fun i j e => ?_, fun i => ?_⟩
      --> i j : Fin N;  e : i ≠ j  ⊢ (κ • 1 - κ ^ 2 • (A + κ • 1)⁻¹) i j ≤ 0
      · obtain ⟨m, h1, h2⟩ := s.maxp ((A + κ • 1)⁻¹.mulVec (-Pi.single j 1)) i
        --> m : Fin N
        --> h1 : ∀ (j_1 : Fin N), Matrix.mulVec (A + κ • 1)⁻¹ (-Pi.single j 1) j_1 ≤ Matrix.mulVec (A + κ • 1)⁻¹ (-Pi.single j 1) m
        --> h2 : (∑ j, (A + κ • 1) m j) * Matrix.mulVec (A + κ • 1)⁻¹ (-Pi.single j 1) m ≤ Matrix.mulVec (A + κ • 1) (Matrix.mulVec (A + κ • 1)⁻¹ (-Pi.single j 1)) m
        rw [s.inv] at h2
        --> h2 : (∑ j, (A + κ • 1) m j) * Matrix.mulVec (A + κ • 1)⁻¹ (-Pi.single j 1) m ≤ (-Pi.single j 1) m
        have := (h1 i).trans (nonpos_of_mul_nonpos_right (h2.trans (by simp [Pi.single_apply]; positivity)) (s.row m))
        --> this : Matrix.mulVec (A + κ • 1)⁻¹ (-Pi.single j 1) i ≤ 0
        simp [Matrix.mulVec_neg] at this; simp [e]; /-> this : 0 ≤ (A + κ • 1)⁻¹ i j  ⊢ 0 ≤ κ ^ 2 * (A + κ • 1)⁻¹ i j -/ positivity
      --> i : Fin N  ⊢ 0 < ∑ j, (κ • 1 - κ ^ 2 • (A + κ • 1)⁻¹) i j
      · obtain ⟨m, h1, h2⟩ := s.maxp ((A + κ • 1)⁻¹.mulVec 1) i
        --> m : Fin N;  h1 : ∀ (j : Fin N), Matrix.mulVec (A + κ • 1)⁻¹ 1 j ≤ Matrix.mulVec (A + κ • 1)⁻¹ 1 m
        --> h2 : (∑ j, (A + κ • 1) m j) * Matrix.mulVec (A + κ • 1)⁻¹ 1 m ≤ Matrix.mulVec (A + κ • 1) (Matrix.mulVec (A + κ • 1)⁻¹ 1) m
        rw [s.inv] at h2
        --> h2 : (∑ j, (A + κ • 1) m j) * Matrix.mulVec (A + κ • 1)⁻¹ 1 m ≤ 1 m
        have h3 := (mul_le_mul_of_nonneg_left (h1 i) (s.row m).le).trans h2
        --> h3 : (∑ j, (A + κ • 1) m j) * Matrix.mulVec (A + κ • 1)⁻¹ 1 i ≤ 1 m
        simp [Matrix.mulVec, dotProduct, sum_add_distrib, Matrix.one_apply, ← mul_sum] at h3 ⊢
        --> h3 : (∑ x, A m x + κ) * ∑ x, (A + κ • 1)⁻¹ i x ≤ 1  ⊢ κ ^ 2 * ∑ i_1, (A + κ • 1)⁻¹ i i_1 < κ
        generalize ∑ j, (A + κ • 1)⁻¹ i j = t at *
        --> t : ℝ;  h3 : (∑ x, A m x + κ) * t ≤ 1  ⊢ κ ^ 2 * t < κ
        have : κ * t < 1 := by rcases le_or_gt t 0 with p | p <;> nlinarith [h.row m]
        nlinarith
    refine (Mix.gen (c := c * (∫ x : Conf N, gau (κ • 1) x)⁻¹ * ∫ x, gau (A + κ • 1) x) (by have := k.mass; have := s.mass; positivity) this).congr fun x => ?_
    --> x : Conf N
    --> ⊢ (c * (∫ (x : Conf N), gau (κ • 1) x)⁻¹ * ∫ (x : Conf N), gau (A + κ • 1) x) * gau (κ • 1 - κ ^ 2 • (A + κ • 1)⁻¹) x = Hardy.heat κ (fun x => c * gau A x) x
    have a := k.shift (gau A) x 1
    --> a : ∫ (x_1 : Conf N), gau A (x_1 + 1 • x) ∂gm (κ • 1) = ∫ (x_1 : Conf N), gau A x_1 * Real.exp (1 * bf (κ • 1) x x_1 - 1 ^ 2 * bf (κ • 1) x x / 2) ∂gm (κ • 1)
    have b := s.mgf' (col x) κ
    --> b : ∫ (x_1 : Conf N), Real.exp (κ * ∑ k, (lin (col x k) x_1).ofLp k) ∂gm (A + κ • 1) = Real.exp ((κ ^ 2 * ∑ k, ((cov (A + κ • 1)) (col x k)) (col x k)) / 2)
    simp only [one_smul, one_mul, one_pow, Real.exp_sub, ← mul_div_assoc, integral_div] at a
    --> a : ∫ (x_1 : Conf N), gau A (x_1 + x) ∂gm (κ • 1) = (∫ (a : Conf N), gau A a * Real.exp (bf (κ • 1) x a) ∂gm (κ • 1)) / Real.exp (bf (κ • 1) x x / 2)
    rw [s.gm_eq, inv_mul_eq_iff_eq_mul₀ s.mass.ne'] at b
    --> b : ∫ (x_1 : Conf N), gau (A + κ • 1) x_1 * … = (∫ (x : Conf N), gau (A + κ • 1) x) * …
    simp only [lin_col, ← bf_smul_one] at b
    --> b : ∫ (x_1 : Conf N), gau (A + κ • 1) x_1 * Real.exp (bf (κ • 1) x x_1) = …
    rw [Hardy.heat, integral_const_mul, a, k.gm_eq]
    --> ⊢ … = c * (((∫ (x : Conf N), gau (κ • 1) x)⁻¹ * ∫ (x_1 : Conf N), gau (κ • 1) x_1 * (gau A x_1 * Real.exp (bf (κ • 1) x x_1))) / Real.exp (bf (κ • 1) x x / 2))
    simp only [← mul_assoc, ← gau_add, add_comm (κ • 1) A, b]
    --> ⊢ … = c * (((∫ (x : Conf N), gau (κ • 1) x)⁻¹ * ∫ (x : Conf N), gau (A + κ • 1) x) * Real.exp ((κ ^ 2 * ∑ k, ((cov (A + κ • 1)) (col x k)) (col x k)) / 2) / Real.exp (bf (κ • 1) x x / 2))
    rw [mul_div_assoc, ← Real.exp_sub]; simp only [← mul_assoc]; congr 1
    --> ⊢ … = Real.exp (… / 2 - bf (κ • 1) x x / 2)
    rw [gau]; congr 1; simp [bf, Matrix.sub_mulVec, Matrix.smul_mulVec, cov_apply, Fin.sum_univ_three]; ring

lemma heat_le (hg : Mix g) (hκ : 0 < κ) (l : ∀ x, |f x| ≤ g x) (x) : |heat κ f x| ≤ heat κ g x :=
  norm_integral_le_of_norm_le (f := fun z => f (z + x)) (hg.dom.int' hκ x) (.of_forall fun _ => l _)

lemma Dom.heat (hf : Dom f) (hκ : 0 < κ) : Dom (heat κ f) := by
  have := (springs_smul (N := N) hκ).isG.prob
  --> this : IsProbabilityMeasure (gm (κ • 1))
  obtain ⟨m, a, ha, la⟩ := hf
  --> m : Measurable f;  a : Conf N → ℝ;  ha : Mix a;  la : ∀ (x : Conf N), |f x| ≤ a x
  exact ⟨(StronglyMeasurable.integral_prod_right (f := fun x z => f (z + x)) (Measurable.stronglyMeasurable (by fun_prop))).measurable, _, ha.heat hκ, heat_le ha hκ la⟩

lemma heat_swap (hf : Dom f) (hg : Dom g) (hκ : 0 < κ) : Integrable (fun z => ∫ x, f x * g (z + x)) (gm (κ • 1)) ∧
    ∫ x, f x * heat κ g x = ∫ z, (∫ x, f x * g (z + x)) ∂gm (κ • 1) := by
  have := (springs_smul (N := N) hκ).isG.prob
  --> this : IsProbabilityMeasure (gm (κ • 1))
  obtain ⟨m, a, ha, la⟩ := hg; obtain ⟨M, hM⟩ := ha.basic.2.2.2
  --> m : Measurable g;  a : Conf N → ℝ;  ha : Mix a;  la : ∀ (x : Conf N), |g x| ≤ a x;  M : ℝ
  --> hM : ∀ (x : Conf N), a x ≤ M
  have i : Integrable (Function.uncurry fun x z => f x * g (z + x)) (volume.prod (gm (κ • 1))) :=
    (hf.int.comp_fst _).mul_bdd (Measurable.aestronglyMeasurable (by fun_prop)) (.of_forall fun z => (la _).trans (hM _))
  exact ⟨i.integral_prod_right, by simp only [← integral_integral_swap i, heat, integral_const_mul]⟩

lemma heat_symm (hf : Dom f) (hg : Dom g) (hκ : 0 < κ) : ∫ x, f x * heat κ g x = ∫ x, heat κ f x * g x := by
  have k := springs_smul (N := N) hκ
  --> k : Springs (κ • 1)
  simp only [mul_comm (heat κ f _)]
  --> ⊢ ∫ (x : Conf N), f x * heat κ g x = ∫ (x : Conf N), g x * heat κ f x
  rw [(heat_swap hf hg hκ).2, (heat_swap hg hf hκ).2, k.gm_eq, k.gm_eq]; congr 1
  --> ⊢ ∫ (x : Conf N), gau (κ • 1) x * ∫ (x_1 : Conf N), f x_1 * g (x + x_1) = ∫ (x : Conf N), gau (κ • 1) x * ∫ (x_1 : Conf N), g x_1 * f (x + x_1)
  have : (volume : Measure (Conf N)).IsNegInvariant := ⟨(volume_preserving_pi fun _ : Fin N => (LinearIsometryEquiv.neg ℝ (E := Space)).measurePreserving).map_eq⟩
  rw [← integral_neg_eq_self]; congr 1; ext z; congr 1
  --> z : Conf N  ⊢ gau (κ • 1) (-z) = gau (κ • 1) z
  · simp [gau, bf_smul_one, dotProduct, col]
  --> z : Conf N  ⊢ ∫ (x : Conf N), f x * g (-z + x) = ∫ (x : Conf N), g x * f (z + x)
  · rw [← integral_add_left_eq_self _ z]; /-> ⊢ ∫ (x : Conf N), f (z + x) * g (-z + (z + x)) ∂ℙ = ∫ (x : Conf N), g x * f (z + x) -/ simp [mul_comm]

lemma heat_mass (hf : Dom f) (hκ : 0 < κ) : ∫ x, heat κ f x = ∫ x, f x := by
  have := (springs_smul (N := N) hκ).isG.prob
  --> this : IsProbabilityMeasure (gm (κ • 1))
  have m := hf.1
  --> m : Measurable f
  unfold heat; rw [integral_integral_swap]
  --> ⊢ ∫ (y : Conf N), ∫ (x : Conf N), f (y + x) ∂gm (κ • 1) = ∫ (x : Conf N), f x
  · simp [integral_add_left_eq_self]
  --> ⊢ Integrable (Function.uncurry fun x z => f (z + x)) (ℙ.prod (gm (κ • 1)))
  · refine (integrable_prod_iff' (Measurable.aestronglyMeasurable (by fun_prop))).2 ⟨.of_forall fun z => hf.int.comp_add_left z, ?_⟩
    --> ⊢ Integrable (fun y => ∫ (x : Conf N), ‖Function.uncurry (fun x z => f (z + x)) (x, y)‖) (gm (κ • 1))
    simp [integral_add_left_eq_self (fun x => |f x|)]

/-- The reverse Poincaré inequality. -/
lemma heat_slope (hf : Dom f) (hκ : 0 < κ) (x v : Conf N) {d : ℝ} (hd : HasDerivAt (fun t : ℝ => heat κ f (x + t • v) * heat κ f (x + t • v)) d 0) :
    -d - (∑ i, ⟪v i, v i⟫) * (heat κ f x * heat κ f x) ≤ κ * (heat κ (fun x => f x * f x) x - heat κ f x * heat κ f x) := by
  have k := springs_smul (N := N) hκ
  --> k : Springs (κ • 1)
  have := k.isG.prob
  --> this : IsProbabilityMeasure (gm (κ • 1))
  have eb : bf (κ • 1) v v = κ * ∑ i, ⟪v i, v i⟫ := by simp only [bf_smul_one, inner3]; rw [sum_comm]; /-> ⊢ κ * ∑ k, col v k ⬝ᵥ col v k = κ * ∑ y, ∑ x, (v x).ofLp y * (v x).ofLp y -/ rfl
  set b := bf (κ • 1) v v with hb
  set u := heat κ f x
  --> ⊢ -d - (∑ i, ⟪v i, v i⟫) * (u * u) ≤ κ * (heat κ (fun x => f x * f x) x - u * u)
  have key (t c : ℝ) : -(2 * c * (heat κ f (x + t • v) - u)) - c ^ 2 * (Real.exp (t ^ 2 * b) - 1) ≤ heat κ (fun x => f x * f x) x - u * u := by
    let r (z) := Real.exp (t * bf (κ • 1) v z - t ^ 2 * b / 2)
    have r1 : ∫ z, r z ∂gm (κ • 1) = 1 := by simpa using (k.shift (fun _ => 1) v t).symm
    have r2 : ∫ z, r z * r z ∂gm (κ • 1) = Real.exp (t ^ 2 * b) := by
      have e (z) : r z * r z = Real.exp (2 * t * bf (κ • 1) v z) * Real.exp (-(t ^ 2 * b)) := by simp only [r, ← Real.exp_add]; /-> ⊢ Real.exp (t * bf (κ • 1) v z - t ^ 2 * b / 2 + (t * bf (κ • 1) v z - t ^ 2 * b / 2)) = Real.exp (2 * t * bf (κ • 1) v z + -(t ^ 2 * b)) -/ ring_nf
      simp only [e]; rw [integral_mul_const, k.mgf, ← Real.exp_add, ← hb]; /-> ⊢ Real.exp ((2 * t) ^ 2 * b / 2 + -(t ^ 2 * b)) = Real.exp (t ^ 2 * b) -/ ring_nf
    have r3 : ∫ z, f (z + x) * r z ∂gm (κ • 1) = heat κ f (x + t • v) := by rw [← k.shift (fun z => f (z + x)), heat]; congr 1; ext z; congr 1; /-> z : Conf N  ⊢ z + t • v + x = z + (x + t • v) -/ abel
    have i1 := integrable_of_integral_eq_one r1
    --> i1 : Integrable r (gm (κ • 1))
    have i2 : Integrable (fun z => r z * r z) (gm (κ • 1)) := .of_integral_ne_zero (by rw [r2]; /-> ⊢ Real.exp (t ^ 2 * b) ≠ 0 -/ positivity)
    have i3 : Integrable (fun z => f (z + x) * r z) (gm (κ • 1)) := by
      obtain ⟨m, a, ha, la⟩ := hf; obtain ⟨M, hM⟩ := ha.basic.2.2.2
      --> m : Measurable f;  a : Conf N → ℝ;  ha : Mix a;  la : ∀ (x : Conf N), |f x| ≤ a x;  M : ℝ
      --> hM : ∀ (x : Conf N), a x ≤ M
      exact i1.bdd_mul (Measurable.aestronglyMeasurable (by fun_prop)) (.of_forall fun z => (la _).trans (hM _))
    have i4 := hf.int' hκ x
    --> i4 : Integrable (fun z => f (z + x)) (gm (κ • 1))
    have i5 := (hf.mul hf).int' hκ x
    --> i5 : Integrable (fun z => f (z + x) * f (z + x)) (gm (κ • 1))
    have : 0 ≤ ∫ z, (f (z + x) * f (z + x) + 2 * c * (f (z + x) * r z) + c ^ 2 * (r z * r z) + (-2 * (u + c)) * f (z + x) + (-2 * c * (u + c)) * r z + (u + c) ^ 2) ∂gm (κ • 1) :=
      integral_nonneg fun z => by simp only [Pi.zero_apply]; /-> z : Conf N  ⊢ 0 ≤ f (z + x) * f (z + x) + 2 * c * (f (z + x) * r z) + c ^ 2 * (r z * r z) + -2 * (u + c) * f (z + x) + -2 * c * (u + c) * r z + (u + c) ^ 2 -/ linarith [sq_nonneg (f (z + x) + c * r z - (u + c))]
    have j3 := i5.fun_add (i3.const_mul (2 * c)); have j2 := j3.fun_add (i2.const_mul (c ^ 2)); have j4 := j2.fun_add (i4.const_mul (-2 * (u + c)))
    --> j3 : Integrable (fun i => f (i + x) * f (i + x) + 2 * c * (f (i + x) * r i)) (gm (κ • 1))
    --> j2 : Integrable (fun i => f (i + x) * f (i + x) + 2 * c * (f (i + x) * r i) + c ^ 2 * (r i * r i)) (gm (κ • 1))
    --> j4 : Integrable (fun i => f (i + x) * f (i + x) + 2 * c * (f (i + x) * r i) + c ^ 2 * (r i * r i) + -2 * (u + c) * f (i + x)) (gm (κ • 1))
    rw [integral_add (j4.fun_add (i1.const_mul _)) (integrable_const _), integral_add j4 (i1.const_mul _), integral_add j2 (i4.const_mul _), integral_add j3 (i2.const_mul _), integral_add i5 (i3.const_mul _)] at this
    --> this : 0 ≤ ∫ (a : Conf N), f (a + x) * f (a + x) ∂gm (κ • 1) + ∫ (a : Conf N), 2 * c * (f (a + x) * r a) ∂gm (κ • 1) + ∫ (a : Conf N), c ^ 2 * (r a * r a) ∂gm (κ • 1) + ∫ (a : Conf N), -2 * (u + c) * f (a + x) ∂gm (κ • 1) + ∫ (a : Conf N), -2 * c * (u + c) * r a ∂gm (κ • 1) + ∫ (a : Conf N), (u + c) ^ 2 ∂gm (κ • 1)
    simp only [integral_const_mul, r1, r2, r3, integral_const, probReal_univ, one_smul] at this
    --> this : 0 ≤ … + 2 * c * heat κ f (x + t • v) + c ^ 2 * Real.exp (t ^ 2 * b) + -2 * (u + c) * ∫ (a : Conf N), f (a + x) ∂gm (κ • 1) + -2 * c * (u + c) * 1 + (u + c) ^ 2
    change 0 ≤ heat κ (fun x => f x * f x) x + _ + _ + _ * u + _ + _ at this
    --> this : 0 ≤ heat κ (fun x => f x * f x) x + 2 * c * heat κ f (x + t • v) + c ^ 2 * Real.exp (t ^ 2 * b) + -2 * (u + c) * u + -2 * c * (u + c) * 1 + (u + c) ^ 2
    linarith
  let w (t : ℝ) := heat κ f (x + t • v)
  have l1 : Tendsto (fun t => t⁻¹ * (w t * w t - u * u)) (𝓝[>] 0) (𝓝 d) := by simpa using hd.tendsto_slope_zero_right
  have l2 : Tendsto (fun t => w t * w t) (𝓝[>] 0) (𝓝 (u * u)) := by simpa using hd.continuousAt.tendsto.mono_left nhdsWithin_le_nhds
  have l3 : Tendsto (fun t : ℝ => Real.exp (t ^ 2 * b)) (𝓝[>] 0) (𝓝 1) := (Continuous.tendsto' (by fun_prop) 0 1 (by simp)).mono_left nhdsWithin_le_nhds
  have p : 0 ≤ ∑ i, ⟪v i, v i⟫ := sum_nonneg fun _ _ => real_inner_self_nonneg
  generalize ∑ i, ⟪v i, v i⟫ = n at *
  --> n : ℝ;  eb : b = κ * n;  p : 0 ≤ n  ⊢ -d - n * (u * u) ≤ κ * (heat κ (fun x => f x * f x) x - u * u)
  refine le_trans (le_of_eq (by ring)) (le_of_tendsto (l1.neg.sub (((l2.add_const (u * u)).mul l3).mul_const (n / 2))) ?_)
  --> ⊢ ∀ᶠ (c : ℝ) in 𝓝[>] 0, -(c⁻¹ * (w c * w c - u * u)) - (w c * w c + u * u) * Real.exp (c ^ 2 * b) * (n / 2) ≤ …
  filter_upwards [self_mem_nhdsWithin] with t (ht : 0 < t)
  --> t : ℝ;  ht : 0 < t
  --> ⊢ -(t⁻¹ * (w t * w t - u * u)) - (w t * w t + u * u) * Real.exp (t ^ 2 * b) * (n / 2) ≤ …
  have e : Real.exp (t ^ 2 * b) - 1 ≤ t ^ 2 * (κ * n) * Real.exp (t ^ 2 * b) := by
    have := mul_le_mul_of_nonneg_right (Real.add_one_le_exp (-(t ^ 2 * b))) (Real.exp_pos (t ^ 2 * b)).le
    --> this : (-(t ^ 2 * b) + 1) * Real.exp (t ^ 2 * b) ≤ Real.exp (-(t ^ 2 * b)) * Real.exp (t ^ 2 * b)
    rw [← Real.exp_add, neg_add_cancel, Real.exp_zero] at this; rw [← eb]; /-> this : (-(t ^ 2 * b) + 1) * Real.exp (t ^ 2 * b) ≤ 1  ⊢ Real.exp (t ^ 2 * b) - 1 ≤ t ^ 2 * b * Real.exp (t ^ 2 * b) -/ linarith
  grw [← key t ((w t + u) / (2 * κ * t)), e]
  --> ⊢ … ≤ κ * (-(2 * ((w t + u) / (2 * κ * t)) * (heat κ f (x + t • v) - u)) - ((w t + u) / (2 * κ * t)) ^ 2 * (t ^ 2 * (κ * n) * Real.exp (t ^ 2 * b)))
  change _ ≤ κ * (-(_ * (w t - u)) - _)
  --> ⊢ … ≤ κ * (-(2 * ((w t + u) / (2 * κ * t)) * (w t - u)) - …)
  have : 0 ≤ n * Real.exp (t ^ 2 * b) * (w t - u) ^ 2 * t := by positivity
  field_simp; /-> ⊢ 2 * (-((w t ^ 2 - u ^ 2) * 2) - t * (w t ^ 2 + u ^ 2) * Real.exp (t ^ 2 * b) * n) ≤ (w t + u) * (-(2 ^ 2 * (w t - u)) - t * Real.exp (t ^ 2 * b) * n * (w t + u)) -/ linarith

lemma kinetic_eq (ψ : Conf N → ℝ) (hκ : 0 < κ) (x : Conf N) : Integrable (fun z => fderiv ℝ ψ x z ^ 2) (gm (κ • 1)) ∧
    ∫ z, fderiv ℝ ψ x z ^ 2 ∂gm (κ • 1) = κ⁻¹ * ∑ i, ∑ k, fderiv ℝ ψ x (Pi.single i (EuclideanSpace.single k 1)) ^ 2 := by
  generalize fderiv ℝ ψ x = L
  --> L : Conf N →L[ℝ] ℝ
  --> ⊢ Integrable (fun z => L z ^ 2) (gm (κ • 1)) ∧ ∫ (z : Conf N), L z ^ 2 ∂gm (κ • 1) = κ⁻¹ * ∑ i, ∑ k, L … ^ 2
  have k := springs_smul (N := N) hκ
  --> k : Springs (κ • 1)
  have e (z : Conf N) : ∑ k, lin (fun i => L (Pi.single i (EuclideanSpace.single k 1))) z k = L z := by
    have : z = ∑ k, ∑ i, z i k • (Pi.single i (EuclideanSpace.single k 1) : Conf N) := by
      ext i k; /-> i : Fin N;  k : Fin 3  ⊢ (z i).ofLp k = ((∑ k, ∑ i, (z i).ofLp k • Pi.single i (EuclideanSpace.single k 1)) i).ofLp k -/ simp [Pi.single_apply, apply_ite (fun v : Space => v k)]
    conv_rhs => rw [this]
    --> ⊢ … = L (∑ k, ∑ i, (z i).ofLp k • Pi.single i (EuclideanSpace.single k 1))
    simp [mul_comm, lin_apply]
  have c (u : Fin N → ℝ) : cov (κ • 1) u u = κ⁻¹ * ∑ i, u i ^ 2 := by
    have := k.inv' (κ⁻¹ • u)
    --> this : Matrix.mulVec (κ • 1)⁻¹ (Matrix.mulVec (κ • 1) (κ⁻¹ • u)) = κ⁻¹ • u
    rw [Matrix.smul_mulVec, Matrix.one_mulVec, smul_inv_smul₀ hκ.ne'] at this
    --> this : Matrix.mulVec (κ • 1)⁻¹ u = κ⁻¹ • u
    rw [cov_apply, this, dotProduct_smul]; /-> ⊢ κ⁻¹ • (u ⬝ᵥ u) = κ⁻¹ * ∑ i, u i ^ 2 -/ simp [dotProduct, sq]
  have := k.isG.second fun k i => L (Pi.single i (EuclideanSpace.single k 1))
  --> this : MemLp (fun ω => ∑ k, (lin (fun i => L (Pi.single i (EuclideanSpace.single k 1))) ω).ofLp k) 2 (gm (κ • 1)) ∧ ∫ (ω : Conf N), (∑ k, (lin (fun i => L (Pi.single i (EuclideanSpace.single k 1))) ω).ofLp k) ^ 2 ∂gm (κ • 1) = ∑ k, ((cov (κ • 1)) fun i => L (Pi.single i (EuclideanSpace.single k 1))) fun i => L (Pi.single i (EuclideanSpace.single k 1))
  simp only [e, c, ← mul_sum] at this
  --> this : MemLp (fun ω => L ω) 2 (gm (κ • 1)) ∧ ∫ (ω : Conf N), L ω ^ 2 ∂gm (κ • 1) = κ⁻¹ * ∑ i, ∑ i_1, L (Pi.single i_1 (EuclideanSpace.single i 1)) ^ 2
  exact ⟨this.1.integrable_sq, by rw [this.2, sum_comm]⟩

lemma dom_of_compact (hc : Continuous f) (hs : HasCompactSupport f) : Dom f := by
  obtain ⟨M, hM⟩ := (hs.mul_right (f' := fun x => (gau ((1 : ℝ) • 1) x)⁻¹)).exists_bound_of_continuous (hc.mul ((gau_cont _).inv₀ fun x => (gau_pos _ x).ne'))
  --> M : ℝ;  hM : ∀ (x : Conf N), ‖(f * fun x => (gau (1 • 1) x)⁻¹) x‖ ≤ M
  refine ⟨hc.measurable, _, Mix.gen ((norm_nonneg _).trans (hM 0)) (springs_smul one_pos), fun x => ?_⟩
  --> x : Conf N  ⊢ |f x| ≤ M * gau (1 • 1) x
  rw [← mul_inv_le_iff₀ (gau_pos _ x)]; /-> ⊢ |f x| * (gau (1 • 1) x)⁻¹ ≤ M -/ simpa [abs_of_pos (gau_pos _ x)] using hM x

lemma heat_loss {ψ : Conf N → ℝ} (hc : ContDiff ℝ 1 ψ) (hs : HasCompactSupport ψ) (hκ : 0 < κ) :
    2 * ((∫ x, ψ x * ψ x) - ∫ x, ψ x * heat κ ψ x) ≤ κ⁻¹ * kinetic ψ := by
  have := (springs_smul (N := N) hκ).isG.prob
  --> this : IsProbabilityMeasure (gm (κ • 1))
  have c0 := hc.continuous
  --> c0 : Continuous ψ
  have d := dom_of_compact c0 hs
  --> d : Dom ψ
  have c := hc.continuous_fderiv one_ne_zero
  --> c : Continuous (fderiv ℝ ψ)
  have i0 (z) : Integrable fun x => fderiv ℝ ψ x z ^ 2 :=
    Continuous.integrable_of_hasCompactSupport (by fun_prop) ((hs.fderiv ℝ).comp_left (g := fun L : Conf N →L[ℝ] ℝ => L z ^ 2) (by simp))
  have i1 : Integrable (Function.uncurry fun x z => fderiv ℝ ψ x z ^ 2) (volume.prod (gm (κ • 1))) := by
    refine (integrable_prod_iff (Continuous.aestronglyMeasurable (by fun_prop))).2 ⟨.of_forall fun x => (kinetic_eq ψ hκ x).1, ?_⟩
    --> ⊢ Integrable (fun x => ∫ (y : Conf N), ‖Function.uncurry (fun x z => (fderiv ℝ ψ x) z ^ 2) (x, y)‖ ∂gm (κ • 1)) ℙ
    simp only [Function.uncurry, norm_pow, Real.norm_eq_abs, sq_abs, (kinetic_eq ψ hκ _).2]
    --> ⊢ Integrable (fun x => κ⁻¹ * ∑ i, ∑ k, (fderiv ℝ ψ x) (Pi.single i (EuclideanSpace.single k 1)) ^ 2) ℙ
    exact (integrable_finset_sum _ fun i _ => integrable_finset_sum _ fun k _ => i0 _).const_mul _
  have key (z) : 2 * ((∫ x, ψ x * ψ x) - ∫ x, ψ x * ψ (z + x)) ≤ ∫ x, fderiv ℝ ψ x z ^ 2 := by
    have i2 : Integrable (Function.uncurry fun x (t : ℝ) => fderiv ℝ ψ (t • z + x) z ^ 2) (volume.prod (volume.restrict (Set.Ioc 0 1))) := by
      refine (integrable_prod_iff' (Continuous.aestronglyMeasurable (by fun_prop))).2 ⟨.of_forall fun t => (i0 z).comp_add_left (t • z), ?_⟩
      --> ⊢ Integrable (fun y => ∫ (x : Conf N), ‖Function.uncurry (fun x t => (fderiv ℝ ψ (t • z + x)) z ^ 2) (x, y)‖) (ℙ.restrict (Set.Ioc 0 1))
      simp [integral_add_left_eq_self (fun x => fderiv ℝ ψ x z ^ 2)]
    have i3 : Integrable fun x => ψ x * ψ (z + x) := Continuous.integrable_of_hasCompactSupport (by fun_prop) hs.mul_right
    have i4 := (d.mul d).int
    --> i4 : Integrable (fun x => ψ x * ψ x) ℙ
    have := integral_mono ((i4.fun_add (i4.comp_add_left z)).fun_add (i3.const_mul (-2))) i2.integral_prod_left fun x => by
      --> x : Conf N
      --> ⊢ ψ x * ψ x + ψ (z + x) * ψ (z + x) + -2 * (ψ x * ψ (z + x)) ≤ ∫ (y : ℝ) in Set.Ioc 0 1, Function.uncurry (fun x t => (fderiv ℝ ψ (t • z + x)) z ^ 2) (x, y)
      have e : ∫ t : ℝ in 0..1, fderiv ℝ ψ (t • z + x) z = ψ (z + x) - ψ x := by
        rw [intervalIntegral.integral_eq_sub_of_hasDerivAt (f := fun t : ℝ => ψ (t • z + x)) (fun t _ => ?_) (Continuous.intervalIntegrable (by fun_prop) _ _)]
        --> ⊢ ψ (1 • z + x) - ψ (0 • z + x) = ψ (z + x) - ψ x
        · simp
        --> t : ℝ;  x✝ : t ∈ Set.uIcc 0 1  ⊢ HasDerivAt (fun t => ψ (t • z + x)) ((fderiv ℝ ψ (t • z + x)) z) t
        · exact (hc.differentiable one_ne_zero _).hasFDerivAt.comp_hasDerivAt t (by simpa using ((hasDerivAt_id' t).smul_const z).add_const x)
      have := intervalIntegral.integral_mono (μ := volume) (f := fun t : ℝ => 2 * (ψ (z + x) - ψ x) * fderiv ℝ ψ (t • z + x) z - (ψ (z + x) - ψ x) ^ 2) (g := fun t => fderiv ℝ ψ (t • z + x) z ^ 2) zero_le_one
        (Continuous.intervalIntegrable (by fun_prop) _ _) (Continuous.intervalIntegrable (by fun_prop) _ _) fun t => by dsimp only; /-> t : ℝ  ⊢ 2 * (ψ (z + x) - ψ x) * (fderiv ℝ ψ (t • z + x)) z - (ψ (z + x) - ψ x) ^ 2 ≤ (fderiv ℝ ψ (t • z + x)) z ^ 2 -/ linarith [sq_nonneg (ψ (z + x) - ψ x - fderiv ℝ ψ (t • z + x) z)]
      --> this : ∫ (u : ℝ) in 0..1, 2 * (ψ (z + x) - ψ x) * (fderiv ℝ ψ (u • z + x)) z - (ψ (z + x) - ψ x) ^ 2 ≤ ∫ (u : ℝ) in 0..1, (fderiv ℝ ψ (u • z + x)) z ^ 2
      rw [intervalIntegral.integral_sub (Continuous.intervalIntegrable (by fun_prop) _ _) (by simp), intervalIntegral.integral_const_mul, e, intervalIntegral.integral_const, intervalIntegral.integral_of_le zero_le_one] at this
      --> this : 2 * (ψ (z + x) - ψ x) * (ψ (z + x) - ψ x) - (1 - 0) • (ψ (z + x) - ψ x) ^ 2 ≤ ∫ (x_1 : ℝ) in Set.Ioc 0 1, (fderiv ℝ ψ (x_1 • z + x)) z ^ 2 ∂ℙ
      simp only [Function.uncurry, smul_eq_mul] at this ⊢; /-> this : … - (1 - 0) * (ψ (z + x) - ψ x) ^ 2 ≤ …  ⊢ … ≤ ∫ (y : ℝ) in Set.Ioc 0 1, (fderiv ℝ ψ (y • z + x)) z ^ 2 -/ linarith
    --> this : ∫ (x : Conf N), ψ x * ψ x + ψ (z + x) * ψ (z + x) + -2 * (ψ x * ψ (z + x)) ≤ ∫ (x : Conf N), ∫ (y : ℝ) in Set.Ioc 0 1, Function.uncurry (fun x t => (fderiv ℝ ψ (t • z + x)) z ^ 2) (x, y)
    rw [integral_add (i4.fun_add (i4.comp_add_left z)) (i3.const_mul (-2)), integral_add i4 (i4.comp_add_left z), integral_add_left_eq_self (fun x => ψ x * ψ x), integral_const_mul] at this
    --> this : (∫ (a : Conf N), ψ a * ψ a) + ∫ (x : Conf N), ψ x * ψ x ∂ℙ + -2 * ∫ (a : Conf N), ψ a * ψ (z + a) ≤ …
    have e := this.trans_eq (integral_integral_swap i2)
    --> e : (∫ (a : Conf N), ψ a * ψ a) + ∫ (x : Conf N), ψ x * ψ x ∂ℙ + -2 * ∫ (a : Conf N), ψ a * ψ (z + a) ≤ ∫ (y : ℝ) in Set.Ioc 0 1, ∫ (x : Conf N), Function.uncurry (fun x t => (fderiv ℝ ψ (t • z + x)) z ^ 2) (x, y)
    simp [integral_add_left_eq_self (fun x => fderiv ℝ ψ x z ^ 2)] at e; /-> e : (∫ (a : Conf N), ψ a * ψ a) + ∫ (a : Conf N), ψ a * ψ a ∂ℙ ≤ ∫ (x : Conf N), (fderiv ℝ ψ x) z ^ 2 ∂ℙ + 2 * ∫ (a : Conf N), ψ a * ψ (z + a) -/ linarith
  obtain ⟨i5, e⟩ := heat_swap d d hκ
  --> i5 : Integrable (fun z => ∫ (x : Conf N), ψ x * ψ (z + x)) (gm (κ • 1))
  --> e : ∫ (x : Conf N), ψ x * heat κ ψ x = ∫ (z : Conf N), ∫ (x : Conf N), ψ x * ψ (z + x) ∂gm (κ • 1)
  have := (integral_mono (((integrable_const _).sub i5).const_mul 2) i1.integral_prod_right key).trans_eq (integral_integral_swap i1).symm
  --> this : ∫ (x : Conf N), 2 * ((fun x => ∫ (x : Conf N), ψ x * ψ x) - fun z => ∫ (x : Conf N), ψ x * ψ (z + x)) x ∂gm (κ • 1) ≤ ∫ (x : Conf N), ∫ (y : Conf N), (fderiv ℝ ψ x) y ^ 2 ∂gm (κ • 1)
  simpa [integral_const_mul, integral_sub (integrable_const _) i5, (kinetic_eq ψ hκ _).2, e, kinetic] using this

/-- If the transfer operator contracts the mixtures, it contracts everything below them. -/
lemma extend (hκ : 0 < κ) (mW : Measurable W) (pW : ∀ x, 0 ≤ W x) (hW : ∀ f, Mix f → Mix fun x => W x * f x)
    (hm : ∀ f, Mix f → ∫ x, heat κ f x * (W x * heat κ f x) ≤ ∫ x, f x * f x) (hf : Dom f) :
    Dom (fun x => W x * heat κ f x) ∧ ∫ x, heat κ f x * (W x * heat κ f x) ≤ ∫ x, f x * f x := by
  have lW {f g : Conf N → ℝ} (l : ∀ x, |f x| ≤ g x) (x) : |W x * f x| ≤ W x * g x := by rw [abs_mul, abs_of_nonneg (pW x)]; /-> ⊢ W x * |f x| ≤ W x * g x -/ exact mul_le_mul_of_nonneg_left (l x) (pW x)
  have dW {f} (hf : Dom f) : Dom fun x => W x * heat κ f x := by
    obtain ⟨m, g, hg, l⟩ := hf.heat hκ; /-> m : Measurable (heat κ f);  g : Conf N → ℝ;  hg : Mix g;  l : ∀ (x : Conf N), |heat κ f x| ≤ g x -/ exact ⟨mW.mul m, _, hW g hg, lW l⟩
  let K (f) := heat κ fun x => W x * heat κ f x
  have dK {f} (hf : Dom f) : Dom (K f) := (dW hf).heat hκ
  have mK {f} (hf : Mix f) : Mix (K f) := (hW _ (hf.heat hκ)).heat hκ
  have eK {f g} (hf : Dom f) (hg : Dom g) : ∫ x, f x * K g x = ∫ x, heat κ f x * (W x * heat κ g x) := heat_symm hf (dW hg) hκ
  have two {f g h : Conf N → ℝ} (hf : Dom f) (hg : Dom g) (hh : Dom h) (l : ∀ x, 2 * f x ≤ g x + h x) : 2 * ∫ x, f x ≤ (∫ x, g x) + ∫ x, h x := by
    rw [← integral_const_mul, ← integral_add hg.int hh.int]; /-> ⊢ ∫ (a : Conf N), 2 * f a ≤ ∫ (a : Conf N), g a + h a -/ exact integral_mono (hf.int.const_mul 2) (hg.int.add hh.int) l
  have cs {f g : Conf N → ℝ} (hf : Dom f) (hg : Dom g) := two (hf.mul hg) (hf.mul hf) (hg.mul hg) fun x => by linarith [sq_nonneg (f x - g x)]
  --> cs : ∀ {f g : Conf N → ℝ}, Dom f → Dom g → 2 * ∫ (x : Conf N), f x * g x ≤ (∫ (x : Conf N), f x * f x) + ∫ (x : Conf N), g x * g x
  have con {g} (hg : Mix g) : ∫ x, K g x * K g x ≤ ∫ x, g x * g x := by
    have := two (((dK hg.dom).heat hκ).mul (dW hg.dom)) ((hg.dom.heat hκ).mul (dW hg.dom)) (((dK hg.dom).heat hκ).mul (dW (dK hg.dom))) fun x => by
      --> x : Conf N
      --> ⊢ 2 * (heat κ (K g) x * (W x * heat κ g x)) ≤ heat κ g x * (W x * heat κ g x) + heat κ (K g) x * (W x * heat κ (K g) x)
      linarith [mul_nonneg (pW x) (sq_nonneg (heat κ (K g) x - heat κ g x))]
    --> this : 2 * ∫ (x : Conf N), heat κ (K g) x * (W x * heat κ g x) ≤ (∫ (x : Conf N), heat κ g x * (W x * heat κ g x)) + ∫ (x : Conf N), heat κ (K g) x * (W x * heat κ (K g) x)
    linarith [eK (dK hg.dom) hg.dom, hm g hg, hm _ (mK hg)]
  have key (n : ℕ) : ∀ f g, Dom f → Mix g → (∀ x, |f x| ≤ g x) → (∫ x, f x * f x) + n * ((∫ x, K f x * K f x) - ∫ x, f x * f x) ≤ ∫ x, g x * g x := by
    induction n with
    --> ⊢ ∀ (f g : Conf N → ℝ), Dom f → Mix g → (∀ (x : Conf N), |f x| ≤ g x) → (∫ (x : Conf N), f x * f x) + ↑0 * … ≤ ∫ (x : Conf N), g x * g x
    | zero => intro f g hf hg l; /-> hf✝ : Dom f✝;  g : Conf N → ℝ;  hg : Mix g;  l : ∀ (x : Conf N), |f x| ≤ g x -/ simpa using integral_mono (hf.mul hf).int (hg.mul hg).dom.int fun x => abs_le_iff_mul_self_le.1 ((l x).trans (le_abs_self _))
    | succ n ih =>
      --> ih : ∀ (f g : Conf N → ℝ), Dom f → Mix g → (∀ (x : Conf N), |f x| ≤ g x) → (∫ (x : Conf N), f x * f x) + ↑n * ((∫ (x : Conf N), K f x * K f x) - ∫ (x : Conf N), f x * f x) ≤ ∫ (x : Conf N), g x * g x
      --> ⊢ ∀ (f g : Conf N → ℝ), Dom f → Mix g → (∀ (x : Conf N), |f x| ≤ g x) → (∫ (x : Conf N), f x * f x) + ↑(n + 1) * … ≤ ∫ (x : Conf N), g x * g x
      intro f g hf hg l
      --> hf✝ : Dom f✝;  g : Conf N → ℝ;  hg : Mix g;  l : ∀ (x : Conf N), |f x| ≤ g x
      have a := (ih (K f) (K g) (dK hf) (mK hg) (heat_le (hW _ (hg.heat hκ)) hκ (lW (heat_le hg hκ l)))).trans (con hg)
      --> a : (∫ (x : Conf N), K f x * K f x) + ↑n * ((∫ (x : Conf N), K (K f) x * K (K f) x) - ∫ (x : Conf N), K f x * K f x) ≤ ∫ (x : Conf N), g x * g x
      have b := cs hf (dK (dK hf))
      --> b : 2 * ∫ (x : Conf N), f x * K (K f) x ≤ (∫ (x : Conf N), f x * f x) + ∫ (x : Conf N), K (K f) x * K (K f) x
      rw [show ∫ x, f x * K (K f) x = ∫ x, K f x * K f x by rw [eK hf (dK hf), eK (dK hf) hf]; congr 1; ext x; ring] at b
      --> b : 2 * ∫ (x : Conf N), K f x * K f x ≤ (∫ (x : Conf N), f x * f x) + ∫ (x : Conf N), K (K f) x * K (K f) x
      push_cast; /-> ⊢ (∫ (x : Conf N), f x * f x) + (↑n + 1) * … ≤ ∫ (x : Conf N), g x * g x -/ linarith [mul_le_mul_of_nonneg_left b n.cast_nonneg]
  obtain ⟨g, hg, l⟩ := hf.2
  --> g : Conf N → ℝ;  hg : Mix g;  l : ∀ (x : Conf N), |f x| ≤ g x
  refine ⟨dW hf, ?_⟩
  --> ⊢ ∫ (x : Conf N), heat κ f x * (W x * heat κ f x) ≤ ∫ (x : Conf N), f x * f x
  by_contra! c
  --> c : ∫ (x : Conf N), f x * f x < ∫ (x : Conf N), heat κ f x * (W x * heat κ f x)  ⊢ False
  obtain ⟨n, hn⟩ := exists_nat_gt (((∫ x, g x * g x) - ∫ x, f x * f x) / ((∫ x, K f x * K f x) - ∫ x, f x * f x))
  --> n : ℕ
  --> hn : ((∫ (x : Conf N), g x * g x) - ∫ (x : Conf N), f x * f x) / ((∫ (x : Conf N), K f x * K f x) - ∫ (x : Conf N), f x * f x) < ↑n
  rw [div_lt_iff₀ (by linarith [cs hf (dK hf), eK hf hf])] at hn
  --> hn : (∫ (x : Conf N), g x * g x) - ∫ (x : Conf N), f x * f x < ↑n * …
  linarith [key n f g hf hg l]

def pot (x : Conf N) : ℝ := ∑ i, ∑ j ∈ Finset.Iio i, 1 / ‖x i - x j‖ ^ 2

def dif (i j : Fin N) : Fin N → ℝ := Pi.single i 1 - Pi.single j 1

@[simp] lemma lin_dif (i j : Fin N) (x : Conf N) : lin (dif i j) x = x i - x j := by simp [dif, lin_apply, Pi.single_apply, sub_smul]

lemma pot_approx : ∃ V : ℕ → Conf N → ℝ, (∀ x, ∃ v, pot x ≤ v ∧ Tendsto (fun n => min (V n x) v) atTop (𝓝 v)) ∧ ∀ n, Measurable (V n) ∧ (∀ x, 0 ≤ V n x) ∧
    (∃ M, ∀ x, V n x ≤ M) ∧ (∀ x, Function.Injective x → V n x ≤ pot x) ∧ ∀ f, Mix f → Mix fun x => V n x * f x := by
  let w (n : ℕ) (r : ℝ) := ∑ m ∈ range (n ^ 2), (n : ℝ)⁻¹ * Real.exp (-(r / n)) ^ (m + 1)
  have w0 (n r) : 0 ≤ w n r := by positivity
  have we (n : ℕ) (r) (hn : 0 < n) : w n r * (n * (Real.exp (r / n) - 1)) = 1 - Real.exp (-r) ^ n := by
    have := geom_sum_mul_neg (Real.exp (-(r / n))) (n ^ 2)
    --> this : (∑ i ∈ range (n ^ 2), Real.exp (-(r / ↑n)) ^ i) * (1 - Real.exp (-(r / ↑n))) = 1 - Real.exp (-(r / ↑n)) ^ n ^ 2
    rw [show Real.exp (-(r / n)) ^ n ^ 2 = Real.exp (-r) ^ n by simp only [← Real.exp_nat_mul]; congr 1; push_cast; field_simp] at this
    --> this : (∑ i ∈ range (n ^ 2), Real.exp (-(r / ↑n)) ^ i) * (1 - Real.exp (-(r / ↑n))) = 1 - Real.exp (-r) ^ n
    simp only [w, pow_succ (Real.exp _), ← mul_sum, ← sum_mul, ← this]
    --> ⊢ (↑n)⁻¹ * ((∑ i ∈ range (n ^ 2), Real.exp (-(r / ↑n)) ^ i) * Real.exp (-(r / ↑n))) * (↑n * (Real.exp (r / ↑n) - 1)) = (∑ i ∈ range (n ^ 2), Real.exp (-(r / ↑n)) ^ i) * (1 - Real.exp (-(r / ↑n)))
    generalize ∑ i ∈ range _, Real.exp _ ^ i = s; rw [Real.exp_neg]; /-> s : ℝ  ⊢ (↑n)⁻¹ * (s * (Real.exp (r / ↑n))⁻¹) * (↑n * (Real.exp (r / ↑n) - 1)) = s * (1 - (Real.exp (r / ↑n))⁻¹) -/ field_simp
  have wl (n r) (hr : 0 < r) : w n r ≤ 1 / r := by
    rcases n.eq_zero_or_pos with rfl | hn
    --> ⊢ w 0 r ≤ 1 / r
    · simp [w, hr.le]
    --> hn : n > 0
    rw [le_div_iff₀ hr]
    --> ⊢ w n r * r ≤ 1
    have : r ≤ n * (Real.exp (r / n) - 1) := by grw [← Real.add_one_le_exp]; field_simp; /-> ⊢ r ≤ r + ↑n - ↑n -/ simp
    nlinarith [we n r hn, w0 n r, pow_pos (Real.exp_pos (-r)) n]
  have wt (r) (hr : 0 ≤ r) : ∃ a : ℕ → ℝ, Tendsto a atTop (𝓝 (1 / r)) ∧ ∀ n, a n ≤ w n r := by
    rcases hr.eq_or_lt with rfl | hr
    --> hr : 0 ≤ 0  ⊢ ∃ a, Tendsto a atTop (𝓝 (1 / 0)) ∧ ∀ (n : ℕ), a n ≤ w n 0
    · exact ⟨fun _ => 0, by simp, fun n => w0 n 0⟩
    --> hr : 0 < r
    refine ⟨fun n => (1 - Real.exp (-r) ^ n) * Real.exp (-(r / n)) / r, ?_, fun n => ?_⟩
    --> ⊢ Tendsto (fun n => (1 - Real.exp (-r) ^ n) * Real.exp (-(r / ↑n)) / r) atTop (𝓝 (1 / r))
    · simpa using (((tendsto_pow_atTop_nhds_zero_of_lt_one (Real.exp_pos (-r)).le (by simpa)).const_sub 1).mul (tendsto_const_div_atTop_nhds_zero_nat r).neg.rexp).div_const r
    --> n : ℕ  ⊢ (fun n => (1 - Real.exp (-r) ^ n) * Real.exp (-(r / ↑n)) / r) n ≤ w n r
    rcases n.eq_zero_or_pos with rfl | hn
    --> ⊢ (fun n => (1 - Real.exp (-r) ^ n) * Real.exp (-(r / ↑n)) / r) 0 ≤ w 0 r
    · simp [w]
    --> hn : n > 0
    simp only [← we n r hn, div_le_iff₀ hr, mul_assoc, sub_mul (Real.exp _), ← Real.exp_add, add_neg_cancel, Real.exp_zero, one_mul]
    --> ⊢ w n r * (↑n * (1 - Real.exp (-(r / ↑n)))) ≤ w n r * r
    refine mul_le_mul_of_nonneg_left ?_ (w0 n r)
    --> ⊢ ↑n * (1 - Real.exp (-(r / ↑n))) ≤ r
    grw [← Real.add_one_le_exp]; field_simp; /-> ⊢ ↑n - (-r + ↑n) ≤ r -/ simp
  have ms {ι : Type} (s : Finset ι) (a : ι → Conf N → ℝ) (h : ∀ i ∈ s, Mix (a i)) : Mix fun x => ∑ i ∈ s, a i x := by
    refine (Finset.sum_induction a Mix (fun _ _ => Mix.add) ((Mix.gen le_rfl (springs_smul one_pos)).congr (by simp)) h).congr (by simp)
  refine ⟨fun n x => ∑ i, ∑ j ∈ Finset.Iio i, w n (‖x i - x j‖ ^ 2), fun x => ⟨pot x, le_rfl, ?_⟩, fun n => ⟨by fun_prop, fun x => by positivity, ?_, fun x hx => ?_, fun f hf => ?_⟩⟩
  --> x : Conf N
  --> ⊢ Tendsto (fun n => min ((fun n x => ∑ i, ∑ j < i, w n (‖x i - x j‖ ^ 2)) n x) (pot x)) atTop (𝓝 (pot x))
  · choose a ha la using fun i j => wt (‖x i - x j‖ ^ 2) (by positivity)
    --> a : Fin N → Fin N → ℕ → ℝ;  ha : ∀ (i j : Fin N), Tendsto (a i j) atTop (𝓝 (1 / ‖x i - x j‖ ^ 2))
    --> la : ∀ (i j : Fin N) (n : ℕ), a i j n ≤ w n (‖x i - x j‖ ^ 2)
    have : Tendsto (fun n => min (∑ i, ∑ j ∈ Finset.Iio i, a i j n) (pot x)) atTop (𝓝 (min (pot x) (pot x))) :=
      (tendsto_finset_sum _ fun i _ => tendsto_finset_sum _ fun j _ => ha i j).min tendsto_const_nhds
    rw [min_self] at this
    --> this : Tendsto (fun n => min (∑ i, ∑ j < i, a i j n) (pot x)) atTop (𝓝 (pot x))
    exact tendsto_of_tendsto_of_tendsto_of_le_of_le this tendsto_const_nhds (fun n => min_le_min_right _ (sum_le_sum fun i _ => sum_le_sum fun j _ => la i j n)) fun n => min_le_right _ _
  --> n : ℕ  ⊢ ∃ M, ∀ (x : Conf N), (fun n x => ∑ i, ∑ j < i, w n (‖x i - x j‖ ^ 2)) n x ≤ M
  · refine ⟨∑ i : Fin N, ∑ j ∈ Finset.Iio i, w n 0, fun x => ?_⟩; simp only [w]; gcongr; /-> x✝¹ : Conf N;  x✝ : Fin N;  a✝² : x✝ ∈ univ;  x : Fin N;  a✝¹ : x ∈ Iio x✝;  m : ℕ;  a✝ : m ∈ range (n ^ 2)  ⊢ 0 ≤ ‖x✝¹ x✝ - x✝¹ x‖ ^ 2 -/ positivity
  --> n : ℕ;  x : Fin N → Space;  hx : Function.Injective x
  --> ⊢ (fun n x => ∑ i, ∑ j < i, w n (‖x i - x j‖ ^ 2)) n x ≤ pot x
  · exact sum_le_sum fun i _ => sum_le_sum fun j hj => wl _ _ (by have := sub_ne_zero.2 (hx.ne (mem_Iio.1 hj).ne'); /-> i : Fin N;  x✝ : i ∈ univ;  j : Fin N;  hj : j ∈ Iio i;  this : x i - x j ≠ 0  ⊢ 0 < ‖x i - x j‖ ^ 2 -/ positivity)
  --> n : ℕ;  f : Conf N → ℝ;  hf : Mix f
  --> ⊢ Mix fun x => (fun n x => ∑ i, ∑ j < i, w n (‖x i - x j‖ ^ 2)) n x * f x
  · simp only [w, sum_mul]
    --> ⊢ Mix fun x => ∑ x_1, ∑ x_2 < x_1, ∑ i ∈ range (n ^ 2), (↑n)⁻¹ * Real.exp (-(‖x x_1 - x x_2‖ ^ 2 / ↑n)) ^ (i + 1) * f x
    refine ms _ _ fun i _ => ms _ _ fun j hj => ms _ _ fun m _ => ?_
    --> i : Fin N;  x✝¹ : i ∈ univ;  j : Fin N;  hj : j ∈ Iio i;  m : ℕ;  x✝ : m ∈ range (n ^ 2)
    --> ⊢ Mix fun x => (↑n)⁻¹ * Real.exp (-(‖x i - x j‖ ^ 2 / ↑n)) ^ (m + 1) * f x
    refine (hf.mul_gau (A' := (2 * (m + 1) / n : ℝ) • Matrix.vecMulVec (dif i j) (dif i j)) (c := (n : ℝ)⁻¹) (by positivity) (by simp [Matrix.IsSymm]) (fun a b e => ?_) fun a => ?_).congr fun x => ?_
    --> a b : Fin N;  e : a ≠ b  ⊢ ((2 * (↑m + 1) / ↑n) • Matrix.vecMulVec (dif i j) (dif i j)) a b ≤ 0
    · refine mul_nonpos_of_nonneg_of_nonpos (by positivity) ?_
      --> ⊢ Matrix.vecMulVec (dif i j) (dif i j) a b ≤ 0
      simp only [Matrix.vecMulVec_apply, dif, Pi.sub_apply, Pi.single_apply]; /-> ⊢ ((if a = i then 1 else 0) - if a = j then 1 else 0) * ((if b = i then 1 else 0) - if b = j then 1 else 0) ≤ 0 -/ split_ifs <;> simp_all
    --> a : Fin N  ⊢ 0 ≤ ∑ j_1, ((2 * (↑m + 1) / ↑n) • Matrix.vecMulVec (dif i j) (dif i j)) a j_1
    · simp [Matrix.vecMulVec_apply, ← mul_sum, dif]
    --> x : Conf N  ⊢ (↑n)⁻¹ * gau ((2 * (↑m + 1) / ↑n) • Matrix.vecMulVec (dif i j) (dif i j)) x * f x = …
    · congr 2; rw [gau, ← Real.exp_nat_mul]; congr 1
      --> ⊢ -bf ((2 * (↑m + 1) / ↑n) • Matrix.vecMulVec (dif i j) (dif i j)) x x / 2 = ↑(m + 1) * -(‖x i - x j‖ ^ 2 / ↑n)
      simp [bf, Matrix.smul_mulVec, Matrix.vecMulVec_mulVec, dotProduct_comm (col x _), ← lin_col, EuclideanSpace.real_norm_sq_eq, Fin.sum_univ_three]; /-> ⊢ (-(2 * (↑m + 1) / ↑n * (((x i).ofLp 2 - (x j).ofLp 2) * ((x i).ofLp 2 - (x j).ofLp 2))) + (-(2 * (↑m + 1) / ↑n * (((x i).ofLp 1 - (x j).ofLp 1) * ((x i).ofLp 1 - (x j).ofLp 1))) + -(2 * (↑m + 1) / ↑n * (((x i).ofLp 0 - (x j).ofLp 0) * ((x i).ofLp 0 - (x j).ofLp 0))))) / 2 = -((↑m + 1) * ((((x i).ofLp 0 - (x j).ofLp 0) ^ 2 + ((x i).ofLp 1 - (x j).ofLp 1) ^ 2 + ((x i).ofLp 2 - (x j).ofLp 2) ^ 2) / ↑n)) -/ ring

/-- A vector field that works on average in each Gaussian proves the inequality for every state. -/
theorem hardy_of_gauss {C : ℝ} (hC : 0 ≤ C) (F : Conf N → Conf N)
    (H : ∀ A : Mat N, Springs A → Integrable (fun x => bf A (F x) x - ∑ i, ⟪F x i, F x i⟫ - C * pot x) (gm A) ∧
      0 ≤ ∫ x, (bf A (F x) x - ∑ i, ⟪F x i, F x i⟫ - C * pot x) ∂gm A)
    {ψ : Conf N → ℝ} (hc : ContDiff ℝ 1 ψ) (hs : HasCompactSupport ψ) : C * attraction ψ ≤ kinetic ψ := by
  have d := dom_of_compact hc.continuous hs
  --> d : Dom ψ
  have inj : ∀ᵐ x : Conf N, Function.Injective x := by
    simp only [Function.Injective, ae_all_iff]; intro i j
    --> i j : Fin N  ⊢ ∀ᵐ (a : Conf N), a i = a j → i = j
    by_cases e : i = j
    --> e : i = j
    · simp [e]
    --> e : ¬i = j
    have := Measure.addHaar_submodule (volume : Measure (Conf N)) (LinearMap.ker ((LinearMap.proj i : Conf N →ₗ[ℝ] Space) - LinearMap.proj j)) fun h => by
      --> h : (LinearMap.proj i - LinearMap.proj j).ker = ⊤  ⊢ False
      simpa [Ne.symm e] using (Submodule.eq_top_iff'.1 h) (Pi.single i (EuclideanSpace.single 0 1))
    --> this : ℙ ↑(LinearMap.proj i - LinearMap.proj j).ker = 0
    filter_upwards [measure_eq_zero_iff_ae_notMem.1 this] with x hx h; /-> x : Conf N;  hx : x ∉ ↑(LinearMap.proj i - LinearMap.proj j).ker;  h : x i = x j -/ simp [h] at hx
  have mix {w : Conf N → ℝ} (hw : Mix w) : ∃ D : Conf N → ℝ, Integrable D ∧ 0 ≤ ∫ x, D x ∧
      ∀ x, HasDerivAt (fun t : ℝ => w (x + t • F x)) (-D x - (∑ i, ⟪F x i, F x i⟫ + C * pot x) * w x) 0 := by
    induction hw with
    | add _ _ a b =>
      --> a✝¹ : Mix f✝;  a✝ : Mix g✝
      --> a : ∃ D, Integrable D ℙ ∧ 0 ≤ ∫ (x : Conf N), D x ∧ ∀ (x : Conf N), HasDerivAt (fun t => f✝ (x + t • F x)) (-D x - (∑ i, ⟪F x i, F x i⟫ + C * pot x) * f✝ x) 0
      --> b : ∃ D, Integrable D ℙ ∧ 0 ≤ ∫ (x : Conf N), D x ∧ ∀ (x : Conf N), HasDerivAt (fun t => g✝ (x + t • F x)) (-D x - (∑ i, ⟪F x i, F x i⟫ + C * pot x) * g✝ x) 0
      --> ⊢ ∃ D, Integrable D ℙ ∧ 0 ≤ ∫ (x : Conf N), D x ∧ ∀ (x : Conf N), HasDerivAt (fun t => (fun x => f✝ x + g✝ x) (x + t • F x)) (-D x - (∑ i, ⟪F x i, F x i⟫ + C * pot x) * (fun x => f✝ x + g✝ x) x) 0
      obtain ⟨D, a1, a2, a3⟩ := a; obtain ⟨E, b1, b2, b3⟩ := b
      --> D : Conf N → ℝ;  a1 : Integrable D ℙ;  a2 : 0 ≤ ∫ (x : Conf N), D x
      --> a3 : ∀ (x : Conf N), HasDerivAt (fun t => f✝ (x + t • F x)) (-D x - (∑ i, ⟪F x i, F x i⟫ + C * pot x) * f✝ x) 0
      --> E : Conf N → ℝ;  b1 : Integrable E ℙ;  b2 : 0 ≤ ∫ (x : Conf N), E x
      --> b3 : ∀ (x : Conf N), HasDerivAt (fun t => g✝ (x + t • F x)) (-E x - (∑ i, ⟪F x i, F x i⟫ + C * pot x) * g✝ x) 0
      exact ⟨_, a1.fun_add b1, by rw [integral_add a1 b1]; positivity, fun x => ((a3 x).fun_add (b3 x)).congr_deriv (by ring)⟩
    | @gen c A hc h =>
      --> c : ℝ;  A : Mat N;  hc : 0 ≤ c;  h : Springs A
      --> ⊢ ∃ D, Integrable D ℙ ∧ 0 ≤ ∫ (x : Conf N), D x ∧ ∀ (x : Conf N), HasDerivAt (fun t => (fun x => c * gau A x) (x + t • F x)) (-D x - (∑ i, ⟪F x i, F x i⟫ + C * pot x) * (fun x => c * gau A x) x) 0
      obtain ⟨a, b⟩ := H A h
      --> a : Integrable (fun x => bf A (F x) x - ∑ i, ⟪F x i, F x i⟫ - C * pot x) (gm A)
      --> b : 0 ≤ ∫ (x : Conf N), bf A (F x) x - ∑ i, ⟪F x i, F x i⟫ - C * pot x ∂gm A
      rw [h.gm_eq] at b
      --> b : 0 ≤ (∫ (x : Conf N), gau A x)⁻¹ * ∫ (x : Conf N), gau A x * (bf A (F x) x - ∑ i, ⟪F x i, F x i⟫ - C * pot x)
      refine ⟨_, (h.gm_int a).const_mul c, by rw [integral_const_mul]; exact mul_nonneg hc (nonneg_of_mul_nonneg_right b (inv_pos.2 h.mass)), fun x => ?_⟩
      --> x : Conf N
      --> ⊢ HasDerivAt … (-(c * (gau A x * (bf A (F x) x - ∑ i, ⟪F x i, F x i⟫ - C * pot x))) - …) 0
      simp only [gau, bf_add h.symm]
      --> ⊢ HasDerivAt (fun t => c * Real.exp (-(bf A x x + 2 * t * bf A (F x) x + t ^ 2 * bf A (F x) (F x)) / 2)) (-(c * (Real.exp (-bf A x x / 2) * …)) - (∑ i, ⟪F x i, F x i⟫ + C * pot x) * (c * Real.exp (-bf A x x / 2))) 0
      exact (((((((hasDerivAt_id' (0 : ℝ)).const_mul 2).mul_const _).const_add _).fun_add ((hasDerivAt_pow 2 0).mul_const _)).fun_neg.div_const 2).exp.const_mul c).congr_deriv (by simp; /-> ⊢ c * (Real.exp (-bf A x x / 2) * (-(2 * bf A (F x) x) / 2)) = -(c * (Real.exp (-bf A x x / 2) * (bf A (F x) x - ∑ x_1, ‖F x x_1‖ ^ 2 - C * pot x))) - (∑ x_1, ‖F x x_1‖ ^ 2 + C * pot x) * (c * Real.exp (-bf A x x / 2)) -/ ring)
  obtain ⟨V, lim, hV⟩ := pot_approx (N := N)
  --> V : ℕ → Conf N → ℝ
  --> lim : ∀ (x : Conf N), ∃ v, pot x ≤ v ∧ Tendsto (fun n => min (V n x) v) atTop (𝓝 v)
  --> hV : ∀ (n : ℕ), Measurable (V n) ∧ (∀ (x : Conf N), 0 ≤ V n x) ∧ (∃ M, ∀ (x : Conf N), V n x ≤ M) ∧ (∀ (x : Fin N → Space), Function.Injective x → V n x ≤ pot x) ∧ ∀ (f : Conf N → ℝ), Mix f → Mix fun x => V n x * f x
  have main (n) : Integrable (fun x => V n x * (ψ x * ψ x)) ∧ C * ∫ x, V n x * (ψ x * ψ x) ≤ kinetic ψ := by
    obtain ⟨mV, pV, ⟨M, hM⟩, lV, xV⟩ := hV n
    --> mV : Measurable (V n);  pV : ∀ (x : Conf N), 0 ≤ V n x;  M : ℝ;  hM : ∀ (x : Conf N), V n x ≤ M
    --> lV : ∀ (x : Fin N → Space), Function.Injective x → V n x ≤ pot x
    --> xV : ∀ (f : Conf N → ℝ), Mix f → Mix fun x => V n x * f x
    have iV {f} (hf : Dom f) : Integrable fun x => V n x * f x := hf.int.bdd_mul mV.aestronglyMeasurable (.of_forall fun x => (abs_of_nonneg (pV x)).trans_le (hM x))
    have M0 := (pV 0).trans (hM 0)
    --> M0 : 0 ≤ M
    refine ⟨iV (d.mul d), le_of_tendsto (x := atTop) (f := fun κ : ℝ => (C - C ^ 2 * M * κ⁻¹) * ∫ x, V n x * (ψ x * ψ x))
      (by simpa using ((tendsto_inv_atTop_zero.const_mul (C ^ 2 * M)).const_sub C).mul_const _) ?_⟩
    --> ⊢ ∀ᶠ (c : ℝ) in atTop, (C - C ^ 2 * M * c⁻¹) * ∫ (x : Conf N), V n x * (ψ x * ψ x) ≤ kinetic ψ
    filter_upwards [eventually_gt_atTop 0] with κ hκ
    --> κ : ℝ;  hκ : 0 < κ  ⊢ (C - C ^ 2 * M * κ⁻¹) * ∫ (x : Conf N), V n x * (ψ x * ψ x) ≤ kinetic ψ
    have e := d.heat hκ
    --> e : Dom (heat κ ψ)
    obtain ⟨dW, ex⟩ := extend (W := fun x => 1 + C / κ * V n x) hκ (by fun_prop) (fun x => by have := pV x; /-> x : Conf N;  this : 0 ≤ V n x  ⊢ 0 ≤ 1 + C / κ * V n x -/ positivity)
      (fun f hf => (hf.add ((xV f hf).smul (c := C / κ) (by positivity))).congr fun x => by ring) (fun f hf => by
        --> f : Conf N → ℝ;  hf : Mix f
        --> ⊢ ∫ (x : Conf N), heat κ f x * ((1 + C / κ * V n x) * heat κ f x) ≤ ∫ (x : Conf N), f x * f x
        have u := (hf.heat hκ).mul (hf.heat hκ)
        --> u : Mix fun x => heat κ f x * heat κ f x
        obtain ⟨D, a1, a2, a3⟩ := mix u
        --> D : Conf N → ℝ;  a1 : Integrable D ℙ;  a2 : 0 ≤ ∫ (x : Conf N), D x
        --> a3 : ∀ (x : Conf N), HasDerivAt (fun t => heat κ f (x + t • F x) * heat κ f (x + t • F x)) (-D x - (∑ i, ⟪F x i, F x i⟫ + C * pot x) * (heat κ f x * heat κ f x)) 0
        have := integral_mono_ae ((a1.div_const κ).fun_add (u.dom.int.fun_add ((iV u.dom).const_mul (C / κ)))) ((hf.mul hf).dom.heat hκ).int (inj.mono fun x hx => by
          --> x : Conf N;  hx : Function.Injective x
          --> ⊢ (fun i => D i / κ + (heat κ f i * heat κ f i + C / κ * (V n i * (heat κ f i * heat κ f i)))) x ≤ heat κ (fun x => f x * f x) x
          have := heat_slope hf.dom hκ x (F x) (a3 x)
          --> this : -(-D x - (∑ i, ⟪F x i, F x i⟫ + C * pot x) * (heat κ f x * heat κ f x)) - (∑ i, ⟪F x i, F x i⟫) * (heat κ f x * heat κ f x) ≤ κ * (heat κ (fun x => f x * f x) x - heat κ f x * heat κ f x)
          have l := mul_le_mul_of_nonneg_left (lV x hx) (mul_nonneg hC (mul_self_nonneg (heat κ f x)))
          --> l : C * (heat κ f x * heat κ f x) * V n x ≤ C * (heat κ f x * heat κ f x) * pot x
          dsimp only; generalize heat κ (fun x => f x * f x) x = s at *; field_simp; /-> s : ℝ;  this : … ≤ κ * (s - heat κ f x * heat κ f x)  ⊢ D x + heat κ f x ^ 2 * (κ + C * V n x) ≤ κ * s -/ linarith)
        --> this : ∫ (x : Conf N), D x / κ + (heat κ f x * heat κ f x + C / κ * (V n x * (heat κ f x * heat κ f x))) ∂ℙ ≤ ∫ (x : Conf N), heat κ (fun x => f x * f x) x ∂ℙ
        rw [heat_mass (hf.mul hf).dom hκ, integral_add (a1.div_const κ) (u.dom.int.fun_add ((iV u.dom).const_mul (C / κ))), integral_div] at this
        --> this : (∫ (a : Conf N), D a ∂ℙ) / κ + ∫ (a : Conf N), heat κ f a * heat κ f a + C / κ * (V n a * (heat κ f a * heat κ f a)) ∂ℙ ≤ ∫ (x : Conf N), f x * f x
        exact le_trans (le_add_of_nonneg_of_le (by positivity) (le_of_eq (by congr 1; ext x; ring))) this) e
    --> dW : Dom fun x => (1 + C / κ * V n x) * heat κ (heat κ ψ) x
    --> ex : ∫ (x : Conf N), heat κ (heat κ ψ) x * ((1 + C / κ * V n x) * heat κ (heat κ ψ) x) ≤ ∫ (x : Conf N), heat κ ψ x * heat κ ψ x
    have i1 := (d.mul d).int.fun_add ((iV (d.mul d)).const_mul (-((C - C ^ 2 * M * κ⁻¹) / κ)))
    --> i1 : Integrable (fun i => ψ i * ψ i + -((C - C ^ 2 * M * κ⁻¹) / κ) * (V n i * (ψ i * ψ i))) ℙ
    have a := integral_mono ((d.mul (e.heat hκ)).int.const_mul 2) (i1.fun_add ((e.heat hκ).mul dW).int) fun x => by
      --> x : Conf N
      --> ⊢ 2 * (ψ x * heat κ (heat κ ψ) x) ≤ ψ x * ψ x + -((C - C ^ 2 * M * κ⁻¹) / κ) * (V n x * (ψ x * ψ x)) + heat κ (heat κ ψ) x * ((1 + C / κ * V n x) * heat κ (heat κ ψ) x)
      have := pV x
      --> this : 0 ≤ V n x
      have l := mul_le_mul_of_nonneg_left (hM x) (show 0 ≤ (C / κ) ^ 2 * V n x * ψ x ^ 2 by positivity)
      --> l : (C / κ) ^ 2 * V n x * ψ x ^ 2 * V n x ≤ (C / κ) ^ 2 * V n x * ψ x ^ 2 * M
      have : 0 ≤ (1 + C / κ * V n x) * (heat κ (heat κ ψ) x - ψ x * (1 - C / κ * V n x)) ^ 2 := by positivity
      have key (t u v : ℝ) (ht : 0 ≤ t) : 2 * (u * v) ≤ (1 - t + t ^ 2) * u ^ 2 + (1 + t) * v ^ 2 :=
        le_of_mul_le_mul_left (a := 1 + t) (by linarith [sq_nonneg ((1 + t) * v - u), show 0 ≤ t ^ 3 * u ^ 2 by positivity]) (by positivity)
      dsimp only; linear_combination l + key (C / κ * V n x) (ψ x) (heat κ (heat κ ψ) x) (by positivity)
    --> a : ∫ (x : Conf N), 2 * (ψ x * heat κ (heat κ ψ) x) ≤ ∫ (x : Conf N), ψ x * ψ x + -((C - C ^ 2 * M * κ⁻¹) / κ) * (V n x * (ψ x * ψ x)) + heat κ (heat κ ψ) x * ((1 + C / κ * V n x) * heat κ (heat κ ψ) x)
    have b := integral_mono ((d.mul e).int.const_mul 2) ((d.mul d).int.fun_add (e.mul e).int) fun x => by dsimp only; /-> x : Conf N  ⊢ 2 * (ψ x * heat κ ψ x) ≤ ψ x * ψ x + heat κ ψ x * heat κ ψ x -/ linarith [sq_nonneg (ψ x - heat κ ψ x)]
    --> b : ∫ (x : Conf N), 2 * (ψ x * heat κ ψ x) ≤ ∫ (x : Conf N), ψ x * ψ x + heat κ ψ x * heat κ ψ x
    rw [integral_add i1 ((e.heat hκ).mul dW).int, integral_add (d.mul d).int ((iV (d.mul d)).const_mul _), integral_const_mul, integral_const_mul, heat_symm d e hκ] at a
    --> a : 2 * ∫ (x : Conf N), heat κ ψ x * heat κ ψ x ≤ ((∫ (a : Conf N), ψ a * ψ a) + -((C - C ^ 2 * M * κ⁻¹) / κ) * ∫ (a : Conf N), V n a * (ψ a * ψ a)) + ∫ (a : Conf N), heat κ (heat κ ψ) a * ((1 + C / κ * V n a) * heat κ (heat κ ψ) a)
    rw [integral_add (d.mul d).int (e.mul e).int, integral_const_mul] at b
    --> b : 2 * ∫ (a : Conf N), ψ a * heat κ ψ a ≤ (∫ (a : Conf N), ψ a * ψ a) + ∫ (a : Conf N), heat κ ψ a * heat κ ψ a
    exact le_of_mul_le_mul_left (a := κ⁻¹) (by linear_combination a + b + ex + heat_loss hc hs hκ) (by positivity)
  change C * ∫ x, pot x * ψ x ^ 2 ≤ _
  --> ⊢ C * ∫ (x : Conf N), pot x * ψ x ^ 2 ≤ kinetic ψ
  by_cases i : Integrable fun x => pot x * ψ x ^ 2
  swap
  --> i : ¬Integrable (fun x => pot x * ψ x ^ 2) ℙ
  · rw [integral_undef i, mul_zero, kinetic]; /-> ⊢ 0 ≤ ∫ (x : Fin N → Space), ∑ i, ∑ k, (fderiv ℝ ψ x) (Pi.single i (EuclideanSpace.single k 1)) ^ 2 -/ positivity
  --> i : Integrable (fun x => pot x * ψ x ^ 2) ℙ
  have p (x : Conf N) : 0 ≤ pot x := by unfold pot; /-> ⊢ 0 ≤ ∑ i, ∑ j < i, 1 / ‖x i - x j‖ ^ 2 -/ positivity
  have := tendsto_integral_of_dominated_convergence (F := fun n x => min (V n x) (pot x) * ψ x ^ 2) (f := fun x => pot x * ψ x ^ 2) _
    (fun n => by have := (hV n).1; have := d.1; exact Measurable.aestronglyMeasurable (by unfold pot; fun_prop)) i
    (fun n => .of_forall fun x => by have := p x; have := (hV n).2.1 x; rw [Real.norm_of_nonneg (by positivity)]; gcongr; /-> n : ℕ;  x : Conf N;  this✝ : 0 ≤ pot x;  this : 0 ≤ V n x  ⊢ min (V n x) (pot x) ≤ pot x -/ exact min_le_right _ _)
    (.of_forall fun x => by obtain ⟨v, l, t⟩ := lim x; /-> x : Conf N;  v : ℝ;  l : pot x ≤ v;  t : Tendsto (fun n => min (V n x) v) atTop (𝓝 v)  ⊢ Tendsto (fun n => min (V n x) (pot x) * ψ x ^ 2) atTop (𝓝 (pot x * ψ x ^ 2)) -/ simpa [min_assoc, l] using (t.min (tendsto_const_nhds (x := pot x))).mul_const (ψ x ^ 2))
  --> this : Tendsto (fun n => ∫ (a : Conf N), min (V n a) (pot a) * ψ a ^ 2) atTop (𝓝 (∫ (a : Conf N), pot a * ψ a ^ 2))
  refine le_of_tendsto' (this.const_mul C) fun n => le_trans (mul_le_mul_of_nonneg_left ?_ hC) (main n).2
  --> n : ℕ  ⊢ ∫ (a : Conf N), min (V n a) (pot a) * ψ a ^ 2 ≤ ∫ (x : Conf N), V n x * (ψ x * ψ x)
  exact integral_mono_of_nonneg (.of_forall fun x => mul_nonneg (le_min ((hV n).2.1 x) (p x)) (sq_nonneg _)) (main n).1 (.of_forall fun x => by dsimp only; rw [← sq]; gcongr; /-> x : Conf N  ⊢ min (V n x) (pot x) ≤ V n x -/ exact min_le_left _ _)

end Cone

/-! ### The radial field -/
section Radial
variable {Ω E : Type} [MeasurableSpace Ω] [AddCommGroup E] [Module ℝ E]
variable {μ : Measure Ω} {Y : E →ₗ[ℝ] Ω → Space} {B : E →ₗ[ℝ] E →ₗ[ℝ] ℝ}

lemma IsG.tilt_all (h : IsG μ Y B) {ι : Type} [DecidableEq ι] (w : ι → E) (o : ∀ a b, a ≠ b → B (w a) (w b) = 0) {t : ℝ} (ht : 0 ≤ t) (s : Finset ι) :
    ∃ (ν : Measure Ω) (B' : E →ₗ[ℝ] E →ₗ[ℝ] ℝ), IsG ν Y B' ∧ (∀ a z, B' (w a) z = if a ∈ s then B (w a) z / (1 + t * B (w a) (w a)) else B (w a) z) ∧
    ∀ f : Ω → ℝ, ∫ ω, Real.exp (-(t * ∑ a ∈ s, ‖Y (w a) ω‖ ^ 2) / 2) * f ω ∂μ = (∏ a ∈ s, m32 (1 + t * B (w a) (w a))) * ∫ ω, f ω ∂ν := by
  induction s using Finset.induction_on with
  --> ⊢ ∃ ν B', IsG ν Y B' ∧ (∀ (a : ι) (z : E), (B' (w a)) z = if a ∈ ∅ then … else (B (w a)) z) ∧ ∀ (f : Ω → ℝ), ∫ (ω : Ω), Real.exp (-(t * ∑ a ∈ ∅, ‖Y (w a) ω‖ ^ 2) / 2) * f ω ∂μ = (∏ a ∈ ∅, m32 (1 + t * (B (w a)) (w a))) * ∫ (ω : Ω), f ω ∂ν
  | empty => exact ⟨μ, B, h, by simp, by simp⟩
  | insert b s hb ih =>
    --> b : ι;  hb : b ∉ s
    --> ih : ∃ ν B', IsG ν Y B' ∧ (∀ (a : ι) (z : E), (B' (w a)) z = if a ∈ s then (B (w a)) z / (1 + t * (B (w a)) (w a)) else (B (w a)) z) ∧ ∀ (f : Ω → ℝ), ∫ (ω : Ω), Real.exp (-(t * ∑ a ∈ s, ‖Y (w a) ω‖ ^ 2) / 2) * f ω ∂μ = (∏ a ∈ s, m32 (1 + t * (B (w a)) (w a))) * ∫ (ω : Ω), f ω ∂ν
    --> ⊢ ∃ ν B', IsG ν Y B' ∧ (∀ (a : ι) (z : E), (B' (w a)) z = if a ∈ insert b s then … else (B (w a)) z) ∧ ∀ (f : Ω → ℝ), ∫ (ω : Ω), Real.exp (-(t * ∑ a ∈ insert b s, ‖Y (w a) ω‖ ^ 2) / 2) * f ω ∂μ = (∏ a ∈ insert b s, m32 (1 + t * (B (w a)) (w a))) * ∫ (ω : Ω), f ω ∂ν
    obtain ⟨ν, B₁, h₁, e₁, i₁⟩ := ih
    --> ν : Measure Ω;  B₁ : E →ₗ[ℝ] E →ₗ[ℝ] ℝ;  h₁ : IsG ν Y B₁
    --> e₁ : ∀ (a : ι) (z : E), (B₁ (w a)) z = if a ∈ s then (B (w a)) z / (1 + t * (B (w a)) (w a)) else (B (w a)) z
    --> i₁ : ∀ (f : Ω → ℝ), ∫ (ω : Ω), Real.exp (-(t * ∑ a ∈ s, ‖Y (w a) ω‖ ^ 2) / 2) * f ω ∂μ = (∏ a ∈ s, m32 (1 + t * (B (w a)) (w a))) * ∫ (ω : Ω), f ω ∂ν
    obtain ⟨ν₂, B₂, h₂, e₂, -, i₂⟩ := h₁.tilt (w b) ht
    --> ν₂ : Measure Ω;  B₂ : E →ₗ[ℝ] E →ₗ[ℝ] ℝ;  h₂ : IsG ν₂ Y B₂
    --> e₂ : ∀ (u v : E), (B₂ u) v = (B₁ u) v - t / (1 + t * (B₁ (w b)) (w b)) * ((B₁ u) (w b) * (B₁ v) (w b))
    --> i₂ : ∀ (f : Ω → ℝ), ∫ (ω : Ω), Real.exp (-(t * ‖Y (w b) ω‖ ^ 2) / 2) * f ω ∂ν = m32 (1 + t * (B₁ (w b)) (w b)) * ∫ (ω : Ω), f ω ∂ν₂
    rw [e₁, if_neg hb] at e₂ i₂
    --> e₂ : ∀ (u v : E), (B₂ u) v = (B₁ u) v - t / (1 + t * (B (w b)) (w b)) * ((B₁ u) (w b) * (B₁ v) (w b))
    --> i₂ : ∀ (f : Ω → ℝ), … = m32 (1 + t * (B (w b)) (w b)) * ∫ (ω : Ω), f ω ∂ν₂
    refine ⟨ν₂, B₂, h₂, fun a z => ?_, fun f => ?_⟩
    --> a : ι;  z : E
    --> ⊢ (B₂ (w a)) z = if a ∈ insert b s then (B (w a)) z / (1 + t * (B (w a)) (w a)) else (B (w a)) z
    · rw [e₂, h₁.symm z]
      --> ⊢ (B₁ (w a)) z - t / (1 + t * (B (w b)) (w b)) * ((B₁ (w a)) (w b) * (B₁ (w b)) z) = …
      by_cases c : a = b
      --> c : a = b
      · have := h.pos (w b); simp [e₁, c, hb]; field_simp; /-> this : 0 ≤ (B (w b)) (w b)  ⊢ (B (w b)) z * (1 + t * (B (w b)) (w b) - t * (B (w b)) (w b)) = (B (w b)) z -/ ring
      --> c : ¬a = b
      · simp [e₁, c, o a b c]
    --> f : Ω → ℝ  ⊢ … = … * ∫ (ω : Ω), f ω ∂ν₂
    · rw [prod_insert hb, mul_comm (m32 _), mul_assoc, ← i₂, ← i₁]
      --> ⊢ … = ∫ (ω : Ω), Real.exp (-(t * ∑ a ∈ s, ‖Y (w a) ω‖ ^ 2) / 2) * (Real.exp (-(t * ‖Y (w b) ω‖ ^ 2) / 2) * f ω) ∂μ
      congr 1; ext ω; rw [sum_insert hb, ← mul_assoc, ← Real.exp_add]; congr 2; /-> ω : Ω  ⊢ -(t * (‖Y (w b) ω‖ ^ 2 + ∑ x ∈ s, ‖Y (w x) ω‖ ^ 2)) / 2 = -(t * ∑ a ∈ s, ‖Y (w a) ω‖ ^ 2) / 2 + -(t * ‖Y (w b) ω‖ ^ 2) / 2 -/ ring

lemma m32_exp {x : ℝ} (h : 0 < x) : m32 x = Real.exp (-(3 / 2) * Real.log x) := by
  rw [← Real.exp_log (m32_pos h), m32, Real.log_pow, Real.log_inv, Real.log_sqrt h.le]; congr 1; push_cast; /-> ⊢ 3 * -(Real.log x / 2) = -(3 / 2) * Real.log x -/ ring

lemma log_pade {x : ℝ} (h : 0 < x) : Real.log x ≤ x - 1 - 3 * (x - 1) ^ 2 / (2 + 4 * x) := by
  let f (x : ℝ) := x - 1 - 3 * (x - 1) ^ 2 / (2 + 4 * x) - Real.log x
  have d (x : ℝ) (h : 0 < x) : HasDerivAt f ((x - 1) ^ 3 / (x * (1 + 2 * x) ^ 2)) x := by
    have i := hasDerivAt_id' x
    --> i : HasDerivAt (fun x => x) 1 x
    exact (((i.sub_const 1).fun_sub ((((i.sub_const 1).fun_pow 2).const_mul 3).fun_div ((i.const_mul 4).const_add 2) (by positivity))).fun_sub (i.log h.ne')).congr_deriv (by simp; field_simp; /-> ⊢ (x * ((2 + x * 4) ^ 2 - 3 * (x - 1) * (2 * (2 + x * 4) - (x - 1) * 4)) - (2 + x * 4) ^ 2) * (1 + 2 * x) ^ 2 = (x - 1) ^ 3 * (2 + x * 4) ^ 2 -/ ring)
  suffices f 1 ≤ f x by simpa [f] using this
  rcases le_total 1 x with l | l
  --> l : 1 ≤ x
  · refine monotoneOn_of_hasDerivWithinAt_nonneg (convex_Ici 1) (fun y (hy : 1 ≤ y) => (d y (by linarith)).continuousAt.continuousWithinAt)
      (fun y hy => (d y (by simp at hy; linarith)).hasDerivWithinAt) (fun y hy => ?_) Set.self_mem_Ici l l
    --> y : ℝ;  hy : y ∈ interior (Set.Ici 1)  ⊢ 0 ≤ (y - 1) ^ 3 / (y * (1 + 2 * y) ^ 2)
    simp at hy; have : 0 < y - 1 := by linarith
    --> hy : 1 < y
    have : 0 < y := by linarith
    positivity
  --> l : x ≤ 1
  · refine antitoneOn_of_hasDerivWithinAt_nonpos (convex_Ioc 0 1) (fun y hy => (d y hy.1).continuousAt.continuousWithinAt)
      (fun y hy => (d y (interior_subset hy).1).hasDerivWithinAt) (fun y hy => ?_) ⟨h, l⟩ ⟨one_pos, le_rfl⟩ l
    --> y : ℝ;  hy : y ∈ interior (Set.Ioc 0 1)  ⊢ (y - 1) ^ 3 / (y * (1 + 2 * y) ^ 2) ≤ 0
    obtain ⟨a, b⟩ := interior_subset hy
    --> a : 0 < y;  b : y ≤ 1
    exact div_nonpos_of_nonpos_of_nonneg (Odd.pow_nonpos (by decide) (by linarith)) (by positivity)

lemma pow_integral {p c : ℝ} (hp : 1 < p) (hc : 0 < c) : IntegrableOn (fun t => Real.exp (-p * Real.log (1 + t * c))) (Set.Ioi 0) ∧
    ∫ t in Set.Ioi 0, Real.exp (-p * Real.log (1 + t * c)) = 1 / ((p - 1) * c) := by
  have p1 : 0 < p - 1 := by linarith
  suffices h : _ from ⟨Integrable.of_integral_ne_zero (by rw [h]; positivity), h⟩
  --> ⊢ ∫ (t : ℝ) in Set.Ioi 0, Real.exp (-p * Real.log (1 + t * c)) = 1 / ((p - 1) * c)
  rw [integral_Ioi_of_hasDerivAt_of_nonneg' (g := fun t => -Real.exp ((-p + 1) * Real.log (1 + t * c)) / ((p - 1) * c)) (l := -0 / ((p - 1) * c))]
  --> ⊢ -0 / ((p - 1) * c) - -Real.exp ((-p + 1) * Real.log (1 + 0 * c)) / ((p - 1) * c) = 1 / ((p - 1) * c)
  · simp [neg_div]
  --> ⊢ ∀ x ∈ Set.Ici 0, HasDerivAt (fun t => -Real.exp ((-p + 1) * Real.log (1 + t * c)) / ((p - 1) * c)) (Real.exp (-p * Real.log (1 + x * c))) x
  · intro t (ht : 0 ≤ t)
    --> t : ℝ;  ht : 0 ≤ t  ⊢ HasDerivAt … (Real.exp (-p * Real.log (1 + t * c))) t
    refine ((((((hasDerivAt_id' t).mul_const c).const_add 1).log (by positivity)).const_mul _).exp.fun_neg.div_const _).congr_deriv ?_
    --> ⊢ -(… * ((-p + 1) * (1 * c / (1 + t * c)))) / ((p - 1) * c) = Real.exp (-p * Real.log (1 + t * c))
    rw [add_mul, Real.exp_add, one_mul, Real.exp_log (by positivity)]; field_simp; /-> ⊢ -(-p + 1) = p - 1 -/ ring
  --> ⊢ ∀ x ∈ Set.Ioi 0, 0 ≤ Real.exp (-p * Real.log (1 + x * c))
  · intro _ _; /-> a✝ : x✝ ∈ Set.Ioi 0  ⊢ 0 ≤ Real.exp (-p * Real.log (1 + x✝ * c)) -/ positivity
  --> ⊢ Tendsto (fun t => -Real.exp ((-p + 1) * Real.log (1 + t * c)) / ((p - 1) * c)) atTop (𝓝 (-0 / ((p - 1) * c)))
  · exact (Real.tendsto_exp_atBot.comp ((Real.tendsto_log_atTop.comp (tendsto_atTop_add_const_left _ 1 (tendsto_id.atTop_mul_const hc))).const_mul_atTop_of_neg (by linarith))).neg.div_const _

lemma spread_gain {ι : Type} (s : Finset ι) (l : ι → ℝ) (hl : ∀ a, 0 ≤ l a) {n c V h : ℝ} (en : s.card = n) (hn : 1 ≤ n) (hc : 0 < c) (e1 : ∑ a ∈ s, l a = n * c)
    (e2 : ∑ a ∈ s, (l a - c) ^ 2 = n * c ^ 2 * V) (eh : h = 3 / 2 * n) (hi : IntegrableOn (fun t => ∏ a ∈ s, m32 (1 + t * l a)) (Set.Ioi 0)) :
    (1 + V / ((h + 1) * (1 + 2 * (n - 1) / (h + 2)))) / ((h - 1) * c) ≤ ∫ t in Set.Ioi 0, ∏ a ∈ s, m32 (1 + t * l a) := by
  have h1 : 0 < h - 1 := by linarith
  have h0 : 0 < h := by linarith
  obtain ⟨k, hk, ek⟩ : ∃ k, 0 ≤ k ∧ n - 1 = k := ⟨_, by linarith, rfl⟩
  obtain ⟨m, em⟩ : ∃ m, m = 1 / (1 + 2 * k / (h + 2)) := ⟨_, rfl⟩
  let α := h * V / 2 * (2 * m - m ^ 2); let β := -(h * V / 3 * k * m ^ 2)
  let q : Fin 4 → ℝ := ![1 + α + β, -2 * α - 3 * β, α + 3 * β, -β]
  have pi (j : Fin 4) := pow_integral (p := h + j) (by have : (0 : ℝ) ≤ j := Nat.cast_nonneg _; linarith) hc
  --> pi : ∀ (j : Fin 4), IntegrableOn (fun t => Real.exp (-(h + ↑↑j) * Real.log (1 + t * c))) (Set.Ioi 0) ℙ ∧ ∫ (t : ℝ) in Set.Ioi 0, Real.exp (-(h + ↑↑j) * Real.log (1 + t * c)) = 1 / ((h + ↑↑j - 1) * c)
  refine le_trans (le_of_eq ?_) (setIntegral_mono_on (integrable_finset_sum univ fun j _ => (pi j).1.const_mul (q j)) hi measurableSet_Ioi fun t (ht : 0 < t) => ?_)
  --> ⊢ … = ∫ (x : ℝ) in Set.Ioi 0, ∑ i, q i * Real.exp (-(h + ↑↑i) * Real.log (1 + x * c))
  · rw [integral_finset_sum _ fun j _ => (pi j).1.const_mul (q j)]
    --> ⊢ … = ∑ i, ∫ (a : ℝ) in Set.Ioi 0, q i * Real.exp (-(h + ↑↑i) * Real.log (1 + a * c))
    simp only [integral_const_mul, (pi _).2, ek]
    --> ⊢ (1 + V / ((h + 1) * (1 + 2 * k / (h + 2)))) / ((h - 1) * c) = ∑ x, q x * (1 / ((h + ↑↑x - 1) * c))
    simp [Fin.sum_univ_four, q, α, β, em, show h + 2 - 1 = h + 1 by ring, show h + 3 - 1 = h + 2 by ring]; field_simp; /-> ⊢ 2 * (h + 2 + 2 * k) * ((h + 1) * (h + 2 + 2 * k) + V * (h + 2)) * 3 = (h + 1) * ((2 * (h + 2 + 2 * k) ^ 2 + V * h * (h + 2) * (2 * (h + 2 + 2 * k) - (h + 2))) * 3 + -(V * h * 2 * k * (h + 2) ^ 2) + V * 2 * (h + 2) * (h - 1) * 3 * (-(2 * (h + 2 + 2 * k) - (h + 2)) + k * (h + 2))) + V * h * (h + 2) * (h - 1) * 3 * (2 * (h + 2 + 2 * k) - (h + 2) + -(2 * k * (h + 2))) + V * h * (h + 1) * 2 * k * (h + 2) * (h - 1) -/ ring
  --> t : ℝ;  ht : 0 < t
  --> ⊢ ∑ i, q i * Real.exp (-(h + ↑↑i) * Real.log (1 + t * c)) ≤ ∏ a ∈ s, m32 (1 + t * l a)
  obtain ⟨τ, τ0, eτ⟩ : ∃ τ, 0 < τ ∧ τ = t * c / (1 + t * c) := ⟨_, by positivity, rfl⟩
  let γ := τ ^ 2 / (2 * c ^ 2) * (2 * m - m ^ 2 * (1 + 2 / 3 * k * τ))
  have each (a) (ha : a ∈ s) : Real.exp (-(3 / 2) * (Real.log (1 + t * c) + τ / c * (l a - c) - γ * (l a - c) ^ 2)) ≤ m32 (1 + t * l a) := by
    have := hl a
    --> this : 0 ≤ l a
    have up : l a - c ≤ k * c := by have := single_le_sum (fun a _ => hl a) ha; rw [← ek]; /-> this : l a ≤ ∑ x ∈ s, l x  ⊢ l a - c ≤ (n - 1) * c -/ linarith
    have p : 0 < (1 + t * l a) / (1 + t * c) := by positivity
    have b := log_pade p
    --> b : Real.log ((1 + t * l a) / (1 + t * c)) ≤ (1 + t * l a) / (1 + t * c) - 1 - 3 * ((1 + t * l a) / (1 + t * c) - 1) ^ 2 / (2 + 4 * ((1 + t * l a) / (1 + t * c)))
    have e : (1 + t * l a) / (1 + t * c) = 1 + τ / c * (l a - c) := by rw [eτ]; field_simp; /-> ⊢ 1 + t * l a = 1 + t * c + t * (l a - c) -/ ring
    rw [Real.log_div (by positivity) (by positivity), e] at b
    --> b : Real.log (1 + t * l a) - Real.log (1 + t * c) ≤ 1 + τ / c * (l a - c) - 1 - 3 * (1 + τ / c * (l a - c) - 1) ^ 2 / (2 + 4 * (1 + τ / c * (l a - c)))
    rw [e] at p
    --> p : 0 < 1 + τ / c * (l a - c)
    have : γ * (l a - c) ^ 2 ≤ 3 * (1 + τ / c * (l a - c) - 1) ^ 2 / (2 + 4 * (1 + τ / c * (l a - c))) := by
      have : 2 * m - m ^ 2 * (1 + 2 / 3 * k * τ) ≤ 1 / (1 + 2 / 3 * k * τ) := by rw [le_div_iff₀ (by positivity)]; /-> ⊢ (2 * m - m ^ 2 * (1 + 2 / 3 * k * τ)) * (1 + 2 / 3 * k * τ) ≤ 1 -/ linarith [sq_nonneg (m * (1 + 2 / 3 * k * τ) - 1)]
      simp only [γ]; grw [this]
      --> ⊢ τ ^ 2 / (2 * c ^ 2) * (1 / (1 + 2 / 3 * k * τ)) * (l a - c) ^ 2 ≤ …
      calc _ = 3 * (1 + τ / c * (l a - c) - 1) ^ 2 / (2 + 4 * (1 + τ / c * (k * c))) := by field_simp; /-> ⊢ τ ^ 2 * (l a - c) ^ 2 * (2 + 4 * (1 + τ * k)) = 2 * (3 + τ * 2 * k) * (c + τ * (l a - c) - c) ^ 2 -/ ring
        _ ≤ _ := by gcongr
    rw [m32_exp (by positivity), Real.exp_le_exp]; /-> ⊢ -(3 / 2) * (Real.log (1 + t * c) + τ / c * (l a - c) - γ * (l a - c) ^ 2) ≤ -(3 / 2) * Real.log (1 + t * l a) -/ linarith
  refine le_trans ?_ (prod_le_prod (fun _ _ => by positivity) each)
  --> ⊢ … ≤ ∏ i ∈ s, Real.exp (-(3 / 2) * (Real.log (1 + t * c) + τ / c * (l i - c) - γ * (l i - c) ^ 2))
  rw [← Real.exp_sum, ← mul_sum, sum_sub_distrib, sum_add_distrib, ← mul_sum, ← mul_sum, e2, sum_sub_distrib, e1]
  --> ⊢ … ≤ Real.exp (-(3 / 2) * (∑ x ∈ s, Real.log (1 + t * c) + τ / c * (n * c - ∑ x ∈ s, c) - γ * (n * c ^ 2 * V)))
  simp only [sum_const, nsmul_eq_mul, en]
  --> ⊢ … ≤ Real.exp (-(3 / 2) * (n * Real.log (1 + t * c) + τ / c * (n * c - n * c) - γ * (n * c ^ 2 * V)))
  rw [show -(3 / 2) * (n * Real.log (1 + t * c) + τ / c * (n * c - n * c) - γ * (n * c ^ 2 * V)) = -h * Real.log (1 + t * c) + h * γ * c ^ 2 * V by rw [eh]; ring, Real.exp_add]
  --> ⊢ … ≤ Real.exp (-h * Real.log (1 + t * c)) * Real.exp (h * γ * c ^ 2 * V)
  grw [← Real.add_one_le_exp (h * γ * c ^ 2 * V)]
  --> ⊢ … ≤ … * (h * γ * c ^ 2 * V + 1)
  have e (j : ℕ) : Real.exp (-(h + j) * Real.log (1 + t * c)) = Real.exp (-h * Real.log (1 + t * c)) / (1 + t * c) ^ j := by
    rw [neg_add, ← sub_eq_add_neg, sub_mul, Real.exp_sub, Real.exp_nat_mul, Real.exp_log (by positivity)]
  simp only [e]; generalize Real.exp _ = x; apply le_of_eq
  --> x : ℝ  ⊢ ∑ x_1, q x_1 * (x / (1 + t * c) ^ ↑x_1) = x * (h * γ * c ^ 2 * V + 1)
  simp [Fin.sum_univ_four, q, α, β, γ, eτ]; field_simp; /-> ⊢ x * ((1 + t * c) * ((1 + t * c) * (((2 + h * V * m * (2 - m)) * 3 + -(h * V * 2 * m ^ 2 * k)) * (1 + t * c) + h * V * 2 * m * 3 * (-(2 - m) + m * k)) + h * V * m * 3 * (2 - m + -(2 * m * k))) + h * V * 2 * m ^ 2 * k) = x * (h * V * m * t ^ 2 * c ^ 2 * (2 * 3 * (1 + t * c) - m * (3 * (1 + t * c) + 2 * k * t * c)) + 2 * 3 * (1 + t * c) ^ 3) -/ ring

lemma IsG.radial (h : IsG μ Y B) {ι : Type} [Fintype ι] [DecidableEq ι] (w z : ι → E) (o : ∀ a b, a ≠ b → B (w a) (w b) = 0)
    (hp : 0 < ∑ a, B (w a) (w a)) (hz : ∀ a, B (w a) (z a) * B (w a) (w a) = B (w a) (w a))
    (hi : Integrable (fun ω => (∑ a, ‖Y (w a) ω‖ ^ 2)⁻¹) μ → Integrable (fun ω => (∑ a, ‖Y (w a) ω‖ ^ 2)⁻¹ * ∑ a, ⟪Y (w a) ω, Y (z a) ω⟫) μ) (big : 3 * ∑ a, B (w a) (z a) > 2) :
    Integrable (fun ω => (∑ a, ‖Y (w a) ω‖ ^ 2)⁻¹) μ ∧ IntegrableOn (fun t => ∏ a, m32 (1 + t * B (w a) (w a))) (Set.Ioi 0) ∧
    ∫ t in Set.Ioi 0, ∏ a, m32 (1 + t * B (w a) (w a)) = 2 * ∫ ω, (∑ a, ‖Y (w a) ω‖ ^ 2)⁻¹ ∂μ ∧
    (3 * ∑ a, B (w a) (z a) - 2) * ∫ ω, (∑ a, ‖Y (w a) ω‖ ^ 2)⁻¹ ∂μ ≤ ∫ ω, (∑ a, ‖Y (w a) ω‖ ^ 2)⁻¹ * ∑ a, ⟪Y (w a) ω, Y (z a) ω⟫ ∂μ := by
  have := h.prob
  --> this : IsProbabilityMeasure μ
  have hm := h.meas
  --> hm : ∀ (u : E), Measurable (Y u)
  obtain ⟨b, hb⟩ : ∃ b, 0 < B (w b) (w b) := by by_contra! c; /-> c : ∀ (b : ι), (B (w b)) (w b) ≤ 0  ⊢ False -/ exact hp.not_ge (sum_nonpos fun a _ => c a)
  have hq : ∀ᵐ ω ∂μ, 0 < ∑ a, ‖Y (w a) ω‖ ^ 2 := (h.ne hb).mono fun ω h => sum_pos' (fun _ _ => by positivity) ⟨b, mem_univ _, by positivity⟩
  have mq : Measurable fun ω => ∑ a, ‖Y (w a) ω‖ ^ 2 := by fun_prop
  let Z (t) := ∏ a, m32 (1 + t * B (w a) (w a))
  have p {t : ℝ} (ht : 0 ≤ t) (a) : 0 < 1 + t * B (w a) (w a) := by have := h.pos (w a); /-> this : 0 ≤ (B (w a)) (w a) -/ positivity
  have eZ {t} (ht : 0 ≤ t) : Z t = Real.exp (∑ a, -(3 / 2) * Real.log (1 + t * B (w a) (w a))) := by simp only [Z, Real.exp_sum, m32_exp (p ht _)]
  have iZ : IntegrableOn Z (Set.Ioi 0) := by
    refine Integrable.mono' (pow_integral (p := 3 / 2) (by norm_num) hb).1 (Measurable.aestronglyMeasurable (by simp only [Z, m32]; fun_prop)) ?_
    --> ⊢ ∀ᵐ (a : ℝ) ∂ℙ.restrict (Set.Ioi 0), ‖Z a‖ ≤ Real.exp (-(3 / 2) * Real.log (1 + a * (B (w b)) (w b)))
    filter_upwards [ae_restrict_mem measurableSet_Ioi] with t (ht : 0 < t)
    --> t : ℝ;  ht : 0 < t  ⊢ ‖Z t‖ ≤ Real.exp (-(3 / 2) * Real.log (1 + t * (B (w b)) (w b)))
    rw [eZ ht.le, Real.norm_of_nonneg (by positivity), Real.exp_le_exp, ← mul_sum]
    --> ⊢ -(3 / 2) * ∑ i, Real.log (1 + t * (B (w i)) (w i)) ≤ -(3 / 2) * Real.log (1 + t * (B (w b)) (w b))
    linarith [single_le_sum (f := fun a => Real.log (1 + t * B (w a) (w a))) (fun a _ => Real.log_nonneg (by nlinarith [h.pos (w a)])) (mem_univ b)]
  have e1 : Set.EqOn Z (fun t => ∫ ω, Real.exp (-(t * ∑ a, ‖Y (w a) ω‖ ^ 2) / 2) * 1 ∂μ) (Set.Ioi 0) := fun t (ht : 0 < t) => by
    --> t : ℝ;  ht : 0 < t  ⊢ Z t = (fun t => ∫ (ω : Ω), Real.exp (-(t * ∑ a, ‖Y (w a) ω‖ ^ 2) / 2) * 1 ∂μ) t
    obtain ⟨ν, B', h', -, i⟩ := h.tilt_all w o ht.le univ
    --> ν : Measure Ω;  B' : E →ₗ[ℝ] E →ₗ[ℝ] ℝ;  h' : IsG ν Y B'
    --> i : ∀ (f : Ω → ℝ), ∫ (ω : Ω), Real.exp (-(t * ∑ a, ‖Y (w a) ω‖ ^ 2) / 2) * f ω ∂μ = (∏ a, m32 (1 + t * (B (w a)) (w a))) * ∫ (ω : Ω), f ω ∂ν
    have := h'.prob; simp only [i]; /-> this : IsProbabilityMeasure ν  ⊢ Z t = (∏ a, m32 (1 + t * (B (w a)) (w a))) * ∫ (ω : Ω), 1 ∂ν -/ simp [Z]
  have i1 := laplace_int mq hq (iZ.congr_fun e1 measurableSet_Ioi)
  --> i1 : Integrable (fun ω => (∑ a, ‖Y (w a) ω‖ ^ 2)⁻¹) μ
  have e2 := (setIntegral_congr_fun (μ := volume) measurableSet_Ioi e1).trans (laplace mq measurable_const hq (i1.mul_const 1)).2
  --> e2 : ∫ (x : ℝ) in Set.Ioi 0, Z x = 2 * ∫ (ω : Ω), (∑ a, ‖Y (w a) ω‖ ^ 2)⁻¹ * 1 ∂μ
  simp only [mul_one] at e2
  --> e2 : ∫ (x : ℝ) in Set.Ioi 0, Z x = 2 * ∫ (ω : Ω), (∑ a, ‖Y (w a) ω‖ ^ 2)⁻¹ ∂μ
  refine ⟨i1, iZ, e2, ?_⟩
  --> ⊢ (3 * ∑ a, (B (w a)) (z a) - 2) * ∫ (ω : Ω), (∑ a, ‖Y (w a) ω‖ ^ 2)⁻¹ ∂μ ≤ ∫ (ω : Ω), (∑ a, ‖Y (w a) ω‖ ^ 2)⁻¹ * ∑ a, ⟪Y (w a) ω, Y (z a) ω⟫ ∂μ
  obtain ⟨i3, e3⟩ := laplace mq (by fun_prop) hq (hi i1)
  --> i3 : IntegrableOn (fun t => ∫ (ω : Ω), Real.exp (-(t * ∑ a, ‖Y (w a) ω‖ ^ 2) / 2) * ∑ a, ⟪Y (w a) ω, Y (z a) ω⟫ ∂μ) (Set.Ioi 0) ℙ
  --> e3 : ∫ (t : ℝ) in Set.Ioi 0, ∫ (ω : Ω), Real.exp (-(t * ∑ a, ‖Y (w a) ω‖ ^ 2) / 2) * ∑ a, ⟪Y (w a) ω, Y (z a) ω⟫ ∂μ = 2 * ∫ (ω : Ω), (∑ a, ‖Y (w a) ω‖ ^ 2)⁻¹ * ∑ a, ⟪Y (w a) ω, Y (z a) ω⟫ ∂μ
  have i4 : IntegrableOn _ _ _ := Integrable.fun_add i3 (Integrable.const_mul iZ (2 - 3 * ∑ a, B (w a) (z a)))
  --> i4 : IntegrableOn (fun i => ∫ (ω : Ω), Real.exp (-(i * ∑ a, ‖Y (w a) ω‖ ^ 2) / 2) * ∑ a, ⟪Y (w a) ω, Y (z a) ω⟫ ∂μ + (2 - 3 * ∑ a, (B (w a)) (z a)) * Z i) (Set.Ioi 0) ℙ
  have := ge_of_tendsto (b := 0) (intervalIntegral_tendsto_integral_Ioi 0 i4 tendsto_id) (by
    --> ⊢ ∀ᶠ (c : ℝ) in atTop, 0 ≤ ∫ (x : ℝ) in 0..id c, ∫ (ω : Ω), Real.exp (-(x * ∑ a, ‖Y (w a) ω‖ ^ 2) / 2) * ∑ a, ⟪Y (w a) ω, Y (z a) ω⟫ ∂μ + (2 - 3 * ∑ a, (B (w a)) (z a)) * Z x
    filter_upwards [eventually_ge_atTop 0] with T hT
    --> T : ℝ;  hT : 0 ≤ T  ⊢ 0 ≤ ∫ (x : ℝ) in 0..id T, …
    have d {t} (ht : 0 ≤ t) := ((hasDerivAt_id' t).const_mul 2).fun_mul (HasDerivAt.fun_sum (u := univ) fun a _ => ((((hasDerivAt_id' t).mul_const (B (w a) (w a))).const_add 1).log (p ht a).ne').const_mul (-(3 / 2))).exp
    --> d : ∀ {t : ℝ}, 0 ≤ t → HasDerivAt (fun i => 2 * i * Real.exp (∑ i_1, -(3 / 2) * Real.log (1 + i * (B (w i_1)) (w i_1)))) (2 * 1 * Real.exp (∑ i, -(3 / 2) * Real.log (1 + t * (B (w i)) (w i))) + 2 * t * (Real.exp (∑ i, -(3 / 2) * Real.log (1 + t * (B (w i)) (w i))) * ∑ i, -(3 / 2) * (1 * (B (w i)) (w i) / (1 + t * (B (w i)) (w i))))) t
    rw [id, intervalIntegral.integral_eq_sub_of_hasDerivAt_of_le hT (fun t ht => (d ht.1).continuousAt.continuousWithinAt) (fun t ht => (d ht.1.le).congr_deriv ?_)
      ((intervalIntegrable_iff_integrableOn_Ioc_of_le hT).2 (i4.mono_set Set.Ioc_subset_Ioi_self))]
    --> ⊢ 0 ≤ 2 * T * Real.exp (∑ i, -(3 / 2) * Real.log (1 + T * (B (w i)) (w i))) - 2 * 0 * Real.exp (∑ i, -(3 / 2) * Real.log (1 + 0 * (B (w i)) (w i)))
    · simp only [mul_zero, zero_mul, sub_zero]; /-> ⊢ 0 ≤ 2 * T * Real.exp (∑ i, -(3 / 2) * Real.log (1 + T * (B (w i)) (w i))) -/ positivity
    --> t : ℝ;  ht : t ∈ Set.Ioo 0 T
    --> ⊢ 2 * 1 * Real.exp (∑ i, -(3 / 2) * Real.log (1 + t * (B (w i)) (w i))) + 2 * t * (Real.exp (∑ i, -(3 / 2) * Real.log (1 + t * (B (w i)) (w i))) * ∑ i, -(3 / 2) * (1 * (B (w i)) (w i) / (1 + t * (B (w i)) (w i)))) = ∫ (ω : Ω), Real.exp (-(t * ∑ a, ‖Y (w a) ω‖ ^ 2) / 2) * ∑ a, ⟪Y (w a) ω, Y (z a) ω⟫ ∂μ + (2 - 3 * ∑ a, (B (w a)) (z a)) * Z t
    obtain ⟨ν, B', h', e, i⟩ := h.tilt_all w o ht.1.le univ
    --> ν : Measure Ω;  B' : E →ₗ[ℝ] E →ₗ[ℝ] ℝ;  h' : IsG ν Y B'
    --> e : ∀ (a : ι) (z : E), (B' (w a)) z = if a ∈ univ then (B (w a)) z / (1 + t * (B (w a)) (w a)) else (B (w a)) z
    --> i : ∀ (f : Ω → ℝ), ∫ (ω : Ω), Real.exp (-(t * ∑ a, ‖Y (w a) ω‖ ^ 2) / 2) * f ω ∂μ = (∏ a, m32 (1 + t * (B (w a)) (w a))) * ∫ (ω : Ω), f ω ∂ν
    rw [← eZ ht.1.le, i, integral_finset_sum _ fun a _ => int_inner (h'.memLp _) (h'.memLp _)]
    --> ⊢ 2 * 1 * Z t + 2 * t * (Z t * …) = (∏ a, m32 (1 + t * (B (w a)) (w a))) * ∑ i, ∫ (a : Ω), ⟪Y (w i) a, Y (z i) a⟫ ∂ν + …
    have e' (a) : 3 * B' (w a) (z a) = 3 * B (w a) (z a) + 2 * t * (-(3 / 2) * (1 * B (w a) (w a) / (1 + t * B (w a) (w a)))) := by
      have := p ht.1.le a
      --> this : 0 < 1 + t * (B (w a)) (w a)
      rw [e, if_pos (mem_univ _)]; field_simp; /-> ⊢ (B (w a)) (z a) = (B (w a)) (z a) * (1 + t * (B (w a)) (w a)) + -(t * (B (w a)) (w a)) -/ linear_combination -t * hz a
    simp only [h'.inner, e', sum_add_distrib, ← mul_sum, Z]; /-> ⊢ 2 * 1 * ∏ a, m32 (1 + t * (B (w a)) (w a)) + 2 * t * (… * (-(3 / 2) * ∑ i, 1 * (B (w i)) (w i) / (1 + t * (B (w i)) (w i)))) = (∏ a, m32 (1 + t * (B (w a)) (w a))) * (3 * ∑ i, (B (w i)) (z i) + 2 * t * (-(3 / 2) * ∑ i, 1 * (B (w i)) (w i) / (1 + t * (B (w i)) (w i)))) + (2 - 3 * ∑ i, (B (w i)) (z i)) * ∏ a, m32 (1 + t * (B (w a)) (w a)) -/ ring)
  --> this : 0 ≤ ∫ (x : ℝ) in Set.Ioi 0, ∫ (ω : Ω), Real.exp (-(x * ∑ a, ‖Y (w a) ω‖ ^ 2) / 2) * ∑ a, ⟪Y (w a) ω, Y (z a) ω⟫ ∂μ + (2 - 3 * ∑ a, (B (w a)) (z a)) * Z x ∂ℙ
  rw [integral_add i3 (Integrable.const_mul iZ _), integral_const_mul, e2, e3] at this
  --> this : 0 ≤ 2 * ∫ (ω : Ω), (∑ a, ‖Y (w a) ω‖ ^ 2)⁻¹ * ∑ a, ⟪Y (w a) ω, Y (z a) ω⟫ ∂μ + (2 - 3 * ∑ a, (B (w a)) (z a)) * (2 * ∫ (ω : Ω), (∑ a, ‖Y (w a) ω‖ ^ 2)⁻¹ ∂μ)
  linarith

variable {N : ℕ} {A : Mat N}

def cen (i : Fin N) : Fin N → ℝ := Pi.single i 1 - (N : ℝ)⁻¹ • ∑ j, Pi.single j 1
def rho (x : Conf N) : ℝ := ∑ i, ‖lin (cen i) x‖ ^ 2
def radF (i : Fin N) (x : Conf N) : Space := (rho x)⁻¹ • lin (cen i) x
def res (A : Mat N) (i j : Fin N) : ℝ := cov A (dif i j) (dif i j)

lemma Springs.cov_row (h : Springs A) (u) (i) : cov A u (A i) = u i := by
  have : A i = A.mulVec (Pi.single i 1) := by ext j; /-> j : Fin N  ⊢ A i j = Matrix.mulVec A (Pi.single i 1) j -/ simp [h.symm.apply i j]
  rw [cov_apply, this, h.inv']; /-> ⊢ u ⬝ᵥ Pi.single i 1 = u i -/ simp

lemma sum_cen (hN : 2 ≤ N) : ∑ i : Fin N, cen i = 0 := by
  have : (N : ℝ) ≠ 0 := by positivity
  ext j; /-> j : Fin N  ⊢ (∑ i, cen i) j = 0 j -/ simp [cen, this]

lemma Springs.res_pos (h : Springs A) {i j} (e : i ≠ j) : 0 < res A i j := by
  simpa [res, cov_apply] using h.pd.inv.dotProduct_mulVec_pos (x := dif i j) fun c => by simpa [dif, e] using congrFun c i

theorem Springs.radial (h : Springs A) (hN : 2 ≤ N) {S : ℝ} (eS : ∑ i, ∑ j, res A i j = S) : 0 < S ∧ (∀ i, MemLp (radF i) 2 (gm A)) ∧
    (3 * N - 5) * ∫ x, (rho x)⁻¹ ∂gm A ≤ ∫ x, ∑ i, ⟪radF i x, lin (A i) x⟫ ∂gm A ∧
    2 * N * (N - 1) / (3 * N - 5) * (1 + 1 / ((1.5 * (N - 1) + 1) * (1 + 2 * (N - 2) / (1.5 * (N - 1) + 2))) *
      (N - 2 + (N - 1) * (N ^ 2 * ∑ i, ∑ j, res A i j ^ 2 - 2 * N * ∑ i, (∑ j, res A i j) ^ 2) / S ^ 2)) / S ≤ ∫ x, (rho x)⁻¹ ∂gm A := by
  have G := h.isG
  --> G : IsG (gm A) lin (cov A)
  have hm := G.meas
  --> hm : ∀ (u : Fin N → ℝ), Measurable (lin u)
  have N2 : (2 : ℝ) ≤ N := by exact_mod_cast hN
  have pS : 0 < S := eS ▸ sum_pos' (fun i _ => sum_nonneg fun j _ => G.pos _) ⟨⟨0, by omega⟩, mem_univ _, sum_pos' (fun j _ => G.pos _) ⟨⟨1, by omega⟩, mem_univ _, h.res_pos (by simp)⟩⟩
  obtain ⟨M, eM⟩ : ∃ M : Mat N, ∀ i j, cov A (cen i) (cen j) = M i j := ⟨.of _, fun _ _ => rfl⟩
  have sM (i j) : M i j = M j i := by simp only [← eM, G.symm (cen i)]
  have hM : M.IsHermitian := by ext i j; /-> i j : Fin N  ⊢ Matrix.conjTranspose M i j = M i j -/ simp [sM i j]
  have rM (i) : ∑ j, M i j = 0 := by simp only [← eM, ← map_sum, sum_cen hN, map_zero]
  obtain ⟨v, l, ev, o1, o2, b, hb⟩ : ∃ (v : Fin N → Fin N → ℝ) (l : Fin N → ℝ), (∀ a i, ∑ j, M i j * v a j = l a * v a i) ∧ (∀ a b, ∑ i, v a i * v b i = if a = b then 1 else 0) ∧
      (∀ i j, ∑ a, v a i * v a j = if i = j then 1 else 0) ∧ ∃ b, l b = 0 := by
    refine ⟨fun a => hM.eigenvectorBasis a, hM.eigenvalues, fun a i => congrFun (hM.mulVec_eigenvectorBasis a) i, fun a b => ?_, fun i j => ?_, ?_⟩
    --> a b : Fin N
    --> ⊢ ∑ i, (fun a => (hM.eigenvectorBasis a).ofLp) a i * (fun a => (hM.eigenvectorBasis a).ofLp) b i = if a = b then 1 else 0
    · exact congrFun₂ hM.eigenvectorUnitary.2.1 a b
    --> i j : Fin N
    --> ⊢ ∑ a, (fun a => (hM.eigenvectorBasis a).ofLp) a i * (fun a => (hM.eigenvectorBasis a).ofLp) a j = if i = j then 1 else 0
    · exact congrFun₂ hM.eigenvectorUnitary.2.2 i j
    --> ⊢ ∃ b, hM.eigenvalues b = 0
    · have : M.det = 0 := Matrix.exists_mulVec_eq_zero_iff.1 ⟨1, fun c => by simpa using congrFun c ⟨0, by omega⟩, by ext i; /-> i : Fin N  ⊢ Matrix.mulVec M 1 i = 0 i -/ simp [Matrix.mulVec, dotProduct, rM]⟩
      simpa [hM.det_eq_prod_eigenvalues, prod_eq_zero_iff] using this
  let w (a) := ∑ i, v a i • cen i
  let z (a) : Fin N → ℝ := ∑ i, v a i • A i
  have ww (a b) : cov A (w a) (w b) = if b = a then l a else 0 := by
    have this (i) : ∑ j, v a j * M j i = l a * v a i := by simp only [← ev, sM _ i, mul_comm]
    simp [w, eM, this, mul_left_comm _ (l a), ← mul_sum, o1]
  have rot (x y : Fin N → Space) : ∑ a, ⟪∑ i, v a i • x i, ∑ i, v a i • y i⟫ = ∑ i, ⟪x i, y i⟫ := by
    simp only [sum_inner, inner_sum, real_inner_smul_left, real_inner_smul_right, mul_sum, ← mul_assoc]
    --> ⊢ ∑ x_1, ∑ x_2, ∑ x_3, v x_1 x_2 * v x_1 x_3 * ⟪x x_3, y x_2⟫ = ∑ i, ⟪x i, y i⟫
    rw [sum_comm]; refine sum_congr rfl fun i _ => ?_
    --> i : Fin N;  x✝ : i ∈ univ  ⊢ ∑ x_1, ∑ x_2, v x_1 i * v x_1 x_2 * ⟪x x_2, y i⟫ = ⟪x i, y i⟫
    rw [sum_comm]; /-> ⊢ ∑ y_1, ∑ x_1, v x_1 i * v x_1 y_1 * ⟪x y_1, y i⟫ = ⟪x i, y i⟫ -/ simp [← sum_mul, o2]
  have r1 (x) : ∑ a, ‖lin (w a) x‖ ^ 2 = rho x := by simpa [w, rho] using rot (fun i => lin (cen i) x) (fun i => lin (cen i) x)
  have r2 (x) : (rho x)⁻¹ * ∑ a, ⟪lin (w a) x, lin (z a) x⟫ = ∑ i, ⟪radF i x, lin (A i) x⟫ := by
    simp only [radF, real_inner_smul_left, ← mul_sum, ← rot (fun i => lin (cen i) x) (fun i => lin (A i) x)]; /-> ⊢ … = (rho x)⁻¹ * ∑ a, ⟪∑ i, v a i • lin (cen i) x, ∑ i, v a i • lin (A i) x⟫ -/ simp [w, z]
  have wz (a) : cov A (w a) (z a) = 1 - (N : ℝ)⁻¹ * ((∑ i, v a i) * ∑ i, v a i) := by
    simp only [z, map_sum, map_smul, h.cov_row]
    --> ⊢ ∑ x, v a x • w a x = 1 - (↑N)⁻¹ * ((∑ i, v a i) * ∑ i, v a i)
    simp [w, cen, mul_sub, Pi.single_apply, o1, ← sum_mul]; /-> ⊢ (∑ i, v a i) * ((∑ i, v a i) * (↑N)⁻¹) = (↑N)⁻¹ * ((∑ i, v a i) * ∑ i, v a i) -/ ring
  have lv (a) : l a * ∑ i, v a i = 0 := by simp only [mul_sum, ← ev]; rw [sum_comm]; /-> ⊢ ∑ y, ∑ x, M x y * v a y = 0 -/ exact sum_eq_zero fun j _ => by simp [← sum_mul, sM _ j, rM]
  have sz : ∑ a, cov A (w a) (z a) = N - 1 := by
    have : ∑ a, (∑ i, v a i) * ∑ i, v a i = N := by
      simp only [sum_mul_sum]; rw [sum_comm, sum_congr rfl fun i _ => sum_comm]; /-> ⊢ ∑ i, ∑ y, ∑ x, v x i * v x y = ↑N -/ simp [o2]
    simp only [wz, sum_sub_distrib]; rw [← mul_sum, this]; simp; /-> ⊢ (↑N)⁻¹ * ↑N = 1 -/ field_simp
  have ml (hi : Integrable (fun x => (rho x)⁻¹) (gm A)) (i) : MemLp (radF i) 2 (gm A) := by
    have m : Measurable (radF i) := by unfold radF rho; /-> ⊢ Measurable fun x => (∑ i, ‖lin (cen i) x‖ ^ 2)⁻¹ • lin (cen i) x -/ fun_prop
    refine (memLp_two_iff_integrable_sq_norm m.aestronglyMeasurable).2 (hi.mono' (Measurable.aestronglyMeasurable (by fun_prop)) (.of_forall fun x => ?_))
    --> x : Conf N  ⊢ ‖‖radF i x‖ ^ 2‖ ≤ (rho x)⁻¹
    have : ‖lin (cen i) x‖ ^ 2 ≤ rho x := single_le_sum (f := fun i => ‖lin (cen i) x‖ ^ 2) (fun _ _ => by positivity) (mem_univ i)
    rw [norm_pow, norm_norm, radF, norm_smul, mul_pow, Real.norm_eq_abs, sq_abs]; grw [this]; field_simp; /-> ⊢ 1 / rho x ≤ 1 / rho x -/ rfl
  have l0 (a) : 0 ≤ l a := by simpa [ww] using G.pos (w a)
  have dec (i j) : M i j = ∑ a, l a * v a i * v a j := by simp only [← ev, sum_mul]; rw [sum_comm]; /-> ⊢ M i j = ∑ y, ∑ x, M i y * v x y * v x j -/ simp [mul_assoc, ← mul_sum, o2]
  have t1 : ∑ a, l a = ∑ i, M i i := by simp only [dec]; rw [sum_comm]; /-> ⊢ ∑ a, l a = ∑ y, ∑ x, l y * v y x * v y x -/ simp [mul_assoc, ← mul_sum, o1]
  have t2 : ∑ a, l a ^ 2 = ∑ i, ∑ j, M i j ^ 2 := by
    have this (i) : ∑ j, M i j ^ 2 = ∑ a, l a * v a i * ∑ j, M i j * v a j := by
      simp only [mul_sum]; rw [sum_comm]; refine sum_congr rfl fun j _ => ?_
      --> j : Fin N;  x✝ : j ∈ univ  ⊢ M i j ^ 2 = ∑ x, l x * v x i * (M i j * v x j)
      simp only [mul_left_comm _ (M i j), ← mul_sum, ← dec, sq]
    simp only [this, ev]; rw [sum_comm]; /-> ⊢ ∑ a, l a ^ 2 = ∑ y, ∑ x, l y * v y x * (l y * v y x) -/ simp [mul_mul_mul_comm (l _) (v _ _) (l _), ← mul_sum, o1, sq]
  have eR (i j) : res A i j = M i i + M j j - 2 * M i j := by
    rw [res, show dif i j = cen i - cen j by simp [dif, cen]]; simp [eM, sM j i]; /-> ⊢ M i i - M i j - (M i j - M j j) = M i i + M j j - 2 * M i j -/ ring
  have s1 (i) : ∑ j, res A i j = N * M i i + ∑ a, l a := by simp [eR, sum_add_distrib, ← mul_sum, rM, t1]
  have s2 : S = 2 * N * ∑ a, l a := by simp [← eS, s1, sum_add_distrib, ← mul_sum, t1]; /-> ⊢ ↑N * ∑ i, M i i + ↑N * ∑ i, M i i = 2 * ↑N * ∑ i, M i i -/ ring
  have s3 : N ^ 2 * ∑ i, ∑ j, res A i j ^ 2 - 2 * N * ∑ i, (∑ j, res A i j) ^ 2 = 4 * N ^ 2 * (∑ a, l a ^ 2 - (∑ a, l a) ^ 2) := by
    have a (i j) : res A i j ^ 2 = M i i ^ 2 + M j j ^ 2 + 4 * M i j ^ 2 + 2 * (M i i * M j j) - 4 * (M i i * M i j) - 4 * (M j j * M j i) := by rw [eR, sM j i]; /-> ⊢ (M i i + M j j - 2 * M i j) ^ 2 = … - 4 * (M j j * M i j) -/ ring
    have b : ∑ i, ∑ j, M j j * M j i = 0 := by rw [sum_comm]; /-> ⊢ ∑ y, ∑ x, M y y * M y x = 0 -/ simp [← mul_sum, rM]
    simp [a, s1, add_sq, mul_pow, sum_add_distrib, ← mul_sum, ← sum_mul, rM, b, t1, t2]; /-> ⊢ ↑N ^ 2 * (↑N * ∑ x, M x x ^ 2 + ↑N * ∑ x, M x x ^ 2 + 4 * ∑ i, ∑ i_1, M i i_1 ^ 2 + 2 * ((∑ i, M i i) * ∑ i, M i i)) - 2 * ↑N * (↑N ^ 2 * ∑ i, M i i ^ 2 + 2 * (↑N * ∑ i, M i i) * ∑ i, M i i + ↑N * (∑ i, M i i) ^ 2) = 4 * ↑N ^ 2 * (∑ i, ∑ j, M i j ^ 2 - (∑ i, M i i) ^ 2) -/ ring
  have pl : 0 < ∑ a, l a := pos_of_mul_pos_right (s2 ▸ pS) (by positivity)
  obtain ⟨i1, i2, e1, e2⟩ := G.radial w z (fun a b e => by simp [ww, e.symm]) (by simpa [ww]) (fun a => by simp [ww, wz]; /-> a : Fin N  ⊢ (1 - (↑N)⁻¹ * ((∑ i, v a i) * ∑ i, v a i)) * l a = l a -/ linear_combination -((N : ℝ)⁻¹ * ∑ i, v a i) * lv a)
    (by simp only [r1, r2]; exact fun hi => integrable_finset_sum _ fun i _ => int_inner (ml hi i) (G.memLp _)) (by linarith)
  --> i1 : Integrable (fun ω => (∑ a, ‖lin (w a) ω‖ ^ 2)⁻¹) (gm A)
  --> i2 : IntegrableOn (fun t => ∏ a, m32 (1 + t * ((cov A) (w a)) (w a))) (Set.Ioi 0) ℙ
  --> e1 : ∫ (t : ℝ) in Set.Ioi 0, ∏ a, m32 (1 + t * ((cov A) (w a)) (w a)) = 2 * ∫ (ω : Conf N), (∑ a, ‖lin (w a) ω‖ ^ 2)⁻¹ ∂gm A
  --> e2 : (3 * ∑ a, ((cov A) (w a)) (z a) - 2) * ∫ (ω : Conf N), (∑ a, ‖lin (w a) ω‖ ^ 2)⁻¹ ∂gm A ≤ ∫ (ω : Conf N), (∑ a, ‖lin (w a) ω‖ ^ 2)⁻¹ * ∑ a, ⟪lin (w a) ω, lin (z a) ω⟫ ∂gm A
  simp only [r1, r2, ww, if_true, sz] at i1 i2 e1 e2
  --> i1 : Integrable (fun ω => (rho ω)⁻¹) (gm A)
  --> i2 : IntegrableOn (fun t => ∏ x, m32 (1 + t * l x)) (Set.Ioi 0) ℙ
  --> e1 : ∫ (t : ℝ) in Set.Ioi 0, ∏ x, m32 (1 + t * l x) = 2 * ∫ (ω : Conf N), (rho ω)⁻¹ ∂gm A
  --> e2 : (3 * (↑N - 1) - 2) * ∫ (ω : Conf N), (rho ω)⁻¹ ∂gm A ≤ ∫ (ω : Conf N), ∑ i, ⟪radF i ω, lin (A i) ω⟫ ∂gm A
  refine ⟨pS, ml i1, by linarith, ?_⟩
  --> ⊢ 2 * ↑N * (↑N - 1) / (3 * ↑N - 5) * (1 + 1 / ((1.5 * (↑N - 1) + 1) * (1 + 2 * (↑N - 2) / (1.5 * (↑N - 1) + 2))) * (↑N - 2 + (↑N - 1) * (↑N ^ 2 * ∑ i, ∑ j, res A i j ^ 2 - 2 * ↑N * ∑ i, (∑ j, res A i j) ^ 2) / S ^ 2)) / S ≤ ∫ (x : Conf N), (rho x)⁻¹ ∂gm A
  have n1 : (0 : ℝ) < N - 1 := by linarith
  obtain ⟨c, hc, ec⟩ : ∃ c, 0 < c ∧ ∑ a, l a = (N - 1) * c := ⟨(∑ a, l a) / (N - 1), by positivity, by field_simp⟩
  have ep (t : ℝ) : ∏ a ∈ univ.erase b, m32 (1 + t * l a) = ∏ a, m32 (1 + t * l a) := prod_erase _ (by simp [hb, m32])
  have := spread_gain (univ.erase b) l l0 (n := N - 1) (V := (∑ a, l a ^ 2) / ((N - 1) * c ^ 2) - 1) (h := 1.5 * (N - 1)) (by simp [Nat.cast_sub (show 1 ≤ N by omega)]) (by linarith) hc (by simp [hb, ec])
    (by rw [sum_erase_eq_sub (mem_univ _)]; simp [sub_sq, sum_add_distrib, ← mul_sum, ← sum_mul, hb, ec]; field_simp; ring) (by norm_num) (by simpa only [ep])
  --> this : (1 + ((∑ a, l a ^ 2) / ((↑N - 1) * c ^ 2) - 1) / ((1.5 * (↑N - 1) + 1) * (1 + 2 * (↑N - 1 - 1) / (1.5 * (↑N - 1) + 2)))) / ((1.5 * (↑N - 1) - 1) * c) ≤ ∫ (t : ℝ) in Set.Ioi 0, ∏ a ∈ univ.erase b, m32 (1 + t * l a)
  simp only [ep, e1, show (N : ℝ) - 1 - 1 = N - 2 by ring, show 1.5 * ((N : ℝ) - 1) - 1 = (3 * N - 5) / 2 by ring] at this
  --> this : (1 + … / ((1.5 * (↑N - 1) + 1) * (1 + 2 * (↑N - 2) / (1.5 * (↑N - 1) + 2)))) / ((3 * ↑N - 5) / 2 * c) ≤ 2 * ∫ (ω : Conf N), (rho ω)⁻¹ ∂gm A
  refine le_of_mul_le_mul_left (le_trans (le_of_eq ?_) this) two_pos
  --> ⊢ 2 * (… / S) = (1 + ((∑ a, l a ^ 2) / ((↑N - 1) * c ^ 2) - 1) / ((1.5 * (↑N - 1) + 1) * (1 + 2 * (↑N - 2) / (1.5 * (↑N - 1) + 2)))) / ((3 * ↑N - 5) / 2 * c)
  rw [s3, s2, ec, div_eq_mul_one_div (_ - 1 : ℝ) (_ * (1 + _))]
  --> ⊢ 2 * (2 * ↑N * (↑N - 1) / (3 * ↑N - 5) * (1 + … * (↑N - 2 + (↑N - 1) * (4 * ↑N ^ 2 * (∑ a, l a ^ 2 - ((↑N - 1) * c) ^ 2)) / (2 * ↑N * ((↑N - 1) * c)) ^ 2)) / (2 * ↑N * ((↑N - 1) * c))) = (1 + … * (1 / …)) / ((3 * ↑N - 5) / 2 * c)
  generalize 1 / ((1.5 * ((N : ℝ) - 1) + 1) * _) = s
  --> s : ℝ
  --> ⊢ 2 * (2 * ↑N * (↑N - 1) / (3 * ↑N - 5) * (1 + s * …) / (2 * ↑N * ((↑N - 1) * c))) = (1 + … * s) / ((3 * ↑N - 5) / 2 * c)
  have : (0 : ℝ) < 3 * N - 5 := by linarith
  generalize 3 * (N : ℝ) - 5 = d at *; field_simp; /-> d : ℝ;  this✝ : … / (d / 2 * c) ≤ 2 * ∫ (ω : Conf N), (rho ω)⁻¹ ∂gm A;  this : 0 < d  ⊢ 2 ^ 2 * (↑N - 1) * c ^ 2 + s * (2 ^ 2 * (↑N - 1) * (↑N - 2) * c ^ 2 + 4 * (∑ x, l x ^ 2 - (↑N - 1) ^ 2 * c ^ 2)) = 2 ^ 2 * ((↑N - 1) * c ^ 2 + s * (∑ x, l x ^ 2 - (↑N - 1) * c ^ 2)) -/ ring

end Radial

/-! ### Products of the fields of one triangle with other fields -/
section Tri
variable {Ω E : Type} [MeasurableSpace Ω] [AddCommGroup E] [Module ℝ E]
variable {μ : Measure Ω} {Y : E →ₗ[ℝ] Ω → Space} {B : E →ₗ[ℝ] E →ₗ[ℝ] ℝ}
variable {f g : Space → Space → Space} {k l k' l' : ℝ → ℝ → ℝ → ℝ} {p q t c d : ℝ} {u v z : E}

lemma in0 : In01 0 := ⟨le_rfl, zero_le_one⟩
def Ang (t : ℝ) : Prop := 0 ≤ t ∧ t < 1
lemma Ang.in01 (h : Ang t) : In01 t := ⟨h.1, h.2.le⟩

lemma sin_sq (t : ℝ) : sinOf t ^ 2 = 1 - cosOf t ^ 2 := by simp only [sinOf, cosOf, sqr_eq]; field_simp; /-> ⊢ (1 - t ^ 2) ^ 2 = (1 + t ^ 2) ^ 2 - t ^ 2 * 2 ^ 2 -/ ring
lemma Ang.cos (h : Ang t) : Ang (cosOf t) := by
  obtain ⟨a, b⟩ := h; simp only [cosOf, sqr_eq]; /-> a : 0 ≤ t;  b : t < 1  ⊢ Ang (2 * t * (1 + t ^ 2)⁻¹) -/ exact ⟨by positivity, by field_simp; /-> ⊢ 2 * t < 1 + t ^ 2 -/ nlinarith⟩
lemma Ang.sq (h : Ang t) : t ^ 2 < 1 := by nlinarith [h.1, h.2]
lemma Ang.sin (h : Ang t) : 0 < sinOf t := by have := sub_pos.2 h.sq; simp only [sinOf, sqr_eq]; /-> this : 0 < 1 - t ^ 2  ⊢ 0 < (1 - t ^ 2) * (1 + t ^ 2)⁻¹ -/ positivity

lemma Ang.tau (h : Ang c) : Ang (tauOf c) ∧ cosOf (tauOf c) = c := by
  have e := Real.sq_sqrt (sub_pos.2 h.sq).le
  --> e : √(1 - c ^ 2) ^ 2 = 1 - c ^ 2
  have s := Real.sqrt_nonneg (1 - c ^ 2)
  --> s : 0 ≤ √(1 - c ^ 2)
  obtain ⟨a, b⟩ := h
  --> a : 0 ≤ c;  b : c < 1
  simp only [tauOf, cosOf, sqr_eq]; generalize √(1 - c ^ 2) = r at *
  --> r : ℝ;  e : r ^ 2 = 1 - c ^ 2;  s : 0 ≤ r
  --> ⊢ Ang (c * (1 + r)⁻¹) ∧ 2 * (c * (1 + r)⁻¹) * (1 + (c * (1 + r)⁻¹) ^ 2)⁻¹ = c
  exact ⟨⟨by positivity, by field_simp; linarith⟩, by field_simp; /-> ⊢ 2 * c * (1 + r) = c * ((1 + r) ^ 2 + c ^ 2) -/ linear_combination -c * e⟩

structure Shape (p q t : ℝ) : Prop where
  p0 : 0 < p
  q0 : 0 < q
  sum : 1 - p = q
  ang : Ang t
  l1 : cosOf t * p ≤ q
  l2 : cosOf t * q ≤ p

lemma Shape.symm (s : Shape p q t) : Shape q p t := ⟨s.q0, s.p0, by linarith [s.sum], s.ang, s.l2, s.l1⟩

lemma Shape.side (s : Shape p q t) : ∃ y, In01 y ∧ sideOf y t = p := by
  obtain ⟨-, -, rfl, ⟨a, b⟩, c, d⟩ := s
  --> c : cosOf t * p ≤ 1 - p;  d : cosOf t * (1 - p) ≤ p;  a : 0 ≤ t;  b : t < 1
  have := sub_pos.2 b
  --> this : 0 < 1 - t
  simp only [cosOf, sqr_eq] at c d; field_simp at c d
  --> c : 2 * t * p ≤ (1 + t ^ 2) * (1 - p);  d : 2 * t * (1 - p) ≤ (1 + t ^ 2) * p
  exact ⟨(p * (1 + t) ^ 2 - 2 * t) / (1 - t) ^ 2, ⟨div_nonneg (by linarith) (by positivity), by field_simp; linarith⟩, by simp only [sideOf, sqr_eq]; field_simp; /-> ⊢ 2 * t + (p * (1 + t) ^ 2 - 2 * t) = p * (1 + t) ^ 2 -/ ring⟩

/-- The cosines of three edges at a vertex of a network. -/
structure Cone3 (a c d : ℝ) : Prop where
  hc : Ang c
  hd : Ang d
  l1 : a * c ≤ d
  l2 : a * d ≤ c
  l3 : c * d ≤ a
  gram : c ^ 2 + d ^ 2 - 2 * a * c * d ≤ 1 - a ^ 2

lemma Cone3.param (h : Cone3 (cosOf t) c d) (ht : Ang t) : ∃ x r c' d', In01 x ∧ In01 r ∧ corr t x (1 - x) = c' ∧ corr t (1 - x) x = d' ∧
    0 ≤ c' ∧ 0 ≤ d' ∧ c = r * c' ∧ d = r * d' ∧ c' ^ 2 + d' ^ 2 - 2 * cosOf t * c' * d' = 1 - cosOf t ^ 2 := by
  have a2 := sub_pos.2 ht.cos.sq
  --> a2 : 0 < 1 - cosOf t ^ 2
  obtain ⟨a0, a1⟩ := ht.cos
  --> a0 : 0 ≤ cosOf t;  a1 : cosOf t < 1
  unfold corr; generalize cosOf t = a at *
  --> a : ℝ;  h : Cone3 a c d;  a2 : 0 < 1 - a ^ 2;  a0 : 0 ≤ a;  a1 : a < 1
  --> ⊢ ∃ x r c' d', In01 x ∧ In01 r ∧ (x + a * (1 - x)) * (√(1 - 2 * (x * (1 - x) * (1 - a))))⁻¹ = c' ∧ (1 - x + a * x) * (√(1 - 2 * ((1 - x) * x * (1 - a))))⁻¹ = d' ∧ 0 ≤ c' ∧ 0 ≤ d' ∧ c = r * c' ∧ d = r * d' ∧ c' ^ 2 + d' ^ 2 - 2 * a * c' * d' = 1 - a ^ 2
  obtain ⟨x, m, ⟨x0, x1⟩, m0, rfl, rfl⟩ : ∃ x m, In01 x ∧ 0 ≤ m ∧ c = m * (x + a * (1 - x)) ∧ d = m * (1 - x + a * x) := by
    obtain ⟨y, z, y0, z0, rfl, rfl⟩ : ∃ y z, 0 ≤ y ∧ 0 ≤ z ∧ c = y + a * z ∧ d = z + a * y :=
      ⟨_, _, div_nonneg (sub_nonneg.2 h.l2) a2.le, div_nonneg (sub_nonneg.2 h.l1) a2.le, by field_simp; ring, by field_simp; /-> ⊢ d * (1 - a ^ 2) = d - a * c + a * (c - d * a) -/ ring⟩
    --> ⊢ ∃ x m, In01 x ∧ 0 ≤ m ∧ y + a * z = m * (x + a * (1 - x)) ∧ z + a * y = m * (1 - x + a * x)
    rcases y0.eq_or_lt with rfl | y0
    --> y0 : 0 ≤ 0;  h : Cone3 a (0 + a * z) (z + a * 0)
    --> ⊢ ∃ x m, In01 x ∧ 0 ≤ m ∧ 0 + a * z = m * (x + a * (1 - x)) ∧ z + a * 0 = m * (1 - x + a * x)
    · exact ⟨0, z, in0, z0, by ring, by ring⟩
    --> y0 : 0 < y
    · exact ⟨y / (y + z), y + z, ⟨by positivity, by field_simp; linarith⟩, by positivity, by field_simp; ring, by field_simp; /-> ⊢ z + a * y = y + z - y + a * y -/ ring⟩
  --> ⊢ ∃ x_1 r c' d', In01 x_1 ∧ In01 r ∧ (x_1 + a * (1 - x_1)) * (√(1 - 2 * (x_1 * (1 - x_1) * (1 - a))))⁻¹ = c' ∧ (1 - x_1 + a * x_1) * (√(1 - 2 * ((1 - x_1) * x_1 * (1 - a))))⁻¹ = d' ∧ 0 ≤ c' ∧ 0 ≤ d' ∧ m * (x + a * (1 - x)) = r * c' ∧ m * (1 - x + a * x) = r * d' ∧ …
  have n : 0 < 1 - 2 * (x * (1 - x) * (1 - a)) := by nlinarith [sq_nonneg (2 * x - 1), mul_nonneg x0 (sub_nonneg.2 x1)]
  obtain ⟨s, s0, es, e⟩ : ∃ s, 0 < s ∧ √(1 - 2 * (x * (1 - x) * (1 - a))) = s ∧ s ^ 2 = 1 - 2 * (x * (1 - x) * (1 - a)) := ⟨_, Real.sqrt_pos.2 n, rfl, Real.sq_sqrt n.le⟩
  have := sub_nonneg.2 x1
  --> this : 0 ≤ 1 - x
  refine ⟨x, m * s, (x + a * (1 - x)) * s⁻¹, (1 - x + a * x) * s⁻¹, ⟨x0, x1⟩, ⟨by positivity, ?_⟩, by rw [es], by rw [mul_comm (1 - x) x, es], by positivity, by positivity, by field_simp, by field_simp, by field_simp; rw [e]; /-> ⊢ (x + a * (1 - x)) ^ 2 + (1 - x + x * a) ^ 2 - a * (x + a * (1 - x)) * (1 - x + x * a) * 2 = (1 - 2 * (x * (1 - x) * (1 - a))) * (1 - a ^ 2) -/ ring⟩
  --> ⊢ m * s ≤ 1
  refine le_of_sq_le_sq (le_of_mul_le_mul_left ?_ a2) zero_le_one
  --> ⊢ (1 - a ^ 2) * (m * s) ^ 2 ≤ (1 - a ^ 2) * 1 ^ 2
  rw [mul_pow, e]; /-> ⊢ (1 - a ^ 2) * (m ^ 2 * (1 - 2 * (x * (1 - x) * (1 - a)))) ≤ (1 - a ^ 2) * 1 ^ 2 -/ linarith [h.gram]

lemma Ang.den (h : Ang c) (U : ℝ) : 0 < 1 - (1 - U ^ 2) * c ^ 2 := by nlinarith [h.sq, sq_nonneg (U * c)]

lemma Ang.hint (h : Ang t) : Continuous (fun U : ℝ => U ^ 2 / (1 - (1 - U ^ 2) * cosOf t ^ 2)) ∧
    ∫ U in 0..1, U ^ 2 / (1 - (1 - U ^ 2) * cosOf t ^ 2) ≤ hup t := by
  have ct : Continuous (fun U : ℝ => U ^ 2 / (1 - (1 - U ^ 2) * cosOf t ^ 2)) := Continuous.div (by fun_prop) (by fun_prop) fun U => (h.cos.den U).ne'
  refine ⟨ct, ?_⟩
  --> ⊢ ∫ (U : ℝ) in 0..1, U ^ 2 / (1 - (1 - U ^ 2) * cosOf t ^ 2) ≤ hup t
  rcases h.1.eq_or_lt with rfl | t0
  --> h : Ang 0;  ct : Continuous fun U => U ^ 2 / (1 - (1 - U ^ 2) * cosOf 0 ^ 2)
  --> ⊢ ∫ (U : ℝ) in 0..1, U ^ 2 / (1 - (1 - U ^ 2) * cosOf 0 ^ 2) ≤ hup 0
  · norm_num [cosOf, hup]
  --> t0 : 0 < t
  have c0 : 0 < cosOf t := by simp only [cosOf, sqr_eq]; /-> ⊢ 0 < 2 * t * (1 + t ^ 2)⁻¹ -/ positivity
  have s0 := h.sin
  --> s0 : 0 < sinOf t
  have t2 := sub_pos.2 h.sq
  --> t2 : 0 < 1 - t ^ 2
  have lo : t * (105 + 55 * t ^ 2) / (105 + 90 * t ^ 2 + 9 * t ^ 4) ≤ Real.arctan t := by
    have := monotone_of_hasDerivAt_nonneg (fun x : ℝ => (Real.hasDerivAt_arctan x).fun_sub (((hasDerivAt_id' x).fun_mul (((hasDerivAt_pow 2 x).const_mul 55).const_add 105)).fun_div
      ((((hasDerivAt_pow 2 x).const_mul 90).const_add 105).fun_add ((hasDerivAt_pow 4 x).const_mul 9)) (by positivity))) (fun x => by
        --> x : ℝ
        --> ⊢ 0 x ≤ (fun x => 1 / (1 + x ^ 2) - ((1 * (105 + 55 * x ^ 2) + x * (55 * (↑2 * x ^ (2 - 1)))) * (105 + 90 * x ^ 2 + 9 * x ^ 4) - x * (105 + 55 * x ^ 2) * (90 * (↑2 * x ^ (2 - 1)) + 9 * (↑4 * x ^ (4 - 1)))) / (105 + 90 * x ^ 2 + 9 * x ^ 4) ^ 2) x
        simp only [Pi.zero_apply, sub_nonneg]; field_simp; norm_num; linarith [sq_nonneg (x ^ 4)]) h.1
    --> this : (fun i => Real.arctan i - i * (105 + 55 * i ^ 2) / (105 + 90 * i ^ 2 + 9 * i ^ 4)) 0 ≤ (fun i => Real.arctan i - i * (105 + 55 * i ^ 2) / (105 + 90 * i ^ 2 + 9 * i ^ 4)) t
    simpa using this
  rw [intervalIntegral.integral_eq_sub_of_hasDerivAt (f := fun U => (U - sinOf t / cosOf t * Real.arctan (cosOf t / sinOf t * U)) / cosOf t ^ 2) (fun U _ => ?_) (ct.intervalIntegrable _ _)]
  --> ⊢ (1 - sinOf t / cosOf t * Real.arctan (cosOf t / sinOf t * 1)) / cosOf t ^ 2 - (0 - sinOf t / cosOf t * Real.arctan (cosOf t / sinOf t * 0)) / cosOf t ^ 2 ≤ hup t
  · simp only [mul_zero, Real.arctan_zero, sub_zero, zero_div, mul_one]
    --> ⊢ (1 - sinOf t / cosOf t * Real.arctan (cosOf t / sinOf t)) / cosOf t ^ 2 ≤ hup t
    rw [show cosOf t / sinOf t = 2 * t / (1 - t ^ 2) by simp only [cosOf, sinOf, sqr_eq]; field_simp, ← Real.two_mul_arctan (by linarith) h.2]
    --> ⊢ (1 - sinOf t / cosOf t * (2 * Real.arctan t)) / cosOf t ^ 2 ≤ hup t
    grw [← lo]; simp only [cosOf, sinOf, hup, sqr_eq]; apply le_of_eq; field_simp; /-> ⊢ 105 + t ^ 2 * 90 + t ^ 4 * 9 - (1 - t ^ 2) * (105 + t ^ 2 * 55) = t ^ 2 * 2 ^ 2 * (35 + t ^ 2 * 16) -/ ring
  --> U : ℝ;  x✝ : U ∈ Set.uIcc 0 1
  --> ⊢ HasDerivAt (fun U => (U - sinOf t / cosOf t * Real.arctan (cosOf t / sinOf t * U)) / cosOf t ^ 2) (U ^ 2 / (1 - (1 - U ^ 2) * cosOf t ^ 2)) U
  · refine (((hasDerivAt_id' U).fun_sub (((hasDerivAt_id' U).const_mul _).arctan.const_mul _)).div_const _).congr_deriv ?_
    --> ⊢ (1 - sinOf t / cosOf t * (1 / (1 + (cosOf t / sinOf t * U) ^ 2) * (cosOf t / sinOf t * 1))) / cosOf t ^ 2 = U ^ 2 / (1 - (1 - U ^ 2) * cosOf t ^ 2)
    rw [show 1 - (1 - U ^ 2) * cosOf t ^ 2 = sinOf t ^ 2 + U ^ 2 * cosOf t ^ 2 by rw [sin_sq]; ring]; field_simp; /-> ⊢ sinOf t ^ 2 + cosOf t ^ 2 * U ^ 2 - sinOf t ^ 2 = cosOf t ^ 2 * U ^ 2 -/ ring

lemma exists_vec (μ : Measure Ω) : ∃ V : (Ω → Space) →ₗ[ℝ] Lp Space 2 μ, ∀ f g, MemLp f 2 μ → MemLp g 2 μ → ⟪V f, V g⟫ = ∫ ω, ⟪f ω, g ω⟫ ∂μ := by
  let S : Submodule ℝ (Ω → Space) := ⟨⟨⟨{f | MemLp f 2 μ}, MemLp.add⟩, MemLp.zero⟩, fun c _ h => MemLp.const_smul h c⟩
  obtain ⟨V, hV⟩ := LinearMap.exists_extend (⟨⟨fun f => MemLp.toLp f.1 f.2, fun _ _ => rfl⟩, fun _ _ => rfl⟩ : S →ₗ[ℝ] Lp Space 2 μ)
  --> V : (Ω → Space) →ₗ[ℝ] ↥(Lp Space 2 μ)
  --> hV : V ∘ₗ S.subtype = { toFun := fun f => MemLp.toLp ↑f ⋯, map_add' := ⋯, map_smul' := ⋯ }
  have e (f) (hf : MemLp f 2 μ) : V f = hf.toLp f := LinearMap.congr_fun hV ⟨f, hf⟩
  exact ⟨V, fun f g hf hg => by rw [e f hf, e g hg, inner_toLp]⟩

@[irreducible] def vec (μ : Measure Ω) : (Ω → Space) →ₗ[ℝ] Lp Space 2 μ := (exists_vec μ).choose
lemma vec_inner {f g : Ω → Space} (hf : MemLp f 2 μ) (hg : MemLp g 2 μ) : ⟪vec μ f, vec μ g⟫ = ∫ ω, ⟪f ω, g ω⟫ ∂μ := by
  unfold vec; /-> ⊢ ⟪⋯.choose f, ⋯.choose g⟫ = ∫ (ω : Ω), ⟪f ω, g ω⟫ ∂μ -/ exact (exists_vec μ).choose_spec f g hf hg

def v1 (μ : Measure Ω) (f : Space → Space) (y : Ω → Space) := vec μ fun ω => f (y ω)
def v2 (μ : Measure Ω) (f : Space → Space → Space) (y z : Ω → Space) := vec μ fun ω => f (y ω) (z ω)

def likeF (x : Space) : Space := ((m52 2)⁻¹ * Real.exp (-(1 * ‖x‖ ^ 2) / 2)) • x - x

@[simp] lemma kp_one : kp 1 = 0 := by norm_num [kp, m52]

lemma hasK_like : HasK (fun x _ => likeF x) (fun A _ _ => kp A) (fun _ _ _ => 0) := by
  refine (((hasK_atom (P := 1) (Q := 0) (R := 0) zero_le_one le_rfl (by simp) 1 0).smul (m52 2)⁻¹).add (hasK_lin.smul (-1))).congr (fun x y => ?_) fun A D G hA _ _ => ⟨?_, by simp [katom]⟩
  --> x y : Space  ⊢ (m52 2)⁻¹ • atomF 1 0 0 1 0 x y + -1 • x = likeF x
  · simp [atomF, likeF, qf, mul_smul, sub_eq_add_neg]
  --> A D G : ℝ;  hA : 0 < A;  x✝¹ : 0 < D;  x✝ : G ^ 2 < A * D
  --> ⊢ (m52 2)⁻¹ * (3 * katom 1 0 0 1 0 A D G) + -1 * 3 = kp A
  · rw [kp, show 0.5 * A + 0.5 = (A + 1) / 2 by ring]; simp [katom, adet, m52]; field_simp; /-> ⊢ 2 ^ 3 * √(A + 1) + -(√2 * (A + 1) ^ 3) = 2 ^ 3 * √(A + 1) - √2 * (A + 1) ^ 3 -/ ring

def IsOne (B : E →ₗ[ℝ] E →ₗ[ℝ] ℝ) (z : E) : Prop := B z z = 1 ∧ ∃ v, B v v = 1 ∧ B z v = 0

lemma IsOne.memLp (hz : IsOne B z) (h : IsG μ Y B) {f : Space → Space} (hf : HasK (fun x _ => f x) k l) : MemLp (fun ω => f (Y z ω)) 2 μ := by
  obtain ⟨a, v, b, c⟩ := hz; /-> a : (B z) z = 1;  v : E;  b : (B v) v = 1;  c : (B z) v = 0 -/ exact (hf.2 h (v := v) (by simp [a, b, c])).1

lemma HasK.dots (hf : HasK f k l) (h : IsG μ Y B) (hu : B u u = 1) (hv : B v v = 1) (ha : B u v ^ 2 < 1) (z : E) :
    ⟪v2 μ f (Y u) (Y v), vec μ (Y z)⟫ = Kof k l (B u v) (B u z) (B v z) 0 ∧ (IsOne B z →
    ⟪v2 μ f (Y u) (Y v), v1 μ likeF (Y z)⟫ = Kof k l (B u v) (B u z) (B v z) 0.5 - Kof k l (B u v) (B u z) (B v z) 0 ∧
    ∀ g : ℝ → ℝ, Continuous g → (∀ U, 0 < U → U ≤ 1 → U ^ 2 * Kof k l (B u v) (B u z) (B v z) (1 - U ^ 2) ≤ g U) →
      ⟪v2 μ f (Y u) (Y v), v1 μ pairF (Y z)⟫ ≤ ∫ U in 0..1, g U) := by
  obtain ⟨m, e⟩ := hf.2 h (u := u) (v := v) (by rwa [hu, hv, one_mul])
  --> m : MemLp (fun ω => f (Y u ω) (Y v ω)) 2 μ
  --> e : ∀ (z : E), ∫ (ω : Ω), ⟪f (Y u ω) (Y v ω), Y z ω⟫ ∂μ = k ((B u) u) ((B v) v) ((B u) v) * (B u) z + l ((B u) u) ((B v) v) ((B u) v) * (B v) z
  have a : ⟪v2 μ f (Y u) (Y v), vec μ (Y z)⟫ = Kof k l (B u v) (B u z) (B v z) 0 := by rw [v2, vec_inner m (h.memLp z), e]; /-> ⊢ k ((B u) u) ((B v) v) ((B u) v) * (B u) z + l ((B u) u) ((B v) v) ((B u) v) * (B v) z = … -/ simp [Kof, hu, hv, mul_comm]
  refine ⟨a, fun hz => ⟨?_, fun g cg lg => ?_⟩⟩
  --> hz : IsOne B z
  --> ⊢ ⟪v2 μ f (Y u) (Y v), v1 μ likeF (Y z)⟫ = Kof k l ((B u) v) ((B u) z) ((B v) z) 0.5 - Kof k l ((B u) v) ((B u) z) ((B v) z) 0
  · rw [← a, eq_sub_iff_add_eq, ← inner_add_right, v1, ← map_add, v2, vec_inner m ((hz.memLp h hasK_like).add (h.memLp z))]
    --> ⊢ ∫ (ω : Ω), ⟪f (Y u ω) (Y v ω), ((fun ω => likeF (Y z ω)) + Y z) ω⟫ ∂μ = …
    simp only [Pi.add_apply, likeF, sub_add_cancel, real_inner_smul_right, mul_assoc]
    --> ⊢ ∫ (ω : Ω), (m52 2)⁻¹ * (Real.exp (-(1 * ‖Y z ω‖ ^ 2) / 2) * ⟪f (Y u ω) (Y v ω), Y z ω⟫) ∂μ = …
    rw [integral_const_mul, hf.tilt h hu hv hz.1 ha zero_le_one, ← mul_assoc, one_add_one_eq_two, inv_mul_cancel₀ (by simp [m52])]; /-> ⊢ 1 * Kof k l ((B u) v) ((B u) z) ((B v) z) (1 / 2) = Kof k l ((B u) v) ((B u) z) ((B v) z) 0.5 -/ norm_num
  --> hz : IsOne B z;  g : ℝ → ℝ;  cg : Continuous g
  --> lg : ∀ (U : ℝ), 0 < U → U ≤ 1 → U ^ 2 * Kof k l ((B u) v) ((B u) z) ((B v) z) (1 - U ^ 2) ≤ g U
  --> ⊢ ⟪v2 μ f (Y u) (Y v), v1 μ pairF (Y z)⟫ ≤ ∫ (U : ℝ) in 0..1, g U
  · rw [v1, v2, vec_inner m (hz.memLp h hasK_pair)]
    --> ⊢ ∫ (ω : Ω), ⟪f (Y u ω) (Y v ω), pairF (Y z ω)⟫ ∂μ ≤ ∫ (U : ℝ) in 0..1, g U
    exact hf.pair_le h hu hv hz.1 ha (hz.memLp h hasK_pair) cg.continuousOn lg

lemma IsOne.lin_dots (hu : IsOne B u) (h : IsG μ Y B) (z : E) : ⟪vec μ (Y u), vec μ (Y z)⟫ = 3 * B u z ∧
    ⟪v1 μ likeF (Y u), vec μ (Y z)⟫ = 0 ∧ ⟪v1 μ pairF (Y u), vec μ (Y z)⟫ = B u z := by
  obtain ⟨a, v, b, c⟩ := hu
  --> a : (B u) u = 1;  v : E;  b : (B v) v = 1;  c : (B u) v = 0
  exact ⟨by rw [vec_inner (h.memLp u) (h.memLp z), h.inner], (hasK_like.dots h a b (by simp [c]) z).1.trans (by simp [Kof]), (hasK_pair.dots h a b (by simp [c]) z).1.trans (by simp [Kof])⟩

lemma IsOne.dots (hu : IsOne B u) (h : IsG μ Y B) (hz : IsOne B z) : ⟪v1 μ likeF (Y u), v1 μ likeF (Y z)⟫ = B u z * ppr (B u z) ∧
    ⟪v1 μ pairF (Y u), v1 μ likeF (Y z)⟫ = B u z * (B u z ^ 2 * (2 - B u z ^ 2)⁻¹) ∧ (B u z = 1 → ⟪v1 μ pairF (Y u), v1 μ pairF (Y z)⟫ ≤ 1) ∧
    ∀ t, Ang t → cosOf t = B u z → ⟪v1 μ pairF (Y u), v1 μ pairF (Y z)⟫ ≤ B u z * hup t := by
  obtain ⟨a, v, b, c⟩ := hu
  --> a : (B u) u = 1;  v : E;  b : (B v) v = 1;  c : (B u) v = 0
  obtain ⟨e, le⟩ := (hasK_pair.dots h a b (by simp [c]) z).2 hz
  --> e : ⟪v2 μ (fun x x_1 => pairF x) (Y u) (Y v), v1 μ likeF (Y z)⟫ = Kof (fun A x x_1 => A⁻¹) (fun x x_1 x_2 => 0) ((B u) v) ((B u) z) ((B v) z) 0.5 - Kof (fun A x x_1 => A⁻¹) (fun x x_1 x_2 => 0) ((B u) v) ((B u) z) ((B v) z) 0
  --> le : ∀ (g : ℝ → ℝ), Continuous g → (∀ (U : ℝ), 0 < U → U ≤ 1 → U ^ 2 * Kof (fun A x x_1 => A⁻¹) (fun x x_1 x_2 => 0) ((B u) v) ((B u) z) ((B v) z) (1 - U ^ 2) ≤ g U) → ⟪v2 μ (fun x x_1 => pairF x) (Y u) (Y v), v1 μ pairF (Y z)⟫ ≤ ∫ (U : ℝ) in 0..1, g U
  refine ⟨((hasK_like.dots h a b (by simp [c]) z).2 hz).1.trans (by simp [Kof, ppr]), e.trans ?_, fun e => ?_, fun t ht e => ?_⟩
  --> ⊢ Kof (fun A x x_1 => A⁻¹) (fun x x_1 x_2 => 0) ((B u) v) ((B u) z) ((B v) z) 0.5 - Kof (fun A x x_1 => A⁻¹) (fun x x_1 x_2 => 0) ((B u) v) ((B u) z) ((B v) z) 0 = …
  · have : 0 < 2 - B u z ^ 2 := by have := h.cs u z; rw [a, hz.1] at this; /-> this : (B u) z ^ 2 ≤ 1 * 1 -/ linarith
    simp only [Kof, show 1 - 0.5 * B u z ^ 2 = (2 - B u z ^ 2) / 2 by ring]; simp; field_simp; /-> ⊢ (B u) z * (2 - (2 - (B u) z ^ 2)) = (B u) z ^ 3 -/ ring
  --> e : (B u) z = 1  ⊢ ⟪v1 μ pairF (Y u), v1 μ pairF (Y z)⟫ ≤ 1
  · exact (le (fun _ => 1) continuous_const fun U h _ => by simp [Kof, e, h.ne']).trans (by simp)
  --> t : ℝ;  ht : Ang t;  e : cosOf t = (B u) z
  · refine (le _ (ht.hint.1.const_mul (B u z)) fun U _ _ => le_of_eq (by simp only [Kof, e]; ring)).trans ?_
    --> ⊢ ∫ (U : ℝ) in 0..1, (B u) z * (U ^ 2 / (1 - (1 - U ^ 2) * cosOf t ^ 2)) ≤ (B u) z * hup t
    rw [intervalIntegral.integral_const_mul]; /-> ⊢ (B u) z * ∫ (x : ℝ) in 0..1, x ^ 2 / (1 - (1 - x ^ 2) * cosOf t ^ 2) ≤ (B u) z * hup t -/ exact mul_le_mul_of_nonneg_left ht.hint.2 (e ▸ ht.cos.1)

def triF (x y : Space) : Space := fcoef (‖x‖ ^ 2) (‖y‖ ^ 2) ⟪x, y⟫ • x + fcoef (‖y‖ ^ 2) (‖x‖ ^ 2) ⟪y, x⟫ • y
def restF (p q t : ℝ) (x y : Space) : Space :=
  triF (p • x) (q • y) - ((kzero p q t / 3) • x + amp p q t • likeF x) - ((kzero q p t / 3) • y + amp q p t • likeF y)

lemma rest_eq (p q t : ℝ) (y z : Ω → Space) : v2 μ (restF p q t) y z = v2 μ (fun x y => triF (p • x) (q • y)) y z -
    ((kzero p q t / 3) • vec μ y + amp p q t • v1 μ likeF y) - ((kzero q p t / 3) • vec μ z + amp q p t • v1 μ likeF z) := by
  simp only [v1, v2, ← map_smul, ← map_add, ← map_sub]; /-> ⊢ ((vec μ) fun ω => restF p q t (y ω) (z ω)) = (vec μ) ((fun ω => triF (p • y ω) (q • z ω)) - ((kzero p q t / 3) • y + amp p q t • fun ω => likeF (y ω)) - ((kzero q p t / 3) • z + amp q p t • fun ω => likeF (z ω))) -/ rfl

lemma rest_symm (p q t : ℝ) (y z : Ω → Space) : v2 μ (restF p q t) y z = v2 μ (restF q p t) z y := by
  simp only [v2, restF, triF]; congr 1; ext1; /-> x✝ : Ω  ⊢ (long) -/ abel

lemma Checks.hasK_tri (C : Checks) (hp : 0 < p) (hq : 0 < q) :
    HasK (fun x y => triF (p • x) (q • y)) (fun A D G => kF p q A D G √(A * D - G ^ 2)) (fun A D G => kF q p D A G √(A * D - G ^ 2)) := by
  have b : HasK triF (fun A D G => kraw A D G √(A * D - G ^ 2)) (fun A D G => kraw D A G √(A * D - G ^ 2)) := by
    refine (((hasK_form one_pos one_pos one_pos).smul (Numerics.fb 0)).add ((((hasK_form C.fq0 C.fq1 C.fq1).add (hasK_form C.fq1 C.fq0 C.fq1)).add
      (hasK_form C.fq1 C.fq1 C.fq0)).smul (Numerics.fb 1))).congr (fun x y => ?_) fun A D G _ _ _ => ⟨rfl, by unfold kraw; /-> A D G : ℝ;  x✝² : 0 < A;  x✝¹ : 0 < D;  x✝ : G ^ 2 < A * D  ⊢ (long) -/ ring⟩
    --> x y : Space
    --> ⊢ Numerics.fb 0 • formF 1 1 1 x y + Numerics.fb 1 • (formF (Numerics.fq 0) (Numerics.fq 1) (Numerics.fq 1) x y + formF (Numerics.fq 1) (Numerics.fq 0) (Numerics.fq 1) x y + formF (Numerics.fq 1) (Numerics.fq 1) (Numerics.fq 0) x y) = triF x y
    simp only [formF, triF, fcoef, qinv, qf, real_inner_comm x y, add_comm (_ * ‖y‖ ^ 2) (_ * ‖x‖ ^ 2)]; module
  refine ⟨b.1.comp (f := fun x : Space × Space => (p • x.1, q • x.2)) (by fun_prop), fun {Ω E _ _ _ μ Y B} h u v hd => ?_⟩
  --> Ω E : Type;  x✝² : MeasurableSpace Ω;  x✝¹ : AddCommGroup E;  x✝ : Module ℝ E;  μ : Measure Ω
  --> Y : E →ₗ[ℝ] Ω → Space;  B : E →ₗ[ℝ] E →ₗ[ℝ] ℝ;  h : IsG μ Y B;  u v : E
  --> hd : (B u) v ^ 2 < (B u) u * (B v) v
  --> ⊢ MemLp (fun ω => (fun x y => triF (p • x) (q • y)) (Y u ω) (Y v ω)) 2 μ ∧ ∀ (z : E), ∫ (ω : Ω), ⟪(fun x y => triF (p • x) (q • y)) (Y u ω) (Y v ω), Y z ω⟫ ∂μ = … ((B u) u) ((B v) v) ((B u) v) * (B u) z + (fun A D G => kF q p D A G √(A * D - G ^ 2)) ((B u) u) ((B v) v) ((B u) v) * (B v) z
  have e (a b : ℝ) (u v) : B (a • u) (b • v) = a * b * B u v := by simp; /-> ⊢ b * (a * (B u) v) = a * b * (B u) v -/ ring
  have := b.2 h (u := p • u) (v := q • v) (by simp only [e]; /-> ⊢ (p * q * (B u) v) ^ 2 < p * p * (B u) u * (q * q * (B v) v) -/ linarith [mul_lt_mul_of_pos_left hd (show 0 < (p * q) ^ 2 by positivity)])
  --> this : MemLp (fun ω => triF (Y (p • u) ω) (Y (q • v) ω)) 2 μ ∧ ∀ (z : E), ∫ (ω : Ω), ⟪triF (Y (p • u) ω) (Y (q • v) ω), Y z ω⟫ ∂μ = (fun A D G => kraw A D G √(A * D - G ^ 2)) ((B (p • u)) (p • u)) ((B (q • v)) (q • v)) ((B (p • u)) (q • v)) * (B (p • u)) z + (fun A D G => kraw D A G √(A * D - G ^ 2)) ((B (p • u)) (p • u)) ((B (q • v)) (q • v)) ((B (p • u)) (q • v)) * (B (q • v)) z
  simp only [e, map_smul Y, Pi.smul_apply] at this
  --> this : MemLp (fun ω => triF (p • Y u ω) (q • Y v ω)) 2 μ ∧ ∀ (z : E), ∫ (ω : Ω), ⟪triF (p • Y u ω) (q • Y v ω), Y z ω⟫ ∂μ = kraw (p * p * (B u) u) (q * q * (B v) v) (p * q * (B u) v) √(p * p * (B u) u * (q * q * (B v) v) - (p * q * (B u) v) ^ 2) * (B (p • u)) z + kraw (q * q * (B v) v) (p * p * (B u) u) (p * q * (B u) v) √(p * p * (B u) u * (q * q * (B v) v) - (p * q * (B u) v) ^ 2) * (B (q • v)) z
  refine ⟨this.1, fun z => (this.2 z).trans ?_⟩
  --> z : E
  --> ⊢ kraw (p * p * (B u) u) (q * q * (B v) v) (p * q * (B u) v) √(p * p * (B u) u * (q * q * (B v) v) - (p * q * (B u) v) ^ 2) * (B (p • u)) z + kraw (q * q * (B v) v) (p * p * (B u) u) (p * q * (B u) v) √(p * p * (B u) u * (q * q * (B v) v) - (p * q * (B u) v) ^ 2) * (B (q • v)) z = …
  rw [show p * p * B u u * (q * q * B v v) - (p * q * B u v) ^ 2 = (p * q) ^ 2 * (B u u * B v v - B u v ^ 2) by ring, Real.sqrt_mul (by positivity), Real.sqrt_sq (by positivity)]
  --> ⊢ kraw (p * p * (B u) u) (q * q * (B v) v) (p * q * (B u) v) (p * q * √((B u) u * (B v) v - (B u) v ^ 2)) * (B (p • u)) z + kraw (q * q * (B v) v) (p * p * (B u) u) (p * q * (B u) v) (p * q * √((B u) u * (B v) v - (B u) v ^ 2)) * (B (q • v)) z = …
  simp only [kF, sqr, map_smul, LinearMap.smul_apply, smul_eq_mul]; /-> ⊢ … * (p * (B u) z) + … * (q * (B v) z) = p * kraw (p * p * (B u) u) (q * q * (B v) v) (p * q * (B u) v) (p * q * √((B u) u * (B v) v - (B u) v ^ 2)) * (B u) z + q * kraw (q * q * (B v) v) (p * p * (B u) u) (q * p * (B u) v) (q * p * √((B u) u * (B v) v - (B u) v ^ 2)) * (B v) z -/ ring

lemma Checks.hasK_rest (C : Checks) (s : Shape p q t) :
    HasK (restF p q t) (fun A D G => kd p q t A D G √(A * D - G ^ 2)) (fun A D G => kd q p t D A G √(A * D - G ^ 2)) := by
  have b (p q) := (hasK_lin.smul (-kzero p q t / 3)).add (hasK_like.smul (-amp p q t))
  --> b : ∀ (p q : ℝ), HasK (fun x y => (-kzero p q t / 3) • x + -amp p q t • likeF x) (fun A D G => -kzero p q t / 3 * 3 + -amp p q t * kp A) fun A D G => -kzero p q t / 3 * 0 + -amp p q t * 0
  exact (((C.hasK_tri s.p0 s.q0).add (b p q)).add (b q p).swap).congr (fun x y => by unfold restF; module) fun A D G _ _ _ => by unfold kd kreg; constructor <;> ring

lemma Ang.root (h : Ang t) : √(1 - cosOf t ^ 2) = sinOf t := by rw [← sin_sq, Real.sqrt_sq h.sin.le]
lemma kd_zero (p q t : ℝ) : kd p q t 1 1 (cosOf t) (sinOf t) = 0 := by simp [kd, kreg, kzero]

/-- Two unit vectors that span a triangle of the given shape. -/
structure Span (B : E →ₗ[ℝ] E →ₗ[ℝ] ℝ) (u v : E) (p q t : ℝ) : Prop where
  s : Shape p q t
  hu : IsOne B u
  hv : IsOne B v
  cos : B u v = cosOf t

lemma Span.symm (T : Span B u v p q t) (h : IsG μ Y B) : Span B v u q p t := ⟨T.s.symm, T.hv, T.hu, (h.symm _ _).trans T.cos⟩

lemma Span.lin (T : Span B u v p q t) (C : Checks) (h : IsG μ Y B) (z : E) : ⟪v2 μ (restF p q t) (Y u) (Y v), vec μ (Y z)⟫ = 0 := by
  rw [((C.hasK_rest T.s).dots h T.hu.1 T.hv.1 (T.cos ▸ T.s.ang.cos.sq) z).1]; /-> ⊢ Kof (fun A D G => kd p q t A D G √(A * D - G ^ 2)) (fun A D G => kd q p t D A G √(A * D - G ^ 2)) ((B u) v) ((B u) z) ((B v) z) 0 = 0 -/ simp [Kof, T.cos, T.s.ang.root, kd_zero]

lemma Span.dots (T : Span B u v p q t) (C : Checks) (h : IsG μ Y B) (hz : IsOne B z) {r : ℝ} (ec : B u z = r * c) (ed : B v z = r * d)
    (e : c ^ 2 + d ^ 2 - 2 * cosOf t * c * d = 1 - cosOf t ^ 2) :
    ⟪v2 μ (restF p q t) (Y u) (Y v), v1 μ likeF (Y z)⟫ = r * Kwith p q t c d (0.5 * r ^ 2) (sinOf t * √(1 - 0.5 * r ^ 2)) ∧
    ∀ g : ℝ → ℝ, Continuous g → (∀ U, 0 < U → U ≤ 1 → U ^ 2 * (r * Kwith p q t c d ((1 - U ^ 2) * r ^ 2) (sinOf t * √(1 - (1 - U ^ 2) * r ^ 2))) ≤ g U) →
      ⟪v2 μ (restF p q t) (Y u) (Y v), v1 μ pairF (Y z)⟫ ≤ ∫ U in 0..1, g U := by
  obtain ⟨a, b⟩ := (C.hasK_rest T.s).dots h T.hu.1 T.hv.1 (T.cos ▸ T.s.ang.cos.sq) z
  --> a : ⟪v2 μ (restF p q t) (Y u) (Y v), (vec μ) (Y z)⟫ = Kof (fun A D G => kd p q t A D G √(A * D - G ^ 2)) (fun A D G => kd q p t D A G √(A * D - G ^ 2)) ((B u) v) ((B u) z) ((B v) z) 0
  rw [← a, T.lin C h, sub_zero] at b
  have key (s) : Kof (fun A D G => kd p q t A D G √(A * D - G ^ 2)) (fun A D G => kd q p t D A G √(A * D - G ^ 2)) (B u v) (B u z) (B v z) s =
      r * Kwith p q t c d (s * r ^ 2) (sinOf t * √(1 - s * r ^ 2)) := by
    simp only [Kof, Kwith, ec, ed, T.cos, sqr_eq]
    rw [show (1 - s * (r * c) ^ 2) * (1 - s * (r * d) ^ 2) - (cosOf t - s * (r * c * (r * d))) ^ 2 = (1 - cosOf t ^ 2) * (1 - s * r ^ 2) by linear_combination -(s * r ^ 2) * e,
      Real.sqrt_mul (sub_pos.2 T.s.ang.cos.sq).le, T.s.ang.root]; ring_nf
  simpa only [key] using b hz

lemma Span.like_own (T : Span B u v p q t) (C : Checks) (h : IsG μ Y B) : ⟪v2 μ (restF p q t) (Y u) (Y v), v1 μ likeF (Y u)⟫ = Kedge p q t := by
  rw [(T.dots C h T.hu (r := 1) (c := 1) (d := cosOf t) (by simp [T.hu.1]) (by simp [(T.symm h).cos]) (by ring)).1, Kedge]
  --> ⊢ 1 * Kwith p q t 1 (cosOf t) (0.5 * 1 ^ 2) (sinOf t * √(1 - 0.5 * 1 ^ 2)) = Kwith p q t 1 (cosOf t) 0.5 (sinOf t * √0.5)
  simp only [one_mul, one_pow, mul_one, show (1 : ℝ) - 0.5 = 0.5 by norm_num]

lemma Checks.profiles (C : Checks) (h : Ang t) : hup t ≤ poly 42 0 t ∧ cosOf t * (ppr (cosOf t) + 0.015625) ≤ poly 43 0 t ∧
    cosOf t ^ 2 * (2 - cosOf t ^ 2)⁻¹ ≤ poly 44 0 t ∧ 0 ≤ cosOf t * ppr (cosOf t) := by
  refine ⟨sub_nonneg.1 (C.c19 in0 h.in01 in0 in0), sub_nonneg.1 (C.c20 in0 h.in01 in0 in0), by simpa [check21] using C.c21 in0 h.in01 in0 in0, mul_nonneg h.cos.1 ?_⟩
  --> ⊢ 0 ≤ ppr (cosOf t)
  have a : 0 < 0.5 * (1 - 0.5 * cosOf t ^ 2) + 0.5 := by linarith [h.cos.sq]
  have b : 0.5 * (1 - 0.5 * cosOf t ^ 2) + 0.5 ≤ 1 := by linarith [sq_nonneg (cosOf t)]
  have : 1 ≤ m52 (0.5 * (1 - 0.5 * cosOf t ^ 2) + 0.5) := by rw [m52_eq a, one_le_div a]; /-> ⊢ 0.5 * (1 - 0.5 * cosOf t ^ 2) + 0.5 ≤ m32 (0.5 * (1 - 0.5 * cosOf t ^ 2) + 0.5) -/ exact b.trans (one_le_pow₀ ((one_le_inv₀ (by positivity)).2 (Real.sqrt_le_one.2 b)))
  simp only [ppr, kp, sqr_eq]; /-> ⊢ 0 ≤ 3 * m52 (0.5 * (1 - 0.5 * cosOf t ^ 2) + 0.5) - 3 -/ linarith

lemma Checks.signs (C : Checks) (s : Shape p q t) : 0 ≤ amp p q t ∧ 0 ≤ poly 1 (p - q) t ∧ 0 ≤ poly 7 (p - q) t := by
  obtain ⟨y, hy, e⟩ := s.side
  --> y : ℝ;  hy : In01 y;  e : sideOf y t = p
  have a := C.c0 hy s.ang.in01 in0 in0; have b := C.c1 hy s.ang.in01 in0 in0; have c := C.c2 hy s.ang.in01 in0 in0
  --> a : (fun a b c d => 0 ≤ check0 a b c d) y t 0 0;  b : (fun a b c d => 0 ≤ check1 a b c d) y t 0 0
  --> c : (fun a b c d => 0 ≤ check2 a b c d) y t 0 0
  simp only [check0, check1, check2, e, s.sum] at a b c
  --> a : 0 ≤ poly 0 (p - q) t;  b : 0 ≤ poly 1 (p - q) t;  c : 0 ≤ poly 7 (p - q) t
  exact ⟨mul_nonneg s.p0.le a, b, c⟩

lemma In01.sq (h : In01 c) : In01 (c ^ 2) := ⟨sq_nonneg _, pow_le_one₀ h.1 h.2⟩

lemma Span.like_out (T : Span B u v p q t) (C : Checks) (h : IsG μ Y B) (hz : IsOne B z) (K : Cone3 (cosOf t) (B u z) (B v z)) :
    ⟪v2 μ (restF p q t) (Y u) (Y v), v1 μ likeF (Y z)⟫ ≤ poly 1 (p - q) t * poly 43 0 (tauOf (B u z)) + poly 1 (q - p) t * poly 43 0 (tauOf (B v z)) := by
  obtain ⟨x, r, c, d, hx, hr, e1, e2, -, -, ec, ed, e⟩ := K.param T.s.ang
  --> x r c d : ℝ;  hx : In01 x;  hr : In01 r;  e1 : corr t x (1 - x) = c;  e2 : corr t (1 - x) x = d
  --> ec : (B u) z = r * c;  ed : (B v) z = r * d
  --> e : c ^ 2 + d ^ 2 - 2 * cosOf t * c * d = 1 - cosOf t ^ 2
  obtain ⟨y, hy, ey⟩ := T.s.side
  --> y : ℝ;  hy : In01 y;  ey : sideOf y t = p
  have := C.c6 hy T.s.ang.in01 hx hr.sq
  --> this : (fun a b c d => 0 ≤ check6 a b c d ∨ 0 ≤ check6_1 a b c d) y t x (r ^ 2)
  simp only [check6, check6_1, outside, ey, T.s.sum, e1, e2, sub_nonneg] at this
  --> this : Kwith p q t c d (0.5 * r ^ 2) (sinOf t * √(1 - 0.5 * r ^ 2)) ≤ poly 1 (p - q) t * (c * (kp (1 - 0.5 * r ^ 2 * sqr c) + 15625e-6)) + poly 1 (q - p) t * (d * (kp (1 - 0.5 * r ^ 2 * sqr d) + 15625e-6)) ∨ 95367431640625e-20 ≤ r ^ 2 * (c * d) - cosOf t
  have l := K.l3; rw [ec, ed] at l
  --> l : r * c * (r * d) ≤ cosOf t
  have a := (C.signs T.s).2.1; have b := (C.signs T.s.symm).2.1; have r0 := hr.1
  --> a : 0 ≤ poly 1 (p - q) t;  b : 0 ≤ poly 1 (q - p) t;  r0 : 0 ≤ r
  grw [(T.dots C h hz ec ed e).1, this.resolve_right (by intro; linarith), ← (C.profiles K.hc.tau.1).2.1, ← (C.profiles K.hd.tau.1).2.1]
  --> ⊢ r * (poly 1 (p - q) t * (c * (kp (1 - 0.5 * r ^ 2 * sqr c) + 15625e-6)) + poly 1 (q - p) t * (d * (kp (1 - 0.5 * r ^ 2 * sqr d) + 15625e-6))) ≤ poly 1 (p - q) t * (cosOf (tauOf ((B u) z)) * (ppr (cosOf (tauOf ((B u) z))) + 15625e-6)) + poly 1 (q - p) t * (cosOf (tauOf ((B v) z)) * (ppr (cosOf (tauOf ((B v) z))) + 15625e-6))
  rw [K.hc.tau.2, K.hd.tau.2, ec, ed]; simp only [ppr, sqr_eq, mul_pow, mul_assoc]; apply le_of_eq; /-> ⊢ r * (poly 1 (p - q) t * (c * (kp (1 - 0.5 * (r ^ 2 * c ^ 2)) + 15625e-6)) + poly 1 (q - p) t * (d * (kp (1 - 0.5 * (r ^ 2 * d ^ 2)) + 15625e-6))) = poly 1 (p - q) t * (r * (c * (kp (1 - 0.5 * (r ^ 2 * c ^ 2)) + 15625e-6))) + poly 1 (q - p) t * (r * (d * (kp (1 - 0.5 * (r ^ 2 * d ^ 2)) + 15625e-6))) -/ ring_nf

lemma Checks.kraw_le (C : Checks) {A D G : ℝ} (hA : 0 < A) (hD : 0 < D) (hG : G ^ 2 ≤ A * D) : (A + D - G) * kraw A D G √(A * D - G ^ 2) ≤ Numerics.kmax := by
  obtain ⟨a, a0, rfl⟩ : ∃ r, 0 < r ∧ A = r ^ 2 := ⟨√A, by positivity, (Real.sq_sqrt hA.le).symm⟩
  --> ⊢ (a ^ 2 + D - G) * kraw (a ^ 2) D G √(a ^ 2 * D - G ^ 2) ≤ Numerics.kmax
  obtain ⟨b, b0, rfl⟩ : ∃ r, 0 < r ∧ D = r ^ 2 := ⟨√D, by positivity, (Real.sq_sqrt hD.le).symm⟩
  --> ⊢ (a ^ 2 + b ^ 2 - G) * kraw (a ^ 2) (b ^ 2) G √(a ^ 2 * b ^ 2 - G ^ 2) ≤ Numerics.kmax
  obtain ⟨t, rfl⟩ : ∃ t, G = a * b * (2 * t - 1) := ⟨(G / (a * b) + 1) / 2, by field_simp; /-> ⊢ G = G + a * b - a * b -/ ring⟩
  --> ⊢ (a ^ 2 + b ^ 2 - a * b * (2 * t - 1)) * kraw (a ^ 2) (b ^ 2) (a * b * (2 * t - 1)) √(a ^ 2 * b ^ 2 - (a * b * (2 * t - 1)) ^ 2) ≤ Numerics.kmax
  have : (2 * t - 1) ^ 2 ≤ 1 := le_of_mul_le_mul_left (a := (a * b) ^ 2) (by linarith) (by positivity)
  have := sub_nonneg.1 (C.c3 (a := a / (a + b)) (b := t) ⟨by positivity, by field_simp; linarith⟩ ⟨by nlinarith, by nlinarith⟩ in0 in0)
  --> this : (sqr (a / (a + b)) + sqr (1 - a / (a + b)) - a / (a + b) * (1 - a / (a + b)) * (2 * t - 1)) * kraw (sqr (a / (a + b))) (sqr (1 - a / (a + b))) (a / (a + b) * (1 - a / (a + b)) * (2 * t - 1)) (a / (a + b) * (1 - a / (a + b)) * √(1 - sqr (2 * t - 1))) ≤ Numerics.kmax
  have hom (A D G s m : ℝ) : kraw (m * A) (m * D) (m * G) (m * s) = m * m⁻¹ ^ 2 * kraw A D G s := by
    have this (u v w) : kform u v w (m * A) (m * D) (m * G) (m * s) = m * m⁻¹ ^ 2 * kform u v w A D G s := by
      simp only [kform, sqr_eq, mul_left_comm _ m, ← mul_add, ← mul_sub, mul_inv]; generalize (_ + _ : ℝ)⁻¹ = w; /-> ⊢ m * (u * ((u + w✝) * A + (v + w✝) * D - 2 * w✝ * G + 2 * (√(u * (v + w✝) + v * w✝) * s) + 2 * (√(u * (v + w✝) + v * w✝) * s)) + 2 * (u * (v + w✝) + v * w✝) * (D - G)) * (m⁻¹ * w) ^ 2 = m * m⁻¹ ^ 2 * ((u * ((u + w✝) * A + (v + w✝) * D - 2 * w✝ * G + 2 * (√(u * (v + w✝) + v * w✝) * s) + 2 * (√(u * (v + w✝) + v * w✝) * s)) + 2 * (u * (v + w✝) + v * w✝) * (D - G)) * w ^ 2) -/ ring
    simp only [kraw, this]; ring
  rw [show a ^ 2 * b ^ 2 - (a * b * (2 * t - 1)) ^ 2 = (a * b) ^ 2 * (1 - (2 * t - 1) ^ 2) by ring, Real.sqrt_mul (by positivity), Real.sqrt_sq (by positivity)]
  --> ⊢ … * kraw (a ^ 2) (b ^ 2) (a * b * (2 * t - 1)) (a * b * √(1 - (2 * t - 1) ^ 2)) ≤ Numerics.kmax
  have e := hom (a ^ 2) (b ^ 2) (a * b * (2 * t - 1)) (a * b * √(1 - (2 * t - 1) ^ 2)) ((a + b) ^ 2)⁻¹
  --> e : kraw (((a + b) ^ 2)⁻¹ * a ^ 2) (((a + b) ^ 2)⁻¹ * b ^ 2) (((a + b) ^ 2)⁻¹ * (a * b * (2 * t - 1))) (((a + b) ^ 2)⁻¹ * (a * b * √(1 - (2 * t - 1) ^ 2))) = ((a + b) ^ 2)⁻¹ * ((a + b) ^ 2)⁻¹⁻¹ ^ 2 * kraw (a ^ 2) (b ^ 2) (a * b * (2 * t - 1)) (a * b * √(1 - (2 * t - 1) ^ 2))
  have e1 (x) : sqr (x / (a + b)) = ((a + b) ^ 2)⁻¹ * x ^ 2 := by rw [sqr]; /-> ⊢ x / (a + b) * (x / (a + b)) = ((a + b) ^ 2)⁻¹ * x ^ 2 -/ field_simp
  have e2 (x) : a / (a + b) * (b / (a + b)) * x = ((a + b) ^ 2)⁻¹ * (a * b * x) := by field_simp
  rw [show 1 - a / (a + b) = b / (a + b) by field_simp; ring, e1, e1, e2, e2, sqr_eq, e] at this
  --> this : (((a + b) ^ 2)⁻¹ * a ^ 2 + ((a + b) ^ 2)⁻¹ * b ^ 2 - ((a + b) ^ 2)⁻¹ * (a * b * (2 * t - 1))) * (((a + b) ^ 2)⁻¹ * ((a + b) ^ 2)⁻¹⁻¹ ^ 2 * kraw (a ^ 2) (b ^ 2) (a * b * (2 * t - 1)) (a * b * √(1 - (2 * t - 1) ^ 2))) ≤ Numerics.kmax
  refine le_of_eq_of_le ?_ this; generalize kraw _ _ _ _ = w; /-> w : ℝ  ⊢ … * w = (((a + b) ^ 2)⁻¹ * a ^ 2 + ((a + b) ^ 2)⁻¹ * b ^ 2 - ((a + b) ^ 2)⁻¹ * (a * b * (2 * t - 1))) * (((a + b) ^ 2)⁻¹ * ((a + b) ^ 2)⁻¹⁻¹ ^ 2 * w) -/ field_simp

lemma Checks.crude (C : Checks) (T : Shape p q t) {z s : ℝ} (c0 : 0 ≤ c) (d0 : 0 ≤ d) (hA : 0 < 1 - z * c ^ 2) (hD : 0 < 1 - z * d ^ 2) (s0 : 0 ≤ s) (es : 1 - s ^ 2 = z)
    (e : c ^ 2 + d ^ 2 - 2 * cosOf t * c * d = 1 - cosOf t ^ 2) {S : ℝ} (eS : p ^ 2 * (1 - z * c ^ 2) + q ^ 2 * (1 - z * d ^ 2) - p * q * (cosOf t - z * (c * d)) = S) :
    0.75 * (p ^ 2 * (1 - z * c ^ 2)) ≤ S ∧ 0.75 * (q ^ 2 * (1 - z * d ^ 2)) ≤ S ∧ S * (Kwith p q t c d z (sinOf t * s) + Kreg p q t c d z) ≤ Numerics.kmax * (p * c + q * d) := by
  have := T.p0; have := T.q0; have := T.ang.sin
  --> this✝¹ : 0 < p;  this✝ : 0 < q;  this : 0 < sinOf t
  have det : p ^ 2 * (1 - z * c ^ 2) * (q ^ 2 * (1 - z * d ^ 2)) - (p * q * (cosOf t - z * (c * d))) ^ 2 = (p * q * (sinOf t * s)) ^ 2 := by
    simp only [mul_pow, sin_sq]; /-> ⊢ … - p ^ 2 * q ^ 2 * (cosOf t - z * (c * d)) ^ 2 = p ^ 2 * q ^ 2 * ((1 - cosOf t ^ 2) * s ^ 2) -/ linear_combination (p * q) ^ 2 * ((1 - cosOf t ^ 2) * es - z * e)
  have A0 : 0 < p ^ 2 * (1 - z * c ^ 2) := by positivity
  have D0 : 0 < q ^ 2 * (1 - z * d ^ 2) := by positivity
  simp only [Kwith, Kreg, kd, kF, sqr_eq, mul_comm q p]
  generalize p ^ 2 * (1 - z * c ^ 2) = A at *; generalize q ^ 2 * (1 - z * d ^ 2) = D at *; generalize p * q * (cosOf t - z * (c * d)) = G at *
  --> A : ℝ;  A0 : 0 < A;  D : ℝ;  D0 : 0 < D;  G : ℝ;  eS : A + D - G = S
  --> det : A * D - G ^ 2 = (p * q * (sinOf t * s)) ^ 2
  --> ⊢ 0.75 * A ≤ S ∧ 0.75 * D ≤ S ∧ S * (c * (p * kraw A D G (p * q * (sinOf t * s)) - kreg p q t (1 - z * c ^ 2)) + d * (q * kraw D A G (p * q * (sinOf t * s)) - kreg q p t (1 - z * d ^ 2)) + (c * kreg p q t (1 - z * c ^ 2) + d * kreg q p t (1 - z * d ^ 2))) ≤ Numerics.kmax * (p * c + q * d)
  have hG : G ^ 2 ≤ A * D := sub_nonneg.1 (det ▸ sq_nonneg _)
  have a := C.kraw_le A0 D0 hG; have b := C.kraw_le D0 A0 (G := G) (by linarith)
  --> a : (A + D - G) * kraw A D G √(A * D - G ^ 2) ≤ Numerics.kmax
  --> b : (D + A - G) * kraw D A G √(D * A - G ^ 2) ≤ Numerics.kmax
  rw [mul_comm D A, add_comm D A] at b; rw [det, Real.sqrt_sq (by positivity), eS] at a b
  --> a : S * kraw A D G (p * q * (sinOf t * s)) ≤ Numerics.kmax
  --> b : S * kraw D A G (p * q * (sinOf t * s)) ≤ Numerics.kmax
  refine ⟨?_, ?_, by linear_combination p * c * a + q * d * b⟩
  --> ⊢ 0.75 * A ≤ S
  · linarith [le_of_sq_le_sq (a := G) (b := A / 4 + D) (by linarith [sq_nonneg (A / 4 - D)]) (by positivity)]
  --> ⊢ 0.75 * D ≤ S
  · linarith [le_of_sq_le_sq (a := G) (b := D / 4 + A) (by linarith [sq_nonneg (D / 4 - A)]) (by positivity)]

lemma polyc_int (n f : ℕ) (x t : ℝ) : Continuous (fun U => polyc n f x t U) ∧ ∫ U in 0..1, polyc n f x t U = polyi n f x t := by
  have e (n) (x : ℝ) : pw n x = x ^ n := by
    induction n with
    --> ⊢ pw 0 x = x ^ 0
    | zero => rw [pw]; /-> ⊢ (if 0 = 0 then 1 else if 0 = 1 then x else x * pw (0 - 1) x) = x ^ 0 -/ simp
    --> ih : pw n x = x ^ n  ⊢ pw (n + 1) x = x ^ (n + 1)
    | succ n ih => rw [pw]; /-> ⊢ (if n + 1 = 0 then 1 else if n + 1 = 1 then x else x * pw (n + 1 - 1) x) = x ^ (n + 1) -/ rcases n with _ | n <;> simp [ih, pow_succ']
  induction n with
  --> ⊢ (Continuous fun U => polyc 0 f x t U) ∧ ∫ (U : ℝ) in 0..1, polyc 0 f x t U = polyi 0 f x t
  | zero => unfold polyc polyi; /-> ⊢ (Continuous fun U => if 0 = 0 then 0 else polyc (0 - 1) f x t U + poly (f + (0 - 1)) x t * pw (0 - 1) (2 * U - 1)) ∧ (∫ (U : ℝ) in 0..1, if 0 = 0 then 0 else polyc (0 - 1) f x t U + poly (f + (0 - 1)) x t * pw (0 - 1) (2 * U - 1)) = if 0 = 0 then 0 else polyi (0 - 1) f x t + poly (f + (0 - 1)) x t * ((1 - pw 0 (0 - 1)) * (↑(2 * 0))⁻¹) -/ simp [continuous_const]
  | succ n ih =>
    --> ih : (Continuous fun U => polyc n f x t U) ∧ ∫ (U : ℝ) in 0..1, polyc n f x t U = polyi n f x t
    --> ⊢ (Continuous fun U => polyc (n + 1) f x t U) ∧ ∫ (U : ℝ) in 0..1, polyc (n + 1) f x t U = polyi (n + 1) f x t
    obtain ⟨a, b⟩ := ih
    --> a : Continuous fun U => polyc n f x t U;  b : ∫ (U : ℝ) in 0..1, polyc n f x t U = polyi n f x t
    unfold polyc polyi; simp only [Nat.add_one_ne_zero, if_false, Nat.add_sub_cancel, e]
    --> ⊢ (Continuous fun U => polyc n f x t U + poly (f + n) x t * (2 * U - 1) ^ n) ∧ ∫ (U : ℝ) in 0..1, polyc n f x t U + poly (f + n) x t * (2 * U - 1) ^ n = polyi n f x t + poly (f + n) x t * ((1 - (0 - 1) ^ (n + 1)) * (↑(2 * (n + 1)))⁻¹)
    exact ⟨by fun_prop, by rw [intervalIntegral.integral_add (a.intervalIntegrable _ _) (Continuous.intervalIntegrable (by fun_prop) _ _), b, intervalIntegral.integral_const_mul,
      intervalIntegral.integral_comp_mul_sub (fun x : ℝ => x ^ n) two_ne_zero, integral_pow, Nat.cast_mul, mul_inv, smul_eq_mul]; push_cast; /-> ⊢ polyi n f x t + poly (f + n) x t * (2⁻¹ * (((2 * 1 - 1) ^ (n + 1) - (2 * 0 - 1) ^ (n + 1)) / (↑n + 1))) = polyi n f x t + poly (f + n) x t * ((1 - (0 - 1) ^ (n + 1)) * (2⁻¹ * (↑n + 1)⁻¹)) -/ ring⟩

lemma Span.pair_own (T : Span B u v p q t) (C : Checks) (h : IsG μ Y B) :
    ⟪v2 μ (restF p q t) (Y u) (Y v), v1 μ pairF (Y u)⟫ ≤ p * polyi 9 10 (p - q) t + 0.00000095367431640625 := by
  obtain ⟨a, b⟩ := polyc_int 9 10 (p - q) t
  --> a : Continuous fun U => polyc 9 10 (p - q) t U
  --> b : ∫ (U : ℝ) in 0..1, polyc 9 10 (p - q) t U = polyi 9 10 (p - q) t
  refine ((T.dots C h T.hu (r := 1) (c := 1) (d := cosOf t) (by simp [T.hu.1]) (by simp [(T.symm h).cos]) (by ring)).2
    (fun U => p * polyc 9 10 (p - q) t U + 0.00000095367431640625) (by fun_prop) fun U U0 U1 => ?_).trans_eq ?_
  swap; /-> ⊢ ∫ (U : ℝ) in 0..1, p * polyc 9 10 (p - q) t U + 95367431640625e-20 = … -/ · rw [intervalIntegral.integral_add ((a.const_mul p).intervalIntegrable _ _) (by simp)]; /-> ⊢ (∫ (x : ℝ) in 0..1, p * polyc 9 10 (p - q) t x) + ∫ (x : ℝ) in 0..1, 95367431640625e-20 = … -/ simp [b]
  --> U : ℝ;  U0 : 0 < U;  U1 : U ≤ 1
  --> ⊢ U ^ 2 * (1 * Kwith p q t 1 (cosOf t) ((1 - U ^ 2) * 1 ^ 2) (sinOf t * √(1 - (1 - U ^ 2) * 1 ^ 2))) ≤ p * polyc 9 10 (p - q) t U + 95367431640625e-20
  obtain ⟨y, hy, ey⟩ := T.s.side
  --> y : ℝ;  hy : In01 y;  ey : sideOf y t = p
  have := C.c5 hy T.s.ang.in01 ⟨U0.le, U1⟩ in0
  --> this : (fun a b c d => 0 ≤ check5 a b c d ∨ 0 ≤ check5_1 a b c d) y t U 0
  simp only [check5, check5_1, ey, T.s.sum, sub_nonneg, sqr_eq] at this
  --> this : U ^ 2 * Kwith p q t 1 (cosOf t) (1 - U ^ 2) (sinOf t * U) ≤ p * polyc 9 10 (p - q) t U + 95367431640625e-20 ∨ Numerics.kmax * (p + q * cosOf t) * (sig p q t)⁻¹ ≤ p * polyc 9 10 (p - q) t U + U ^ 2 * Kreg p q t 1 (cosOf t) (1 - U ^ 2)
  simp only [one_pow, mul_one, one_mul, sub_sub_cancel, Real.sqrt_sq U0.le]
  --> ⊢ U ^ 2 * Kwith p q t 1 (cosOf t) (1 - U ^ 2) (sinOf t * U) ≤ p * polyc 9 10 (p - q) t U + 95367431640625e-20
  rcases this with l | l
  --> l : U ^ 2 * Kwith p q t 1 (cosOf t) (1 - U ^ 2) (sinOf t * U) ≤ p * polyc 9 10 (p - q) t U + 95367431640625e-20
  · exact l
  --> l : Numerics.kmax * (p + q * cosOf t) * (sig p q t)⁻¹ ≤ p * polyc 9 10 (p - q) t U + U ^ 2 * Kreg p q t 1 (cosOf t) (1 - U ^ 2)
  have := T.s.p0; have := T.s.q0; have := T.s.ang.cos.1; have := C.kmax
  --> this✝² : 0 < p;  this✝¹ : 0 < q;  this✝ : 0 ≤ cosOf t;  this : 0 ≤ Numerics.kmax
  obtain ⟨s1, -, s2⟩ := C.crude T.s (c := 1) (z := 1 - U ^ 2) zero_le_one T.s.ang.cos.1 (by nlinarith) (T.s.ang.cos.den U) U0.le rfl (by ring) rfl
  --> s1 : 0.75 * (p ^ 2 * (1 - (1 - U ^ 2) * 1 ^ 2)) ≤ p ^ 2 * (1 - (1 - U ^ 2) * 1 ^ 2) + q ^ 2 * (1 - (1 - U ^ 2) * cosOf t ^ 2) - p * q * (cosOf t - (1 - U ^ 2) * (1 * cosOf t))
  --> s2 : (p ^ 2 * (1 - (1 - U ^ 2) * 1 ^ 2) + q ^ 2 * (1 - (1 - U ^ 2) * cosOf t ^ 2) - p * q * (cosOf t - (1 - U ^ 2) * (1 * cosOf t))) * (Kwith p q t 1 (cosOf t) (1 - U ^ 2) (sinOf t * U) + Kreg p q t 1 (cosOf t) (1 - U ^ 2)) ≤ Numerics.kmax * (p * 1 + q * cosOf t)
  have g0 : 0 < sig p q t := by simp only [sig, sqr_eq]; /-> ⊢ 0 < p ^ 2 + q ^ 2 - p * q * cosOf t -/ nlinarith [T.s.ang.cos.2, mul_pos T.s.p0 T.s.q0, sq_nonneg (p - q)]
  suffices U ^ 2 * (Kwith p q t 1 (cosOf t) (1 - U ^ 2) (sinOf t * U) + Kreg p q t 1 (cosOf t) (1 - U ^ 2)) ≤ Numerics.kmax * (p + q * cosOf t) * (sig p q t)⁻¹ by linarith
  generalize Kwith _ _ _ _ _ _ _ + _ = K at *
  --> K : ℝ
  --> s2 : (p ^ 2 * (1 - (1 - U ^ 2) * 1 ^ 2) + q ^ 2 * (1 - (1 - U ^ 2) * cosOf t ^ 2) - p * q * (cosOf t - (1 - U ^ 2) * (1 * cosOf t))) * K ≤ Numerics.kmax * (p * 1 + q * cosOf t)
  --> ⊢ U ^ 2 * K ≤ Numerics.kmax * (p + q * cosOf t) * (sig p q t)⁻¹
  rcases le_total K 0 with k | k
  --> k : K ≤ 0
  · exact (mul_nonpos_of_nonneg_of_nonpos (sq_nonneg _) k).trans (by positivity)
  --> k : 0 ≤ K
  rw [le_mul_inv_iff₀ g0]; simp only [sig, sqr_eq]
  --> ⊢ U ^ 2 * K * (p ^ 2 + q ^ 2 - p * q * cosOf t) ≤ Numerics.kmax * (p + q * cosOf t)
  linarith [mul_nonneg (mul_nonneg k (sq_nonneg q)) (mul_nonneg (sub_pos.2 T.s.ang.cos.sq).le (show 0 ≤ 1 - U ^ 2 by nlinarith))]

lemma Checks.Aint_ge (C : Checks) (T : Shape p q t) (hc : Ang c) (d : ℝ) : ∃ g : ℝ → ℝ, Continuous g ∧ ∫ U in 0..1, g U ≤ c * Aint (p - q) t (c ^ 2) (d ^ 2) (poly 42 0 (tauOf c)) ∧
    ∀ U, g U = c * (U ^ 2 * (Areg (p - q) t ((1 - U ^ 2) * c ^ 2) ((1 - U ^ 2) * d ^ 2) + Asing (p - q) t ((1 - U ^ 2) * c ^ 2) * (1 - (1 - U ^ 2) * c ^ 2)⁻¹)) := by
  obtain ⟨a, b⟩ := hc.tau.1.hint
  --> a : Continuous fun U => U ^ 2 / (1 - (1 - U ^ 2) * cosOf (tauOf c) ^ 2)
  --> b : ∫ (U : ℝ) in 0..1, U ^ 2 / (1 - (1 - U ^ 2) * cosOf (tauOf c) ^ 2) ≤ hup (tauOf c)
  replace b := b.trans (C.profiles hc.tau.1).1
  --> b : ∫ (U : ℝ) in 0..1, U ^ 2 / (1 - (1 - U ^ 2) * cosOf (tauOf c) ^ 2) ≤ poly 42 0 (tauOf c)
  rw [hc.tau.2] at a b
  --> a : Continuous fun U => U ^ 2 / (1 - (1 - U ^ 2) * c ^ 2)
  --> b : ∫ (U : ℝ) in 0..1, U ^ 2 / (1 - (1 - U ^ 2) * c ^ 2) ≤ poly 42 0 (tauOf c)
  have s := (C.signs T).2.2
  --> s : 0 ≤ poly 7 (p - q) t
  simp only [Aint, Areg, Asing, sqr_eq]
  obtain ⟨P, eP⟩ : ∃ P : ℕ → ℝ, ∀ f, poly f (p - q) t = P f := ⟨_, fun _ => rfl⟩
  simp only [eP] at s ⊢
  --> s : 0 ≤ P 7  ⊢ (long)
  let w : Fin 5 → ℝ := ![P 2 - P 7, (P 3 - P 7) * c ^ 2 + P 6 * d ^ 2, (P 4 - P 7) * c ^ 4 + P 9 * c ^ 2 * d ^ 2, -P 7 * c ^ 6, P 5 * c ^ 8 + P 19 * c ^ 4 * d ^ 4]
  let m (j : Fin 5) := ∑ i : Fin 5, w i * (-1) ^ j.1 * i.1.choose j
  refine ⟨fun U => c * (∑ j : Fin 5, m j * U ^ (2 * j.1 + 2) + P 7 * (U ^ 2 / (1 - (1 - U ^ 2) * c ^ 2))), (Continuous.fun_add (by fun_prop) (a.const_mul _)).const_mul c, ?_, fun U => ?_⟩
  · rw [intervalIntegral.integral_const_mul, intervalIntegral.integral_add (Continuous.intervalIntegrable (by fun_prop) _ _) ((a.const_mul _).intervalIntegrable _ _),
      intervalIntegral.integral_finset_sum fun _ _ => Continuous.intervalIntegrable (by fun_prop) _ _, intervalIntegral.integral_const_mul]
    refine mul_le_mul_of_nonneg_left ?_ hc.1
    --> ⊢ (∑ i, ∫ (x : ℝ) in 0..1, m i * x ^ (2 * ↑i + 2)) + P 7 * ∫ (x : ℝ) in 0..1, x ^ 2 / (1 - (1 - x ^ 2) * c ^ 2) ≤ (1155 * P 2 + P 3 * (462 * c ^ 2) + P 4 * (264 * (c ^ 2) ^ 2) + P 5 * (128 * ((c ^ 2) ^ 2) ^ 2) + P 6 * (462 * d ^ 2) + P 9 * (264 * (c ^ 2 * d ^ 2)) + P 19 * (128 * (c ^ 2 * d ^ 2) ^ 2) + P 7 * (3465 * poly 42 0 (tauOf c) - 1155 - 462 * c ^ 2 - 264 * (c ^ 2) ^ 2 - 176 * (c ^ 2 * (c ^ 2) ^ 2))) * 3465⁻¹
    grw [b]; simp [Fin.sum_univ_five, m, w, Nat.choose]; linarith
  --> U : ℝ  ⊢ (long)
  · have := hc.den U
    --> this : 0 < 1 - (1 - U ^ 2) * c ^ 2  ⊢ (long)
    dsimp only; congr 1; simp [Fin.sum_univ_five, m, w, Nat.choose]
    generalize e : 1 - (1 - U ^ 2) * c ^ 2 = x at *; field_simp; rw [← e]; /-> x : ℝ;  e : 1 - (1 - U ^ 2) * c ^ 2 = x;  this : 0 < x  ⊢ (long) -/ ring

lemma Span.pair_out (T : Span B u v p q t) (C : Checks) (h : IsG μ Y B) (hz : IsOne B z) (K : Cone3 (cosOf t) (B u z) (B v z)) :
    ⟪v2 μ (restF p q t) (Y u) (Y v), v1 μ pairF (Y z)⟫ ≤ B u z * Aint (p - q) t (B u z ^ 2) (B v z ^ 2) (poly 42 0 (tauOf (B u z))) +
      B v z * Aint (q - p) t (B v z ^ 2) (B u z ^ 2) (poly 42 0 (tauOf (B v z))) := by
  obtain ⟨x, r, c, d, hx, hr, e1, e2, c0, d0, ec, ed, e⟩ := K.param T.s.ang
  --> x r c d : ℝ;  hx : In01 x;  hr : In01 r;  e1 : corr t x (1 - x) = c;  e2 : corr t (1 - x) x = d
  --> c0 : 0 ≤ c;  d0 : 0 ≤ d;  ec : (B u) z = r * c;  ed : (B v) z = r * d
  --> e : c ^ 2 + d ^ 2 - 2 * cosOf t * c * d = 1 - cosOf t ^ 2
  obtain ⟨y, hy, ey⟩ := T.s.side
  --> y : ℝ;  hy : In01 y;  ey : sideOf y t = p
  obtain ⟨f, cf, lf, ef⟩ := C.Aint_ge T.s K.hc (B v z)
  --> f : ℝ → ℝ;  cf : Continuous f
  --> lf : ∫ (U : ℝ) in 0..1, f U ≤ (B u) z * Aint (p - q) t ((B u) z ^ 2) ((B v) z ^ 2) (poly 42 0 (tauOf ((B u) z)))
  --> ef : ∀ (U : ℝ), f U = (B u) z * (U ^ 2 * (Areg (p - q) t ((1 - U ^ 2) * (B u) z ^ 2) ((1 - U ^ 2) * (B v) z ^ 2) + Asing (p - q) t ((1 - U ^ 2) * (B u) z ^ 2) * (1 - (1 - U ^ 2) * (B u) z ^ 2)⁻¹))
  obtain ⟨g, cg, lg, eg⟩ := C.Aint_ge T.s.symm K.hd (B u z)
  --> g : ℝ → ℝ;  cg : Continuous g
  --> lg : ∫ (U : ℝ) in 0..1, g U ≤ (B v) z * Aint (q - p) t ((B v) z ^ 2) ((B u) z ^ 2) (poly 42 0 (tauOf ((B v) z)))
  --> eg : ∀ (U : ℝ), g U = (B v) z * (U ^ 2 * (Areg (q - p) t ((1 - U ^ 2) * (B v) z ^ 2) ((1 - U ^ 2) * (B u) z ^ 2) + Asing (q - p) t ((1 - U ^ 2) * (B v) z ^ 2) * (1 - (1 - U ^ 2) * (B v) z ^ 2)⁻¹))
  refine ((T.dots C h hz ec ed e).2 _ (cf.fun_add cg) fun U U0 U1 => ?_).trans (by rw [intervalIntegral.integral_add (cf.intervalIntegrable _ _) (cg.intervalIntegrable _ _)]; /-> ⊢ (∫ (x : ℝ) in 0..1, f x) + ∫ (x : ℝ) in 0..1, g x ≤ … -/ linarith)
  --> U : ℝ;  U0 : 0 < U;  U1 : U ≤ 1
  --> ⊢ U ^ 2 * (r * Kwith p q t c d ((1 - U ^ 2) * r ^ 2) (sinOf t * √(1 - (1 - U ^ 2) * r ^ 2))) ≤ f U + g U
  have hA := K.hc.den U; have hD := K.hd.den U; have l := K.l3
  --> hA : 0 < 1 - (1 - U ^ 2) * (B u) z ^ 2;  hD : 0 < 1 - (1 - U ^ 2) * (B v) z ^ 2
  --> l : (B u) z * (B v) z ≤ cosOf t
  simp only [ef, eg, ec, ed, mul_pow, ← mul_assoc (1 - U ^ 2)] at hA hD l ⊢
  --> hA : 0 < 1 - (1 - U ^ 2) * r ^ 2 * c ^ 2;  hD : 0 < 1 - (1 - U ^ 2) * r ^ 2 * d ^ 2
  --> l : r * c * (r * d) ≤ cosOf t
  --> ⊢ … ≤ r * c * (U ^ 2 * (Areg (p - q) t ((1 - U ^ 2) * r ^ 2 * c ^ 2) ((1 - U ^ 2) * r ^ 2 * d ^ 2) + Asing (p - q) t ((1 - U ^ 2) * r ^ 2 * c ^ 2) * (1 - (1 - U ^ 2) * r ^ 2 * c ^ 2)⁻¹)) + r * d * (U ^ 2 * (Areg (q - p) t ((1 - U ^ 2) * r ^ 2 * d ^ 2) ((1 - U ^ 2) * r ^ 2 * c ^ 2) + Asing (q - p) t ((1 - U ^ 2) * r ^ 2 * d ^ 2) * (1 - (1 - U ^ 2) * r ^ 2 * d ^ 2)⁻¹))
  have z0 : 0 ≤ (1 - U ^ 2) * r ^ 2 := mul_nonneg (by nlinarith only [U0, U1]) (sq_nonneg _)
  have z1 : (1 - U ^ 2) * r ^ 2 ≤ r ^ 2 := by linarith only [sq_nonneg (U * r)]
  clear ef eg lf lg ec ed K
  generalize (1 - U ^ 2) * r ^ 2 = w at *
  --> w : ℝ;  hA : 0 < 1 - w * c ^ 2;  hD : 0 < 1 - w * d ^ 2;  z0 : 0 ≤ w;  z1 : w ≤ r ^ 2
  --> ⊢ U ^ 2 * (r * Kwith p q t c d w (sinOf t * √(1 - w))) ≤ r * c * (U ^ 2 * (Areg (p - q) t (w * c ^ 2) (w * d ^ 2) + Asing (p - q) t (w * c ^ 2) * (1 - w * c ^ 2)⁻¹)) + r * d * (U ^ 2 * (Areg (q - p) t (w * d ^ 2) (w * c ^ 2) + Asing (q - p) t (w * d ^ 2) * (1 - w * d ^ 2)⁻¹))
  have es : 1 - √(1 - w) ^ 2 = w := by rw [Real.sq_sqrt (by linarith [hr.sq.2])]; /-> ⊢ 1 - (1 - w) = w -/ ring
  have := C.c4 hy T.s.ang.in01 hx (d := √(1 - w)) ⟨Real.sqrt_nonneg _, Real.sqrt_le_one.2 (by linarith)⟩
  --> this : (fun a b c d => 0 ≤ check4 a b c d ∨ 0 ≤ check4_1 a b c d ∨ 0 ≤ check4_2 a b c d) y t x √(1 - w)
  simp only [check4, check4_1, check4_2, outside, ey, T.s.sum, e1, e2, sub_nonneg, sqr_eq, es] at this
  obtain ⟨s1, s2, s3⟩ := C.crude T.s c0 d0 hA hD (Real.sqrt_nonneg _) es e rfl
  --> s1 : 0.75 * (p ^ 2 * (1 - w * c ^ 2)) ≤ p ^ 2 * (1 - w * c ^ 2) + q ^ 2 * (1 - w * d ^ 2) - p * q * (cosOf t - w * (c * d))
  --> s2 : 0.75 * (q ^ 2 * (1 - w * d ^ 2)) ≤ p ^ 2 * (1 - w * c ^ 2) + q ^ 2 * (1 - w * d ^ 2) - p * q * (cosOf t - w * (c * d))
  --> s3 : (p ^ 2 * (1 - w * c ^ 2) + q ^ 2 * (1 - w * d ^ 2) - p * q * (cosOf t - w * (c * d))) * (Kwith p q t c d w (sinOf t * √(1 - w)) + Kreg p q t c d w) ≤ Numerics.kmax * (p * c + q * d)
  have a : 0 ≤ Asing (p - q) t (w * c ^ 2) := mul_nonneg (C.signs T.s).2.2 (mul_self_nonneg _)
  have b : 0 ≤ Asing (q - p) t (w * d ^ 2) := mul_nonneg (C.signs T.s.symm).2.2 (mul_self_nonneg _)
  have r0 := hr.1; have p0 := T.s.p0
  --> r0 : 0 ≤ r;  p0 : 0 < p
  suffices k : Kwith p q t c d w (sinOf t * √(1 - w)) ≤ c * (Areg (p - q) t (w * c ^ 2) (w * d ^ 2) + Asing (p - q) t (w * c ^ 2) * (1 - w * c ^ 2)⁻¹) +
    d * (Areg (q - p) t (w * d ^ 2) (w * c ^ 2) + Asing (q - p) t (w * d ^ 2) * (1 - w * d ^ 2)⁻¹) by linear_combination U ^ 2 * r * k
  rcases this with k | k | k
  --> k : Kwith p q t c d w (sinOf t * √(1 - w)) ≤ c * (Areg (p - q) t (w * c ^ 2) (w * d ^ 2) + Asing (p - q) t (w * c ^ 2) * (1.001953125 - w * c ^ 2)⁻¹) + d * (Areg (q - p) t (w * d ^ 2) (w * c ^ 2) + Asing (q - p) t (w * d ^ 2) * (1.001953125 - w * d ^ 2)⁻¹)
  · refine k.trans ?_; /-> ⊢ c * (… + Asing (p - q) t (w * c ^ 2) * (1.001953125 - w * c ^ 2)⁻¹) + d * (… + Asing (q - p) t (w * d ^ 2) * (1.001953125 - w * d ^ 2)⁻¹) ≤ c * (Areg (p - q) t (w * c ^ 2) (w * d ^ 2) + Asing (p - q) t (w * c ^ 2) * (1 - w * c ^ 2)⁻¹) + d * (Areg (q - p) t (w * d ^ 2) (w * c ^ 2) + …) -/ gcongr <;> norm_num
  --> k : Numerics.kmax * (p * c + q * d) ≤ (p ^ 2 * (1 - w * c ^ 2) + q ^ 2 * (1 - w * d ^ 2) - p * q * (cosOf t - w * (c * d))) * (c * Areg (p - q) t (w * c ^ 2) (w * d ^ 2) + d * Areg (q - p) t (w * d ^ 2) (w * c ^ 2) + Kreg p q t c d w) + 0.75 * (p ^ 2 * c * Asing (p - q) t (w * c ^ 2) + q ^ 2 * d * Asing (q - p) t (w * d ^ 2))
  · generalize p ^ 2 * (1 - w * c ^ 2) + q ^ 2 * (1 - w * d ^ 2) - p * q * (cosOf t - w * (c * d)) = S at *
    --> S : ℝ;  s1 : 0.75 * (p ^ 2 * (1 - w * c ^ 2)) ≤ S;  s2 : 0.75 * (q ^ 2 * (1 - w * d ^ 2)) ≤ S
    --> s3 : S * (Kwith p q t c d w (sinOf t * √(1 - w)) + Kreg p q t c d w) ≤ Numerics.kmax * (p * c + q * d)
    --> k : Numerics.kmax * (p * c + q * d) ≤ S * … + …
    have S0 : 0 < S := lt_of_lt_of_le (by positivity) s1
    rw [← mul_assoc] at s1 s2
    --> s1 : 0.75 * p ^ 2 * (1 - w * c ^ 2) ≤ S;  s2 : 0.75 * q ^ 2 * (1 - w * d ^ 2) ≤ S
    exact le_of_mul_le_mul_left (by linear_combination s3 + k + c * Asing (p - q) t (w * c ^ 2) * (le_mul_inv_iff₀ hA).2 s1 + d * Asing (q - p) t (w * d ^ 2) * (le_mul_inv_iff₀ hD).2 s2) S0
  --> k : 95367431640625e-20 ≤ w * (c * d) - cosOf t
  · linarith only [k, l, mul_le_mul_of_nonneg_right z1 (mul_nonneg c0 d0)]

end Tri

/-! ### Products of the rests of two triangles -/
section Rest
variable {Ω E : Type} [MeasurableSpace Ω] [AddCommGroup E] [Module ℝ E]
variable {μ : Measure Ω} {Y : E →ₗ[ℝ] Ω → Space} {B : E →ₗ[ℝ] E →ₗ[ℝ] ℝ} {p q t p' q' t' : ℝ} {u v u' v' : E}

lemma Checks.tri_sq (C : Checks) {x y : Space} (hx : x ≠ 0) (hy : y ≠ 0) : ‖triF x y‖ ^ 2 ≤ qsum Numerics.nform (‖x‖ ^ 2) (‖y‖ ^ 2) ⟪x, y⟫ := by
  have a0 := norm_pos_iff.2 hx; have b0 := norm_pos_iff.2 hy
  --> a0 : 0 < ‖x‖;  b0 : 0 < ‖y‖
  have hG := abs_le.1 (abs_real_inner_le_norm x y)
  --> hG : -(‖x‖ * ‖y‖) ≤ ⟪x, y⟫ ∧ ⟪x, y⟫ ≤ ‖x‖ * ‖y‖
  rw [triF, norm_comb, qf, real_inner_comm x y]
  --> ⊢ fcoef (‖x‖ ^ 2) (‖y‖ ^ 2) ⟪x, y⟫ ^ 2 * ‖x‖ ^ 2 + fcoef (‖y‖ ^ 2) (‖x‖ ^ 2) ⟪x, y⟫ ^ 2 * ‖y‖ ^ 2 - 2 * -(fcoef (‖x‖ ^ 2) (‖y‖ ^ 2) ⟪x, y⟫ * fcoef (‖y‖ ^ 2) (‖x‖ ^ 2) ⟪x, y⟫) * ⟪x, y⟫ ≤ …
  generalize ‖x‖ = a at *; generalize ‖y‖ = b at *; generalize ⟪x, y⟫ = G at *
  --> a : ℝ;  a0 : 0 < a;  b : ℝ;  b0 : 0 < b;  G : ℝ;  hG : -(a * b) ≤ G ∧ G ≤ a * b
  --> ⊢ fcoef (a ^ 2) (b ^ 2) G ^ 2 * a ^ 2 + fcoef (b ^ 2) (a ^ 2) G ^ 2 * b ^ 2 - 2 * -(fcoef (a ^ 2) (b ^ 2) G * fcoef (b ^ 2) (a ^ 2) G) * G ≤ qsum Numerics.nform (a ^ 2) (b ^ 2) G
  obtain ⟨t, rfl⟩ : ∃ t, G = a * b * (2 * t - 1) := ⟨(G / (a * b) + 1) / 2, by field_simp; ring⟩
  --> ⊢ fcoef (a ^ 2) (b ^ 2) (a * b * (2 * t - 1)) ^ 2 * a ^ 2 + fcoef (b ^ 2) (a ^ 2) (a * b * (2 * t - 1)) ^ 2 * b ^ 2 - 2 * -(fcoef (a ^ 2) (b ^ 2) (a * b * (2 * t - 1)) * fcoef (b ^ 2) (a ^ 2) (a * b * (2 * t - 1))) * (a * b * (2 * t - 1)) ≤ qsum Numerics.nform (a ^ 2) (b ^ 2) (a * b * (2 * t - 1))
  have := mul_pos a0 b0
  --> this : 0 < a * b
  have := sub_nonneg.1 (C.c7 (a := a / (a + b)) (b := t) ⟨by positivity, by field_simp; linarith⟩ ⟨by nlinarith, by nlinarith⟩ in0 in0)
  have e1 (x) : sqr (x / (a + b)) = ((a + b) ^ 2)⁻¹ * x ^ 2 := by rw [sqr]; field_simp
  have e2 (x) : a / (a + b) * (b / (a + b)) * x = ((a + b) ^ 2)⁻¹ * (a * b * x) := by field_simp
  rw [show 1 - a / (a + b) = b / (a + b) by field_simp; ring, e1, e1, e2] at this
  have m0 : 0 < (a + b) ^ 2 := by positivity
  generalize (a + b) ^ 2 = m at *
  --> m : ℝ;  e1 : ∀ (x : ℝ), sqr (x / (a + b)) = m⁻¹ * x ^ 2
  --> e2 : ∀ (x : ℝ), a / (a + b) * (b / (a + b)) * x = m⁻¹ * (a * b * x);  m0 : 0 < m
  have h1 (u v w A D G) : qinv u v w (m⁻¹ * A) (m⁻¹ * D) (m⁻¹ * G) = m * qinv u v w A D G := by simp only [qinv, mul_left_comm _ m⁻¹, ← mul_add, ← mul_sub, mul_inv, inv_inv]
  have h2 (A D G) : fcoef (m⁻¹ * A) (m⁻¹ * D) (m⁻¹ * G) = m * fcoef A D G := by simp only [fcoef, h1]; ring
  have h3 (n A D G) : qsum n (m⁻¹ * A) (m⁻¹ * D) (m⁻¹ * G) = m * qsum n A D G := by
    induction n with
    --> ⊢ qsum 0 (m⁻¹ * A) (m⁻¹ * D) (m⁻¹ * G) = m * qsum 0 A D G
    | zero => unfold qsum; /-> ⊢ (if 0 = 0 then 0 else qsum (0 - 1) (m⁻¹ * A) (m⁻¹ * D) (m⁻¹ * G) + Numerics.form (0 - 1) 3 * qinv (Numerics.form (0 - 1) 0) (Numerics.form (0 - 1) 1) (Numerics.form (0 - 1) 2) (m⁻¹ * A) (m⁻¹ * D) (m⁻¹ * G)) = m * if 0 = 0 then 0 else qsum (0 - 1) A D G + Numerics.form (0 - 1) 3 * qinv (Numerics.form (0 - 1) 0) (Numerics.form (0 - 1) 1) (Numerics.form (0 - 1) 2) A D G -/ simp
    --> ih : qsum n (m⁻¹ * A) (m⁻¹ * D) (m⁻¹ * G) = m * qsum n A D G
    --> ⊢ qsum (n + 1) (m⁻¹ * A) (m⁻¹ * D) (m⁻¹ * G) = m * qsum (n + 1) A D G
    | succ n ih => unfold qsum; simp [ih, h1]; /-> ⊢ m * qsum n A D G + Numerics.form n 3 * (m * qinv (Numerics.form n 0) (Numerics.form n 1) (Numerics.form n 2) A D G) = m * (qsum n A D G + Numerics.form n 3 * qinv (Numerics.form n 0) (Numerics.form n 1) (Numerics.form n 2) A D G) -/ ring
  simp only [h2, h3, sqr] at this
  refine le_of_mul_le_mul_left (le_of_eq_of_le ?_ this) m0
  --> ⊢ m * (… - …) = m * fcoef (a ^ 2) (b ^ 2) (a * b * (2 * t - 1)) * (m * fcoef (a ^ 2) (b ^ 2) (a * b * (2 * t - 1))) * (m⁻¹ * a ^ 2) + m * fcoef (b ^ 2) (a ^ 2) (a * b * (2 * t - 1)) * (m * fcoef (b ^ 2) (a ^ 2) (a * b * (2 * t - 1))) * (m⁻¹ * b ^ 2) + 2 * (m * fcoef (a ^ 2) (b ^ 2) (a * b * (2 * t - 1)) * (m * fcoef (b ^ 2) (a ^ 2) (a * b * (2 * t - 1))) * (m⁻¹ * (a * b * (2 * t - 1))))
  generalize fcoef (a ^ 2) _ _ = f; generalize fcoef _ _ _ = g; field_simp; /-> f g : ℝ  ⊢ f ^ 2 * a ^ 2 + g ^ 2 * b ^ 2 - -(f * a * g * b * 2 * (2 * t - 1)) = f ^ 2 * a ^ 2 + g ^ 2 * b ^ 2 + f * a * g * b * 2 * (2 * t - 1) -/ ring

lemma Span.self_le (T : Span B u v p q t) (C : Checks) (h : IsG μ Y B) : ⟪v2 μ (restF p q t) (Y u) (Y v), v2 μ (restF p q t) (Y u) (Y v)⟫ ≤
    qmeans Numerics.nform (sqr p) (sqr q) (p * q * cosOf t) (p * q * sinOf t) - (known p q t + known q p t) := by
  have p0 := T.s.p0; have q0 := T.s.q0; have s0 := T.s.ang.sin
  --> p0 : 0 < p;  q0 : 0 < q;  s0 : 0 < sinOf t
  have e (a b : ℝ) (u v) : B (a • u) (b • v) = a * b * B u v := by simp; ring
  have det : B (p • u) (p • u) * B (q • v) (q • v) - B (p • u) (q • v) ^ 2 = (p * q * sinOf t) ^ 2 := by simp only [e, T.hu.1, T.hv.1, T.cos, mul_pow, sin_sq]; /-> ⊢ p * p * 1 * (q * q * 1) - p ^ 2 * q ^ 2 * cosOf t ^ 2 = p ^ 2 * q ^ 2 * (1 - cosOf t ^ 2) -/ ring
  have key (n) (hn : n ≤ Numerics.nform) : Integrable (fun ω => qsum n (‖p • Y u ω‖ ^ 2) (‖q • Y v ω‖ ^ 2) ⟪p • Y u ω, q • Y v ω⟫) μ ∧
      ∫ ω, qsum n (‖p • Y u ω‖ ^ 2) (‖q • Y v ω‖ ^ 2) ⟪p • Y u ω, q • Y v ω⟫ ∂μ = qmeans n (sqr p) (sqr q) (p * q * cosOf t) (p * q * sinOf t) := by
    induction n with
    --> hn : 0 ≤ Numerics.nform
    --> ⊢ Integrable (fun ω => qsum 0 (‖p • Y u ω‖ ^ 2) (‖q • Y v ω‖ ^ 2) ⟪p • Y u ω, q • Y v ω⟫) μ ∧ ∫ (ω : Ω), qsum 0 (‖p • Y u ω‖ ^ 2) (‖q • Y v ω‖ ^ 2) ⟪p • Y u ω, q • Y v ω⟫ ∂μ = qmeans 0 (sqr p) (sqr q) (p * q * cosOf t) (p * q * sinOf t)
    | zero => unfold qsum qmeans; simp
    | succ n ih =>
      --> ih : n ≤ Numerics.nform → Integrable (fun ω => qsum n (‖p • Y u ω‖ ^ 2) (‖q • Y v ω‖ ^ 2) ⟪p • Y u ω, q • Y v ω⟫) μ ∧ ∫ (ω : Ω), qsum n (‖p • Y u ω‖ ^ 2) (‖q • Y v ω‖ ^ 2) ⟪p • Y u ω, q • Y v ω⟫ ∂μ = qmeans n (sqr p) (sqr q) (p * q * cosOf t) (p * q * sinOf t)
      --> hn : n + 1 ≤ Numerics.nform
      --> ⊢ Integrable (fun ω => qsum (n + 1) (‖p • Y u ω‖ ^ 2) (‖q • Y v ω‖ ^ 2) ⟪p • Y u ω, q • Y v ω⟫) μ ∧ ∫ (ω : Ω), qsum (n + 1) (‖p • Y u ω‖ ^ 2) (‖q • Y v ω‖ ^ 2) ⟪p • Y u ω, q • Y v ω⟫ ∂μ = qmeans (n + 1) (sqr p) (sqr q) (p * q * cosOf t) (p * q * sinOf t)
      obtain ⟨i, e'⟩ := ih (by omega)
      --> i : Integrable (fun ω => qsum n (‖p • Y u ω‖ ^ 2) (‖q • Y v ω‖ ^ 2) ⟪p • Y u ω, q • Y v ω⟫) μ
      --> e' : ∫ (ω : Ω), qsum n (‖p • Y u ω‖ ^ 2) (‖q • Y v ω‖ ^ 2) ⟪p • Y u ω, q • Y v ω⟫ ∂μ = qmeans n (sqr p) (sqr q) (p * q * cosOf t) (p * q * sinOf t)
      have a0 := C.form n hn 0 (by omega); have b0 := C.form n hn 1 (by omega); have c0 := C.form n hn 2 (by omega)
      --> a0 : 0 < Numerics.form n 0;  b0 : 0 < Numerics.form n 1;  c0 : 0 < Numerics.form n 2
      unfold qsum qmeans; simp only [Nat.add_one_ne_zero, if_false, Nat.add_sub_cancel, qinv, qmean]
      generalize Numerics.form n 0 = a at *; generalize Numerics.form n 1 = b at *; generalize Numerics.form n 2 = c at *
      --> a : ℝ;  a0 : 0 < a;  b : ℝ;  b0 : 0 < b;  c : ℝ;  c0 : 0 < c  ⊢ (long)
      obtain ⟨-, j, k, -⟩ := h.form (sub_pos.1 (det ▸ by positivity)) (P := a + c) (Q := b + c) (R := c) (a := p • u) (b := q • v) (by positivity) (by nlinarith only [a0, b0, c0]) rfl rfl
      --> j : Integrable (fun ω => (qf (a + c) (b + c) c (Y (p • u) ω) (Y (q • v) ω))⁻¹) μ
      --> k : ∫ (ω : Ω), (qf (a + c) (b + c) c (Y (p • u) ω) (Y (q • v) ω))⁻¹ ∂μ = ((a + c) * (B (p • u)) (p • u) + (b + c) * (B (q • v)) (q • v) - 2 * c * (B (p • u)) (q • v) + 2 * (√((a + c) * (b + c) - c ^ 2) * √((B (p • u)) (p • u) * (B (q • v)) (q • v) - (B (p • u)) (q • v) ^ 2)))⁻¹
      --> ⊢ (long)
      simp only [qf, map_smul Y, Pi.smul_apply] at j k
      --> j : Integrable (fun ω => ((a + c) * ‖p • Y u ω‖ ^ 2 + (b + c) * ‖q • Y v ω‖ ^ 2 - 2 * c * ⟪p • Y u ω, q • Y v ω⟫)⁻¹) μ
      --> k : ∫ (ω : Ω), ((a + c) * ‖p • Y u ω‖ ^ 2 + (b + c) * ‖q • Y v ω‖ ^ 2 - 2 * c * ⟪p • Y u ω, q • Y v ω⟫)⁻¹ ∂μ = …
      --> ⊢ (long)
      refine ⟨i.add (j.const_mul _), ?_⟩
      --> ⊢ ∫ (ω : Ω), qsum n (‖p • Y u ω‖ ^ 2) (‖q • Y v ω‖ ^ 2) ⟪p • Y u ω, q • Y v ω⟫ + Numerics.form n 3 * ((a + c) * ‖p • Y u ω‖ ^ 2 + (b + c) * ‖q • Y v ω‖ ^ 2 - 2 * c * ⟪p • Y u ω, q • Y v ω⟫)⁻¹ ∂μ = qmeans n (sqr p) (sqr q) (p * q * cosOf t) (p * q * sinOf t) + Numerics.form n 3 * ((a + c) * sqr p + (b + c) * sqr q - 2 * c * (p * q * cosOf t) + 2 * (√(a * b + a * c + b * c) * (p * q * sinOf t)))⁻¹
      rw [integral_add i (j.const_mul _), e', integral_const_mul, k, det, Real.sqrt_sq (by positivity), show (a + c) * (b + c) - c ^ 2 = a * b + a * c + b * c by ring]
      --> ⊢ … + Numerics.form n 3 * ((a + c) * (B (p • u)) (p • u) + (b + c) * (B (q • v)) (q • v) - 2 * c * (B (p • u)) (q • v) + …)⁻¹ = qmeans n (sqr p) (sqr q) (p * q * cosOf t) (p * q * sinOf t) + Numerics.form n 3 * ((a + c) * sqr p + (b + c) * sqr q - 2 * c * (p * q * cosOf t) + 2 * (√(a * b + a * c + b * c) * (p * q * sinOf t)))⁻¹
      simp only [e, T.hu.1, T.hv.1, T.cos, mul_one, sqr]
  have m := ((C.hasK_tri p0 q0).2 h (u := u) (v := v) (by rw [T.hu.1, T.hv.1, T.cos, one_mul]; exact T.s.ang.cos.sq)).1
  --> m : MemLp (fun ω => (fun x y => triF (p • x) (q • y)) (Y u ω) (Y v ω)) 2 μ
  have := (integral_mono_ae (int_inner m m) (key _ le_rfl).1 (by
    --> ⊢ (fun ω => ⟪(fun x y => triF (p • x) (q • y)) (Y u ω) (Y v ω), (fun x y => triF (p • x) (q • y)) (Y u ω) (Y v ω)⟫) ≤ᵐ[μ] fun ω => qsum Numerics.nform (‖p • Y u ω‖ ^ 2) (‖q • Y v ω‖ ^ 2) ⟪p • Y u ω, q • Y v ω⟫
    filter_upwards [h.ne (u := u) (by simp [T.hu.1]), h.ne (u := v) (by simp [T.hv.1])] with ω a b
    --> ω : Ω;  a : Y u ω ≠ 0;  b : Y v ω ≠ 0
    --> ⊢ ⟪triF (p • Y u ω) (q • Y v ω), triF (p • Y u ω) (q • Y v ω)⟫ ≤ …
    rw [real_inner_self_eq_norm_sq]; exact C.tri_sq (smul_ne_zero p0.ne' a) (smul_ne_zero q0.ne' b))).trans_eq (key _ le_rfl).2
  --> this : ∫ (x : Ω), ⟪(fun x y => triF (p • x) (q • y)) (Y u x) (Y v x), (fun x y => triF (p • x) (q • y)) (Y u x) (Y v x)⟫ ∂μ ≤ qmeans Numerics.nform (sqr p) (sqr q) (p * q * cosOf t) (p * q * sinOf t)
  have r := rest_eq (μ := μ) p q t (Y u) (Y v)
  --> r : v2 μ (restF p q t) (Y u) (Y v) = v2 μ (fun x y => triF (p • x) (q • y)) (Y u) (Y v) - ((kzero p q t / 3) • (vec μ) (Y u) + amp p q t • v1 μ likeF (Y u)) - ((kzero q p t / 3) • (vec μ) (Y v) + amp q p t • v1 μ likeF (Y v))
  rw [sub_sub, eq_sub_iff_add_eq] at r
  --> r : v2 μ (restF p q t) (Y u) (Y v) + ((kzero p q t / 3) • (vec μ) (Y u) + amp p q t • v1 μ likeF (Y u) + …) = v2 μ (fun x y => triF (p • x) (q • y)) (Y u) (Y v)
  rw [← vec_inner m m, ← show _ = vec μ fun ω => triF (p • Y u ω) (q • Y v ω) from r, real_inner_add_add_self] at this
  have k2 := (T.symm h).like_own C h
  --> k2 : ⟪v2 μ (restF q p t) (Y v) (Y u), v1 μ likeF (Y v)⟫ = Kedge q p t
  rw [← rest_symm] at k2
  --> k2 : ⟪v2 μ (restF p q t) (Y u) (Y v), v1 μ likeF (Y v)⟫ = Kedge q p t
  simp only [inner_add_left, inner_add_right, real_inner_smul_left, real_inner_smul_right, T.lin C h, T.like_own C h, k2, real_inner_comm (v1 μ likeF _) (vec μ _),
    T.hu.lin_dots h, T.hv.lin_dots h, (T.hu.dots h T.hu).1, (T.hu.dots h T.hv).1, (T.hv.dots h T.hu).1, (T.hv.dots h T.hv).1, T.hu.1, T.hv.1, T.cos, (T.symm h).cos] at this
  simp only [known]; /-> ⊢ … ≤ … - (kzero p q t * (kzero p q t + cosOf t * kzero q p t) * 3⁻¹ + amp p q t * (2 * Kedge p q t + amp p q t * ppr 1 + amp q p t * (cosOf t * ppr (cosOf t))) + (kzero q p t * (kzero q p t + cosOf t * kzero p q t) * 3⁻¹ + amp q p t * (2 * Kedge q p t + amp q p t * ppr 1 + amp p q t * (cosOf t * ppr (cosOf t))))) -/ linarith

lemma kn_eq (n i j p q t) {A D G E : ℝ} (e : E = A * D - G ^ 2) : kn n i j p q t A D G E =
    katom (aQ n i p (sig p q t)) (aQ n j q (sig p q t)) (aG n p q (sig p q t)) (aW n i p q t) (aW n j q p t) A D G := by simp only [kn, katom, adet, e, sqr_eq]

lemma kn_one (n i j p q t) : kn n i j p q t 1 1 (cosOf t) (sinOf t ^ 2) =
    katom (aQ n i p (sig p q t)) (aQ n j q (sig p q t)) (aG n p q (sig p q t)) (aW n i p q t) (aW n j q p t) 1 1 (cosOf t) := kn_eq _ _ _ _ _ _ (by rw [sin_sq, one_mul])

lemma mwith_eq (ht : Ang t) {P Q R x y v w A D G : ℝ} (hP : 0 ≤ P) (hQ : 0 ≤ Q) (hR : R ^ 2 ≤ P * Q) (eA : A = 1 - shr P Q R 1 1 (cosOf t) x (x * cosOf t) x (x * cosOf t))
    (eD : D = 1 - shr P Q R 1 1 (cosOf t) (x * cosOf t) (x * cosOf t ^ 2 + y * sinOf t ^ 2) (x * cosOf t) (x * cosOf t ^ 2 + y * sinOf t ^ 2))
    (eG : G = cosOf t - shr P Q R 1 1 (cosOf t) x (x * cosOf t) (x * cosOf t) (x * cosOf t ^ 2 + y * sinOf t ^ 2)) :
    ktest 0 2 p q t A D G (A * D - G ^ 2) √(A * D - G ^ 2) * (v * x + w * (x * cosOf t)) + ktest 2 0 q p t D A G (A * D - G ^ 2) √(A * D - G ^ 2) * (v * (x * cosOf t) + w * (x * cosOf t ^ 2 + y * sinOf t ^ 2)) =
    mwith p q t x y P Q R v w := by
  have s0 := ht.sin.le
  --> s0 : 0 ≤ sinOf t
  have d0 : 0 < adet P Q R 1 1 (cosOf t) := by
    obtain ⟨l, b, hb, rfl, rfl⟩ := chol hP hQ hR
    --> l b : ℝ;  hb : 0 ≤ b;  hQ : 0 ≤ P * l ^ 2 + b;  hR : (-(P * l)) ^ 2 ≤ P * (P * l ^ 2 + b)
    --> eA : A = 1 - shr P (P * l ^ 2 + b) (-(P * l)) 1 1 (cosOf t) x (x * cosOf t) x (x * cosOf t)
    --> eD : D = 1 - shr P (P * l ^ 2 + b) (-(P * l)) 1 1 (cosOf t) (x * cosOf t) (x * cosOf t ^ 2 + y * sinOf t ^ 2) (x * cosOf t) (x * cosOf t ^ 2 + y * sinOf t ^ 2)
    --> eG : G = cosOf t - shr P (P * l ^ 2 + b) (-(P * l)) 1 1 (cosOf t) x (x * cosOf t) (x * cosOf t) (x * cosOf t ^ 2 + y * sinOf t ^ 2)
    --> ⊢ 0 < adet P (P * l ^ 2 + b) (-(P * l)) 1 1 (cosOf t)
    simp only [adet, sqr]; /-> ⊢ 0 < P * 1 + (P * l ^ 2 + b) * 1 + (1 - 2 * (-(P * l) * cosOf t)) + (P * (P * l ^ 2 + b) - -(P * l) * -(P * l)) * (1 * 1 - cosOf t * cosOf t) -/ linarith only [hb, mul_nonneg hP (sq_nonneg (l + cosOf t)), mul_nonneg (add_nonneg hP (mul_nonneg hP hb)) (sub_pos.2 ht.cos.sq).le]
  unfold mwith; extract_lets a s U E I A' F G' D' H z
  --> a s U E I A' F G' D' H z : ℝ
  --> ⊢ … = ktest 0 2 p q t A' D' G' (s * H) (sinOf t * √H) * z + ktest 2 0 q p t D' A' G' (s * H) (sinOf t * √H) * (a * z + y * (s * w))
  have es : s = 1 - cosOf t ^ 2 := (sqr_eq _).trans (sin_sq t)
  have eI : I = (adet P Q R 1 1 (cosOf t))⁻¹ := by simp only [I, U, E, es, a, adet, sqr]; congr 1; /-> ⊢ 1 + (P + cosOf t * (cosOf t * Q - 2 * R)) + Q * (1 - cosOf t ^ 2) + (P * Q - R * R) * (1 - cosOf t ^ 2) = P * 1 + Q * 1 + (1 - 2 * (R * cosOf t)) + (P * Q - R * R) * (1 * 1 - cosOf t * cosOf t) -/ ring
  obtain ⟨a1, a2, a3, a4⟩ : A = A' ∧ D = D' ∧ G = G' ∧ A' * D' - G' ^ 2 = s * H := by
    simp only [eA, eD, eG, sin_sq, shr, A', D', G', F, H, eI, U, E, es, a, sqr]
    refine ⟨?_, ?_, ?_, ?_⟩ <;> field_simp <;> simp only [adet, sqr] <;> ring
  rw [a1, a2, a3, a4, Real.sqrt_mul (x := s) (mul_self_nonneg _), show √s = sinOf t from Real.sqrt_mul_self s0]
  --> ⊢ … * (v * x + w * (x * cosOf t)) + … * (v * (x * cosOf t) + w * (x * cosOf t ^ 2 + y * sinOf t ^ 2)) = ktest 0 2 p q t A' D' G' (s * H) (sinOf t * √H) * z + ktest 2 0 q p t D' A' G' (s * H) (sinOf t * √H) * (a * z + y * (s * w))
  refine congrArg₂ _ (congrArg _ ?_) (congrArg _ ?_) <;> simp only [z, a, s, sqr] <;> ring

lemma Checks.test (C : Checks) (s : Shape p q t) : ∃ Φ : Space → Space → Space,
    ∀ {Ω E : Type} [MeasurableSpace Ω] [AddCommGroup E] [Module ℝ E] {μ : Measure Ω} {Y : E →ₗ[ℝ] Ω → Space} {B : E →ₗ[ℝ] E →ₗ[ℝ] ℝ}, IsG μ Y B →
    ∀ {u v u' v'}, Span B u v p q t → Span B u' v' p q t → ∀ x y, B u u' = x ∧ B v v' = x * cosOf t ^ 2 + y * sinOf t ^ 2 ∧ B u v' = x * cosOf t ∧ B v u' = x * cosOf t →
    ⟪(2 : ℝ) • v2 μ (restF p q t) (Y u) (Y v) - v2 μ Φ (Y u) (Y v), v2 μ Φ (Y u') (Y v')⟫ = msum Numerics.natom p q t x y := by
  have p1 (n i p S) : 0 ≤ aQ n i p S := by simp only [aQ, sqr_eq]; /-> ⊢ 0 ≤ aroot n i p S ^ 2 + aroot n 4 p S ^ 2 -/ positivity
  have p2 (n S) : aG n p q S ^ 2 ≤ aQ n 0 p S * aQ n 2 q S := by simp only [aQ, aG, sqr_eq, mul_pow]; /-> ⊢ aroot n 4 p S ^ 2 * aroot n 4 q S ^ 2 ≤ (aroot n 0 p S ^ 2 + aroot n 4 p S ^ 2) * (aroot n 2 q S ^ 2 + aroot n 4 q S ^ 2) -/ gcongr <;> simp [sq_nonneg]
  have e1 : sig q p t = sig p q t := by unfold sig; /-> ⊢ sqr q + sqr p - q * p * cosOf t = sqr p + sqr q - p * q * cosOf t -/ ring
  have e2 (n S) : aG n q p S = aG n p q S := mul_comm _ _
  have ha (n) := hasK_atom (p1 n 0 p (sig p q t)) (p1 n 2 q (sig p q t)) (p2 n _) (aW n 0 p q t) (aW n 2 q p t)
  --> ha : ∀ (n : ℕ), HasK (atomF (aQ n 0 p (sig p q t)) (aQ n 2 q (sig p q t)) (aG n p q (sig p q t)) (aW n 0 p q t) (aW n 2 q p t)) (fun A D G => 3 * katom (aQ n 0 p (sig p q t)) (aQ n 2 q (sig p q t)) (aG n p q (sig p q t)) (aW n 0 p q t) (aW n 2 q p t) A D G) fun A D G => 3 * katom (aQ n 2 q (sig p q t)) (aQ n 0 p (sig p q t)) (aG n p q (sig p q t)) (aW n 2 q p t) (aW n 0 p q t) D A G
  let φ (n) (x y) := atomF (aQ n 0 p (sig p q t)) (aQ n 2 q (sig p q t)) (aG n p q (sig p q t)) (aW n 0 p q t) (aW n 2 q p t) x y
  let Φ (n) (x y) := ∑ i ∈ range n, (φ i x y + (-kn i 0 2 p q t 1 1 (cosOf t) (sinOf t ^ 2)) • x + (-kn i 2 0 q p t 1 1 (cosOf t) (sinOf t ^ 2)) • y)
  have hΦ (n) : HasK (Φ n) (fun A D G => 3 * (ksum n 0 2 p q t A D G (A * D - G ^ 2) - ksum n 0 2 p q t 1 1 (cosOf t) (sinOf t ^ 2))) (fun A D G => 3 * (ksum n 2 0 q p t D A G (A * D - G ^ 2) - ksum n 2 0 q p t 1 1 (cosOf t) (sinOf t ^ 2))) := by
    induction n with
    --> ⊢ HasK (Φ 0) (fun A D G => 3 * (ksum 0 0 2 p q t A D G (A * D - G ^ 2) - ksum 0 0 2 p q t 1 1 (cosOf t) (sinOf t ^ 2))) fun A D G => 3 * (ksum 0 2 0 q p t D A G (A * D - G ^ 2) - ksum 0 2 0 q p t 1 1 (cosOf t) (sinOf t ^ 2))
    | zero => exact (hasK_lin.smul 0).congr (by simp [Φ]) (by unfold ksum; simp)
    | succ n ih =>
      --> ih : HasK (Φ n) (fun A D G => 3 * (ksum n 0 2 p q t A D G (A * D - G ^ 2) - ksum n 0 2 p q t 1 1 (cosOf t) (sinOf t ^ 2))) fun A D G => 3 * (ksum n 2 0 q p t D A G (A * D - G ^ 2) - ksum n 2 0 q p t 1 1 (cosOf t) (sinOf t ^ 2))
      --> ⊢ HasK (Φ (n + 1)) (fun A D G => 3 * (ksum (n + 1) 0 2 p q t A D G (A * D - G ^ 2) - ksum (n + 1) 0 2 p q t 1 1 (cosOf t) (sinOf t ^ 2))) fun A D G => 3 * (ksum (n + 1) 2 0 q p t D A G (A * D - G ^ 2) - ksum (n + 1) 2 0 q p t 1 1 (cosOf t) (sinOf t ^ 2))
      refine (ih.add (((ha n).add (hasK_lin.smul _)).add (hasK_lin.swap.smul _))).congr (fun x y => (sum_range_succ _ _).symm) fun A D G _ _ _ => ?_
      --> A D G : ℝ;  x✝² : 0 < A;  x✝¹ : 0 < D;  x✝ : G ^ 2 < A * D  ⊢ (long)
      simp only [ksum.eq_1 (n + 1), Nat.add_one_ne_zero, if_false, Nat.add_sub_cancel, kn_eq (E := A * D - G ^ 2) _ _ _ _ _ _ rfl,
        kn_eq (E := A * D - G ^ 2) (A := D) (D := A) (G := G) _ _ _ _ _ _ (by ring), e1, e2]; constructor <;> ring
  have hg := (((C.hasK_rest s).smul 2).add ((hΦ Numerics.natom).smul (-1))).congr (g := fun x y => (2 : ℝ) • restF p q t x y - Φ Numerics.natom x y) (k' := fun A D G => ktest 0 2 p q t A D G (A * D - G ^ 2) √(A * D - G ^ 2))
    (l' := fun A D G => ktest 2 0 q p t D A G (A * D - G ^ 2) √(A * D - G ^ 2)) (fun x y => by module) fun A D G _ _ _ => by simp only [ktest, sqr_eq, mul_comm D A]; constructor <;> ring
  --> hg : HasK (fun x y => 2 • restF p q t x y - Φ Numerics.natom x y) (fun A D G => ktest 0 2 p q t A D G (A * D - G ^ 2) √(A * D - G ^ 2)) fun A D G => ktest 2 0 q p t D A G (A * D - G ^ 2) √(A * D - G ^ 2)
  refine ⟨Φ Numerics.natom, fun {Ω E _ _ _ μ Y B} h u v u' v' T T' x y sy => ?_⟩
  --> Ω E : Type;  x✝² : MeasurableSpace Ω;  x✝¹ : AddCommGroup E;  x✝ : Module ℝ E;  μ : Measure Ω
  --> Y : E →ₗ[ℝ] Ω → Space;  B : E →ₗ[ℝ] E →ₗ[ℝ] ℝ;  h : IsG μ Y B;  u v u' v' : E;  T : Span B u v p q t
  --> T' : Span B u' v' p q t;  x y : ℝ
  --> sy : (B u) u' = x ∧ (B v) v' = x * cosOf t ^ 2 + y * sinOf t ^ 2 ∧ (B u) v' = x * cosOf t ∧ (B v) u' = x * cosOf t
  --> ⊢ ⟪2 • v2 μ (restF p q t) (Y u) (Y v) - v2 μ (Φ Numerics.natom) (Y u) (Y v), v2 μ (Φ Numerics.natom) (Y u') (Y v')⟫ = msum Numerics.natom p q t x y
  rw [show (2 : ℝ) • v2 μ (restF p q t) (Y u) (Y v) - v2 μ (Φ Numerics.natom) (Y u) (Y v) = v2 μ (fun x y => (2 : ℝ) • restF p q t x y - Φ Numerics.natom x y) (Y u) (Y v) by
    simp only [v2, ← map_smul, ← map_sub]; /-> ⊢ (vec μ) ((2 • fun ω => restF p q t (Y u ω) (Y v ω)) - fun ω => Φ Numerics.natom (Y u ω) (Y v ω)) = (vec μ) fun ω => 2 • restF p q t (Y u ω) (Y v ω) - Φ Numerics.natom (Y u ω) (Y v ω) -/ rfl]
  --> ⊢ ⟪v2 μ (fun x y => 2 • restF p q t x y - Φ Numerics.natom x y) (Y u) (Y v), …⟫ = msum Numerics.natom p q t x y
  generalize (fun x y => (2 : ℝ) • restF p q t x y - Φ Numerics.natom x y) = g at *
  --> g : Space → Space → Space
  --> hg : HasK g (fun A D G => ktest 0 2 p q t A D G (A * D - G ^ 2) √(A * D - G ^ 2)) fun A D G => ktest 2 0 q p t D A G (A * D - G ^ 2) √(A * D - G ^ 2)
  --> ⊢ ⟪v2 μ g (Y u) (Y v), v2 μ (Φ Numerics.natom) (Y u') (Y v')⟫ = msum Numerics.natom p q t x y
  have pd {u v} (T : Span B u v p q t) : B u v ^ 2 < B u u * B v v := by rw [T.hu.1, T.hv.1, T.cos, one_mul]; /-> ⊢ cosOf t ^ 2 < 1 -/ exact T.s.ang.cos.sq
  have l0 (z) : ⟪v2 μ g (Y u) (Y v), vec μ (Y z)⟫ = 0 := by
    rw [(hg.dots h T.hu.1 T.hv.1 (T.cos ▸ s.ang.cos.sq) z).1]; /-> ⊢ Kof (fun A D G => ktest 0 2 p q t A D G (A * D - G ^ 2) √(A * D - G ^ 2)) (fun A D G => ktest 2 0 q p t D A G (A * D - G ^ 2) √(A * D - G ^ 2)) ((B u) v) ((B u) z) ((B v) z) 0 = 0 -/ simp [Kof, ktest, sin_sq, T.cos, s.ang.root, kd_zero]
  induction Numerics.natom with
  --> ⊢ ⟪v2 μ g (Y u) (Y v), v2 μ (Φ 0) (Y u') (Y v')⟫ = msum 0 p q t x y
  | zero => rw [msum, show v2 μ (Φ 0) (Y u') (Y v') = 0 from map_zero _]; /-> ⊢ ⟪v2 μ g (Y u) (Y v), 0⟫ = if 0 = 0 then 0 else msum (0 - 1) p q t x y + mterm (0 - 1) p q t x y -/ simp
  | succ n ih =>
    --> n : ℕ;  ih : ⟪v2 μ g (Y u) (Y v), v2 μ (Φ n) (Y u') (Y v')⟫ = msum n p q t x y
    --> ⊢ ⟪v2 μ g (Y u) (Y v), v2 μ (Φ (n + 1)) (Y u') (Y v')⟫ = msum (n + 1) p q t x y
    rw [msum, show v2 μ (Φ (n + 1)) (Y u') (Y v') = v2 μ (Φ n) (Y u') (Y v') + (v2 μ (φ n) (Y u') (Y v') + (-kn n 0 2 p q t 1 1 (cosOf t) (sinOf t ^ 2)) • vec μ (Y u') + (-kn n 2 0 q p t 1 1 (cosOf t) (sinOf t ^ 2)) • vec μ (Y v')) by
      simp only [v2, ← (vec μ).map_smul, ← (vec μ).map_add, Φ, sum_range_succ]; rfl]
    --> ⊢ ⟪v2 μ g (Y u) (Y v), v2 μ (Φ n) (Y u') (Y v') + (v2 μ (φ n) (Y u') (Y v') + -kn n 0 2 p q t 1 1 (cosOf t) (sinOf t ^ 2) • (vec μ) (Y u') + -kn n 2 0 q p t 1 1 (cosOf t) (sinOf t ^ 2) • (vec μ) (Y v'))⟫ = if n + 1 = 0 then 0 else msum (n + 1 - 1) p q t x y + mterm (n + 1 - 1) p q t x y
    simp only [inner_add_right, real_inner_smul_right, l0, ih, Nat.add_one_ne_zero, if_false, Nat.add_sub_cancel, mul_zero, add_zero]
    --> ⊢ msum n p q t x y + ⟪v2 μ g (Y u) (Y v), v2 μ (φ n) (Y u') (Y v')⟫ = msum n p q t x y + mterm n p q t x y
    congr 1
    --> ⊢ ⟪v2 μ g (Y u) (Y v), v2 μ (φ n) (Y u') (Y v')⟫ = mterm n p q t x y
    rw [v2, v2, vec_inner (hg.2 h (pd T)).1 ((ha n).2 h (pd T')).1]
    --> ⊢ ∫ (ω : Ω), ⟪g (Y u ω) (Y v ω), atomF (aQ n 0 p (sig p q t)) (aQ n 2 q (sig p q t)) (aG n p q (sig p q t)) (aW n 0 p q t) (aW n 2 q p t) (Y u' ω) (Y v' ω)⟫ ∂μ = mterm n p q t x y
    obtain ⟨ν, B', h', eB, pp, ek, i⟩ := h.tilt2 u' v' (p1 n 0 p (sig p q t)) (p1 n 2 q (sig p q t)) (p2 n _)
    --> ν : Measure Ω;  B' : E →ₗ[ℝ] E →ₗ[ℝ] ℝ;  h' : IsG ν Y B'
    --> eB : ∀ (u v : E), (B' u) v = (B u) v - shr (aQ n 0 p (sig p q t)) (aQ n 2 q (sig p q t)) (aG n p q (sig p q t)) ((B u') u') ((B v') v') ((B u') v') ((B u) u') ((B u) v') ((B v) u') ((B v) v')
    --> pp : ∀ (u : E), 0 < (B u) u → 0 < (B' u) u
    --> ek : ∀ (u : E) (v w : ℝ), m32 (adet (aQ n 0 p (sig p q t)) (aQ n 2 q (sig p q t)) (aG n p q (sig p q t)) ((B u') u') ((B v') v') ((B u') v')) * (B' u) (v • u' + w • v') = katom (aQ n 0 p (sig p q t)) (aQ n 2 q (sig p q t)) (aG n p q (sig p q t)) v w ((B u') u') ((B v') v') ((B u') v') * (B u) u' + katom (aQ n 2 q (sig p q t)) (aQ n 0 p (sig p q t)) (aG n p q (sig p q t)) w v ((B v') v') ((B u') u') ((B u') v') * (B u) v'
    --> i : ∀ (f : Ω → ℝ), ∫ (ω : Ω), Real.exp (-qf (aQ n 0 p (sig p q t)) (aQ n 2 q (sig p q t)) (aG n p q (sig p q t)) (Y u' ω) (Y v' ω) / 2) * f ω ∂μ = m32 (adet (aQ n 0 p (sig p q t)) (aQ n 2 q (sig p q t)) (aG n p q (sig p q t)) ((B u') u') ((B v') v') ((B u') v')) * ∫ (ω : Ω), f ω ∂ν
    have := (hg.2 h' (h.pd_of h' pp (pd T))).2 (aW n 0 p q t • u' + aW n 2 q p t • v')
    --> this : ∫ (ω : Ω), ⟪g (Y u ω) (Y v ω), Y (aW n 0 p q t • u' + aW n 2 q p t • v') ω⟫ ∂ν = (fun A D G => ktest 0 2 p q t A D G (A * D - G ^ 2) √(A * D - G ^ 2)) ((B' u) u) ((B' v) v) ((B' u) v) * (B' u) (aW n 0 p q t • u' + aW n 2 q p t • v') + (fun A D G => ktest 2 0 q p t D A G (A * D - G ^ 2) √(A * D - G ^ 2)) ((B' u) u) ((B' v) v) ((B' u) v) * (B' v) (aW n 0 p q t • u' + aW n 2 q p t • v')
    simp only [map_add Y, map_smul Y, Pi.add_apply, Pi.smul_apply] at this
    --> this : ∫ (ω : Ω), ⟪g (Y u ω) (Y v ω), aW n 0 p q t • Y u' ω + aW n 2 q p t • Y v' ω⟫ ∂ν = ktest 0 2 p q t ((B' u) u) ((B' v) v) ((B' u) v) ((B' u) u * (B' v) v - (B' u) v ^ 2) √((B' u) u * (B' v) v - (B' u) v ^ 2) * … + ktest 2 0 q p t ((B' v) v) ((B' u) u) ((B' u) v) ((B' u) u * (B' v) v - (B' u) v ^ 2) √((B' u) u * (B' v) v - (B' u) v ^ 2) * …
    simp only [atomF, real_inner_smul_right]
    --> ⊢ ∫ (ω : Ω), Real.exp (-qf (aQ n 0 p (sig p q t)) (aQ n 2 q (sig p q t)) (aG n p q (sig p q t)) (Y u' ω) (Y v' ω) / 2) * ⟪g (Y u ω) (Y v ω), aW n 0 p q t • Y u' ω + aW n 2 q p t • Y v' ω⟫ ∂μ = mterm n p q t x y
    rw [i, this, mul_add, mul_left_comm, ek, mul_left_comm (m32 _), ek]
    simp only [eB, T.hu.1, T.hv.1, T.cos, T'.hu.1, T'.hv.1, T'.cos, mterm, sqr_eq, kn_one, e1, e2, sy]
    exact mwith_eq s.ang (p1 _ _ _ _) (p1 _ _ _ _) (p2 _ _) rfl rfl rfl

lemma Span.inner_eq (T : Span B u v p q t) (T' : Span B u' v' p' q' t') (C : Checks) (h : IsG μ Y B) :
    ⟪v2 μ (restF p q t) (Y u) (Y v), v2 μ (restF p' q' t') (Y u') (Y v')⟫ = ∫ ω, ⟪restF p q t (Y u ω) (Y v ω), restF p' q' t' (Y u' ω) (Y v' ω)⟫ ∂μ := by
  have m {u v p q t} (T : Span B u v p q t) := ((C.hasK_rest T.s).2 h (u := u) (v := v) (by rw [T.hu.1, T.hv.1, T.cos, one_mul]; exact T.s.ang.cos.sq)).1
  --> m : ∀ {u v : E} {p q t : ℝ}, Span B u v p q t → MemLp (fun ω => restF p q t (Y u ω) (Y v ω)) 2 μ
  exact vec_inner (m T) (m T')

lemma Span.inner_smul (T : Span B u v p q t) (T' : Span B u' v' p' q' t') (C : Checks) (h : IsG μ Y B) (α β : ℝ) :
    ⟪α • v2 μ (restF p q t) (Y u) (Y v), β • v2 μ (restF p' q' t') (Y u') (Y v')⟫ = ∫ ω, ⟪α • restF p q t (Y u ω) (Y v ω), β • restF p' q' t' (Y u' ω) (Y v' ω)⟫ ∂μ := by
  simp only [real_inner_smul_left, real_inner_smul_right, integral_const_mul, T.inner_eq T' C h]

lemma Checks.replica (C : Checks) (s : Shape p q t) (x c n : ℝ) {y z : ℝ} (hn : poly 8 (p - q) t + msum Numerics.natom p q t x c ≤ n) (ey : y = x * cosOf t ^ 2 + c * sinOf t ^ 2) (ez : z = x * cosOf t) : Replica (restF p q t) (cosOf t) x y z n := by
  intro Ω E _ _ _ μ Y B h u v u' v' ⟨a1, a2, a3, a4, a5, a6, a7, a8, a9, a10⟩
  --> Ω E : Type;  μ : Measure Ω;  Y : E →ₗ[ℝ] Ω → Space;  B : E →ₗ[ℝ] E →ₗ[ℝ] ℝ;  h : IsG μ Y B
  --> u v u' v' : E;  a1 : (B u) u = 1;  a2 : (B v) v = 1;  a3 : (B u') u' = 1;  a4 : (B v') v' = 1
  --> a5 : (B u) v = cosOf t;  a6 : (B u') v' = cosOf t;  a7 : (B u) u' = x;  a8 : (B v) v' = y
  --> a9 : (B u) v' = z;  a10 : (B v) u' = z
  --> ⊢ ∫ (ω : Ω), ⟪restF p q t (Y u ω) (Y v ω), restF p q t (Y u' ω) (Y v' ω)⟫ ∂μ ≤ n
  have one {u v} (a : B u u = 1) (b : B v v = 1) (c : B u v = cosOf t) : IsOne B u := by
    have := s.ang.sin
    --> this : 0 < sinOf t
    exact ⟨a, (sinOf t)⁻¹ • (v - cosOf t • u), by simp [a, b, c, h.symm v u]; field_simp; rw [sin_sq], by simp [a, c]⟩
  have sp {u v} (a : B u u = 1) (b : B v v = 1) (c : B u v = cosOf t) : Span B u v p q t := ⟨s, one a b c, one b a ((h.symm _ _).trans c), c⟩
  have T := sp a1 a2 a5; have T' := sp a3 a4 a6
  --> T : Span B u v p q t;  T' : Span B u' v' p q t
  obtain ⟨Φ, hΦ⟩ := C.test s
  --> Φ : Space → Space → Space
  obtain ⟨w, hw, ew⟩ := s.side
  --> w : ℝ;  hw : In01 w;  ew : sideOf w t = p
  have k := C.c8 hw s.ang.in01 in0 in0
  --> k : (fun a b c d => 0 ≤ check8 a b c d) w t 0 0
  simp only [check8, ew, s.sum] at k
  --> k : 0 ≤ poly 8 (p - q) t - qmeans Numerics.nform (sqr p) (sqr q) (p * q * cosOf t) (p * q * sinOf t) + (known p q t + known q p t) + msum Numerics.natom p q t 1 1
  have b1 := hΦ h T T 1 1 (by simp [a1, a2, a5, h.symm v u, sin_sq]); have b2 := hΦ h T' T' 1 1 (by simp [a3, a4, a6, h.symm v' u', sin_sq])
  --> b1 : ⟪2 • v2 μ (restF p q t) (Y u) (Y v) - v2 μ Φ (Y u) (Y v), v2 μ Φ (Y u) (Y v)⟫ = msum Numerics.natom p q t 1 1
  --> b2 : ⟪2 • v2 μ (restF p q t) (Y u') (Y v') - v2 μ Φ (Y u') (Y v'), v2 μ Φ (Y u') (Y v')⟫ = msum Numerics.natom p q t 1 1
  have b3 := hΦ h T T' x c ⟨a7, ey ▸ a8, ez ▸ a9, ez ▸ a10⟩; have b4 := hΦ h T' T x c (by simp only [h.symm u', h.symm v', a7, a8, a9, a10, ey, ez, and_self])
  --> b3 : ⟪2 • v2 μ (restF p q t) (Y u) (Y v) - v2 μ Φ (Y u) (Y v), v2 μ Φ (Y u') (Y v')⟫ = msum Numerics.natom p q t x c
  --> b4 : ⟪2 • v2 μ (restF p q t) (Y u') (Y v') - v2 μ Φ (Y u') (Y v'), v2 μ Φ (Y u) (Y v)⟫ = msum Numerics.natom p q t x c
  have b5 := T.self_le C h; have b6 := T'.self_le C h
  --> b5 : ⟪v2 μ (restF p q t) (Y u) (Y v), v2 μ (restF p q t) (Y u) (Y v)⟫ ≤ qmeans Numerics.nform (sqr p) (sqr q) (p * q * cosOf t) (p * q * sinOf t) - (known p q t + known q p t)
  --> b6 : ⟪v2 μ (restF p q t) (Y u') (Y v'), v2 μ (restF p q t) (Y u') (Y v')⟫ ≤ qmeans Numerics.nform (sqr p) (sqr q) (p * q * cosOf t) (p * q * sinOf t) - (known p q t + known q p t)
  rw [← T.inner_eq T' C h]
  --> ⊢ ⟪v2 μ (restF p q t) (Y u) (Y v), v2 μ (restF p q t) (Y u') (Y v')⟫ ≤ n
  generalize v2 μ (restF p q t) (Y u) (Y v) = d at *; generalize v2 μ (restF p q t) (Y u') (Y v') = d' at *
  --> d : ↥(Lp Space 2 μ)
  --> b1 : ⟪2 • d - v2 μ Φ (Y u) (Y v), v2 μ Φ (Y u) (Y v)⟫ = msum Numerics.natom p q t 1 1
  --> b3 : ⟪2 • d - v2 μ Φ (Y u) (Y v), v2 μ Φ (Y u') (Y v')⟫ = msum Numerics.natom p q t x c
  --> b5 : ⟪d, d⟫ ≤ …;  d' : ↥(Lp Space 2 μ)
  --> b2 : ⟪2 • d' - v2 μ Φ (Y u') (Y v'), v2 μ Φ (Y u') (Y v')⟫ = msum Numerics.natom p q t 1 1
  --> b4 : ⟪2 • d' - v2 μ Φ (Y u') (Y v'), v2 μ Φ (Y u) (Y v)⟫ = msum Numerics.natom p q t x c
  --> b6 : ⟪d', d'⟫ ≤ …  ⊢ ⟪d, d'⟫ ≤ n
  generalize v2 μ Φ (Y u) (Y v) = f at *; generalize v2 μ Φ (Y u') (Y v') = f' at *
  --> f : ↥(Lp Space 2 μ);  b1 : ⟪2 • d - f, f⟫ = msum Numerics.natom p q t 1 1;  f' : ↥(Lp Space 2 μ)
  --> b2 : ⟪2 • d' - f', f'⟫ = msum Numerics.natom p q t 1 1
  --> b3 : ⟪2 • d - f, f'⟫ = msum Numerics.natom p q t x c
  --> b4 : ⟪2 • d' - f', f⟫ = msum Numerics.natom p q t x c
  have := real_inner_self_nonneg (x := d - f - (d' - f'))
  --> this : 0 ≤ ⟪d - f - (d' - f'), d - f - (d' - f')⟫
  simp only [inner_sub_left, inner_sub_right, real_inner_smul_left] at this b1 b2 b3 b4
  --> this : 0 ≤ ⟪d, d⟫ - ⟪f, d⟫ - (⟪d', d⟫ - ⟪f', d⟫) - (⟪d, f⟫ - ⟪f, f⟫ - (⟪d', f⟫ - ⟪f', f⟫)) - (⟪d, d'⟫ - ⟪f, d'⟫ - (⟪d', d'⟫ - ⟪f', d'⟫) - (⟪d, f'⟫ - ⟪f, f'⟫ - (⟪d', f'⟫ - ⟪f', f'⟫)))
  --> b1 : 2 * ⟪d, f⟫ - ⟪f, f⟫ = msum Numerics.natom p q t 1 1
  --> b2 : 2 * ⟪d', f'⟫ - ⟪f', f'⟫ = msum Numerics.natom p q t 1 1
  --> b3 : 2 * ⟪d, f'⟫ - ⟪f, f'⟫ = msum Numerics.natom p q t x c
  --> b4 : 2 * ⟪d', f⟫ - ⟪f', f⟫ = msum Numerics.natom p q t x c
  linarith [real_inner_comm d d', real_inner_comm d f, real_inner_comm d f', real_inner_comm d' f, real_inner_comm d' f']

lemma Checks.replica4 (C : Checks) (s : Shape p q t) {c : ℝ} (hc : In01 c) :
    Replica (restF p q t) (cosOf t) 1 (1 - (1 - c) * sinOf t ^ 2) (cosOf t) (polyc 7 20 (p - q) t c) := by
  intro Ω E _ _ _ μ Y B
  --> Ω E : Type;  μ : Measure Ω;  Y : E →ₗ[ℝ] Ω → Space;  B : E →ₗ[ℝ] E →ₗ[ℝ] ℝ
  --> ⊢ IsG μ Y B → ∀ (u v u' v' : E), (B u) u = 1 ∧ (B v) v = 1 ∧ (B u') u' = 1 ∧ (B v') v' = 1 ∧ (B u) v = cosOf t ∧ (B u') v' = cosOf t ∧ (B u) u' = 1 ∧ (B v) v' = 1 - (1 - c) * sinOf t ^ 2 ∧ (B u) v' = cosOf t ∧ (B v) u' = cosOf t → ∫ (ω : Ω), ⟪restF p q t (Y u ω) (Y v ω), restF p q t (Y u' ω) (Y v' ω)⟫ ∂μ ≤ polyc 7 20 (p - q) t c
  obtain ⟨w, hw, ew⟩ := s.side
  --> w : ℝ;  hw : In01 w;  ew : sideOf w t = p
  have k := C.c9 hw s.ang.in01 hc in0
  --> k : (fun a b c d => 0 ≤ check9 a b c d) w t c 0
  simp only [check9, ew, s.sum, sqr_eq] at k
  --> k : 0 ≤ polyc 7 20 (p - q) t c - poly 8 (p - q) t - msum Numerics.natom p q t 1 c
  exact fun h => C.replica s 1 c (polyc 7 20 (p - q) t c) (y := 1 - (1 - c) * sinOf t ^ 2) (z := cosOf t) (by linarith) (by rw [sin_sq]; ring) (by ring) h

lemma Span.same (T : Span B u v p q t) (C : Checks) (h : IsG μ Y B) :
    ⟪v2 μ (restF p q t) (Y u) (Y v), v2 μ (restF p q t) (Y u) (Y v)⟫ ≤ polyc 7 20 (p - q) t 1 := by
  have m := ((C.hasK_rest T.s).2 h (u := u) (v := v) (by rw [T.hu.1, T.hv.1, T.cos, one_mul]; exact T.s.ang.cos.sq)).1
  --> m : MemLp (fun ω => restF p q t (Y u ω) (Y v ω)) 2 μ
  rw [v2, vec_inner m m]; /-> ⊢ ∫ (ω : Ω), ⟪restF p q t (Y u ω) (Y v ω), restF p q t (Y u ω) (Y v ω)⟫ ∂μ ≤ polyc 7 20 (p - q) t 1 -/ exact C.replica4 T.s ⟨zero_le_one, le_rfl⟩ h u v u v (by simp [T.hu.1, T.hv.1, T.cos, (T.symm h).cos])

lemma Replica.smul {f : Space → Space → Space} {a x y z n : ℝ} (r : Replica f a x y z n) (c : ℝ) : Replica (fun x y => c • f x y) a x y z (c ^ 2 * n) := by
  intro Ω E _ _ _ μ Y B h u v u' v' e
  --> Ω E : Type;  μ : Measure Ω;  Y : E →ₗ[ℝ] Ω → Space;  B : E →ₗ[ℝ] E →ₗ[ℝ] ℝ;  h : IsG μ Y B
  --> u v u' v' : E
  --> e : (B u) u = 1 ∧ (B v) v = 1 ∧ (B u') u' = 1 ∧ (B v') v' = 1 ∧ (B u) v = a ∧ (B u') v' = a ∧ (B u) u' = x ∧ (B v) v' = y ∧ (B u) v' = z ∧ (B v) u' = z
  --> ⊢ ∫ (ω : Ω), ⟪(fun x y => c • f x y) (Y u ω) (Y v ω), (fun x y => c • f x y) (Y u' ω) (Y v' ω)⟫ ∂μ ≤ c ^ 2 * n
  simp only [real_inner_smul_left, real_inner_smul_right, integral_const_mul]; /-> ⊢ c * (c * ∫ (a : Ω), ⟪f (Y u a) (Y v a), f (Y u' a) (Y v' a)⟫ ∂μ) ≤ c ^ 2 * n -/ linear_combination c ^ 2 * r h u v u' v' e

lemma Span.edge (α β : ℝ) (T : Span B u v p q t) (T' : Span B u v' p' q' t') (C : Checks) (h : IsG μ Y B) (K : Cone3 (B v v') (cosOf t) (cosOf t')) :
    2 * ⟪α • v2 μ (restF p q t) (Y u) (Y v), β • v2 μ (restF p' q' t') (Y u) (Y v')⟫ ≤ α ^ 2 * Dpoly 100 (p - q) t (cosOf t') (B v v') + β ^ 2 * Dpoly 100 (p' - q') t' (cosOf t) (B v v') := by
  have s0 := T.s.ang.sin; have s1 := T'.s.ang.sin
  --> s0 : 0 < sinOf t;  s1 : 0 < sinOf t'
  obtain ⟨c, hc, e⟩ : ∃ c, In01 c ∧ B v v' = cosOf t * cosOf t' + c * (sinOf t * sinOf t') :=
    ⟨(B v v' - cosOf t * cosOf t') / (sinOf t * sinOf t'), ⟨div_nonneg (sub_nonneg.2 K.l3) (by positivity),
      (div_le_one (by positivity)).2 (le_of_sq_le_sq (by rw [mul_pow, sin_sq, sin_sq]; linarith [K.gram]) (by positivity))⟩, by field_simp; /-> ⊢ (B v) v' = cosOf t * cosOf t' + ((B v) v' - cosOf t * cosOf t') -/ ring⟩
  have key {p q t t' d} (s : Shape p q t) (a : Ang t') (e : d = cosOf t * cosOf t' + c * (sinOf t * sinOf t')) (l : d * cosOf t' ≤ cosOf t) :
      polyc 7 20 (p - q) t c ≤ Dpoly 100 (p - q) t (cosOf t') d := by
    obtain ⟨w, hw, ew⟩ := s.side
    --> w : ℝ;  hw : In01 w;  ew : sideOf w t = p
    have := C.c11 hw s.ang.in01 hc a.in01
    --> this : (fun a b c d => 0 ≤ check11 a b c d ∨ 0 ≤ check11_1 a b c d) w t c t'
    simp only [check11, check11_1, ew, s.sum, sub_nonneg, ← e] at this
    --> this : polyc 7 20 (p - q) t c ≤ Dpoly 100 (p - q) t (cosOf t') d ∨ 95367431640625e-20 ≤ c * (cosOf t' * sinOf t) - cosOf t * sinOf t'
    refine this.resolve_right fun k => ?_
    --> k : 95367431640625e-20 ≤ c * (cosOf t' * sinOf t) - cosOf t * sinOf t'  ⊢ False
    have : c * (cosOf t' * sinOf t) ≤ cosOf t * sinOf t' := le_of_mul_le_mul_left (by rw [e] at l; linear_combination l - cosOf t * sin_sq t') a.sin
    linarith
  grw [← key T.s T'.s.ang e K.l2, ← key T'.s T.s.ang (e.trans (by ring)) K.l1, T.inner_smul T' C h]
  --> ⊢ 2 * ∫ (ω : Ω), ⟪α • restF p q t (Y u ω) (Y v ω), β • restF p' q' t' (Y u ω) (Y v' ω)⟫ ∂μ ≤ α ^ 2 * polyc 7 20 (p - q) t c + β ^ 2 * polyc 7 20 (p' - q') t' c
  have := sub_nonneg.2 hc.2; have := hc.1
  --> this✝ : 0 ≤ 1 - c;  this : 0 ≤ c
  refine reflect ((C.hasK_rest T.s).smul α) ((C.hasK_rest T'.s).smul β) h T.hu.1 T.hv.1 T'.hu.1 T'.hv.1 (T.cos ▸ T.s.ang.cos.sq) (T'.cos ▸ T'.s.ang.cos.sq)
    (x := 1) (x' := 1) (z := cosOf t) (z' := cosOf t') (y := 1 - (1 - c) * sinOf t ^ 2) (y' := 1 - (1 - c) * sinOf t' ^ 2)
    (by rw [T.cos]; exact Replica.smul (C.replica4 T.s hc) α) (by rw [T'.cos]; exact Replica.smul (C.replica4 T'.s hc) β) (fun x y => by simp [T.cos]; positivity) (fun x y => by simp [T'.cos]; positivity) fun x y x' y' => ?_
  --> x y x' y' : ℝ
  --> ⊢ 0 ≤ 1 * x ^ 2 + (1 - (1 - c) * sinOf t ^ 2) * y ^ 2 + 2 * cosOf t * x * y + (1 * x' ^ 2 + (1 - (1 - c) * sinOf t' ^ 2) * y' ^ 2 + 2 * cosOf t' * x' * y') + 2 * ((B u) u * x * x' + (B u) v' * x * y' + (B v) u * y * x' + (B v) v' * y * y')
  rw [T.hu.1, T'.cos, (T.symm h).cos, e]
  --> ⊢ 0 ≤ … + 2 * (1 * x * x' + cosOf t' * x * y' + cosOf t * y * x' + (cosOf t * cosOf t' + c * (sinOf t * sinOf t')) * y * y')
  linear_combination sq_nonneg (x + cosOf t * y + x' + cosOf t' * y') + c * sq_nonneg (sinOf t * y + sinOf t' * y') + y ^ 2 * sin_sq t + y' ^ 2 * sin_sq t'

/-- The regression of `z` on `u` and `v`. -/
lemma Cone3.regress {a c d : ℝ} (K : Cone3 a c d) (ha : Ang a) : ∃ y z, 0 ≤ y ∧ 0 ≤ z ∧ c = y + a * z ∧ d = z + a * y := by
  have a2 := sub_pos.2 ha.sq
  --> a2 : 0 < 1 - a ^ 2
  exact ⟨_, _, div_nonneg (sub_nonneg.2 K.l2) a2.le, div_nonneg (sub_nonneg.2 K.l1) a2.le, by field_simp; ring, by field_simp; ring⟩

def psi (p q t c d : ℝ) : ℝ := polyc 6 50 (p - q) t ((c ^ 2 + d ^ 2 - 2 * cosOf t * c * d) / (1 - cosOf t ^ 2))

lemma Checks.Dsym_ge (C : Checks) (T : Shape p q t) {c d : ℝ} (K : Cone3 (cosOf t) c d) :
    Dpoly 100 (p - q) t c d + Dpoly 100 (q - p) t d c + (Numerics.nn - 4) * psi p q t c d ≤ Dsym p q t c d := by
  obtain ⟨s, hs, es⟩ := T.side
  --> s : ℝ;  hs : In01 s;  es : sideOf s t = p
  obtain ⟨w, r, c', d', hw, hr, e1, e2, -, -, e3, e4, e⟩ := K.param T.ang
  --> w r c' d' : ℝ;  hw : In01 w;  hr : In01 r;  e1 : corr t w (1 - w) = c';  e2 : corr t (1 - w) w = d'
  --> e3 : c = r * c';  e4 : d = r * d';  e : c' ^ 2 + d' ^ 2 - 2 * cosOf t * c' * d' = 1 - cosOf t ^ 2
  have := C.c13 hs T.ang.in01 hw hr
  --> this : (fun a b c d => 0 ≤ check13 a b c d ∨ 0 ≤ check13_1 a b c d) s t w r
  simp only [check13, check13_1, outside, es, T.sum, e1, e2, sub_nonneg, sqr_eq, ← e3, ← e4] at this
  --> this : (Numerics.nn - 4) * polyc 6 50 (p - q) t (r ^ 2) ≤ Dsym p q t c d - (Dpoly 100 (p - q) t c d + Dpoly 100 (q - p) t d c) ∨ 95367431640625e-20 ≤ r ^ 2 * (c' * d') - cosOf t
  rw [psi, div_eq_of_eq_mul (sub_pos.2 T.ang.cos.sq).ne' (c := r ^ 2) (by rw [e3, e4, ← e]; /-> ⊢ (r * c') ^ 2 + (r * d') ^ 2 - 2 * cosOf t * (r * c') * (r * d') = r ^ 2 * (c' ^ 2 + d' ^ 2 - 2 * cosOf t * c' * d') -/ ring)]
  --> ⊢ … + (Numerics.nn - 4) * polyc 6 50 (p - q) t (r ^ 2) ≤ Dsym p q t c d
  linarith [this.resolve_right fun k => by have l := K.l3; rw [e3, e4] at l; /-> k : 95367431640625e-20 ≤ r ^ 2 * (c' * d') - cosOf t;  l : r * c' * (r * d') ≤ cosOf t  ⊢ False -/ linarith]

lemma Span.corr_le (T : Span B u v p q t) (C : Checks) {b : ℝ} (hb : Ang b) (K1 : Cone3 (cosOf t) (B u u') (B v u')) (K2 : Cone3 (cosOf t) (B u v') (B v v'))
    (K3 : Cone3 b (B u u') (B u v')) (K4 : Cone3 b (B v u') (B v v'))
    (M : ∀ x y, B u u' = x + cosOf t * y → B v u' = y + cosOf t * x → x * B u v' + y * B v v' ≤ b) :
    ∃ c, In01 c ∧ Replica (restF p q t) (cosOf t) c c (c * cosOf t) (psi p q t (B u u') (B v u') + psi p q t (B u v') (B v v')) ∧
    ∀ x y x' y', -(2 * (B u u' * x * x' + B u v' * x * y' + B v u' * y * x' + B v v' * y * y')) ≤ c * (x ^ 2 + y ^ 2 + 2 * cosOf t * x * y + (x' ^ 2 + y' ^ 2 + 2 * b * x' * y')) := by
  obtain ⟨s, hs, es⟩ := T.s.side
  --> s : ℝ;  hs : In01 s;  es : sideOf s t = p
  have a2 := sub_pos.2 T.s.ang.cos.sq
  --> a2 : 0 < 1 - cosOf t ^ 2
  have reg {c d} (K : Cone3 (cosOf t) c d) : ∃ x y z, 0 ≤ x ∧ 0 ≤ y ∧ c = x + cosOf t * y ∧ d = y + cosOf t * x ∧ z = x * c + y * d ∧ In01 z ∧ polyc 6 50 (p - q) t z = psi p q t c d := by
    obtain ⟨x, y, x0, y0, ec, ed⟩ := K.regress T.s.ang.cos
    --> x y : ℝ;  x0 : 0 ≤ x;  y0 : 0 ≤ y;  ec : c = x + cosOf t * y;  ed : d = y + cosOf t * x
    obtain ⟨w, r, c', d', hw, hr, e1, e2, -, -, e3, e4, e⟩ := K.param T.s.ang
    --> w r c' d' : ℝ;  hw : In01 w;  hr : In01 r;  e1 : corr t w (1 - w) = c';  e2 : corr t (1 - w) w = d'
    --> e3 : c = r * c';  e4 : d = r * d';  e : c' ^ 2 + d' ^ 2 - 2 * cosOf t * c' * d' = 1 - cosOf t ^ 2
    refine ⟨x, y, r ^ 2, x0, y0, ec, ed, mul_left_cancel₀ a2.ne' ?_, hr.sq, congrArg _ (eq_div_of_mul_eq a2.ne' (by rw [e3, e4, ← e]; /-> ⊢ r ^ 2 * (c' ^ 2 + d' ^ 2 - 2 * cosOf t * c' * d') = (r * c') ^ 2 + (r * d') ^ 2 - 2 * cosOf t * (r * c') * (r * d') -/ ring))⟩
    --> ⊢ (1 - cosOf t ^ 2) * r ^ 2 = (1 - cosOf t ^ 2) * (x * c + y * d)
    trans c ^ 2 + d ^ 2 - 2 * cosOf t * c * d
    --> ⊢ (1 - cosOf t ^ 2) * r ^ 2 = c ^ 2 + d ^ 2 - 2 * cosOf t * c * d
    · rw [e3, e4, ← e]; /-> ⊢ (c' ^ 2 + d' ^ 2 - 2 * cosOf t * c' * d') * r ^ 2 = (r * c') ^ 2 + (r * d') ^ 2 - 2 * cosOf t * (r * c') * (r * d') -/ ring
    --> ⊢ c ^ 2 + d ^ 2 - 2 * cosOf t * c * d = (1 - cosOf t ^ 2) * (x * c + y * d)
    · rw [ec, ed]; /-> ⊢ (x + cosOf t * y) ^ 2 + (y + cosOf t * x) ^ 2 - 2 * cosOf t * (x + cosOf t * y) * (y + cosOf t * x) = (1 - cosOf t ^ 2) * (x * (x + cosOf t * y) + y * (y + cosOf t * x)) -/ ring
  obtain ⟨f, g, z, f0, g0, e1, e2, ez, ⟨z0, z1⟩, lz⟩ := reg K1
  --> f g z : ℝ;  f0 : 0 ≤ f;  g0 : 0 ≤ g;  e1 : (B u) u' = f + cosOf t * g
  --> e2 : (B v) u' = g + cosOf t * f;  ez : z = f * (B u) u' + g * (B v) u'
  --> lz : polyc 6 50 (p - q) t z = psi p q t ((B u) u') ((B v) u');  z0 : 0 ≤ z;  z1 : z ≤ 1
  obtain ⟨f', g', w, f1, g1, e3, e4, ew, ⟨w0, w1⟩, lw⟩ := reg K2
  --> f' g' w : ℝ;  f1 : 0 ≤ f';  g1 : 0 ≤ g';  e3 : (B u) v' = f' + cosOf t * g'
  --> e4 : (B v) v' = g' + cosOf t * f';  ew : w = f' * (B u) v' + g' * (B v) v'
  --> lw : polyc 6 50 (p - q) t w = psi p q t ((B u) v') ((B v) v');  w0 : 0 ≤ w;  w1 : w ≤ 1
  have c12 := C.c12 hs T.s.ang.in01 ⟨z0, z1⟩ ⟨w0, w1⟩
  --> c12 : (fun a b c d => 0 ≤ check12 a b c d) s t z w
  simp only [check12, es, T.s.sum] at c12
  --> c12 : 0 ≤ polyc 6 50 (p - q) t z + polyc 6 50 (p - q) t w - polyc 7 30 (p - q) t (1 - (1 - z) * (1 - w) * (1 - 0.96875 * (z * w))⁻¹)
  have z2 := sub_nonneg.2 z1; have w2 := sub_nonneg.2 w1; have zw := mul_nonneg z0 w0
  --> z2 : 0 ≤ 1 - z;  w2 : 0 ≤ 1 - w;  zw : 0 ≤ z * w
  have d0 : 0 < 1 - 0.96875 * (z * w) := by linarith only [mul_le_one₀ z1 w0 w1]
  obtain ⟨ε, eε⟩ : ∃ ε, (1 - z) * (1 - w) * (1 - 0.96875 * (z * w))⁻¹ = ε := ⟨_, rfl⟩
  have ε0 : 0 ≤ ε := by rw [← eε]; /-> ⊢ 0 ≤ (1 - z) * (1 - w) * (1 - 0.96875 * (z * w))⁻¹ -/ positivity
  have εz : 0 ≤ 1 - z - ε := by rw [← eε, sub_nonneg, mul_inv_le_iff₀ d0]; gcongr; /-> ⊢ 0.96875 * (z * w) ≤ w -/ nlinarith only [z1, w0]
  have εw : 0 ≤ 1 - w - ε := by rw [← eε, sub_nonneg, mul_inv_le_iff₀ d0, mul_comm (1 - z)]; gcongr; /-> ⊢ 0.96875 * (z * w) ≤ z -/ nlinarith only [w1, z0]
  rw [eε] at c12; rw [mul_inv_eq_iff_eq_mul₀ d0.ne'] at eε
  --> c12 : 0 ≤ polyc 6 50 (p - q) t z + polyc 6 50 (p - q) t w - polyc 7 30 (p - q) t (1 - ε)
  --> eε : (1 - z) * (1 - w) = ε * (1 - 0.96875 * (z * w))
  obtain ⟨c, hc, ec⟩ : ∃ c, In01 c ∧ c ^ 2 = 1 - ε := ⟨√(1 - ε), ⟨Real.sqrt_nonneg _, Real.sqrt_le_one.2 (by linarith)⟩, Real.sq_sqrt (by linarith)⟩
  have c10 := C.c10 hs T.s.ang.in01 hc in0
  --> c10 : (fun a b c d => 0 ≤ check10 a b c d) s t c 0
  simp only [check10, es, T.s.sum, sqr_eq, ec] at c10
  --> c10 : 0 ≤ polyc 7 30 (p - q) t (1 - ε) - poly 8 (p - q) t - msum Numerics.natom p q t c c
  refine ⟨c, hc, C.replica T.s c c (psi p q t (B u u') (B v u') + psi p q t (B u v') (B v v')) (y := c) (by linarith) (by rw [sin_sq]; ring) rfl, fun x y x' y' => ?_⟩
  --> x y x' y' : ℝ
  have m1 := M f g e1 e2
  --> m1 : f * (B u) v' + g * (B v) v' ≤ b
  obtain ⟨m, em⟩ : ∃ m, m = f * B u v' + g * B v v' := ⟨_, rfl⟩
  have em' : m = f' * B u u' + g' * B v u' := by rw [em, e1, e2, e3, e4]; /-> ⊢ f * (f' + cosOf t * g') + g * (g' + cosOf t * f') = f' * (f + cosOf t * g) + g' * (g + cosOf t * f) -/ ring
  have mz : b * z ≤ m := by rw [ez, em]; /-> ⊢ b * (f * (B u) u' + g * (B v) u') ≤ f * (B u) v' + g * (B v) v' -/ linear_combination f * K3.l1 + g * K4.l1
  have mw : b * w ≤ m := by rw [ew, em']; /-> ⊢ b * (f' * (B u) v' + g' * (B v) v') ≤ f' * (B u) u' + g' * (B v) u' -/ linear_combination f' * K3.l2 + g' * K4.l2
  have m2 : m ^ 2 ≤ z * w := by rw [em, ez, ew, e1, e2, e3, e4]; /-> ⊢ (f * (f' + cosOf t * g') + g * (g' + cosOf t * f')) ^ 2 ≤ (f * (f + cosOf t * g) + g * (g + cosOf t * f)) * (f' * (f' + cosOf t * g') + g' * (g' + cosOf t * f')) -/ linarith only [mul_nonneg a2.le (sq_nonneg (f * g' - f' * g))]
  rw [← em] at m1
  --> m1 : m ≤ b
  have det : ((1 - ε) * b - m) ^ 2 ≤ (1 - z - ε) * (1 - w - ε) := by
    rcases le_total ((1 - ε) * b) m with l | l
    --> l : (1 - ε) * b ≤ m
    · calc _ ≤ (ε * m) ^ 2 := sq_le_sq' (by linarith only [mul_le_mul_of_nonneg_left m1 (ec ▸ sq_nonneg c)]) (by linarith only [l, mul_nonneg ε0 ((mul_nonneg hb.1 z0).trans mz)])
        _ ≤ _ := by linarith only [mul_le_mul_of_nonneg_left m2 (sq_nonneg ε), mul_nonneg (ec ▸ sq_nonneg c) (mul_nonneg ε0 zw), congrArg (· * (1 - ε)) eε]
    --> l : m ≤ (1 - ε) * b
    · rw [sq]; /-> ⊢ ((1 - ε) * b - m) * ((1 - ε) * b - m) ≤ (1 - z - ε) * (1 - w - ε) -/ exact mul_le_mul (by linarith only [mz, mul_le_of_le_one_left εz hb.2.le]) (by linarith only [mw, mul_le_of_le_one_left εw hb.2.le]) (by linarith only [l]) εz
  have psd {P Q R : ℝ} (hP : 0 ≤ P) (hQ : 0 ≤ Q) (hR : R ^ 2 ≤ P * Q) (x y : ℝ) : 0 ≤ P * x ^ 2 + Q * y ^ 2 + 2 * R * x * y := by
    obtain ⟨l, s, hs, rfl, rfl⟩ := chol hP hQ hR; /-> hs✝ : In01 s✝;  es : sideOf s✝ t = p;  l : ℝ;  hs : 0 ≤ s;  hQ : 0 ≤ P * l ^ 2 + s;  hR : (-(P * l)) ^ 2 ≤ P * (P * l ^ 2 + s)  ⊢ 0 ≤ P * x ^ 2 + (P * l ^ 2 + s) * y ^ 2 + 2 * -(P * l) * x * y -/ linear_combination P * sq_nonneg (x - l * y) + s * sq_nonneg y
  have n1 := psd zero_le_one zero_le_one (R := cosOf t) (by linarith only [a2]) x y
  --> n1 : 0 ≤ 1 * x ^ 2 + 1 * y ^ 2 + 2 * cosOf t * x * y
  have n2 := psd zero_le_one zero_le_one (R := b) (by linarith only [hb.sq]) x' y'
  --> n2 : 0 ≤ 1 * x' ^ 2 + 1 * y' ^ 2 + 2 * b * x' * y'
  simp only [one_mul] at n1 n2
  --> n1 : 0 ≤ x ^ 2 + y ^ 2 + 2 * cosOf t * x * y;  n2 : 0 ≤ x' ^ 2 + y' ^ 2 + 2 * b * x' * y'
  have cs : (B u u' * x * x' + B u v' * x * y' + B v u' * y * x' + B v v' * y * y') ^ 2 ≤ (x ^ 2 + y ^ 2 + 2 * cosOf t * x * y) * (z * x' ^ 2 + w * y' ^ 2 + 2 * m * x' * y') := by
    rw [em, ez, ew, e1, e2, e3, e4]; /-> ⊢ ((f + cosOf t * g) * x * x' + (f' + cosOf t * g') * x * y' + (g + cosOf t * f) * y * x' + (g' + cosOf t * f') * y * y') ^ 2 ≤ … * ((f * (f + cosOf t * g) + g * (g + cosOf t * f)) * x' ^ 2 + (f' * (f' + cosOf t * g') + g' * (g' + cosOf t * f')) * y' ^ 2 + 2 * (f * (f' + cosOf t * g') + g * (g' + cosOf t * f')) * x' * y') -/ linarith only [mul_nonneg a2.le (sq_nonneg (x * (g * x' + g' * y') - y * (f * x' + f' * y')))]
  have : z * x' ^ 2 + w * y' ^ 2 + 2 * m * x' * y' ≤ c ^ 2 * (x' ^ 2 + y' ^ 2 + 2 * b * x' * y') := by rw [ec]; /-> ⊢ z * x' ^ 2 + w * y' ^ 2 + 2 * m * x' * y' ≤ (1 - ε) * (x' ^ 2 + y' ^ 2 + 2 * b * x' * y') -/ linarith only [psd εz εw det x' y']
  replace cs := cs.trans (mul_le_mul_of_nonneg_left this n1)
  --> cs : … ≤ … * (c ^ 2 * (x' ^ 2 + y' ^ 2 + 2 * b * x' * y'))
  generalize x ^ 2 + y ^ 2 + 2 * cosOf t * x * y = X at *; generalize x' ^ 2 + y' ^ 2 + 2 * b * x' * y' = X' at *
  --> X : ℝ;  n1 : 0 ≤ X;  X' : ℝ;  n2 : 0 ≤ X'
  --> this : z * x' ^ 2 + w * y' ^ 2 + 2 * m * x' * y' ≤ c ^ 2 * X'
  --> cs : ((B u) u' * x * x' + (B u) v' * x * y' + (B v) u' * y * x' + (B v) v' * y * y') ^ 2 ≤ X * (c ^ 2 * X')
  --> ⊢ -(2 * ((B u) u' * x * x' + (B u) v' * x * y' + (B v) u' * y * x' + (B v) v' * y * y')) ≤ c * (X + X')
  exact le_of_sq_le_sq (by linarith only [cs, sq_nonneg (c * (X - X'))]) (mul_nonneg hc.1 (add_nonneg n1 n2))

lemma Span.vertex (α β : ℝ) (T : Span B u v p q t) (T' : Span B u' v' p' q' t') (C : Checks) (h : IsG μ Y B) (K1 : Cone3 (B u v) (B u u') (B v u')) (K2 : Cone3 (B u v) (B u v') (B v v'))
    (K3 : Cone3 (B u' v') (B u' u) (B v' u)) (K4 : Cone3 (B u' v') (B u' v) (B v' v))
    (M : ∀ x y, B u u' = x * B u u + B u v * y → B v u' = y * B v v + B u v * x → x * B u v' + y * B v v' ≤ B u' v')
    (M' : ∀ x y, B u' u = x * B u' u' + B u' v' * y → B v' u = y * B v' v' + B u' v' * x → x * B u' v + y * B v' v ≤ B u v) :
    2 * ⟪α • v2 μ (restF p q t) (Y u) (Y v), β • v2 μ (restF p' q' t') (Y u') (Y v')⟫ ≤
      α ^ 2 * (psi p q t (B u u') (B v u') + psi p q t (B u v') (B v v')) + β ^ 2 * (psi p' q' t' (B u' u) (B v' u) + psi p' q' t' (B u' v) (B v' v)) := by
  simp only [T.hu.1, T.hv.1, T'.hu.1, T'.hv.1, T.cos, T'.cos, mul_one] at K1 K2 K3 K4 M M'
  --> K1 : Cone3 (cosOf t) ((B u) u') ((B v) u');  K2 : Cone3 (cosOf t) ((B u) v') ((B v) v')
  --> K3 : Cone3 (cosOf t') ((B u') u) ((B v') u);  K4 : Cone3 (cosOf t') ((B u') v) ((B v') v)
  --> M : ∀ (x y : ℝ), (B u) u' = x + cosOf t * y → (B v) u' = y + cosOf t * x → x * (B u) v' + y * (B v) v' ≤ cosOf t'
  --> M' : ∀ (x y : ℝ), (B u') u = x + cosOf t' * y → (B v') u = y + cosOf t' * x → x * (B u') v + y * (B v') v ≤ cosOf t
  obtain ⟨c, hc, r, l⟩ := T.corr_le C T'.s.ang.cos K1 K2 (by simpa only [h.symm u] using K3) (by simpa only [h.symm v] using K4) M
  --> c : ℝ;  hc : In01 c
  --> r : Replica (restF p q t) (cosOf t) c c (c * cosOf t) (psi p q t ((B u) u') ((B v) u') + psi p q t ((B u) v') ((B v) v'))
  --> l : ∀ (x y x' y' : ℝ), -(2 * ((B u) u' * x * x' + (B u) v' * x * y' + (B v) u' * y * x' + (B v) v' * y * y')) ≤ c * (x ^ 2 + y ^ 2 + 2 * cosOf t * x * y + (x' ^ 2 + y' ^ 2 + 2 * cosOf t' * x' * y'))
  obtain ⟨c', hc', r', l'⟩ := T'.corr_le C T.s.ang.cos K3 K4 (by simpa only [h.symm u'] using K1) (by simpa only [h.symm v'] using K2) M'
  --> c' : ℝ;  hc' : In01 c'
  --> r' : Replica (restF p' q' t') (cosOf t') c' c' (c' * cosOf t') (psi p' q' t' ((B u') u) ((B v') u) + psi p' q' t' ((B u') v) ((B v') v))
  --> l' : ∀ (x y x' y' : ℝ), -(2 * ((B u') u * x * x' + (B u') v * x * y' + (B v') u * y * x' + (B v') v * y * y')) ≤ c' * (x ^ 2 + y ^ 2 + 2 * cosOf t' * x * y + (x' ^ 2 + y' ^ 2 + 2 * cosOf t * x' * y'))
  have n (t x y : ℝ) : 0 ≤ x ^ 2 + y ^ 2 + 2 * cosOf t * x * y := by linear_combination sq_nonneg (x + cosOf t * y) + sq_nonneg (sinOf t * y) + y ^ 2 * sin_sq t
  rw [T.inner_smul T' C h]
  --> ⊢ 2 * ∫ (ω : Ω), ⟪α • restF p q t (Y u ω) (Y v ω), β • restF p' q' t' (Y u' ω) (Y v' ω)⟫ ∂μ ≤ …
  refine reflect ((C.hasK_rest T.s).smul α) ((C.hasK_rest T'.s).smul β) h T.hu.1 T.hv.1 T'.hu.1 T'.hv.1 (T.cos ▸ T.s.ang.cos.sq) (T'.cos ▸ T'.s.ang.cos.sq)
    (x := c) (y := c) (x' := c') (y' := c') (z := c * cosOf t) (z' := c' * cosOf t') (by rw [T.cos]; exact Replica.smul r α) (by rw [T'.cos]; /-> ⊢ Replica (fun x y => β • restF p' q' t' x y) (cosOf t') c' c' (c' * cosOf t') (β ^ 2 * …) -/ exact Replica.smul r' β)
    (fun x y => by rw [T.cos]; linarith only [mul_le_mul_of_nonneg_right hc.2 (n t x y)]) (fun x y => by rw [T'.cos]; linarith only [mul_le_mul_of_nonneg_right hc'.2 (n t' x y)]) fun x y x' y' => ?_
  --> x y x' y' : ℝ
  --> ⊢ 0 ≤ c * x ^ 2 + c * y ^ 2 + 2 * (c * cosOf t) * x * y + (c' * x' ^ 2 + c' * y' ^ 2 + 2 * (c' * cosOf t') * x' * y') + 2 * ((B u) u' * x * x' + (B u) v' * x * y' + (B v) u' * y * x' + (B v) v' * y * y')
  rw [h.symm u' u, h.symm u' v, h.symm v' u, h.symm v' v] at l'
  --> l' : ∀ (x y x' y' : ℝ), -(2 * ((B u) u' * x * x' + (B v) u' * x * y' + (B u) v' * y * x' + (B v) v' * y * y')) ≤ …
  rcases le_total c c' with o | o <;> linarith only [l x y x' y', l' x' y' x y, mul_le_mul_of_nonneg_right o (n t x y), mul_le_mul_of_nonneg_right o (n t' x' y')]

end Rest

/-! ### The energy of the field on one particle -/
section Sums
variable {ι : Type} [DecidableEq ι] {S : Finset ι}

def Tot (S : Finset ι) (f : ι → ℝ) (g : ι → ι → ℝ) (h : ι → ι → ι → ℝ) : ℝ :=
  ∑ j ∈ S, (f j + ∑ k ∈ S.erase j, (g j k + ∑ l ∈ (S.erase j).erase k, h j k l))

lemma sum_flip {M : Type} [AddCommMonoid M] (S : Finset ι) (g : ι → ι → M) : ∑ j ∈ S, ∑ k ∈ S.erase j, g k j = ∑ j ∈ S, ∑ k ∈ S.erase j, g j k :=
  sum_comm' fun j k => by simp only [mem_erase]; /-> ⊢ j ∈ S ∧ k ≠ j ∧ k ∈ S ↔ (j ≠ k ∧ j ∈ S) ∧ k ∈ S -/ tauto

lemma sum_sym_le {g : ι → ι → ℝ} (h : ∀ j ∈ S, ∀ k ∈ S.erase j, 0 ≤ g j k + g k j) : 0 ≤ ∑ j ∈ S, ∑ k ∈ S.erase j, g j k := by
  have := sum_nonneg fun j hj => sum_nonneg (h j hj)
  --> this : 0 ≤ ∑ i ∈ S, ∑ i_1 ∈ S.erase i, (g i i_1 + g i_1 i)
  simp only [sum_add_distrib] at this; /-> this : 0 ≤ ∑ x ∈ S, ∑ x_1 ∈ S.erase x, g x x_1 + ∑ x ∈ S, ∑ x_1 ∈ S.erase x, g x_1 x -/ linarith [sum_flip S g]

lemma mem_flip {j k : ι} (hj : j ∈ S) (hk : k ∈ S.erase j) : k ∈ S ∧ j ∈ S.erase k := by simp only [mem_erase] at *; /-> hk : k ≠ j ∧ k ∈ S  ⊢ k ∈ S ∧ j ≠ k ∧ j ∈ S -/ tauto

lemma Tot.add {x y f g h f' g' h'} (a : x ≤ Tot S f g h) (b : y ≤ Tot S f' g' h') :
    x + y ≤ Tot S (fun j => f j + f' j) (fun j k => g j k + g' j k) (fun j k l => h j k l + h' j k l) := by
  simp only [Tot, sum_add_distrib] at *; linarith

lemma Tot.smul {x c f g h} (a : x ≤ Tot S f g h) (hc : 0 ≤ c) : c * x ≤ Tot S (fun j => c * f j) (fun j k => c * g j k) (fun j k l => c * h j k l) := by
  simpa only [Tot, mul_sum, mul_add] using mul_le_mul_of_nonneg_left a hc

lemma Tot.mono {x y f g h f' g' h'} (a : x ≤ Tot S f g h) (l : -x ≤ y) (l1 : ∀ j ∈ S, f j + f' j ≤ 0) (l2 : ∀ j ∈ S, ∀ k ∈ S.erase j, g j k + g' j k ≤ 0)
    (l3 : ∀ j k l, h j k l + h' j k l = 0) : Tot S f' g' h' ≤ y := by
  have := (Tot.add a (le_refl (Tot S f' g' h'))).trans (sum_nonpos fun j hj => add_nonpos (l1 j hj) (sum_nonpos fun k hk => add_nonpos (l2 j hj k hk) (sum_nonpos fun l _ => (l3 j k l).le)))
  --> this : x + Tot S f' g' h' ≤ 0
  linarith

lemma Tot.mul1 (S : Finset ι) (f : ι → ι → ℝ) (h : ι → ℝ) : 0 ≤ Tot S (fun j => -(h j * ∑ k ∈ S.erase j, f j k)) (fun j k => h j * f j k) (fun _ _ _ => 0) := by simp [Tot, mul_sum]

lemma Tot.mul2 (S : Finset ι) (f g : ι → ι → ℝ) : 0 ≤ Tot S (fun _ => 0) (fun j l => -((∑ k ∈ (S.erase j).erase l, f j k) * g j l)) (fun j k l => f j k * g j l) :=
  sum_nonneg fun j _ => by simp only [sum_add_distrib, sum_neg_distrib, sum_mul]; rw [sum_flip _ fun k l => f j k * g j l]; /-> ⊢ 0 ≤ 0 + (-∑ j_1 ∈ S.erase j, ∑ k ∈ (S.erase j).erase j_1, f j j_1 * g j k + ∑ x ∈ S.erase j, ∑ x_1 ∈ (S.erase j).erase x, f j x * g j x_1) -/ simp only [neg_add_cancel, add_zero, le_refl]

lemma Tot.square (S : Finset ι) (s u v w : ι → ι → ℝ) (n : ℕ) : 0 ≤ Tot S (fun _ => 0) (fun j k => s j k * s j k * square n (s j k) (u j k) (v j k) (w j k) (s j k) (u j k) (v j k) (w j k))
    (fun j k l => s j k * s j l * square n (s j k) (u j k) (v j k) (w j k) (s j l) (u j l) (v j l) (w j l)) := by
  refine sum_nonneg fun j _ => ?_
  --> j : ι;  x✝ : j ∈ S
  --> ⊢ 0 ≤ (fun x => 0) j + ∑ k ∈ S.erase j, (… j k + ∑ l ∈ (S.erase j).erase k, (fun j k l => …) j k l)
  rw [zero_add, sum_congr rfl fun k hk => add_sum_erase _ (fun l => s j k * s j l * Hardy.square n (s j k) (u j k) (v j k) (w j k) (s j l) (u j l) (v j l) (w j l)) hk]
  --> ⊢ 0 ≤ ∑ k ∈ S.erase j, ∑ x ∈ S.erase j, s j k * s j x * Hardy.square n (s j k) (u j k) (v j k) (w j k) (s j x) (u j x) (v j x) (w j x)
  generalize S.erase j = T
  --> T : Finset ι  ⊢ 0 ≤ ∑ k ∈ T, ∑ x ∈ T, …
  induction n with
  --> ⊢ 0 ≤ ∑ k ∈ T, ∑ x ∈ T, s j k * s j x * Hardy.square 0 (s j k) (u j k) (v j k) (w j k) (s j x) (u j x) (v j x) (w j x)
  | zero => unfold Hardy.square; simp
  | succ n ih =>
    --> ih : 0 ≤ ∑ k ∈ T, ∑ x ∈ T, s j k * s j x * Hardy.square n (s j k) (u j k) (v j k) (w j k) (s j x) (u j x) (v j x) (w j x)
    --> ⊢ 0 ≤ ∑ k ∈ T, ∑ x ∈ T, s j k * s j x * Hardy.square (n + 1) (s j k) (u j k) (v j k) (w j k) (s j x) (u j x) (v j x) (w j x)
    refine (add_nonneg (add_nonneg ih (mul_self_nonneg (∑ k ∈ T, s j k * poly (90 + n) (2 * (v j k * w j k) - 1) (u j k))))
      (mul_self_nonneg (∑ k ∈ T, s j k * (v j k - w j k) * poly (95 + n) (2 * (v j k * w j k) - 1) (u j k)))).trans_eq ?_
    simp only [sum_mul_sum, ← sum_add_distrib, Hardy.square.eq_1 (n + 1), Nat.add_one_ne_zero, if_false, Nat.add_sub_cancel]
    exact sum_congr rfl fun k _ => sum_congr rfl fun l _ => by ring

end Sums

def dcos (l m n : ℝ) : ℝ := (l ^ 2 + m ^ 2 - n ^ 2) / (2 * l * m)
def dsize (l m n : ℝ) : ℝ := (√((l ^ 2 + m ^ 2 + n ^ 2) / 2))⁻¹
/-- The description of a triangle with the sides `l`, `m` at a vertex, and `n` opposite to it. -/
def dat (l m n : ℝ) : ℕ → ℝ
  | 0 => (l + m)⁻¹ | 1 => l * (l + m)⁻¹ | 2 => m * (l + m)⁻¹ | 3 => tauOf (dcos l m n) | 4 => dsize l m n | 5 => l * dsize l m n
  | 6 => m * dsize l m n | 7 => n * dsize l m n | 8 => dcos l m n | 9 => dcos l m n / m | _ => dcos l m n / (l * m)
def oneD (T : ℕ → ℝ) : ℝ := oneT (T 0) (T 1) (T 2) (T 3) (T 4) (T 5) (T 6) (T 7) (T 8) (T 10)
def bothD (T U : ℕ → ℝ) : ℝ := bothT (T 0) (T 1) (T 2) (T 3) (T 4) (T 5) (T 6) (T 7) (U 0) (U 1) (U 2) (U 3) (U 4) (U 5) (U 6) (U 7) (U 8) (U 9)
def twoD (T U : ℕ → ℝ) (d : ℝ) : ℝ := twoT (T 0) (T 1) (T 2) (T 3) (T 4) (T 5) (U 0) (U 1) (U 2) (U 3) (U 4) (U 5) (U 8) (U 9) d
def kD (T : ℕ → ℝ) : ℝ := kbar (T 4) (T 5) (T 6) (T 7)

lemma dcos_symm (l m n : ℝ) : dcos l m n = dcos m l n := by unfold dcos; ring
lemma dsize_symm (l m n : ℝ) : dsize l m n = dsize m l n := by unfold dsize; /-> ⊢ (√((l ^ 2 + m ^ 2 + n ^ 2) / 2))⁻¹ = (√((m ^ 2 + l ^ 2 + n ^ 2) / 2))⁻¹ -/ rw [add_comm (l ^ 2)]

lemma Checks.stand_ins (C : Checks) {l m n : ℝ} (l0 : 0 < l) (m0 : 0 < m) (n0 : 0 ≤ n) (T : Shape (dat l m n 1) (dat l m n 2) (dat l m n 3)) (ec : cosOf (dat l m n 3) = dcos l m n) :
    0 ≤ dat l m n 0 * kzero (dat l m n 1) (dat l m n 2) (dat l m n 3) ∧ dat l m n 0 * kzero (dat l m n 1) (dat l m n 2) (dat l m n 3) ≤ kD (dat l m n) := by
  obtain ⟨y, hy, ey⟩ := T.side
  --> y : ℝ;  hy : In01 y;  ey : sideOf y (dat l m n 3) = dat l m n 1
  have a := C.c16 hy T.ang.in01 in0 in0; have b := C.c17 hy T.ang.in01 in0 in0
  --> a : (fun a b c d => 0 ≤ check16 a b c d) y (dat l m n 3) 0 0
  --> b : (fun a b c d => 0 ≤ check17 a b c d) y (dat l m n 3) 0 0
  simp only [check16, check17, ey, T.sum, sub_nonneg] at a b
  --> a : 0 ≤ kone (dat l m n 1) (dat l m n 2) (dat l m n 3)
  rw [show ∀ p q t, kzero p q t = p * kone p q t by simp [kzero, kF, kone]]
  --> ⊢ 0 ≤ dat l m n 0 * (dat l m n 1 * kone (dat l m n 1) (dat l m n 2) (dat l m n 3)) ∧ dat l m n 0 * (dat l m n 1 * kone (dat l m n 1) (dat l m n 2) (dat l m n 3)) ≤ kD (dat l m n)
  generalize dat l m n 3 = t at *
  --> t : ℝ;  T : Shape (dat l m n 1) (dat l m n 2) t;  ec : cosOf t = dcos l m n
  --> ey : sideOf y t = dat l m n 1;  a : 0 ≤ kone (dat l m n 1) (dat l m n 2) t
  --> b : kone (dat l m n 1) (dat l m n 2) t ≤ sqr (√(sig (dat l m n 1) (dat l m n 2) t))⁻¹ * poly 40 (2 * (dat l m n 2 * (√(sig (dat l m n 1) (dat l m n 2) t))⁻¹ * (√(sqr (dat l m n 1 - dat l m n 2) + 2 * (dat l m n 1 * dat l m n 2 * (sqr (1 - t) * (1 + sqr t)⁻¹))) * (√(sig (dat l m n 1) (dat l m n 2) t))⁻¹)) - 1) (dat l m n 1 * (√(sig (dat l m n 1) (dat l m n 2) t))⁻¹)
  --> ⊢ 0 ≤ dat l m n 0 * (dat l m n 1 * kone (dat l m n 1) (dat l m n 2) t) ∧ dat l m n 0 * (dat l m n 1 * kone (dat l m n 1) (dat l m n 2) t) ≤ kD (dat l m n)
  simp only [kD, kbar, dat] at a b ⊢
  --> a : 0 ≤ kone (l * (l + m)⁻¹) (m * (l + m)⁻¹) t
  --> b : kone (l * (l + m)⁻¹) (m * (l + m)⁻¹) t ≤ sqr (√(sig (l * (l + m)⁻¹) (m * (l + m)⁻¹) t))⁻¹ * poly 40 (2 * (m * (l + m)⁻¹ * (√(sig (l * (l + m)⁻¹) (m * (l + m)⁻¹) t))⁻¹ * (√(sqr (l * (l + m)⁻¹ - m * (l + m)⁻¹) + 2 * (l * (l + m)⁻¹ * (m * (l + m)⁻¹) * (sqr (1 - t) * (1 + sqr t)⁻¹))) * (√(sig (l * (l + m)⁻¹) (m * (l + m)⁻¹) t))⁻¹)) - 1) (l * (l + m)⁻¹ * (√(sig (l * (l + m)⁻¹) (m * (l + m)⁻¹) t))⁻¹)
  --> ⊢ 0 ≤ (l + m)⁻¹ * (l * (l + m)⁻¹ * kone (l * (l + m)⁻¹) (m * (l + m)⁻¹) t) ∧ (l + m)⁻¹ * (l * (l + m)⁻¹ * kone (l * (l + m)⁻¹) (m * (l + m)⁻¹) t) ≤ dsize l m n * (l * dsize l m n) * poly 40 (2 * (m * dsize l m n * (n * dsize l m n)) - 1) (l * dsize l m n)
  refine ⟨by positivity, ?_⟩
  --> ⊢ (l + m)⁻¹ * (l * (l + m)⁻¹ * kone (l * (l + m)⁻¹) (m * (l + m)⁻¹) t) ≤ dsize l m n * (l * dsize l m n) * poly 40 (2 * (m * dsize l m n * (n * dsize l m n)) - 1) (l * dsize l m n)
  have e1 : sig (l * (l + m)⁻¹) (m * (l + m)⁻¹) t = (l ^ 2 + m ^ 2 + n ^ 2) / 2 / (l + m) ^ 2 := by simp only [sig, ec, dcos, sqr]; field_simp; /-> ⊢ (l ^ 2 + m ^ 2) * 2 - (l ^ 2 + m ^ 2 - n ^ 2) = l ^ 2 + m ^ 2 + n ^ 2 -/ ring
  have e2 : sqr (1 - t) * (1 + sqr t)⁻¹ = 1 - cosOf t := by simp only [cosOf, sqr_eq]; field_simp; /-> ⊢ (1 - t) ^ 2 = 1 + t ^ 2 - t * 2 -/ ring
  have e3 : sqr (l * (l + m)⁻¹ - m * (l + m)⁻¹) + 2 * (l * (l + m)⁻¹ * (m * (l + m)⁻¹) * (1 - cosOf t)) = (n * (l + m)⁻¹) ^ 2 := by simp only [ec, dcos, sqr]; field_simp; /-> ⊢ (l - m) ^ 2 + (l * m * 2 - (l ^ 2 + m ^ 2 - n ^ 2)) = n ^ 2 -/ ring
  have e4 (x) : x * (l + m)⁻¹ * ((l + m) * dsize l m n) = x * dsize l m n := by field_simp
  rw [e1, e2, e3, Real.sqrt_div' _ (sq_nonneg _), Real.sqrt_sq (by positivity), Real.sqrt_sq (by positivity), inv_div, div_eq_mul_inv (l + m), ← dsize, e4, e4, e4, sqr] at b
  --> b : … ≤ (l + m) * dsize l m n * ((l + m) * dsize l m n) * poly 40 (2 * (m * dsize l m n * (n * dsize l m n)) - 1) (l * dsize l m n)
  grw [b]; generalize poly _ _ _ = x; field_simp; /-> x : ℝ  ⊢ dsize l m n ^ 2 * x ≤ dsize l m n ^ 2 * x -/ rfl

lemma slack_le {l I : ℝ} (hl : 0 < l) (hI : 0 < I) : I ^ 2 * ((l * I + 0.125)⁻¹ ^ 2 * (1 + 0.25 * (l * I + 0.125)⁻¹ +
    (l * I + 0.125)⁻¹ ^ 2 * (0.046875 + 0.0078125 * (l * I + 0.125)⁻¹ + 0.001220703125 * (l * I + 0.125)⁻¹ ^ 2))) ≤ l⁻¹ ^ 2 := by
  field_simp; /-> ⊢ I ^ 2 * l ^ 2 * ((I * l + 0.125) ^ 3 * (I * l + 0.125 + 0.25) + ((I * l + 0.125) * ((I * l + 0.125) * 46875e-6 + 78125e-7) + 1220703125e-12)) ≤ (I * l + 0.125) ^ 6 -/ linarith only [mul_pos hl hI]

section Vertex
variable {Ω E ι : Type} [MeasurableSpace Ω] [AddCommGroup E] [Module ℝ E] [DecidableEq ι]
variable {μ : Measure Ω} {Y : E →ₗ[ℝ] Ω → Space} {B : E →ₗ[ℝ] E →ₗ[ℝ] ℝ} {S : Finset ι} {e : ι → E}
open Numerics (nn pa pb pmu plam)

/-- The unit vectors along the edges at one vertex of a network. -/
structure Fan (B : E →ₗ[ℝ] E →ₗ[ℝ] ℝ) (S : Finset ι) (e : ι → E) : Prop where
  card : (S.card : ℝ) = nn - 1
  one : ∀ j ∈ S, IsOne B (e j)
  ang : ∀ j ∈ S, ∀ k ∈ S.erase j, Ang (B (e j) (e k))
  three : ∀ j ∈ S, ∀ k l, B (e j) (e k) * B (e j) (e l) ≤ B (e k) (e l)
  four : ∀ j ∈ S, ∀ k ∈ S, ∀ l ∈ S, ∀ m x y, B (e j) (e l) = x * B (e j) (e j) + B (e j) (e k) * y → B (e k) (e l) = y * B (e k) (e k) + B (e j) (e k) * x → x * B (e j) (e m) + y * B (e k) (e m) ≤ B (e l) (e m)

lemma Fan.cone (F : Fan B S e) (h : IsG μ Y B) {j k l} (hj : j ∈ S) (hk : k ∈ S.erase j) (hl : l ∈ (S.erase j).erase k) : Cone3 (B (e j) (e k)) (B (e j) (e l)) (B (e k) (e l)) := by
  have k' := mem_of_mem_erase hk; have l' := mem_of_mem_erase (mem_of_mem_erase hl)
  --> k' : k ∈ S;  l' : l ∈ S
  refine ⟨F.ang j hj l (mem_of_mem_erase hl), F.ang k k' l (by grind), F.three j hj k l, h.symm (e k) (e j) ▸ F.three k k' j l, by simpa only [h.symm (e l)] using F.three l l' j k, ?_⟩
  --> ⊢ (B (e j)) (e l) ^ 2 + (B (e k)) (e l) ^ 2 - 2 * (B (e j)) (e k) * (B (e j)) (e l) * (B (e k)) (e l) ≤ 1 - (B (e j)) (e k) ^ 2
  have := h.cs (e k - B (e j) (e k) • e j) (e l - B (e j) (e l) • e j)
  --> this : (B (e k - (B (e j)) (e k) • e j)) (e l - (B (e j)) (e l) • e j) ^ 2 ≤ (B (e k - (B (e j)) (e k) • e j)) (e k - (B (e j)) (e k) • e j) * (B (e l - (B (e j)) (e l) • e j)) (e l - (B (e j)) (e l) • e j)
  simp [(F.one j hj).1, (F.one k k').1, (F.one l l').1, h.symm (e k) (e j), h.symm (e l) (e j)] at this; /-> this : ((B (e k)) (e l) - (B (e j)) (e l) * (B (e j)) (e k)) ^ 2 ≤ (1 - (B (e j)) (e k) * (B (e j)) (e k)) * (1 - (B (e j)) (e l) * (B (e j)) (e l)) -/ linarith

lemma card_erase_real {j : ι} (hj : j ∈ S) : ((S.erase j).card : ℝ) = S.card - 1 := cast_card_erase_of_mem hj

lemma Fan.rests (F : Fan B S e) (C : Checks) (h : IsG μ Y B) {p t I : ι → ι → ℝ} (st : ∀ j k, t k j = t j k) (sI : ∀ j k, I k j = I j k) (T : ∀ j ∈ S, ∀ k ∈ S.erase j, Span B (e j) (e k) (p j k) (p k j) (t j k))
    {d : ι → ι → Lp Space 2 μ} (ed : ∀ j k, I j k • v2 μ (restF (p j k) (p k j) (t j k)) (Y (e j)) (Y (e k)) = d j k) :
    ⟪∑ j ∈ S, ∑ k ∈ S.erase j, d j k, ∑ j ∈ S, ∑ k ∈ S.erase j, d j k⟫ ≤ Tot S (fun _ => 0) (fun j k => 2 * (I j k ^ 2 * polyc 7 20 (p j k - p k j) (t j k) 1))
      (fun j k l => 2 * (I j k ^ 2 * Dsym (p j k) (p k j) (t j k) (B (e j) (e l)) (B (e k) (e l)))) := by
  have sd (j k) : d k j = d j k := by rw [← ed, ← ed, st, sI, rest_symm]
  obtain ⟨n3, e3⟩ : ∃ f : ι → ι → ℝ, ∀ j k, I j k ^ 2 * polyc 7 20 (p j k - p k j) (t j k) 1 = f j k := ⟨_, fun _ _ => rfl⟩
  obtain ⟨n4, e4⟩ : ∃ f : ι → ι → ι → ℝ, ∀ j k l, I j k ^ 2 * Dpoly 100 (p j k - p k j) (t j k) (B (e j) (e l)) (B (e k) (e l)) = f j k l := ⟨_, fun _ _ _ => rfl⟩
  obtain ⟨n5, e5⟩ : ∃ f : ι → ι → ι → ℝ, ∀ j k l, I j k ^ 2 * psi (p j k) (p k j) (t j k) (B (e j) (e l)) (B (e k) (e l)) = f j k l := ⟨_, fun _ _ _ => rfl⟩
  have b3 (j k) (m : j ∈ S ∧ k ∈ S.erase j) : ⟪d j k, d j k⟫ ≤ n3 j k := by
    rw [← ed, ← e3, real_inner_smul_left, real_inner_smul_right]; /-> ⊢ I j k * (I j k * ⟪v2 μ (restF (p j k) (p k j) (t j k)) (Y (e j)) (Y (e k)), v2 μ (restF (p j k) (p k j) (t j k)) (Y (e j)) (Y (e k))⟫) ≤ I j k ^ 2 * polyc 7 20 (p j k - p k j) (t j k) 1 -/ linear_combination I j k ^ 2 * (T j m.1 k m.2).same C h
  have b4 (j k l) (m : j ∈ S ∧ k ∈ S ∧ l ∈ S ∧ j ≠ k ∧ j ≠ l ∧ k ≠ l) : 2 * ⟪d j k, d j l⟫ ≤ n4 j k l + n4 j l k := by
    have T1 := T j m.1 k (by clear * - m; grind); have T2 := T j m.1 l (by clear * - m; /-> ⊢ l ∈ S.erase j -/ grind)
    --> T1 : Span B (e j) (e k) (p j k) (p k j) (t j k);  T2 : Span B (e j) (e l) (p j l) (p l j) (t j l)
    have K := F.cone h m.2.1 (k := l) (l := j) (by clear * - m; grind) (by clear * - m; /-> ⊢ j ∈ (S.erase k).erase l -/ grind)
    --> K : Cone3 ((B (e k)) (e l)) ((B (e k)) (e j)) ((B (e l)) (e j))
    rw [(T1.symm h).cos, (T2.symm h).cos] at K
    --> K : Cone3 ((B (e k)) (e l)) (cosOf (t j k)) (cosOf (t j l))
    simpa only [ed, ← T1.cos, ← T2.cos, ← e4, h.symm (e l) (e k)] using T1.edge (I j k) (I j l) T2 C h K
  have b5 (j k l m) (M : j ∈ S ∧ k ∈ S.erase j ∧ l ∈ S ∧ m ∈ S.erase l ∧ l ≠ j ∧ l ≠ k ∧ m ≠ j ∧ m ≠ k) : 2 * ⟪d j k, d l m⟫ ≤ n5 j k l + n5 j k m + (n5 l m j + n5 l m k) := by
    obtain ⟨hj, hk, hl, hm, M⟩ := M
    --> hj : j ∈ S;  hk : k ∈ S.erase j;  hl : l ∈ S;  hm : m ∈ S.erase l;  M : l ≠ j ∧ l ≠ k ∧ m ≠ j ∧ m ≠ k
    simpa only [ed, mul_add, e5] using (T j hj k hk).vertex (I j k) (I l m) (T l hl m hm) C h (F.cone h hj hk (by clear * - M hl; grind)) (F.cone h hj hk (by clear * - M hm; /-> ⊢ m ∈ (S.erase j).erase k -/ grind))
      (F.cone h hl hm (by clear * - M hj; grind)) (F.cone h hl hm (by clear * - M hk; grind)) (F.four j hj k (mem_of_mem_erase hk) l hl m) (F.four l hl m (mem_of_mem_erase hm) j hj k)
  let β (j k l m) := if l = j then (if m = k then n3 j k else n4 j k m) else if l = k then (if m = j then n3 j k else n4 k j m) else
    if m = j then n4 j k l else if m = k then n4 k j l else n5 j k l + n5 j k m
  have key : ∀ j ∈ S, ∀ k ∈ S.erase j, ∀ l ∈ S, ∀ m ∈ S.erase l, 2 * ⟪d j k, d l m⟫ ≤ β j k l m + β l m j k := by
    clear * - sd b3 b4 b5
    intro j hj k hk l hl m hm
    --> j : ι;  hj : j ∈ S;  k : ι;  hk : k ∈ S.erase j;  l : ι;  hl : l ∈ S;  m : ι;  hm : m ∈ S.erase l
    obtain ⟨a, k'⟩ := mem_erase.1 hk; obtain ⟨b, m'⟩ := mem_erase.1 hm
    --> a : k ≠ j;  k' : k ∈ S;  b : m ≠ l;  m' : m ∈ S
    have u := b3 j k ⟨hj, hk⟩; have v := b3 l m ⟨hl, hm⟩
    --> u : ⟪d j k, d j k⟫ ≤ n3 j k;  v : ⟪d l m, d l m⟫ ≤ n3 l m
    have a' := a.symm; have b' := b.symm
    --> a' : j ≠ k;  b' : l ≠ m
    by_cases c1 : l = j
    --> c1 : l = j
    · subst c1; by_cases c : m = k
      --> hj : l ∈ S;  hk : k ∈ S.erase l;  a : k ≠ l;  u : ⟪d l k, d l k⟫ ≤ n3 l k;  a' : l ≠ k;  c : m = k
      --> ⊢ 2 * ⟪d l k, d l m⟫ ≤ β l k l m + β l m l k
      · subst c; simp only [β, if_true]; /-> k' : m ∈ S;  hk : m ∈ S.erase l;  a : m ≠ l;  u : ⟪d l m, d l m⟫ ≤ n3 l m;  a' : l ≠ m  ⊢ 2 * ⟪d l m, d l m⟫ ≤ n3 l m + n3 l m -/ linarith only [u]
      --> hj : l ∈ S;  hk : k ∈ S.erase l;  a : k ≠ l;  u : ⟪d l k, d l k⟫ ≤ n3 l k;  a' : l ≠ k;  c : ¬m = k
      --> ⊢ 2 * ⟪d l k, d l m⟫ ≤ β l k l m + β l m l k
      · simpa [β, c, Ne.symm c] using b4 l k m (by simp [*, Ne.symm c])
    --> c1 : ¬l = j
    by_cases c2 : l = k
    --> c2 : l = k
    · subst c2; by_cases c : m = j
      --> hk : l ∈ S.erase j;  a : l ≠ j;  k' : l ∈ S;  u : ⟪d j l, d j l⟫ ≤ n3 j l;  a' : j ≠ l;  c : m = j
      --> ⊢ 2 * ⟪d j l, d l m⟫ ≤ β j l l m + β l m j l
      · subst c; simp only [β, a, a', if_true, if_false]; rw [sd m l] at v ⊢; /-> v : ⟪d m l, d m l⟫ ≤ n3 l m;  hj : m ∈ S;  c1 : ¬l = m;  hk : l ∈ S.erase m;  a : l ≠ m;  u : ⟪d m l, d m l⟫ ≤ n3 m l;  a' : m ≠ l  ⊢ 2 * ⟪d m l, d m l⟫ ≤ n3 m l + n3 l m -/ linarith only [u, v]
      --> hk : l ∈ S.erase j;  a : l ≠ j;  k' : l ∈ S;  u : ⟪d j l, d j l⟫ ≤ n3 j l;  a' : j ≠ l;  c : ¬m = j
      --> ⊢ 2 * ⟪d j l, d l m⟫ ≤ β j l l m + β l m j l
      · simpa [β, c, Ne.symm c, a, a', sd j l] using b4 l j m (by simp [*, Ne.symm c])
    --> c2 : ¬l = k
    have c1' := Ne.symm c1; have c2' := Ne.symm c2
    --> c1' : j ≠ l;  c2' : k ≠ l
    by_cases c3 : m = j
    --> c3 : m = j
    · subst c3; /-> hj : m ∈ S;  hk : k ∈ S.erase m;  a : k ≠ m;  u : ⟪d m k, d m k⟫ ≤ n3 m k;  a' : m ≠ k;  c1 : ¬l = m;  c1' : m ≠ l  ⊢ 2 * ⟪d m k, d l m⟫ ≤ β m k l m + β l m m k -/ simpa [β, c1, c2, c1', c2', a, sd l m] using b4 m k l (by simp [*])
    --> c3 : ¬m = j
    by_cases c4 : m = k
    --> c4 : m = k
    · subst c4; /-> hk : m ∈ S.erase j;  a : m ≠ j;  k' : m ∈ S;  u : ⟪d j m, d j m⟫ ≤ n3 j m;  a' : j ≠ m;  c2 : ¬l = m;  c2' : m ≠ l  ⊢ 2 * ⟪d j m, d l m⟫ ≤ β j m l m + β l m j m -/ simpa [β, c1, c2, c1', c2', a, a', sd l m, sd j m] using b4 m j l (by simp [*])
    --> c4 : ¬m = k
    simpa [β, c1, c2, c3, c4, c1', c2', Ne.symm c3, Ne.symm c4] using b5 j k l m ⟨hj, hk, hl, hm, c1, c2, c3, c4⟩
  have sw : ∑ j ∈ S, ∑ k ∈ S.erase j, ∑ l ∈ S, ∑ m ∈ S.erase l, β l m j k = ∑ j ∈ S, ∑ k ∈ S.erase j, ∑ l ∈ S, ∑ m ∈ S.erase l, β j k l m := by
    simpa only [sum_sigma] using sum_comm (s := S.sigma S.erase) (t := S.sigma S.erase) (f := fun x y => β y.1 y.2 x.1 x.2)
  have := sum_le_sum fun j hj => sum_le_sum fun k hk => sum_le_sum fun l hl => sum_le_sum (key j hj k hk l hl)
  --> this : ∑ i ∈ S, ∑ i_1 ∈ S.erase i, ∑ i_2 ∈ S, ∑ i_3 ∈ S.erase i_2, 2 * ⟪d i i_1, d i_2 i_3⟫ ≤ ∑ i ∈ S, ∑ i_1 ∈ S.erase i, ∑ i_2 ∈ S, ∑ i_3 ∈ S.erase i_2, (β i i_1 i_2 i_3 + β i_2 i_3 i i_1)
  simp only [sum_add_distrib, ← mul_sum, ← inner_sum, ← sum_inner] at this
  --> this : 2 * ⟪∑ i ∈ S, ∑ i_1 ∈ S.erase i, d i i_1, ∑ i ∈ S, ∑ i_1 ∈ S.erase i, d i i_1⟫ ≤ ∑ x ∈ S, ∑ x_1 ∈ S.erase x, ∑ x_2 ∈ S, ∑ x_3 ∈ S.erase x_2, β x x_1 x_2 x_3 + ∑ x ∈ S, ∑ x_1 ∈ S.erase x, ∑ x_2 ∈ S, ∑ x_3 ∈ S.erase x_2, β x_2 x_3 x x_1
  rw [sw, ← two_mul] at this
  --> this : 2 * ⟪∑ i ∈ S, ∑ i_1 ∈ S.erase i, d i i_1, ∑ i ∈ S, ∑ i_1 ∈ S.erase i, d i i_1⟫ ≤ 2 * ∑ x ∈ S, ∑ x_1 ∈ S.erase x, ∑ x_2 ∈ S, ∑ x_3 ∈ S.erase x_2, β x x_1 x_2 x_3
  refine (le_of_mul_le_mul_left this two_pos).trans (sum_le_sum fun j hj => le_add_of_nonneg_of_le le_rfl (sum_le_sum fun k hk => ?_))
  --> j : ι;  hj : j ∈ S;  k : ι;  hk : k ∈ S.erase j
  --> ⊢ ∑ x ∈ S, ∑ x_1 ∈ S.erase x, β j k x x_1 ≤ … j k + ∑ l ∈ (S.erase j).erase k, (fun j k l => …) j k l
  have cd := (card_erase_real hk).trans (congrArg (· - 1) ((card_erase_real hj).trans (congrArg (· - 1) F.card)))
  --> cd : ↑(#((S.erase j).erase k)) = nn - 1 - 1 - 1
  have D (l) (hl : l ∈ (S.erase j).erase k) := C.Dsym_ge (T j hj k hk).s ((T j hj k hk).cos ▸ F.cone h hj hk hl)
  --> D : ∀ l ∈ (S.erase j).erase k, Dpoly 100 (p j k - p k j) (t j k) ((B (e j)) (e l)) ((B (e k)) (e l)) + Dpoly 100 (p k j - p j k) (t j k) ((B (e k)) (e l)) ((B (e j)) (e l)) + (nn - 4) * psi (p j k) (p k j) (t j k) ((B (e j)) (e l)) ((B (e k)) (e l)) ≤ Dsym (p j k) (p k j) (t j k) ((B (e j)) (e l)) ((B (e k)) (e l))
  have sp (f : ι → ℝ) : ∑ l ∈ S, f l = f j + (f k + ∑ l ∈ (S.erase j).erase k, f l) := by rw [add_sum_erase _ _ hk, add_sum_erase _ _ hj]
  have ne (l) (hl : l ∈ (S.erase j).erase k) : l ≠ j ∧ l ≠ k := by clear * - hl; grind
  have kj := ne_of_mem_erase hk
  --> kj : k ≠ j
  rw [sum_congr rfl fun l hl => sum_erase_eq_sub hl]; simp only [sp, e3]
  --> ⊢ β j k j j + (β j k j k + ∑ x ∈ (S.erase j).erase k, β j k j x) - β j k j j + (β j k k j + (β j k k k + ∑ x ∈ (S.erase j).erase k, β j k k x) - β j k k k + ∑ l ∈ (S.erase j).erase k, (β j k l j + (β j k l k + ∑ x ∈ (S.erase j).erase k, β j k l x) - β j k l l)) ≤ 2 * n3 j k + ∑ x ∈ (S.erase j).erase k, 2 * (I j k ^ 2 * Dsym (p j k) (p k j) (t j k) ((B (e j)) (e x)) ((B (e k)) (e x)))
  generalize (S.erase j).erase k = R at *
  --> R : Finset ι;  cd : ↑(#R) = nn - 1 - 1 - 1
  --> D : ∀ l ∈ R, Dpoly 100 (p j k - p k j) (t j k) ((B (e j)) (e l)) ((B (e k)) (e l)) + Dpoly 100 (p k j - p j k) (t j k) ((B (e k)) (e l)) ((B (e j)) (e l)) + (nn - 4) * psi (p j k) (p k j) (t j k) ((B (e j)) (e l)) ((B (e k)) (e l)) ≤ Dsym (p j k) (p k j) (t j k) ((B (e j)) (e l)) ((B (e k)) (e l))
  --> sp : ∀ (f : ι → ℝ), ∑ l ∈ S, f l = f j + (f k + ∑ l ∈ R, f l);  ne : ∀ l ∈ R, l ≠ j ∧ l ≠ k
  --> ⊢ β j k j j + (β j k j k + ∑ x ∈ R, β j k j x) - β j k j j + (β j k k j + (β j k k k + ∑ x ∈ R, β j k k x) - β j k k k + ∑ l ∈ R, (β j k l j + (β j k l k + ∑ x ∈ R, β j k l x) - β j k l l)) ≤ 2 * n3 j k + ∑ x ∈ R, …
  have r1 : ∑ m ∈ R, β j k j m = ∑ m ∈ R, n4 j k m := sum_congr rfl fun m hm => by simp [β, ne m hm]
  have r2 : ∑ m ∈ R, β j k k m = ∑ m ∈ R, n4 k j m := sum_congr rfl fun m hm => by simp [β, ne m hm, kj]
  have r3 (l) (hl : l ∈ R) : β j k l j + (β j k l k + ∑ m ∈ R, β j k l m) - β j k l l = n4 j k l + n4 k j l + (nn - 5) * n5 j k l + ∑ m ∈ R, n5 j k m := by
    rw [sum_congr rfl (g := fun m => n5 j k l + n5 j k m) fun m hm => by simp [β, ne m hm, ne l hl]]
    --> ⊢ β j k l j + (β j k l k + ∑ m ∈ R, (n5 j k l + n5 j k m)) - β j k l l = …
    simp [β, ne l hl, kj, sum_add_distrib, cd]; /-> ⊢ n4 j k l + (n4 k j l + ((nn - 1 - 1 - 1) * n5 j k l + ∑ x ∈ R, n5 j k x)) - (n5 j k l + n5 j k l) = … + ∑ x ∈ R, n5 j k x -/ ring
  have := sum_le_sum (s := R) (f := fun l => n4 j k l + n4 k j l + (nn - 4) * n5 j k l) fun l hl =>
    le_of_eq_of_le (by simp only [← e4, ← e5, sI j k, st j k]; ring) (mul_le_mul_of_nonneg_left (D l hl) (sq_nonneg (I j k)))
  --> this : ∑ i ∈ R, (n4 j k i + n4 k j i + (nn - 4) * n5 j k i) ≤ ∑ i ∈ R, I j k ^ 2 * Dsym (p j k) (p k j) (t j k) ((B (e j)) (e i)) ((B (e k)) (e i))
  rw [r1, r2, sum_congr rfl r3]; simp only [sum_add_distrib, ← mul_sum, sum_const, nsmul_eq_mul, cd, β, kj, kj.symm, if_true, if_false] at this ⊢
  --> this : ∑ x ∈ R, n4 j k x + ∑ x ∈ R, n4 k j x + (nn - 4) * ∑ i ∈ R, n5 j k i ≤ I j k ^ 2 * ∑ i ∈ R, …
  --> ⊢ n4 j k j + (n3 j k + ∑ m ∈ R, n4 j k m) - n4 j k j + (n3 j k + (n4 k j k + ∑ m ∈ R, n4 k j m) - n4 k j k + (∑ m ∈ R, n4 j k m + ∑ m ∈ R, n4 k j m + (nn - 5) * ∑ m ∈ R, n5 j k m + (nn - 1 - 1 - 1) * ∑ m ∈ R, n5 j k m)) ≤ 2 * n3 j k + 2 * (I j k ^ 2 * ∑ i ∈ R, Dsym (p j k) (p k j) (t j k) ((B (e j)) (e i)) ((B (e k)) (e i)))
  linarith only [this]

lemma Tot.jensen (cd : (S.card : ℝ) = nn - 1) {u α P : ι → ι → ℝ} (sP : ∀ j k, P k j = P j k) (p : ∀ j ∈ S, ∀ k ∈ S.erase j, 0 ≤ α j k ∧ 0 ≤ P j k) :
    0 ≤ Tot S (fun _ => 0) (fun j l => P j l * (u j l * u l j - (∑ k ∈ S.erase j, u j k) * ∑ k ∈ S.erase l, u l k))
      (fun j k l => P j l * ((u j k + α j k) * (2 * u l j + (nn - 3) * (u j k + α j k)) - 2 * α j k * ∑ k ∈ S.erase l, u l k)) := by
  have fl (f g) : Tot S (fun _ => 0) f g = ∑ j ∈ S, ∑ l ∈ S.erase j, (f j l + ∑ k ∈ (S.erase j).erase l, g j k l) :=
    sum_congr rfl fun j _ => by rw [zero_add, sum_add_distrib, sum_add_distrib, sum_flip _ (g j)]
  --> fl : ∀ (f : ι → ι → ℝ) (g : ι → ι → ι → ℝ), Tot S (fun x => 0) f g = ∑ j ∈ S, ∑ l ∈ S.erase j, (f j l + ∑ k ∈ (S.erase j).erase l, g j k l)
  rw [fl]; refine sum_sym_le fun j hj l hl => ?_
  --> j : ι;  hj : j ∈ S;  l : ι;  hl : l ∈ S.erase j
  --> ⊢ 0 ≤ … + ∑ k ∈ (S.erase j).erase l, … + (P l j * (u l j * u j l - (∑ k ∈ S.erase l, u l k) * ∑ k ∈ S.erase j, u j k) + ∑ k ∈ (S.erase l).erase j, P l j * ((u l k + α l k) * (2 * u j l + (nn - 3) * (u l k + α l k)) - 2 * α l k * ∑ k ∈ S.erase j, u j k))
  obtain ⟨l', j'⟩ := mem_flip hj hl
  --> l' : l ∈ S;  j' : j ∈ S.erase l
  have ex (j l) (U : ℝ) (R : Finset ι) : ∑ k ∈ R, ((u j k + α j k) * (2 * u l j + (nn - 3) * (u j k + α j k)) - 2 * α j k * U) =
      2 * u l j * ∑ k ∈ R, (u j k + α j k) + (nn - 3) * ∑ k ∈ R, (u j k + α j k) ^ 2 - 2 * U * ∑ k ∈ R, α j k := by
    simp only [mul_sum, ← sum_add_distrib, ← sum_sub_distrib]; /-> ⊢ … = ∑ x ∈ R, (2 * u l j * (u j x + α j x) + (nn - 3) * (u j x + α j x) ^ 2 - 2 * U * α j x) -/ exact sum_congr rfl fun _ _ => by ring
  have cs {j l} (hj : j ∈ S) (hl : l ∈ S.erase j) := (sq_sum_le_card_mul_sum_sq (s := (S.erase j).erase l) (f := fun k => u j k + α j k)).trans_eq (by rw [card_erase_real hl, card_erase_real hj, cd])
  --> cs : ∀ {j l : ι}, j ∈ S → l ∈ S.erase j → (∑ i ∈ (S.erase j).erase l, (u j i + α j i)) ^ 2 ≤ (nn - 1 - 1 - 1) * ∑ i ∈ (S.erase j).erase l, (u j i + α j i) ^ 2
  have a0 {j} (hj : j ∈ S) (l) : 0 ≤ ∑ k ∈ (S.erase j).erase l, α j k := sum_nonneg fun k hk => (p j hj k (mem_of_mem_erase hk)).1
  have c1 := cs hj hl; have c2 := cs l' j'
  --> c1 : (∑ i ∈ (S.erase j).erase l, (u j i + α j i)) ^ 2 ≤ (nn - 1 - 1 - 1) * ∑ i ∈ (S.erase j).erase l, (u j i + α j i) ^ 2
  --> c2 : (∑ i ∈ (S.erase l).erase j, (u l i + α l i)) ^ 2 ≤ (nn - 1 - 1 - 1) * ∑ i ∈ (S.erase l).erase j, (u l i + α l i) ^ 2
  rw [← mul_sum, ← mul_sum, ex, ex, ← add_sum_erase _ _ hl, ← add_sum_erase _ _ j', sP j l, ← mul_add, ← mul_add, ← mul_add]
  refine mul_nonneg (p j hj l hl).2 ?_
  have := sq_nonneg (∑ k ∈ (S.erase j).erase l, (u j k + α j k) - ∑ k ∈ (S.erase l).erase j, (u l k + α l k))
  --> this : 0 ≤ (∑ k ∈ (S.erase j).erase l, (u j k + α j k) - ∑ k ∈ (S.erase l).erase j, (u l k + α l k)) ^ 2
  --> ⊢ (long)
  simp only [sum_add_distrib] at c1 c2 this ⊢; /-> c1 : (∑ x ∈ (S.erase j).erase l, u j x + ∑ x ∈ (S.erase j).erase l, α j x) ^ 2 ≤ …;  c2 : (∑ x ∈ (S.erase l).erase j, u l x + ∑ x ∈ (S.erase l).erase j, α l x) ^ 2 ≤ …;  this : 0 ≤ (∑ x ∈ (S.erase j).erase l, u j x + ∑ x ∈ (S.erase j).erase l, α j x - (∑ x ∈ (S.erase l).erase j, u l x + ∑ x ∈ (S.erase l).erase j, α l x)) ^ 2  ⊢ (long) -/ linarith only [c1, c2, this, mul_nonneg (a0 hj l) (a0 l' j)]

theorem Fan.energy (F : Fan B S e) (C : Checks) (h : IsG μ Y B) {ℓ : ι → ℝ} {n : ι → ι → ℝ} (l0 : ∀ j ∈ S, 0 < ℓ j) (n0 : ∀ j k, 0 ≤ n j k) (sn : ∀ j k, n k j = n j k)
    (ec : ∀ j k, dcos (ℓ j) (ℓ k) (n j k) = B (e j) (e k)) (acute : ∀ j ∈ S, ∀ k ∈ S.erase j, B (e j) (e k) * ℓ j ≤ ℓ k) {z : E} (ez : ∀ j ∈ S, B (e j) z = (ℓ j)⁻¹) {D : ι → ι → ℕ → ℝ} (eD : ∀ j k, dat (ℓ j) (ℓ k) (n j k) = D j k)
    {K : ι → ℝ} (eK : ∀ j, ∑ k ∈ S.erase j, kD (D j k) = K j) {f : Ω → Space}
    (ef : f = ∑ j ∈ S, ((pa * (ℓ j)⁻¹) • (fun ω => pairF (Y (e j) ω)) + (pb / 2) • ∑ k ∈ S.erase j, D j k 0 • fun ω => triF (D j k 1 • Y (e j) ω) (D j k 2 • Y (e k) ω))) :
    MemLp f 2 μ ∧ Tot S (fun j => (pa - pa ^ 2 - (nn - 2) * (plam + 2 * pa * pb * 0.00000095367431640625)) * (ℓ j)⁻¹ ^ 2)
      (fun j k => oneD (D j k) + bothD (D j k) (D j k) - 2 * (nn - 3) * (D j k 4 ^ 2 * poly 67 0 (D j k 5)) +
        pb ^ 2 / 3 * ((K j - pmu * kD (D j k)) ^ 2 / 2 - D j k 8 * ((K j - pmu * kD (D j k)) * (K k - pmu * kD (D k j)) + pmu * (K k * kD (D j k) - K j * kD (D k j)))))
      (fun j k l => bothD (D j k) (D j l) + twoD (D j k) (D j l) (D k l 8) - D j k 4 * D j l 4 * gker 6 (D j k 5) (D j l 5)) ≤ ⟪vec μ f, vec μ (Y z)⟫ - ⟪vec μ f, vec μ f⟫ := by
  have a0 := C.pa; have b0 := C.pb
  --> a0 : 0 ≤ pa;  b0 : 0 ≤ pb
  have sI (j k) : D k j 0 = D j k 0 := by simp only [← eD, dat, add_comm]
  have st (j k) : D k j 3 = D j k 3 := by simp only [← eD, dat, ec, h.symm (e j)]
  have sS (j k) : D k j 4 = D j k 4 ∧ D k j 7 = D j k 7 := by simp only [← eD, dat, sn j k, dsize_symm (ℓ k), and_self]
  have d2 (j k) : D j k 2 = D k j 1 := by simp only [← eD, dat, add_comm]
  have d6 (j k) : D j k 6 = D k j 5 := by simp only [← eD, dat, sn j k, dsize_symm (ℓ k)]
  have d8 (j k) : D j k 8 = B (e j) (e k) ∧ D j k 9 = B (e j) (e k) * (ℓ k)⁻¹ ∧ D j k 10 = B (e j) (e k) * ((ℓ j)⁻¹ * (ℓ k)⁻¹) := by simp only [← eD, dat, ec, div_eq_mul_inv, mul_inv, and_self]
  have d1 (j k) : D j k 1 = ℓ j * D j k 0 := by simp only [← eD, dat]
  have I0 {j k} (hj : j ∈ S) (hk : k ∈ S.erase j) : 0 < D j k 0 := by rw [← eD]; /-> ⊢ 0 < dat (ℓ j) (ℓ k) (n j k) 0 -/ exact inv_pos.2 (add_pos (l0 j hj) (l0 k (mem_of_mem_erase hk)))
  have T (j) (hj : j ∈ S) (k) (hk : k ∈ S.erase j) : Span B (e j) (e k) (D j k 1) (D k j 1) (D j k 3) := by
    obtain ⟨k', j'⟩ := mem_flip hj hk
    --> k' : k ∈ S;  j' : j ∈ S.erase k
    obtain ⟨a, b⟩ := (F.ang j hj k hk).tau
    --> a : Ang (tauOf ((B (e j)) (e k)));  b : cosOf (tauOf ((B (e j)) (e k))) = (B (e j)) (e k)
    have := l0 j hj; have := l0 k k'
    --> this✝ : 0 < ℓ j;  this : 0 < ℓ k
    simp only [← eD, dat, ec, add_comm (ℓ k)]
    --> ⊢ Span B (e j) (e k) (ℓ j * (ℓ j + ℓ k)⁻¹) (ℓ k * (ℓ j + ℓ k)⁻¹) (tauOf ((B (e j)) (e k)))
    refine ⟨⟨by positivity, by positivity, by field_simp; ring, a, ?_, ?_⟩, F.one j hj, F.one k k', b.symm⟩ <;> rw [b, ← mul_assoc] <;> gcongr
    --> ⊢ (B (e j)) (e k) * ℓ j ≤ ℓ k
    · exact acute j hj k hk
    --> ⊢ (B (e j)) (e k) * ℓ k ≤ ℓ j
    · exact h.symm _ _ ▸ acute k k' j j'
  have kk {j k} (hj : j ∈ S) (hk : k ∈ S.erase j) : 0 ≤ D j k 0 * kzero (D j k 1) (D k j 1) (D j k 3) ∧ D j k 0 * kzero (D j k 1) (D k j 1) (D j k 3) ≤ kD (D j k) := by
    simpa only [eD, d2] using C.stand_ins (l0 j hj) (l0 k (mem_of_mem_erase hk)) (n0 j k) (by simpa only [eD, d2] using (T j hj k hk).s) (by rw [ec, eD, (T j hj k hk).cos])
  simp only [d2] at ef
  --> ef : f = ∑ x ∈ S, (((pa * (ℓ x)⁻¹) • fun ω => pairF (Y (e x) ω)) + (pb / 2) • ∑ x_1 ∈ S.erase x, D x x_1 0 • fun ω => triF (D x x_1 1 • Y (e x) ω) (D x_1 x 1 • Y (e x_1) ω))
  constructor
  --> ⊢ MemLp f 2 μ
  · rw [ef]; refine memLp_finset_sum' _ fun j hj => ?_
    --> j : ι;  hj : j ∈ S
    --> ⊢ MemLp (((pa * (ℓ j)⁻¹) • fun ω => pairF (Y (e j) ω)) + (pb / 2) • ∑ x ∈ S.erase j, D j x 0 • fun ω => triF (D j x 1 • Y (e j) ω) (D x j 1 • Y (e x) ω)) 2 μ
    have m := (F.one j hj).memLp h (f := pairF) hasK_pair
    --> m : MemLp (fun ω => pairF (Y (e j) ω)) 2 μ
    refine MemLp.add (m.const_smul (pa * (ℓ j)⁻¹)) (MemLp.const_smul ?_ (pb / 2))
    --> ⊢ MemLp (∑ x ∈ S.erase j, D j x 0 • fun ω => triF (D j x 1 • Y (e j) ω) (D x j 1 • Y (e x) ω)) 2 μ
    refine memLp_finset_sum' _ fun k hk => MemLp.const_smul ?_ (D j k 0)
    --> k : ι;  hk : k ∈ S.erase j  ⊢ MemLp (fun ω => triF (D j k 1 • Y (e j) ω) (D k j 1 • Y (e k) ω)) 2 μ
    have T := T j hj k hk
    --> T : Span B (e j) (e k) (D j k 1) (D k j 1) (D j k 3)
    exact ((C.hasK_tri T.s.p0 T.s.q0).2 h (u := e j) (v := e k) (by rw [T.hu.1, T.hv.1, T.cos, one_mul]; exact T.s.ang.cos.sq)).1
  obtain ⟨L, eL⟩ : ∃ L : ι → ℝ, ∀ j, ∑ k ∈ S.erase j, D j k 0 * kzero (D j k 1) (D k j 1) (D j k 3) = L j := ⟨_, fun _ => rfl⟩
  obtain ⟨U, eU⟩ : ∃ L : ι → ℝ, ∀ j, ∑ k ∈ S.erase j, D j k 0 * amp (D j k 1) (D k j 1) (D j k 3) = L j := ⟨_, fun _ => rfl⟩
  obtain ⟨d, ed⟩ : ∃ d : ι → ι → Lp Space 2 μ, ∀ j k, D j k 0 • v2 μ (restF (D j k 1) (D k j 1) (D j k 3)) (Y (e j)) (Y (e k)) = d j k := ⟨_, fun _ _ => rfl⟩
  obtain ⟨X, eX⟩ : ∃ X : ι → Lp Space 2 μ, ∀ j, X j = (pa * (ℓ j)⁻¹) • v1 μ pairF (Y (e j)) + pb • ((L j / 3) • vec μ (Y (e j)) + U j • v1 μ likeF (Y (e j))) := ⟨_, fun _ => rfl⟩
  have LU (j) (hj : j ∈ S) : 0 ≤ L j ∧ L j ≤ K j ∧ 0 ≤ U j := by
    rw [← eL, ← eK, ← eU]; /-> ⊢ 0 ≤ ∑ k ∈ S.erase j, D j k 0 * kzero (D j k 1) (D k j 1) (D j k 3) ∧ ∑ k ∈ S.erase j, D j k 0 * kzero (D j k 1) (D k j 1) (D j k 3) ≤ ∑ k ∈ S.erase j, kD (D j k) ∧ 0 ≤ ∑ k ∈ S.erase j, D j k 0 * amp (D j k 1) (D k j 1) (D j k 3) -/ exact ⟨sum_nonneg fun k hk => (kk hj hk).1, sum_le_sum fun k hk => (kk hj hk).2, sum_nonneg fun k hk => mul_nonneg (I0 hj hk).le (C.signs (T j hj k hk).s).1⟩
  have split : vec μ f = ∑ j ∈ S, X j + (pb / 2) • ∑ j ∈ S, ∑ k ∈ S.erase j, d j k := by
    let g (j k) := (D j k 0 * kzero (D j k 1) (D k j 1) (D j k 3) / 3) • vec μ (Y (e j)) + (D j k 0 * amp (D j k 1) (D k j 1) (D j k 3)) • v1 μ likeF (Y (e j))
    have a (j k) : D j k 0 • vec μ (fun ω => triF (D j k 1 • Y (e j) ω) (D k j 1 • Y (e k) ω)) = d j k + g j k + g k j := by
      rw [← ed, rest_eq]; simp only [g, sI j k, st j k, v2]; module
    have b (j) : (L j / 3) • vec μ (Y (e j)) + U j • v1 μ likeF (Y (e j)) = ∑ k ∈ S.erase j, g j k := by simp only [g, sum_add_distrib, ← sum_smul, ← sum_div, eL, eU]
    simp only [ef, map_sum, map_add, map_smul, a, eX, b, sum_add_distrib, ← smul_sum]; rw [sum_flip S g]; simp only [v1]; /-> ⊢ (∑ x ∈ S, (pa * (ℓ x)⁻¹) • (vec μ) fun ω => pairF (Y (e x) ω)) + (pb / 2) • (∑ x ∈ S, ∑ x_1 ∈ S.erase x, d x x_1 + ∑ x ∈ S, ∑ x_1 ∈ S.erase x, g x x_1 + ∑ x ∈ S, ∑ x_1 ∈ S.erase x, g x x_1) = (∑ x ∈ S, (pa * (ℓ x)⁻¹) • (vec μ) fun ω => pairF (Y (e x) ω)) + pb • ∑ x ∈ S, ∑ x_1 ∈ S.erase x, g x x_1 + (pb / 2) • ∑ x ∈ S, ∑ x_1 ∈ S.erase x, d x x_1 -/ module
  have XX (j l) (hj : j ∈ S) (hl : l ∈ S) : ⟪X j, X l⟫ = pa ^ 2 * (ℓ j)⁻¹ * (ℓ l)⁻¹ * ⟪v1 μ pairF (Y (e j)), v1 μ pairF (Y (e l))⟫ + pa * pb * B (e j) (e l) *
      (((ℓ l)⁻¹ * L j + (ℓ j)⁻¹ * L l) / 3 + ((ℓ l)⁻¹ * U j + (ℓ j)⁻¹ * U l) * (B (e j) (e l) ^ 2 * (2 - B (e j) (e l) ^ 2)⁻¹)) + pb ^ 2 * (B (e j) (e l) * L j * L l / 3 + U j * U l * (B (e j) (e l) * ppr (B (e j) (e l)))) := by
    have u := F.one j hj; have v := F.one l hl
    --> u : IsOne B (e j);  v : IsOne B (e l)
    simp only [eX, inner_add_left, inner_add_right, real_inner_smul_left, real_inner_smul_right, real_inner_comm (v1 μ _ _) (vec μ _), real_inner_comm (v1 μ pairF _) (v1 μ likeF _),
      u.lin_dots h, v.lin_dots h, (u.dots h v).1, (u.dots h v).2.1, (v.dots h u).2.1, h.symm (e l) (e j)]; ring
  have P1 : ⟪∑ j ∈ S, X j, ∑ j ∈ S, X j⟫ - ⟪∑ j ∈ S, X j, vec μ (Y z)⟫ ≤ Tot S (fun j => (pa ^ 2 - pa) * (ℓ j)⁻¹ ^ 2 + (ℓ j)⁻¹ * ((2 * pa * pb / 3 - pb) * L j + 2 * pa * pb * U j) + pb ^ 2 * (K j ^ 2 / 3 + U j ^ 2 * ppr 1))
      (fun j l => B (e j) (e l) * (pa ^ 2 * (ℓ j)⁻¹ * (ℓ l)⁻¹ * poly 42 0 (D j l 3) + 2 * pa * pb * (ℓ l)⁻¹ * (K j / 3 + U j * poly 44 0 (D j l 3)) + pb ^ 2 * K j * K l / 3) + pb ^ 2 * U j * U l * poly 43 0 (D j l 3)) fun _ _ _ => 0 := by
    rw [sum_inner, sum_inner, sum_congr rfl fun j hj => (inner_sum _ _ _).trans (add_sum_erase _ _ hj).symm, Tot, sum_add_distrib, sum_add_distrib, add_sub_right_comm, ← sum_sub_distrib]
    refine add_le_add (sum_le_sum fun j hj => ?_) (sub_nonneg.1 ?_)
    --> j : ι;  hj : j ∈ S  ⊢ ⟪X j, X j⟫ - ⟪X j, (vec μ) (Y z)⟫ ≤ …
    · have u := F.one j hj
      --> u : IsOne B (e j)
      rw [XX j j hj hj]; simp only [eX, inner_add_left, real_inner_smul_left, u.lin_dots h, ez j hj, u.1]
      --> ⊢ pa ^ 2 * (ℓ j)⁻¹ * (ℓ j)⁻¹ * ⟪v1 μ pairF (Y (e j)), v1 μ pairF (Y (e j))⟫ + pa * pb * 1 * (((ℓ j)⁻¹ * L j + (ℓ j)⁻¹ * L j) / 3 + ((ℓ j)⁻¹ * U j + (ℓ j)⁻¹ * U j) * (1 ^ 2 * (2 - 1 ^ 2)⁻¹)) + pb ^ 2 * (1 * L j * L j / 3 + U j * U j * (1 * ppr 1)) - (pa * (ℓ j)⁻¹ * (ℓ j)⁻¹ + pb * (L j / 3 * (3 * (ℓ j)⁻¹) + U j * 0)) ≤ …
      linear_combination (pa * (ℓ j)⁻¹) ^ 2 * (u.dots h u).2.2.1 u.1 + pb ^ 2 / 3 * pow_le_pow_left₀ (LU j hj).1 (LU j hj).2.1 2
    --> ⊢ 0 ≤ ∑ x ∈ S, ∑ k ∈ S.erase x, ((B (e x)) (e k) * (pa ^ 2 * (ℓ x)⁻¹ * (ℓ k)⁻¹ * poly 42 0 (D x k 3) + 2 * pa * pb * (ℓ k)⁻¹ * (K x / 3 + U x * poly 44 0 (D x k 3)) + pb ^ 2 * K x * K k / 3) + pb ^ 2 * U x * U k * poly 43 0 (D x k 3) + ∑ l ∈ (S.erase x).erase k, 0) - ∑ x ∈ S, ∑ x_1 ∈ S.erase x, ⟪X x, X x_1⟫
    simp only [sum_const_zero, add_zero, ← sum_sub_distrib]; refine sum_sym_le fun j hj l hl => ?_
    --> j : ι;  hj : j ∈ S;  l : ι;  hl : l ∈ S.erase j  ⊢ (long)
    have l' := mem_of_mem_erase hl; have T := T j hj l hl
    --> l' : l ∈ S;  T : Span B (e j) (e l) (D j l 1) (D l j 1) (D j l 3)  ⊢ (long)
    obtain ⟨p1, p2, p3, p4⟩ := C.profiles T.s.ang; have c0 := T.s.ang.cos.1
    --> p1 : hup (D j l 3) ≤ poly 42 0 (D j l 3)
    --> p2 : cosOf (D j l 3) * (ppr (cosOf (D j l 3)) + 15625e-6) ≤ poly 43 0 (D j l 3)
    --> p3 : cosOf (D j l 3) ^ 2 * (2 - cosOf (D j l 3) ^ 2)⁻¹ ≤ poly 44 0 (D j l 3)
    --> p4 : 0 ≤ cosOf (D j l 3) * ppr (cosOf (D j l 3));  c0 : 0 ≤ cosOf (D j l 3)  ⊢ (long)
    rw [← T.cos] at p2 p3 p4 c0
    --> p2 : (B (e j)) (e l) * (ppr ((B (e j)) (e l)) + 15625e-6) ≤ poly 43 0 (D j l 3)
    --> p3 : (B (e j)) (e l) ^ 2 * (2 - (B (e j)) (e l) ^ 2)⁻¹ ≤ poly 44 0 (D j l 3)
    --> p4 : 0 ≤ (B (e j)) (e l) * ppr ((B (e j)) (e l));  c0 : 0 ≤ (B (e j)) (e l)  ⊢ (long)
    obtain ⟨u1, u2, u3⟩ := LU j hj; obtain ⟨w1, w2, w3⟩ := LU l l'; have := l0 j hj; have := l0 l l'
    --> u1 : 0 ≤ L j;  u2 : L j ≤ K j;  u3 : 0 ≤ U j;  w1 : 0 ≤ L l;  w2 : L l ≤ K l;  w3 : 0 ≤ U l
    --> this✝ : 0 < ℓ j;  this : 0 < ℓ l  ⊢ (long)
    have pp := ((T.hu.dots h T.hv).2.2.2 _ T.s.ang T.cos.symm).trans (mul_le_mul_of_nonneg_left p1 c0)
    --> pp : ⟪v1 μ pairF (Y (e j)), v1 μ pairF (Y (e l))⟫ ≤ (B (e j)) (e l) * poly 42 0 (D j l 3)  ⊢ (long)
    rw [real_inner_comm (X j) (X l), XX j l hj l', st j l, h.symm (e l) (e j)]
    linear_combination 2 * pa ^ 2 * (ℓ j)⁻¹ * (ℓ l)⁻¹ * pp + 2 * pa * pb * B (e j) (e l) * (((ℓ l)⁻¹ * u2 + (ℓ j)⁻¹ * w2) / 3 + ((ℓ l)⁻¹ * U j + (ℓ j)⁻¹ * U l) * p3) +
      2 * pb ^ 2 * (B (e j) (e l) / 3 * mul_le_mul u2 w2 w1 (u1.trans u2) + U j * U l * (p2 + c0 / 64))
  have P2 : ⟪∑ j ∈ S, ∑ k ∈ S.erase j, d j k, ∑ j ∈ S, X j⟫ ≤ Tot S (fun _ => 0)
      (fun j k => 2 * D j k 0 * (pa * (ℓ j)⁻¹ * (D j k 1 * polyi 9 10 (D j k 1 - D k j 1) (D j k 3) + 0.00000095367431640625) + pb * U j * Kedge (D j k 1) (D k j 1) (D j k 3)))
      fun j k l => 2 * D j k 0 * (pa * (ℓ l)⁻¹ * (B (e j) (e l) * Aint (D j k 1 - D k j 1) (D j k 3) (B (e j) (e l) ^ 2) (B (e k) (e l) ^ 2) (poly 42 0 (D j l 3))) +
        pb * U l * poly 1 (D j k 1 - D k j 1) (D j k 3) * poly 43 0 (D j l 3)) := by
    have gen (x g : ι → ι → ι → ℝ) (f : ι → ι → ℝ) (sx : ∀ j k, x k j = x j k) (hx : ∀ j ∈ S, ∀ k ∈ S.erase j, 2 * x j k j ≤ f j k ∧ ∀ l ∈ (S.erase j).erase k, 2 * x j k l ≤ g j k l + g k j l) :
        ∑ j ∈ S, ∑ k ∈ S.erase j, ∑ l ∈ S, x j k l ≤ Tot S (fun _ => 0) f g := by
      rw [← sub_nonneg]; simp only [Tot, zero_add, ← sum_sub_distrib]; refine sum_sym_le fun j hj k hk => ?_
      --> j : ι;  hj : j ∈ S;  k : ι;  hk : k ∈ S.erase j
      --> ⊢ 0 ≤ f j k + ∑ l ∈ (S.erase j).erase k, g j k l - ∑ l ∈ S, x j k l + (f k j + ∑ l ∈ (S.erase k).erase j, g k j l - ∑ l ∈ S, x k j l)
      obtain ⟨k', j'⟩ := mem_flip hj hk
      --> k' : k ∈ S;  j' : j ∈ S.erase k
      have := sum_le_sum (hx j hj k hk).2
      --> this : ∑ i ∈ (S.erase j).erase k, 2 * x j k i ≤ ∑ i ∈ (S.erase j).erase k, (g j k i + g k j i)
      rw [← mul_sum, sum_add_distrib] at this
      --> this : 2 * ∑ i ∈ (S.erase j).erase k, x j k i ≤ ∑ x ∈ (S.erase j).erase k, g j k x + ∑ x ∈ (S.erase j).erase k, g k j x
      rw [sx j k, ← add_sum_erase _ _ hj, ← add_sum_erase _ _ hk, erase_right_comm (a := k)]; /-> ⊢ 0 ≤ … - (x j k j + (x j k k + ∑ x_1 ∈ (S.erase j).erase k, x j k x_1)) + (f k j + ∑ l ∈ (S.erase j).erase k, g k j l - (x j k j + (x j k k + ∑ x_1 ∈ (S.erase j).erase k, x j k x_1))) -/ linarith only [this, (hx j hj k hk).1, (hx k k' j j').1, congrFun (sx j k) k]
    --> gen : ∀ (x g : ι → ι → ι → ℝ) (f : ι → ι → ℝ), (∀ (j k : ι), x k j = x j k) → (∀ j ∈ S, ∀ k ∈ S.erase j, 2 * x j k j ≤ f j k ∧ ∀ l ∈ (S.erase j).erase k, 2 * x j k l ≤ g j k l + g k j l) → ∑ j ∈ S, ∑ k ∈ S.erase j, ∑ l ∈ S, x j k l ≤ Tot S (fun x => 0) f g
    simp only [sum_inner]; simp only [inner_sum]
    --> ⊢ ∑ x ∈ S, ∑ x_1 ∈ S.erase x, ∑ i ∈ S, ⟪d x x_1, X i⟫ ≤ …
    refine gen _ _ _ (fun j k => by rw [← ed, ← ed, st, sI, rest_symm]) fun j hj k hk => ?_
    --> j : ι;  hj : j ∈ S;  k : ι;  hk : k ∈ S.erase j
    --> ⊢ 2 * ⟪d j k, X j⟫ ≤ … ∧ ∀ l ∈ (S.erase j).erase k, 2 * ⟪d j k, X l⟫ ≤ … + 2 * D k j 0 * (pa * (ℓ l)⁻¹ * ((B (e k)) (e l) * Aint (D k j 1 - D j k 1) (D k j 3) ((B (e k)) (e l) ^ 2) ((B (e j)) (e l) ^ 2) (poly 42 0 (D k l 3))) + pb * U l * poly 1 (D k j 1 - D j k 1) (D k j 3) * poly 43 0 (D k l 3))
    have T := T j hj k hk; have := I0 hj hk
    --> T : Span B (e j) (e k) (D j k 1) (D k j 1) (D j k 3);  this : 0 < D j k 0
    simp only [← ed, eX, inner_add_right, real_inner_smul_left, real_inner_smul_right, T.lin C h, T.like_own C h]
    refine ⟨by have := l0 j hj; linear_combination 2 * D j k 0 * pa * (ℓ j)⁻¹ * T.pair_own C h, fun l hl => ?_⟩
    --> l : ι;  hl : l ∈ (S.erase j).erase k
    --> ⊢ 2 * (pa * (ℓ l)⁻¹ * (D j k 0 * ⟪v2 μ (restF (D j k 1) (D k j 1) (D j k 3)) (Y (e j)) (Y (e k)), v1 μ pairF (Y (e l))⟫) + pb * (L l / 3 * (D j k 0 * 0) + U l * (D j k 0 * ⟪v2 μ (restF (D j k 1) (D k j 1) (D j k 3)) (Y (e j)) (Y (e k)), v1 μ likeF (Y (e l))⟫))) ≤ …
    have l' := mem_of_mem_erase (mem_of_mem_erase hl); have := l0 l l'; have := (LU l l').2.2
    --> l' : l ∈ S;  this✝ : 0 < ℓ l;  this : 0 ≤ U l
    have K := T.cos ▸ F.cone h hj hk hl
    --> eK : ∀ (j : ι), ∑ k ∈ S.erase j, kD (D j k) = K✝ j;  LU : ∀ j ∈ S, 0 ≤ L j ∧ L j ≤ K✝ j ∧ 0 ≤ U j
    --> K : Cone3 (cosOf (D j k 3)) ((B (e j)) (e l)) ((B (e k)) (e l))
    have d3 (j) : D j l 3 = tauOf (B (e j) (e l)) := by simp only [← eD, dat, ec]
    rw [sI j k, st j k, d3, d3]
    linear_combination 2 * D j k 0 * (pa * (ℓ l)⁻¹ * T.pair_out C h (F.one l l') K + pb * U l * T.like_out C h (F.one l l') K)
  have P3 := F.rests C h (p := fun j k => D j k 1) (t := fun j k => D j k 3) (I := fun j k => D j k 0) st sI T ed
  --> P3 : ⟪∑ j ∈ S, ∑ k ∈ S.erase j, d j k, ∑ j ∈ S, ∑ k ∈ S.erase j, d j k⟫ ≤ Tot S (fun x => 0) (fun j k => 2 * (D j k 0 ^ 2 * polyc 7 20 (D j k 1 - D k j 1) (D j k 3) 1)) fun j k l => 2 * (D j k 0 ^ 2 * Dsym (D j k 1) (D k j 1) (D j k 3) ((B (e j)) (e l)) ((B (e k)) (e l)))
  --> ⊢ (long)
  have P4 := Tot.jensen F.card (u := fun j k => D j k 0 * amp (D j k 1) (D k j 1) (D j k 3)) (α := fun j k => D j k 0 * poly 1 (D j k 1 - D k j 1) (D j k 3)) (P := fun j k => poly 43 0 (D j k 3))
    (fun j k => by rw [st]) fun j hj k hk => have T := (T j hj k hk).s
      ⟨mul_nonneg (I0 hj hk).le (C.signs T).2.1, by linarith only [(C.profiles T.ang).2.1, (C.profiles T.ang).2.2.2, T.ang.cos.1]⟩
  have N1 := Tot.mul1 S (fun j k => D j k 0 * kzero (D j k 1) (D k j 1) (D j k 3)) fun j => (ℓ j)⁻¹ * (2 * pa * pb / 3 - pb)
  --> N1 : 0 ≤ Tot S (fun j => -((ℓ j)⁻¹ * (2 * pa * pb / 3 - pb) * ∑ k ∈ S.erase j, D j k 0 * kzero (D j k 1) (D k j 1) (D j k 3))) (fun j k => (ℓ j)⁻¹ * (2 * pa * pb / 3 - pb) * (D j k 0 * kzero (D j k 1) (D k j 1) (D j k 3))) fun x x_1 x_2 => 0
  --> ⊢ (long)
  have N2 := Tot.mul1 S (fun j k => D j k 0 * amp (D j k 1) (D k j 1) (D j k 3)) fun j => (ℓ j)⁻¹ * 2 * pa * pb + pb ^ 2 * U j * ppr 1
  --> N2 : 0 ≤ Tot S (fun j => -(((ℓ j)⁻¹ * 2 * pa * pb + pb ^ 2 * U j * ppr 1) * ∑ k ∈ S.erase j, D j k 0 * amp (D j k 1) (D k j 1) (D j k 3))) (fun j k => ((ℓ j)⁻¹ * 2 * pa * pb + pb ^ 2 * U j * ppr 1) * (D j k 0 * amp (D j k 1) (D k j 1) (D j k 3))) fun x x_1 x_2 => 0
  --> ⊢ (long)
  have N3 := Tot.mul1 S (fun j k => kD (D j k)) fun j => pb ^ 2 * K j * nn / 6
  --> N3 : 0 ≤ Tot S (fun j => -(pb ^ 2 * K j * nn / 6 * ∑ k ∈ S.erase j, kD (D j k))) (fun j k => pb ^ 2 * K j * nn / 6 * kD (D j k)) fun x x_1 x_2 => 0
  --> ⊢ (long)
  have N4 := Tot.mul1 S (fun _ _ => 1) fun j => -(pb ^ 2 * K j ^ 2 / 6) - (plam + 2 * pa * pb * 0.00000095367431640625) * (ℓ j)⁻¹ ^ 2
  --> N4 : 0 ≤ Tot S (fun j => -((-(pb ^ 2 * K j ^ 2 / 6) - (plam + 2 * pa * pb * 95367431640625e-20) * (ℓ j)⁻¹ ^ 2) * ∑ k ∈ S.erase j, 1)) (fun j k => (-(pb ^ 2 * K j ^ 2 / 6) - (plam + 2 * pa * pb * 95367431640625e-20) * (ℓ j)⁻¹ ^ 2) * 1) fun x x_1 x_2 => 0
  --> ⊢ (long)
  have N5 := Tot.mul2 S (fun j k => kD (D j k)) fun j l => pb / 3 * (2 * pa * B (e j) (e l) * (ℓ l)⁻¹ + pb * (nn / 2 * kD (D j l) + pmu * (2 * B (e j) (e l) * kD (D l j) - kD (D j l))))
  --> N5 : 0 ≤ Tot S (fun x => 0) (fun j l => -((∑ k ∈ (S.erase j).erase l, kD (D j k)) * (pb / 3 * (2 * pa * (B (e j)) (e l) * (ℓ l)⁻¹ + pb * (nn / 2 * kD (D j l) + pmu * (2 * (B (e j)) (e l) * kD (D l j) - kD (D j l))))))) fun j k l => kD (D j k) * (pb / 3 * (2 * pa * (B (e j)) (e l) * (ℓ l)⁻¹ + pb * (nn / 2 * kD (D j l) + pmu * (2 * (B (e j)) (e l) * kD (D l j) - kD (D j l)))))
  --> ⊢ (long)
  have N6 := Tot.mul2 S (fun j k => D j k 0 * amp (D j k 1) (D k j 1) (D j k 3)) fun j l => pb * (2 * pa * B (e j) (e l) * (ℓ l)⁻¹ * poly 44 0 (D j l 3) + pb * D j l 0 * poly 41 (D j l 1 - D l j 1) (D j l 3))
  --> N6 : 0 ≤ Tot S (fun x => 0) (fun j l => -((∑ k ∈ (S.erase j).erase l, D j k 0 * amp (D j k 1) (D k j 1) (D j k 3)) * (pb * (2 * pa * (B (e j)) (e l) * (ℓ l)⁻¹ * poly 44 0 (D j l 3) + pb * D j l 0 * poly 41 (D j l 1 - D l j 1) (D j l 3))))) fun j k l => D j k 0 * amp (D j k 1) (D k j 1) (D j k 3) * (pb * (2 * pa * (B (e j)) (e l) * (ℓ l)⁻¹ * poly 44 0 (D j l 3) + pb * D j l 0 * poly 41 (D j l 1 - D l j 1) (D j l 3)))
  --> ⊢ (long)
  have N7 := Tot.square S (fun j k => D j k 4) (fun j k => D j k 5) (fun j k => D k j 5) (fun j k => D j k 7) 3
  --> N7 : 0 ≤ Tot S (fun x => 0) (fun j k => D j k 4 * D j k 4 * square 3 (D j k 4) (D j k 5) (D k j 5) (D j k 7) (D j k 4) (D j k 5) (D k j 5) (D j k 7)) fun j k l => D j k 4 * D j l 4 * square 3 (D j k 4) (D j k 5) (D k j 5) (D j k 7) (D j l 4) (D j l 5) (D l j 5) (D j l 7)
  --> ⊢ (long)
  have k1 (j k) : kbar (D j k 4) (D j k 5) (D k j 5) (D j k 7) = kD (D j k) := by rw [kD, d6]
  have k2 (j k) : kbar (D j k 4) (D k j 5) (D j k 5) (D j k 7) = kD (D k j) := by rw [← k1, (sS j k).1, (sS j k).2]
  refine Tot.mono (Tot.add P1 <| Tot.add (Tot.smul P2 b0) <| Tot.add (Tot.smul P3 (sq_nonneg (pb / 2))) <| Tot.add (Tot.smul P4 (sq_nonneg pb)) <|
    Tot.add N1 <| Tot.add N2 <| Tot.add N3 <| Tot.add N4 <| Tot.add N5 <| Tot.add N6 N7) ?_ (fun j hj => ?_) (fun j hj k hk => ?_) fun j k l => ?_
  --> ⊢ -(⟪∑ j ∈ S, X j, ∑ j ∈ S, X j⟫ - ⟪∑ j ∈ S, X j, (vec μ) (Y z)⟫ + (pb * ⟪∑ j ∈ S, ∑ k ∈ S.erase j, d j k, ∑ j ∈ S, X j⟫ + ((pb / 2) ^ 2 * ⟪∑ j ∈ S, ∑ k ∈ S.erase j, d j k, ∑ j ∈ S, ∑ k ∈ S.erase j, d j k⟫ + (pb ^ 2 * 0 + (0 + (0 + (0 + (0 + (0 + (0 + 0)))))))))) ≤ …
  all_goals clear P1 P2 P3 P4 N1 N2 N3 N4 N5 N6 N7 XX
  · have : ⟪∑ j ∈ S, ∑ k ∈ S.erase j, d j k, vec μ (Y z)⟫ = 0 := by
      simp only [sum_inner]; /-> ⊢ ∑ x ∈ S, ∑ i ∈ S.erase x, ⟪d x i, (vec μ) (Y z)⟫ = 0 -/ exact sum_eq_zero fun j hj => sum_eq_zero fun k hk => by rw [← ed, real_inner_smul_left, (T j hj k hk).lin C h, mul_zero]
    rw [split, add_comm (∑ j ∈ S, X j), real_inner_add_add_self]; simp only [inner_add_left, real_inner_smul_left, real_inner_smul_right, this]; /-> ⊢ … ≤ pb / 2 * 0 + ⟪∑ j ∈ S, X j, (vec μ) (Y z)⟫ - (pb / 2 * (pb / 2 * ⟪∑ j ∈ S, ∑ k ∈ S.erase j, d j k, ∑ j ∈ S, ∑ k ∈ S.erase j, d j k⟫) + 2 * (pb / 2 * ⟪∑ j ∈ S, ∑ k ∈ S.erase j, d j k, ∑ j ∈ S, X j⟫) + ⟪∑ j ∈ S, X j, ∑ j ∈ S, X j⟫) -/ linarith only
  --> j : ι;  hj : j ∈ S  ⊢ (long)
  · simp only [eL, eU, eK, sum_const, nsmul_eq_mul, card_erase_real hj, F.card]; linarith only
  --> j : ι;  hj : j ∈ S;  k : ι;  hk : k ∈ S.erase j  ⊢ (long)
  · have T := (T j hj k hk).s; have l := l0 j hj; have := I0 hj hk; have := (LU j hj).2.2; have := C.plam
    --> T : Shape (D j k 1) (D k j 1) (D j k 3);  l : 0 < ℓ j;  this✝¹ : 0 < D j k 0;  this✝ : 0 ≤ U j
    --> this : 0 ≤ plam  ⊢ (long)
    obtain ⟨y, hy, ey⟩ := T.side
    --> y : ℝ;  hy : In01 y;  ey : sideOf y (D j k 3) = D j k 1  ⊢ (long)
    have c1 := C.c18 hy T.ang.in01 in0 in0; have c2 := C.c22 hy T.ang.in01 in0 in0
    --> c1 : (fun a b c d => 0 ≤ check18 a b c d) y (D j k 3) 0 0
    --> c2 : (fun a b c d => 0 ≤ check22 a b c d) y (D j k 3) 0 0  ⊢ (long)
    simp only [check18, check22, alone, ey, T.sum] at c1 c2
    --> c1 : 0 ≤ poly 41 (D j k 1 - D k j 1) (D j k 3) - (ppr 1 * amp (D j k 1) (D k j 1) (D j k 3) + 2 * Kedge (D j k 1) (D k j 1) (D j k 3))
    --> c2 : 0 ≤ kone (D j k 1) (D k j 1) (D j k 3) - 2 * pa * (kone (D j k 1) (D k j 1) (D j k 3) * 3⁻¹ + poly 0 (D j k 1 - D k j 1) (D j k 3) + polyi 9 10 (D j k 1 - D k j 1) (D j k 3)) - pb * (0.5 * polyc 7 20 (D j k 1 - D k j 1) (D j k 3) 1 + poly 43 0 (D j k 3) * (amp (D j k 1) (D k j 1) (D j k 3) * amp (D k j 1) (D j k 1) (D j k 3))) - poly 45 (D j k 1 - D k j 1) (D j k 3)
    --> ⊢ (long)
    have c3 : D j k 0 ^ 2 * ((D j k 1 + 0.125)⁻¹ ^ 2 * (1 + 0.25 * (D j k 1 + 0.125)⁻¹ +
        (D j k 1 + 0.125)⁻¹ ^ 2 * (0.046875 + 0.0078125 * (D j k 1 + 0.125)⁻¹ + 0.001220703125 * (D j k 1 + 0.125)⁻¹ ^ 2))) ≤ (ℓ j)⁻¹ ^ 2 := by
      rw [d1]; /-> ⊢ D j k 0 ^ 2 * ((ℓ j * D j k 0 + 0.125)⁻¹ ^ 2 * (1 + 0.25 * (ℓ j * D j k 0 + 0.125)⁻¹ + (ℓ j * D j k 0 + 0.125)⁻¹ ^ 2 * (46875e-6 + 78125e-7 * (ℓ j * D j k 0 + 0.125)⁻¹ + 1220703125e-12 * (ℓ j * D j k 0 + 0.125)⁻¹ ^ 2))) ≤ (ℓ j)⁻¹ ^ 2 -/ exact slack_le l (I0 hj hk)
    have c4 : D j k 0 ≤ (ℓ j)⁻¹ := by rw [← eD]; /-> ⊢ dat (ℓ j) (ℓ k) (n j k) 0 ≤ (ℓ j)⁻¹ -/ exact inv_anti₀ l (le_add_of_nonneg_right (l0 k (mem_of_mem_erase hk)).le)
    have c5 : D j k 1 * (ℓ j)⁻¹ = D j k 0 := by rw [d1]; /-> ⊢ ℓ j * D j k 0 * (ℓ j)⁻¹ = D j k 0 -/ field_simp
    simp only [sum_erase_eq_sub hk, eU, eK, oneD, bothD, oneT, bothT, d2, d6, d8, k1, k2, sqr_eq, sI j k, st j k, show ∀ p q t, kzero p q t = p * kone p q t by simp [kzero, kF, kone]]
    simp only [amp] at c1 c2 ⊢; generalize (D j k 1 + 0.125)⁻¹ = w at *
    --> c1 : 0 ≤ … - (ppr 1 * (D j k 1 * poly 0 (D j k 1 - D k j 1) (D j k 3)) + …)
    --> c2 : 0 ≤ … - pb * (… + poly 43 0 (D j k 3) * (D j k 1 * poly 0 (D j k 1 - D k j 1) (D j k 3) * (D k j 1 * poly 0 (D k j 1 - D j k 1) (D j k 3)))) - …
    --> w : ℝ
    --> c3 : D j k 0 ^ 2 * (w ^ 2 * (1 + 0.25 * w + w ^ 2 * (46875e-6 + 78125e-7 * w + 1220703125e-12 * w ^ 2))) ≤ (ℓ j)⁻¹ ^ 2
    --> ⊢ (long)
    linear_combination pb ^ 2 * U j * D j k 0 * c1 + pb * D j k 0 ^ 2 * c2 + plam * c3 + 2 * pa * pb * 0.00000095367431640625 * (ℓ j)⁻¹ * c4 +
      pb * D j k 0 * ((2 * pa / 3 - 1) * kone (D j k 1) (D k j 1) (D j k 3) + 2 * pa * (poly 0 (D j k 1 - D k j 1) (D j k 3) + polyi 9 10 (D j k 1 - D k j 1) (D j k 3))) * c5
  --> j k l : ι  ⊢ (long)
  · simp only [eU, bothD, twoD, bothT, twoT, d2, d6, d8, k1, k2, sqr_eq, sI j l, st j l]; ring

end Vertex

/-! ### The gain from the radial field is above a sum over pairs of triangles -/
section Edge
open Numerics (nn gc)
variable {ι : Type} [DecidableEq ι]

lemma Checks.edge_pair (C : Checks) {r s t : ℝ} (r0 : 0 < r) (rs : r ≤ s) (st : s ≤ t) (t1 : t ≤ 1) :
    (gker 6 (r / s) (r / t) + gker 6 (r / t) (r / s)) / (2 * s * t) ≤ poly 65 0 (r ^ 2) + gside (r / s) s t / s ^ 2 + gside (r / t) t s / t ^ 2 := by
  have s0 := r0.trans_le rs; have t0 := s0.trans_le st
  --> s0 : 0 < s;  t0 : 0 < t
  have := C.c14 ⟨t0.le, t1⟩ (b := s / t) ⟨by positivity, (div_le_one t0).2 st⟩ (c := r / s) ⟨by positivity, (div_le_one s0).2 rs⟩ in0
  --> this : (fun a b c d => 0 ≤ check14 a b c d) t (s / t) (r / s) 0
  simp only [check14, div_mul_cancel₀ _ t0.ne', div_mul_cancel₀ _ s0.ne', div_mul_div_cancel₀ s0.ne', sqr_eq] at this
  --> this : 0 ≤ s ^ 2 * poly 65 0 (r ^ 2) + gside (r / s) s t + (s / t) ^ 2 * gside (r / t) t s - 0.5 * (s / t) * (gker 6 (r / s) (r / t) + gker 6 (r / t) (r / s))
  refine sub_nonneg.1 ((div_nonneg this (sq_nonneg s)).trans_eq ?_); field_simp; /-> ⊢ ((s ^ 2 * poly 65 0 (r ^ 2) + gside (r / s) s t) * t ^ 2 + s ^ 2 * gside (r / t) t s - s * t * 0.5 * …) * 2 = ((s ^ 2 * poly 65 0 (r ^ 2) + gside (r / s) s t) * t ^ 2 + s ^ 2 * gside (r / t) t s) * 2 - s * t * (gker 6 (r / s) (r / t) + gker 6 (r / t) (r / s)) -/ ring

lemma Checks.edge (C : Checks) {T : Finset ι} (cd : (T.card : ℝ) = nn - 2) {l D : ℝ} {σ : ι → ℝ} (l0 : 0 < l) (ls : ∀ k, l ^ 2 ≤ σ k) (eD : l ^ 2 + ∑ k ∈ T, (σ k - l ^ 2) = D) : l ^ 2 ≤ D ∧
    ∑ k ∈ T, (2 * (nn - 3) * ((√(σ k))⁻¹ ^ 2 * poly 67 0 (l * (√(σ k))⁻¹)) + ∑ m ∈ T.erase k, (√(σ k))⁻¹ * (√(σ m))⁻¹ * gker 6 (l * (√(σ k))⁻¹) (l * (√(σ m))⁻¹)) ≤
      (nn - 2) * (nn - 3) * poly 65 0 (l ^ 2 / D) / D := by
  have lD : l ^ 2 ≤ D := by rw [← eD, le_add_iff_nonneg_right]; /-> ⊢ 0 ≤ ∑ k ∈ T, (σ k - l ^ 2) -/ exact sum_nonneg fun k _ => sub_nonneg.2 (ls k)
  have sD (k) (hk : k ∈ T) : σ k ≤ D := by linarith [single_le_sum (fun k _ => sub_nonneg.2 (ls k)) hk]
  refine ⟨lD, ?_⟩
  --> ⊢ ∑ k ∈ T, (2 * (nn - 3) * ((√(σ k))⁻¹ ^ 2 * poly 67 0 (l * (√(σ k))⁻¹)) + ∑ m ∈ T.erase k, (√(σ k))⁻¹ * (√(σ m))⁻¹ * gker 6 (l * (√(σ k))⁻¹) (l * (√(σ m))⁻¹)) ≤ (nn - 2) * (nn - 3) * poly 65 0 (l ^ 2 / D) / D
  obtain ⟨d, d0, rfl⟩ : ∃ d, 0 < d ∧ D = d ^ 2 := ⟨√D, l0.trans_le (Real.le_sqrt_of_sq_le lD), (Real.sq_sqrt ((sq_nonneg l).trans lD)).symm⟩
  --> ⊢ … ≤ (nn - 2) * (nn - 3) * poly 65 0 (l ^ 2 / d ^ 2) / d ^ 2
  obtain ⟨s, es⟩ : ∃ s : ι → ℝ, ∀ k, √(σ k) = s k := ⟨_, fun _ => rfl⟩
  have s1 (k) : l ≤ s k := es k ▸ Real.le_sqrt_of_sq_le (ls k)
  have s2 (k) : σ k = s k ^ 2 := by rw [← es, Real.sq_sqrt ((sq_nonneg l).trans (ls k))]
  simp only [es, ← div_eq_mul_inv l]
  --> ⊢ ∑ x ∈ T, (2 * (nn - 3) * ((s x)⁻¹ ^ 2 * poly 67 0 (l / s x)) + ∑ x_1 ∈ T.erase x, (s x)⁻¹ * (s x_1)⁻¹ * gker 6 (l / s x) (l / s x_1)) ≤ …
  let h (k) := poly 66 (2 * (s k / d) - 1) (l / s k) / (s k * d) ^ 2
  let g (k m) := poly 65 0 (l ^ 2 / d ^ 2) / d ^ 2 + 2 * h k * (σ k - d ^ 2) - 2 * ((s k)⁻¹ ^ 2 * poly 67 0 (l / s k)) + 2 * h k * (nn - 3) * (σ m - l ^ 2) - (s k)⁻¹ * (s m)⁻¹ * gker 6 (l / s k) (l / s m)
  have key (k m) (hm : m ∈ T) (o : s k ≤ s m) : 0 ≤ g k m + g m k := by
    have := l0.trans_le (s1 k); have := l0.trans_le (s1 m)
    --> this✝ : 0 < s k;  this : 0 < s m
    have := sub_nonneg.2 (C.edge_pair (r := l / d) (s := s k / d) (t := s m / d) (by positivity) (by gcongr; exact s1 k) (by gcongr) ((div_le_one d0).2 (le_of_sq_le_sq (s2 m ▸ sD m hm) d0.le)))
    --> this : 0 ≤ poly 65 0 ((l / d) ^ 2) + gside (l / d / (s k / d)) (s k / d) (s m / d) / (s k / d) ^ 2 + gside (l / d / (s m / d)) (s m / d) (s k / d) / (s m / d) ^ 2 - (gker 6 (l / d / (s k / d)) (l / d / (s m / d)) + gker 6 (l / d / (s m / d)) (l / d / (s k / d))) / (2 * (s k / d) * (s m / d))
    simp only [div_div_div_cancel_right₀ d0.ne', gside, sqr, div_pow] at this
    refine (mul_nonneg this (show 0 ≤ 2 / d ^ 2 by positivity)).trans_eq ?_; simp only [g, h, s2]
    generalize poly 66 (2 * (s k / d) - 1) _ = x; generalize poly 66 _ _ = y; field_simp; /-> x y : ℝ  ⊢ (long) -/ ring
  have := (sum_sym_le (S := T) (g := g) fun k hk m hm => (le_total (s k) (s m)).elim (key k m (mem_of_mem_erase hm)) fun o => add_comm (g m k) _ ▸ key m k hk o).trans_eq
    (sum_congr rfl (g := fun k => (nn - 3) * poly 65 0 (l ^ 2 / d ^ 2) / d ^ 2 - (2 * (nn - 3) * ((s k)⁻¹ ^ 2 * poly 67 0 (l / s k)) + ∑ m ∈ T.erase k, (s k)⁻¹ * (s m)⁻¹ * gker 6 (l / s k) (l / s m))) fun k hk => by
      --> k : ι;  hk : k ∈ T
      --> ⊢ ∑ k_1 ∈ T.erase k, g k k_1 = (nn - 3) * poly 65 0 (l ^ 2 / d ^ 2) / d ^ 2 - (2 * (nn - 3) * ((s k)⁻¹ ^ 2 * poly 67 0 (l / s k)) + ∑ m ∈ T.erase k, (s k)⁻¹ * (s m)⁻¹ * gker 6 (l / s k) (l / s m))
      simp only [g]; rw [sum_sub_distrib, sum_add_distrib, ← mul_sum, sum_const, nsmul_eq_mul, card_erase_real hk, cd, sum_erase_eq_sub hk]; /-> ⊢ (nn - 2 - 1) * (poly 65 0 (l ^ 2 / d ^ 2) / d ^ 2 + 2 * h k * (σ k - d ^ 2) - 2 * ((s k)⁻¹ ^ 2 * poly 67 0 (l / s k))) + 2 * h k * (nn - 3) * (∑ x ∈ T, (σ x - l ^ 2) - (σ k - l ^ 2)) - ∑ x ∈ T.erase k, (s k)⁻¹ * (s x)⁻¹ * gker 6 (l / s k) (l / s x) = … -/ linear_combination 2 * h k * (nn - 3) * eD)
  --> this : 0 ≤ ∑ k ∈ T, ((nn - 3) * poly 65 0 (l ^ 2 / d ^ 2) / d ^ 2 - (2 * (nn - 3) * ((s k)⁻¹ ^ 2 * poly 67 0 (l / s k)) + ∑ m ∈ T.erase k, (s k)⁻¹ * (s m)⁻¹ * gker 6 (l / s k) (l / s m)))
  rw [sum_sub_distrib, sum_const, nsmul_eq_mul, cd] at this; /-> this : 0 ≤ (nn - 2) * (… / d ^ 2) - ∑ x ∈ T, (2 * (nn - 3) * ((s x)⁻¹ ^ 2 * poly 67 0 (l / s x)) + ∑ m ∈ T.erase x, (s x)⁻¹ * (s m)⁻¹ * gker 6 (l / s x) (l / s m)) -/ linear_combination this

lemma Checks.edges (C : Checks) [Fintype ι] (cd : (Fintype.card ι : ℝ) = nn) (n2 : 2 ≤ nn) {R L : ι → ι → ℝ} (eL : ∀ i j, L i j ^ 2 = R i j) (l0 : ∀ i j, i ≠ j → 0 < L i j)
    (sR : ∀ i j, R j i = R i j) (R0 : ∀ i, R i i = 0) (tri : ∀ i j k, R i j ≤ R i k + R j k) {S : ℝ} (eS : ∑ i, ∑ j, R i j = S) (S0 : 0 < S) :
    ∑ i, Tot (univ.erase i) (fun _ => 0) (fun j k => 2 * (nn - 3) * (dat (L i j) (L i k) (L j k) 4 ^ 2 * poly 67 0 (dat (L i j) (L i k) (L j k) 5)))
      (fun j k l => dat (L i j) (L i k) (L j k) 4 * dat (L i j) (L i l) (L j l) 4 * gker 6 (dat (L i j) (L i k) (L j k) 5) (dat (L i j) (L i l) (L j l) 5)) ≤
    (nn * (nn - 1) * gc 0 + gc 1 + nn / 2 * gc 2 + gc 5 / 2) / S + ((gc 3 - (nn - 2) / 2 * gc 4 + (nn - 2) ^ 2 / 4 * gc 5) * ∑ i, ∑ j, R i j ^ 2 + (gc 4 - (nn - 2) / 2 * gc 5) * ∑ i, (∑ j, R i j) ^ 2) / S ^ 3 := by
  obtain ⟨d, ed⟩ : ∃ d : ι → ℝ, ∀ i, ∑ j, R i j = d i := ⟨_, fun _ => rfl⟩
  have ed' (i) : ∑ j, R j i = d i := by simp only [sR i, ed]
  have d0 (i) : 0 ≤ d i := ed i ▸ sum_nonneg fun j _ => eL i j ▸ sq_nonneg _
  simp only [ed] at eS ⊢
  --> eS : ∑ x, d x = S  ⊢ … ≤ … + (… + (gc 4 - (nn - 2) / 2 * gc 5) * ∑ x, d x ^ 2) / S ^ 3
  have dl (k) : S ≤ 2 * nn * d k := by
    have := sum_le_sum (s := univ) fun i _ => sum_le_sum (s := univ) fun j _ => tri i j k
    --> this : ∑ i, ∑ i_1, R i i_1 ≤ ∑ i, ∑ i_1, (R i k + R i_1 k)
    simp [sum_add_distrib, ← mul_sum, ed, ed', eS, cd] at this; /-> this : S ≤ nn * d k + nn * d k -/ linarith only [this]
  let q (r D : ℝ) := gc 0 / S + (gc 1 * r + gc 2 * D) / S ^ 2 + (gc 3 * r ^ 2 + gc 4 * r * D + gc 5 * D ^ 2) / S ^ 3
  refine (sum_le_sum fun i _ => sum_le_sum (g := fun j => q (R i j) ((d i + d j - (nn - 2) * R i j) / 2)) fun j hj => ?_).trans_eq ?_
  --> i : ι;  x✝ : i ∈ univ;  j : ι;  hj : j ∈ univ.erase i
  --> ⊢ (fun x => 0) j + ∑ k ∈ (univ.erase i).erase j, (… j k + ∑ l ∈ ((univ.erase i).erase j).erase k, (fun j k l => …) j k l) ≤ q (R i j) ((d i + d j - (nn - 2) * R i j) / 2)
  · have cT : (((univ.erase i).erase j).card : ℝ) = nn - 2 := by rw [card_erase_real hj, card_erase_real (mem_univ i), card_univ, cd]; /-> ⊢ nn - 1 - 1 = nn - 2 -/ ring
    have ne := (ne_of_mem_erase hj).symm; have l := l0 i j ne
    --> ne : i ≠ j;  l : 0 < L i j
    obtain ⟨a, b⟩ := C.edge cT l (σ := fun k => (L i j ^ 2 + L i k ^ 2 + L j k ^ 2) / 2) (D := (d i + d j - (nn - 2) * R i j) / 2) (fun k => by simp only [eL]; /-> k : ι  ⊢ R i j ≤ (R i j + R i k + R j k) / 2 -/ linarith only [tri i j k])
      (by rw [sum_erase_eq_sub hj, sum_erase_eq_sub (mem_univ i)]; simp [eL, ← sum_div, sum_add_distrib, ed, R0, sR i j, cd]; /-> ⊢ R i j + ((nn * R i j + d i + d j) / 2 - nn * R i j) = (d i + d j - (nn - 2) * R i j) / 2 -/ ring)
    --> a : L i j ^ 2 ≤ (d i + d j - (nn - 2) * R i j) / 2
    refine (zero_add _).trans_le (b.trans ?_); clear b
    --> ⊢ (nn - 2) * (nn - 3) * poly 65 0 (L i j ^ 2 / …) / ((d i + d j - (nn - 2) * R i j) / 2) ≤ q (R i j) ((d i + d j - (nn - 2) * R i j) / 2)
    have up : d i + d j ≤ S := eS ▸ add_le_sum (fun k _ => d0 k) (mem_univ i) (mem_univ j) ne
    have r0 : 0 < R i j := eL i j ▸ by positivity
    rw [eL] at a ⊢; generalize eD : (d i + d j - (nn - 2) * R i j) / 2 = D at *
    --> D : ℝ;  eD : (d i + d j - (nn - 2) * R i j) / 2 = D;  a : R i j ≤ D
    --> ⊢ (nn - 2) * (nn - 3) * poly 65 0 (R i j / D) / D ≤ q (R i j) D
    have D0 := r0.trans_le a; have n1 : 0 < nn - 1 := by linarith only [n2]
    --> D0 : 0 < D
    have n0 : 0 < nn := by linarith only [n2]
    have n3 := sub_nonneg.2 n2
    --> n3 : 0 ≤ nn - 2
    have := C.c15 (a := (nn * (d i + d j) - S) / ((nn - 1) * S)) ⟨div_nonneg (by linarith only [dl i, dl j]) (by positivity), (div_le_one (by positivity)).2 (by linear_combination nn * up)⟩
      (b := R i j / D) ⟨by positivity, (div_le_one D0).2 a⟩ in0 in0
    --> this : (fun a b c d => 0 ≤ check15 a b c d) ((nn * (d i + d j) - S) / ((nn - 1) * S)) (R i j / D) 0 0
    have e : (1 + (nn - 1) * ((nn * (d i + d j) - S) / ((nn - 1) * S))) * (nn * (2 + (nn - 2) * (R i j / D)))⁻¹ = D / S := by
      rw [show d i + d j = 2 * D + (nn - 2) * R i j by linarith only [eD]]; field_simp; /-> ⊢ S + (nn * (2 * D + (nn - 2) * R i j) - S) = nn * (2 * D + (nn - 2) * R i j) -/ ring
    simp only [check15, e, sub_nonneg, sqr] at this
    --> this : (nn - 2) * (nn - 3) * poly 65 0 (R i j / D) ≤ D / S * (gc 0 + gc 1 * (R i j / D * (D / S)) + gc 2 * (D / S) + gc 3 * (R i j / D * (D / S) * (R i j / D * (D / S))) + gc 4 * (R i j / D * (D / S) * (D / S)) + gc 5 * (D / S * (D / S)))
    grw [this]; simp only [q]; apply le_of_eq; /-> ⊢ D / S * (gc 0 + gc 1 * (R i j / D * (D / S)) + gc 2 * (D / S) + gc 3 * (R i j / D * (D / S) * (R i j / D * (D / S))) + gc 4 * (R i j / D * (D / S) * (D / S)) + gc 5 * (D / S * (D / S))) / D = gc 0 / S + (gc 1 * R i j + gc 2 * D) / S ^ 2 + (gc 3 * R i j ^ 2 + gc 4 * R i j * D + gc 5 * D ^ 2) / S ^ 3 -/ field_simp <;> ring
  --> ⊢ ∑ i, ∑ i_1 ∈ univ.erase i, q (R i i_1) ((d i + d i_1 - (nn - 2) * R i i_1) / 2) = …
  · have key (a b c e f g k : ℝ) (h : ∀ i j, q (R i j) ((d i + d j - (nn - 2) * R i j) / 2) = a + b * R i j + c * (d i + d j) + e * R i j ^ 2 + f * (d i * R i j + d j * R i j) + g * (d i ^ 2 + d j ^ 2) + k * (d i * d j)) :
        ∑ i, ∑ j ∈ univ.erase i, q (R i j) ((d i + d j - (nn - 2) * R i j) / 2) = nn * (nn - 1) * a + (b + 2 * (nn - 1) * c) * S + k * S ^ 2 + e * ∑ i, ∑ j, R i j ^ 2 + (2 * f + 2 * (nn - 1) * g - k) * ∑ i, d i ^ 2 := by
      have : ∑ i, ∑ j, d j * R i j = ∑ i, d i ^ 2 := by rw [sum_comm]; /-> ⊢ ∑ y, ∑ x, d y * R x y = ∑ i, d i ^ 2 -/ simp only [← mul_sum, ed', sq]
      simp only [sum_erase_eq_sub (mem_univ _), h, R0, sum_sub_distrib, sum_add_distrib, ← mul_sum, ← sum_mul, ed, eS, this, ← sq, sum_const, card_univ, nsmul_eq_mul, cd]; /-> ⊢ nn * (nn * a) + b * S + c * (nn * S + nn * S) + e * ∑ i, ∑ i_1, R i i_1 ^ 2 + f * (∑ x, d x ^ 2 + ∑ x, d x ^ 2) + g * (nn * ∑ x, d x ^ 2 + nn * ∑ x, d x ^ 2) + k * S ^ 2 - (nn * a + b * (nn * 0) + c * (S + S) + e * (nn * 0 ^ 2) + f * (S * 0 + S * 0) + g * (∑ x, d x ^ 2 + ∑ x, d x ^ 2) + k * ∑ x, d x ^ 2) = … + (2 * f + 2 * (nn - 1) * g - k) * ∑ x, d x ^ 2 -/ ring
    rw [key (gc 0 / S) ((gc 1 - (nn - 2) / 2 * gc 2) / S ^ 2) (gc 2 / 2 / S ^ 2) ((gc 3 - (nn - 2) / 2 * gc 4 + (nn - 2) ^ 2 / 4 * gc 5) / S ^ 3) ((gc 4 - (nn - 2) * gc 5) / 2 / S ^ 3) (gc 5 / 4 / S ^ 3) (gc 5 / 2 / S ^ 3) fun i j => by simp only [q]; /-> i j : ι  ⊢ (long) -/ ring]
    generalize ∑ i, ∑ j, R i j ^ 2 = x; generalize ∑ i, d i ^ 2 = y; field_simp; ring

end Edge

/-! ### The inequality on a tetrahedron -/
section Chart
open Numerics (nn)

def cornerD (T U : ℕ → ℝ) (d : ℝ) : ℝ := oneD T + bothD T T + (nn - 3) * (bothD T U + twoD T U d)

variable {ι : Type}
def cornerL (L : ι → ι → ℝ) (i j k l : ι) : ℝ := cornerD (dat (L i j) (L i k) (L j k)) (dat (L i j) (L i l) (L j l)) (dat (L i k) (L i l) (L k l) 8)
def sym3 (f : ι → ι → ι → ℝ) (i j k : ι) : ℝ := f i j k + f i k j + f j i k + f j k i + f k i j + f k j i
def sym4 (f : ι → ι → ι → ι → ℝ) (i j k l : ι) : ℝ := sym3 (f i) j k l + sym3 (f j) i k l + sym3 (f k) i j l + sym3 (f l) i j k

lemma cornerL_scale (L : ι → ι → ℝ) {s : ℝ} (hs : 0 < s) (i j k l) : cornerL (fun i j => L i j / s) i j k l = s ^ 2 * cornerL L i j k l := by
  have e0 (l m : ℝ) : (l / s + m / s)⁻¹ = s * (l + m)⁻¹ := by field_simp
  have e1 (l x : ℝ) : l / s * (s * x) = l * x := by field_simp
  have e2 (l m n : ℝ) : dcos (l / s) (m / s) (n / s) = dcos l m n := by unfold dcos; /-> ⊢ ((l / s) ^ 2 + (m / s) ^ 2 - (n / s) ^ 2) / (2 * (l / s) * (m / s)) = (l ^ 2 + m ^ 2 - n ^ 2) / (2 * l * m) -/ field_simp
  have e3 (l m n : ℝ) : dsize (l / s) (m / s) (n / s) = s * dsize l m n := by
    rw [dsize, show ((l / s) ^ 2 + (m / s) ^ 2 + (n / s) ^ 2) / 2 = (l ^ 2 + m ^ 2 + n ^ 2) / 2 / s ^ 2 by ring, Real.sqrt_div' _ (sq_nonneg s), Real.sqrt_sq hs.le, inv_div]; /-> ⊢ s / √((l ^ 2 + m ^ 2 + n ^ 2) / 2) = s * dsize l m n -/ rfl
  have e4 (x m : ℝ) : x / (m / s) = s * (x / m) := by field_simp
  have e5 (x l m : ℝ) : x / (l / s * (m / s)) = s ^ 2 * (x / (l * m)) := by field_simp
  have e6 (n S u v w Z x y z) : square n (s * S) u v w (s * Z) x y z = square n S u v w Z x y z := by
    induction n with
    --> ⊢ square 0 (s * S) u v w (s * Z) x y z = square 0 S u v w Z x y z
    | zero => unfold square; simp
    --> ih : square n (s * S) u v w (s * Z) x y z = square n S u v w Z x y z
    --> ⊢ square (n + 1) (s * S) u v w (s * Z) x y z = square (n + 1) S u v w Z x y z
    | succ n ih => unfold square; simp [ih]
  simp only [cornerL, cornerD, oneD, bothD, twoD, dat, e0, e1, e2, e3, e4, e5]
  have a (I p q t S u v w c e) : oneT (s * I) p q t (s * S) u v w c (s ^ 2 * e) = s ^ 2 * oneT I p q t S u v w c e := by simp only [oneT, kbar, sqr]; ring
  have b (I p q t S u v w J P Q T Z x y z c g) : bothT (s * I) p q t (s * S) u v w (s * J) P Q T (s * Z) x y z c (s * g) = s ^ 2 * bothT I p q t S u v w J P Q T Z x y z c g := by simp only [bothT, kbar, e6]; ring
  have c (I p q t S u J P Q T Z x c g d) : twoT (s * I) p q t (s * S) u (s * J) P Q T (s * Z) x c (s * g) d = s ^ 2 * twoT I p q t S u J P Q T Z x c g d := by simp only [twoT, sqr]; ring
  simp only [a, b, c]; ring

def faceD (i j : ℕ) (f l v A B : ℝ) (r : ℕ) : ℝ := face r i j f l v A B

lemma corner_eq (i j f l v A B k m g n w C D a b h x y E F) : corner i j f l v A B k m g n w C D (face 8 a b h x y E F) =
    cornerD (faceD i j f l v A B) (faceD k m g n w C D) (faceD a b h x y E F 8) := rfl

lemma face_eq {a b c : ℝ} (f l v A B : ℝ) (a0 : 0 < a) (b0 : 0 < b) (c0 : 0 < c) (f0 : 0 < f) (el : l = f * a) (eA : A = f ^ 2 * b ^ 2) (eB : B = f ^ 2 * c ^ 2) (ev : 2 * v * l ^ 2 = l ^ 2 + A - B) :
    faceD 0 1 f l v A B = dat a b c ∧ faceD 0 2 f l v A B = dat b a c ∧ faceD 1 0 f l v A B = dat a c b ∧ faceD 1 2 f l v A B = dat c a b ∧
    faceD 2 0 f l v A B = dat b c a ∧ faceD 2 1 f l v A B = dat c b a := by
  have sA : √A = f * b := by rw [eA, ← mul_pow, Real.sqrt_sq (by positivity)]
  have sB : √B = f * c := by rw [eB, ← mul_pow, Real.sqrt_sq (by positivity)]
  replace ev : v = (a ^ 2 + b ^ 2 - c ^ 2) / (2 * a ^ 2) := by rw [el, eA, eB] at ev; field_simp at ev ⊢; /-> ev : 2 * v * a ^ 2 = a ^ 2 + b ^ 2 - c ^ 2  ⊢ 2 * v * a ^ 2 = a ^ 2 + b ^ 2 - c ^ 2 -/ linarith
  have key (i j) {x y z : ℝ} (x0 : 0 < x) (y0 : 0 < y) (h : fside (3 - i - j) l A B = f * x ∧ fside j l A B = f * y ∧ fside i l A B = f * z) (e : x ^ 2 + y ^ 2 + z ^ 2 = a ^ 2 + b ^ 2 + c ^ 2)
      (g : fcos i l v A B = dcos x y z ∧ fe i l v A B = dcos x y z / (x * y) / f ^ 2 ∧ ftau i l v A B = tauOf (dcos x y z)) : faceD i j f l v A B = dat x y z := by
    have s : (√(0.5 * (sqr l + A + B)))⁻¹ = f⁻¹ * dsize x y z := by
      rw [dsize, ← mul_inv, ← Real.sqrt_sq f0.le, ← Real.sqrt_mul (sq_nonneg f), e, el, eA, eB, sqr]; /-> ⊢ (√(0.5 * (f * a * (f * a) + f ^ 2 * b ^ 2 + f ^ 2 * c ^ 2)))⁻¹ = (√(f ^ 2 * ((a ^ 2 + b ^ 2 + c ^ 2) / 2)))⁻¹ -/ ring_nf
    ext r; simp only [faceD, face, fg, h, g, s]
    --> r : ℕ  ⊢ (long)
    rcases r with _ | _ | _ | _ | _ | _ | _ | _ | _ | _ | r <;> simp [dat] <;> field_simp
  have tau {d m : ℝ} (m0 : 0 < m) (e : 1 - d ^ 2 = m ^ 2 * (A - sqr (v * l))) : tauOf d = d / (1 + m * √(A - sqr (v * l))) := by rw [tauOf, sqr_eq, e, Real.sqrt_mul (sq_nonneg m), Real.sqrt_sq m0.le]; /-> ⊢ d * (1 + m * √(A - sqr (v * l)))⁻¹ = d / (1 + m * √(A - sqr (v * l))) -/ rfl
  have t0 := tau (d := dcos a b c) (m := 1 / (f * b)) (by positivity) (by simp only [dcos, sqr, ev, el, eA]; /-> ⊢ 1 - ((a ^ 2 + b ^ 2 - c ^ 2) / (2 * a * b)) ^ 2 = (1 / (f * b)) ^ 2 * (f ^ 2 * b ^ 2 - (a ^ 2 + b ^ 2 - c ^ 2) / (2 * a ^ 2) * (f * a) * ((a ^ 2 + b ^ 2 - c ^ 2) / (2 * a ^ 2) * (f * a))) -/ field_simp)
  --> t0 : tauOf (dcos a b c) = dcos a b c / (1 + 1 / (f * b) * √(A - sqr (v * l)))
  have t1 := tau (d := dcos a c b) (m := 1 / (f * c)) (by positivity) (by simp only [dcos, sqr, ev, el, eA]; field_simp; /-> ⊢ a ^ 2 * c ^ 2 * 2 ^ 2 - (a ^ 2 + c ^ 2 - b ^ 2) ^ 2 = a ^ 2 * b ^ 2 * 2 ^ 2 - (a ^ 2 + b ^ 2 - c ^ 2) ^ 2 -/ ring)
  --> t1 : tauOf (dcos a c b) = dcos a c b / (1 + 1 / (f * c) * √(A - sqr (v * l)))
  have t2 := tau (d := dcos b c a) (m := a / (f * b * c)) (by positivity) (by simp only [dcos, sqr, ev, el, eA]; field_simp; /-> ⊢ b ^ 2 * c ^ 2 * 2 ^ 2 - (b ^ 2 + c ^ 2 - a ^ 2) ^ 2 = b ^ 2 * a ^ 2 * 2 ^ 2 - (a ^ 2 + b ^ 2 - c ^ 2) ^ 2 -/ ring)
  --> t2 : tauOf (dcos b c a) = dcos b c a / (1 + a / (f * b * c) * √(A - sqr (v * l)))
  obtain ⟨h, h0, eh⟩ : ∃ h, 0 ≤ h ∧ √(A - sqr (v * l)) = h := ⟨_, Real.sqrt_nonneg _, rfl⟩
  have g (i x y z) (e : (i, x, y, z) ∈ [(0, a, b, c), (1, a, c, b), (2, b, c, a)]) : fcos i l v A B = dcos x y z ∧ fe i l v A B = dcos x y z / (x * y) / f ^ 2 ∧ ftau i l v A B = tauOf (dcos x y z) := by
    simp at e; rcases e with e | e | e <;> simp only [e, fcos, fe, ftau, t0, t1, t2, sA, sB, eh, Nat.reduceEqDiff, one_ne_zero, ↓reduceIte] <;> simp only [dcos, sqr, ev, el, eA, eB] <;>
      refine ⟨?_, ?_, ?_⟩ <;> field_simp <;> ring
  have g' (i x y z e) := dcos_symm x y z ▸ mul_comm x y ▸ g i x y z e
  --> g' : ∀ (i : ℕ) (x y z : ℝ), (i, x, y, z) ∈ [(0, a, b, c), (1, a, c, b), (2, b, c, a)] → fcos i l v A B = dcos y x z ∧ fe i l v A B = dcos y x z / (y * x) / f ^ 2 ∧ ftau i l v A B = tauOf (dcos y x z)
  exact ⟨key _ _ a0 b0 (by simp [fside, sA, sB, el]) rfl (g _ _ _ _ (by simp)), key _ _ b0 a0 (by simp [fside, sA, sB, el]) (by ring) (g' _ _ _ _ (by simp)),
    key _ _ a0 c0 (by simp [fside, sA, sB, el]) (by ring) (g _ _ _ _ (by simp)), key _ _ c0 a0 (by simp [fside, sA, sB, el]) (by ring) (g' _ _ _ _ (by simp)),
    key _ _ b0 c0 (by simp [fside, sA, sB, el]) (by ring) (g _ _ _ _ (by simp)), key _ _ c0 b0 (by simp [fside, sA, sB, el]) (by ring) (g' _ _ _ _ (by simp))⟩

/-- The square roots of the effective resistances of a network. For three bosons any metric is allowed. -/
structure Net (L : ι → ι → ℝ) : Prop where
  pos : ∀ i j, i ≠ j → 0 < L i j
  symm : ∀ i j, L j i = L i j
  tri : ∀ i j k, 0 ≤ L i j ^ 2 + L i k ^ 2 - L j k ^ 2
  cond : ∀ i j k l, 0 ≤ (nn - 3) * (2 * L i j ^ 2 * (L i k ^ 2 + L i l ^ 2 - L k l ^ 2) - (L i j ^ 2 + L i k ^ 2 - L j k ^ 2) * (L i j ^ 2 + L i l ^ 2 - L j l ^ 2))

variable {L : ι → ι → ℝ} {i j k l : ι}

lemma not_outside {x y z : ℝ} (h : 0 ≤ x - 0.00000095367431640625) (hy : 0 ≤ y) (hz : 0 < z) (e : z * x + y = 0) : False := by nlinarith

lemma Net.chart (N : Net L) (C : Checks) (ne : i ≠ j ∧ i ≠ k ∧ i ≠ l ∧ j ≠ k ∧ j ≠ l ∧ k ≠ l) (one : L i k = 1) (h1 : L i j ≤ L k l) (h2 : L i j ≤ 1) (h3 : 1 ≤ L j k) (h4 : 1 ≤ L i l) (h5 : 1 ≤ L j l) :
    0 ≤ sym4 (cornerL L) i j k l := by
  have p1 := N.pos i j ne.1; have p6 := N.pos k l ne.2.2.2.2.2; have p4 := one_pos.trans_le h3; have p3 := one_pos.trans_le h4; have p5 := one_pos.trans_le h5
  --> p1 : 0 < L i j;  p6 : 0 < L k l;  p4 : 0 < L j k;  p3 : 0 < L i l;  p5 : 0 < L j l
  have sy : L j i = L i j ∧ L k i = 1 ∧ L i k = 1 ∧ L l i = L i l ∧ L k j = L j k ∧ L l j = L j l ∧ L l k = L k l := ⟨N.symm .., (N.symm ..).trans one, one, N.symm .., N.symm .., N.symm .., N.symm ..⟩
  have q3 := sub_nonneg.2 (one_le_pow₀ (n := 2) h3); have q4 := sub_nonneg.2 (one_le_pow₀ (n := 2) h4); have q5 := sub_nonneg.2 (one_le_pow₀ (n := 2) h5)
  --> q3 : 0 ≤ L j k ^ 2 - 1;  q4 : 0 ≤ L i l ^ 2 - 1;  q5 : 0 ≤ L j l ^ 2 - 1
  have t1 := N.tri i j k; have t2 := N.tri i j l; have t3 := N.tri j i l; have t4 := N.tri i k l; have t5 := N.tri k i l
  --> t1 : 0 ≤ L i j ^ 2 + L i k ^ 2 - L j k ^ 2;  t2 : 0 ≤ L i j ^ 2 + L i l ^ 2 - L j l ^ 2
  --> t3 : 0 ≤ L j i ^ 2 + L j l ^ 2 - L i l ^ 2;  t4 : 0 ≤ L i k ^ 2 + L i l ^ 2 - L k l ^ 2
  --> t5 : 0 ≤ L k i ^ 2 + L k l ^ 2 - L i l ^ 2
  simp only [sy, one_pow] at t1 t2 t3 t4 t5
  --> t1 : 0 ≤ L i j ^ 2 + 1 - L j k ^ 2;  t3 : 0 ≤ L i j ^ 2 + L j l ^ 2 - L i l ^ 2
  --> t4 : 0 ≤ 1 + L i l ^ 2 - L k l ^ 2;  t5 : 0 ≤ 1 + L k l ^ 2 - L i l ^ 2
  have frac {a b : ℝ} (b0 : 0 < b) (a0 : 0 ≤ a) (l : a ≤ b) : ∃ u, In01 u ∧ a = b * u := ⟨a / b, ⟨by positivity, (div_le_one b0).2 l⟩, by field_simp⟩
  obtain ⟨u, hu, eu⟩ := frac (pow_pos p1 2) q3 (by linarith only [t1])
  --> u : ℝ;  hu : In01 u;  eu : L j k ^ 2 - 1 = L i j ^ 2 * u
  obtain ⟨w, hw, ew⟩ := frac (a := L j l ^ 2 - L i l ^ 2 - (L j k ^ 2 - 1) + 2 * L i j ^ 2) (b := 4 * L i j ^ 2) (by positivity) (by linarith only [t1, t3]) (by linarith only [t2, q3, sq_nonneg (L i j)])
  --> w : ℝ;  hw : In01 w;  ew : L j l ^ 2 - L i l ^ 2 - (L j k ^ 2 - 1) + 2 * L i j ^ 2 = 4 * L i j ^ 2 * w
  replace ew : L j l ^ 2 = L i l ^ 2 + L i j ^ 2 * (u + 4 * w - 2) := by linarith only [ew, eu]
  rw [sub_eq_iff_eq_add'] at eu
  --> eu : L j k ^ 2 = 1 + L i j ^ 2 * u
  rcases le_total (L k l) 1 with o | o
  --> o : L k l ≤ 1
  · obtain ⟨x, hx, ex⟩ := frac p6 p1.le h1
    --> x : ℝ;  hx : In01 x;  ex : L i j = L k l * x
    obtain ⟨v, hv, ev⟩ := frac (pow_pos p6 2) q4 (by linarith only [t5])
    --> v : ℝ;  hv : In01 v;  ev : L i l ^ 2 - 1 = L k l ^ 2 * v
    rw [sub_eq_iff_eq_add'] at ev
    --> ev : L i l ^ 2 = 1 + L k l ^ 2 * v
    have x0 : 0 < x := pos_of_mul_pos_right (ex ▸ p1) p6.le
    rcases C.c23 hw hx ⟨p6.le, o⟩ hu hv with h | h | h | h | h | h | h | h | h | h | h | h
    --> h : 0 ≤ check23 x (L k l) u v w
    · refine h.trans_eq ?_
      --> ⊢ check23 x (L k l) u v w = sym4 (cornerL L) i j k l
      have f1 := face_eq 1 (x * L k l) (0.5 - 0.5 * u) 1 (1 + sqr (x * L k l) * u) p1 one_pos p4 one_pos ?_ ?_ ?_ ?_
      have f2 := face_eq 1 (x * L k l) (0.5 - 0.5 * (u + 4 * w - 2)) (1 + sqr (L k l) * v) (1 + sqr (L k l) * v + sqr (x * L k l) * (u + 4 * w - 2)) p1 p3 p5 one_pos ?_ ?_ ?_ ?_
      have f3 := face_eq 1 (L k l) (0.5 - 0.5 * v) 1 (1 + sqr (L k l) * v) p6 one_pos p3 one_pos ?_ ?_ ?_ ?_
      have f4 := face_eq 1 (L k l) (0.5 - 0.5 * (v + sqr x * (4 * w - 2))) (1 + sqr (x * L k l) * u) (1 + sqr (L k l) * v + sqr (x * L k l) * (u + 4 * w - 2)) p6 p4 p5 one_pos ?_ ?_ ?_ ?_
      · simp only [check23, corner_eq, f1, f2, f3, f4, sym4, sym3, cornerL, sy]
      --> ⊢ L k l = 1 * L k l
      all_goals (try simp only [sqr, ew, eu, ev, ex]); ring
    --> h : 0 ≤ check23_1 x (L k l) u v w
    all_goals exfalso
    --> ⊢ False
    on_goal 1 => refine not_outside h q5 (z := L k l ^ 2) (by positivity) ?_
    on_goal 2 => refine not_outside h (N.tri i j l) (z := x ^ 2 * L k l ^ 2) (by positivity) ?_
    on_goal 3 => refine not_outside h (N.tri j i l) (z := x ^ 2 * L k l ^ 2) (by positivity) ?_
    on_goal 4 => refine not_outside h (N.tri k j l) (z := L k l ^ 2) (by positivity) ?_
    on_goal 5 => refine not_outside h (N.tri l j k) (z := L k l ^ 2) (by positivity) ?_
    on_goal 6 => refine not_outside h (N.cond k l i j) (z := x ^ 0 * L k l ^ 2) (by positivity) ?_
    on_goal 7 => refine not_outside h (N.cond j l i k) (z := x ^ 2 * L k l ^ 2) (by positivity) ?_
    on_goal 8 => refine not_outside h (N.cond j k i l) (z := x ^ 2 * L k l ^ 2) (by positivity) ?_
    on_goal 9 => refine not_outside h (N.cond i l j k) (z := x ^ 2 * L k l ^ 2) (by positivity) ?_
    on_goal 10 => refine not_outside h (N.cond i k j l) (z := x ^ 2 * L k l ^ 2) (by positivity) ?_
    on_goal 11 => refine not_outside h (N.cond i j k l) (z := x ^ 2 * L k l ^ 2) (by positivity) ?_
    --> ⊢ L k l ^ 2 * ((0 - 1) * v + 2 * sqr x + (0 - 1) * u * sqr x + (0 - 4) * w * sqr x) + (L j l ^ 2 - 1) = 0
    all_goals simp only [sy, sqr, ew, eu, ev, ex]; ring
  --> o : 1 ≤ L k l
  · obtain ⟨y, y0, ey⟩ : ∃ y, 0 < y ∧ y ^ 2 * (L i l ^ 2 + L k l ^ 2) = 2 := ⟨√(2 / (L i l ^ 2 + L k l ^ 2)), by positivity, by rw [Real.sq_sqrt (by positivity)]; /-> ⊢ 2 / (L i l ^ 2 + L k l ^ 2) * (L i l ^ 2 + L k l ^ 2) = 2 -/ field_simp⟩
    have q6 := sub_nonneg.2 (one_le_pow₀ (n := 2) o)
    --> q6 : 0 ≤ L k l ^ 2 - 1
    obtain ⟨v, hv, ev⟩ := frac two_pos t4 (by linarith only [t5])
    --> v : ℝ;  hv : In01 v;  ev : 1 + L i l ^ 2 - L k l ^ 2 = 2 * v
    have ek : L k l ^ 2 = 1 / y ^ 2 - (v - 0.5) := by field_simp; /-> ⊢ L k l ^ 2 * y ^ 2 = 1 - y ^ 2 * (v - 0.5) -/ linear_combination (ey - y ^ 2 * ev) / 2
    replace ev : L i l ^ 2 = 1 / y ^ 2 + (v - 0.5) := by linarith only [ek, ev]
    have u0 := hu.1
    --> u0 : 0 ≤ u
    rcases C.c24 hw ⟨p1.le, h2⟩ ⟨y0.le, le_of_sq_le_sq (by linear_combination (ey + y ^ 2 * (q4 + q6)) / 2) zero_le_one⟩ hu hv with h | h | h | h | h | h | h | h | h | h | h | h | h | h
    --> h : 0 ≤ check24 (L i j) y u v w
    · refine h.trans_eq ?_
      --> ⊢ check24 (L i j) y u v w = sym4 (cornerL L) i j k l
      have f1 := face_eq 1 (L i j) (0.5 - 0.5 * u) 1 (1 + sqr (L i j) * u) p1 one_pos p4 one_pos ?_ ?_ ?_ ?_
      have f2 := face_eq y (L i j * y) (0.5 - 0.5 * (u + 4 * w - 2)) (1 + sqr y * (v - 0.5)) (1 + sqr y * (v - 0.5) + sqr (L i j * y) * (u + 4 * w - 2)) p1 p3 p5 y0 ?_ ?_ ?_ ?_
      have f3 := face_eq y y v (1 + sqr y * (v - 0.5)) (1 - sqr y * (v - 0.5)) one_pos p3 p6 y0 ?_ ?_ ?_ ?_
      have f4 := face_eq y (y * √(1 + sqr (L i j) * u)) ((v + sqr (L i j) * (u + 2 * w - 1)) * (1 + sqr (L i j) * u)⁻¹) (1 + sqr y * (v - 0.5) + sqr (L i j * y) * (u + 4 * w - 2)) (1 - sqr y * (v - 0.5)) p4 p5 p6 y0
        (by rw [sqr_eq, ← eu, Real.sqrt_sq p4.le]) ?_ ?_ (by simp only [sqr_eq, mul_pow]; rw [Real.sq_sqrt (by positivity)]; field_simp; /-> ⊢ 2 * (v + L i j ^ 2 * (u + 2 * w - 1)) * y ^ 2 = (1 + L i j ^ 2 * u) * y ^ 2 + (1 + y ^ 2 * (v - 0.5) + L i j ^ 2 * y ^ 2 * (u + w * 4 - 2)) - (1 - y ^ 2 * (v - 0.5)) -/ ring)
      · simp only [check24, corner_eq, f1, f2, f3, f4, sym4, sym3, cornerL, sy]
      --> ⊢ 1 + sqr y * (v - 0.5) + sqr (L i j * y) * (u + 4 * w - 2) = y ^ 2 * L j l ^ 2
      all_goals (try simp only [sqr, ew, eu, ev, ek]) <;> (try field_simp) <;> ring
    --> h : 0 ≤ check24_1 (L i j) y u v w
    all_goals exfalso
    --> ⊢ False
    on_goal 1 => refine not_outside h q4 (z := 1 / y ^ 2) (by positivity) ?_
    on_goal 2 => refine not_outside h q5 (z := 1 / y ^ 2) (by positivity) ?_
    on_goal 3 => refine not_outside h q6 (z := 1 / y ^ 2) (by positivity) ?_
    on_goal 4 => refine not_outside h (N.tri i j l) (z := L i j ^ 2) (by positivity) ?_
    on_goal 5 => refine not_outside h (N.tri j i l) (z := L i j ^ 2) (by positivity) ?_
    on_goal 6 => refine not_outside h (N.tri k j l) one_pos ?_
    on_goal 7 => refine not_outside h (N.tri j k l) one_pos ?_
    on_goal 8 => refine not_outside h (N.cond k l i j) (z := L i j ^ 0 / y ^ 2) (by positivity) ?_
    on_goal 9 => refine not_outside h (N.cond j l i k) (z := L i j ^ 2 / y ^ 2) (by positivity) ?_
    on_goal 10 => refine not_outside h (N.cond j k i l) (z := L i j ^ 2 / y ^ 0) (by positivity) ?_
    on_goal 11 => refine not_outside h (N.cond i l j k) (z := L i j ^ 2 / y ^ 2) (by positivity) ?_
    on_goal 12 => refine not_outside h (N.cond i k j l) (z := L i j ^ 2 / y ^ 0) (by positivity) ?_
    on_goal 13 => refine not_outside h (N.cond i j k l) (z := L i j ^ 2 / y ^ 0) (by positivity) ?_
    --> ⊢ 1 / y ^ 2 * (0 - 1 + 1.5 * sqr y + (0 - 1) * v * sqr y) + (L i l ^ 2 - 1) = 0
    all_goals simp only [sy, sqr, ew, eu, ev, ek]; field_simp; ring

lemma least4 {a b c d : ℝ} : a ≤ b ∧ a ≤ c ∧ a ≤ d ∨ b ≤ a ∧ b ≤ d ∧ b ≤ c ∨ c ≤ d ∧ c ≤ a ∧ c ≤ b ∨ d ≤ c ∧ d ≤ b ∧ d ≤ a := by grind

theorem Net.tetra (N : Net L) (C : Checks) (ne : i ≠ j ∧ i ≠ k ∧ i ≠ l ∧ j ≠ k ∧ j ≠ l ∧ k ≠ l) : 0 ≤ sym4 (cornerL L) i j k l := by
  have a (i j k l) (ne : i ≠ j ∧ i ≠ k ∧ i ≠ l ∧ j ≠ k ∧ j ≠ l ∧ k ≠ l) (h1 : L i j ≤ L k l) (h2 : L i j ≤ L i k) (h : L i k ≤ L j k ∧ L i k ≤ L i l ∧ L i k ≤ L j l) : 0 ≤ sym4 (cornerL L) i j k l := by
    have p := N.pos i k ne.2.1
    --> p : 0 < L i k
    have M : Net fun a b => L a b / L i k := ⟨fun a b e => div_pos (N.pos a b e) p, fun a b => by rw [N.symm a b], fun a b c => (div_nonneg (N.tri a b c) (pow_pos p 2).le).trans_eq (by ring),
      fun a b c d => (div_nonneg (N.cond a b c d) (pow_pos p 4).le).trans_eq (by ring)⟩
    refine nonneg_of_mul_nonneg_right ((M.chart C ne (div_self p.ne') (by gcongr) ((div_le_one p).2 h2) ((one_le_div p).2 h.1) ((one_le_div p).2 h.2.1) ((one_le_div p).2 h.2.2)).trans_eq ?_) (pow_pos p 2)
    --> ⊢ sym4 (cornerL fun a b => L a b / L i k) i j k l = L i k ^ 2 * sym4 (cornerL L) i j k l
    simp only [sym4, sym3, cornerL_scale L p, mul_add]
  generalize cornerL L = f at *
  --> f : ι → ι → ι → ι → ℝ
  --> a : ∀ (i j k l : ι), … → L i j ≤ L k l → L i j ≤ L i k → … → 0 ≤ sym4 f i j k l  ⊢ 0 ≤ sym4 f i j k l
  have b (i j k l) (ne : i ≠ j ∧ i ≠ k ∧ i ≠ l ∧ j ≠ k ∧ j ≠ l ∧ k ≠ l) (m : L i j ≤ L k l ∧ L i j ≤ L i k ∧ L i j ≤ L j k ∧ L i j ≤ L i l ∧ L i j ≤ L j l) : 0 ≤ sym4 f i j k l := by
    rcases least4 (a := L i k) (b := L j k) (c := L i l) (d := L j l) with h | h | h | h <;>
      exact (a _ _ _ _ (by clear * - ne; tauto) (by simp only [N.symm i j, N.symm k l, m]) (by simp only [N.symm i j, m]) h).trans_eq (by simp only [sym4, sym3] <;> ring)
  have s := N.symm i j; have := N.symm i k; have := N.symm i l; have := N.symm j k; have := N.symm j l; have := N.symm k l
  --> s : L j i = L i j;  this✝³ : L k i = L i k;  this✝² : L l i = L i l;  this✝¹ : L k j = L j k
  --> this✝ : L l j = L j l;  this : L l k = L k l
  let m (i j k l) := L i j ≤ L k l ∧ L i j ≤ L i k ∧ L i j ≤ L j k ∧ L i j ≤ L i l ∧ L i j ≤ L j l
  obtain h | h | h | h | h | h : m i j k l ∨ m i k j l ∨ m i l j k ∨ m j k i l ∨ m j l i k ∨ m k l i j := by clear a b; simp only [m]; grind (splits := 40)
  all_goals exact (b _ _ _ _ (by clear * - ne; tauto) h).trans_eq (by simp only [sym4, sym3] <;> ring)

end Chart

/-! ### The field on all the particles -/
section Main
open Numerics (nn pa pb pmu plam fb)
variable {N : ℕ} {A : Mat N}

/-- If a potential is not above its value at `i` at any of its other sources, it is not above it anywhere. -/
lemma Springs.dominate (h : Springs A) (i : Fin N) (z : Fin N → ℝ) (z0 : ∑ j, z j = 0) (l : ∀ j, j ≠ i → z j ≠ 0 → 0 ≤ cov A (dif i j) z) (j) : 0 ≤ cov A (dif i j) z := by
  have e (j) : cov A (dif i j) z = A⁻¹.mulVec z i - A⁻¹.mulVec z j := by rw [cov_apply]; /-> ⊢ dif i j ⬝ᵥ Matrix.mulVec A⁻¹ z = Matrix.mulVec A⁻¹ z i - Matrix.mulVec A⁻¹ z j -/ simp [dif]
  have v := h.inv z
  --> v : Matrix.mulVec A (Matrix.mulVec A⁻¹ z) = z
  simp only [e, sub_nonneg] at l ⊢; clear e; generalize A⁻¹.mulVec z = u at *
  --> u : Fin N → ℝ;  v : Matrix.mulVec A u = z;  l : ∀ (j : Fin N), j ≠ i → z j ≠ 0 → u j ≤ u i
  --> ⊢ u j ≤ u i
  obtain ⟨m, a, b⟩ := h.maxp u i
  --> m : Fin N;  a : ∀ (j : Fin N), u j ≤ u m;  b : (∑ j, A m j) * u m ≤ Matrix.mulVec A u m
  refine (a j).trans (not_lt.1 fun c => ?_)
  --> c : u i < u m  ⊢ False
  have zm : z m = 0 := by_contra fun d => (l m (by rintro rfl; exact c.false) d).not_gt c
  rw [v, zm] at b; have um := nonpos_of_mul_nonpos_right b (h.row m)
  --> b : (∑ j, A m j) * u m ≤ 0;  um : u m ≤ 0
  rw [← v] at z0; simp only [Matrix.mulVec, dotProduct] at z0; rw [sum_comm, sum_congr rfl fun k _ => by rw [← sum_mul, sum_congr rfl fun x _ => h.symm.apply k x]] at z0
  --> z0 : ∑ k, univ.sum (A k) * u k = 0
  exact (sum_neg' (fun k _ => mul_nonpos_of_nonneg_of_nonpos (h.row k).le ((a k).trans um)) ⟨i, mem_univ i, mul_neg_of_pos_of_neg (h.row i) (c.trans_le um)⟩).ne z0

lemma Springs.regress (h : Springs A) (i j k l m : Fin N) (x y : ℝ) (a : x = 0 ∨ cov A (dif i j) (dif i l) = x * cov A (dif i j) (dif i j) + y * cov A (dif i j) (dif i k))
    (b : y = 0 ∨ cov A (dif i k) (dif i l) = x * cov A (dif i k) (dif i j) + y * cov A (dif i k) (dif i k)) :
    x * cov A (dif i j) (dif i m) + y * cov A (dif i k) (dif i m) ≤ cov A (dif i l) (dif i m) := by
  obtain ⟨z, ez⟩ : ∃ z, z = dif i l - (x • dif i j + y • dif i k) := ⟨_, rfl⟩
  replace a : x = 0 ∨ cov A (dif i j) z = 0 := a.imp_right fun e => by simp [ez, e]
  replace b : y = 0 ∨ cov A (dif i k) z = 0 := b.imp_right fun e => by simp [ez, e]
  have p := h.isG.pos z
  --> p : 0 ≤ ((cov A) z) z
  nth_rw 1 [ez] at p; simp [mul_eq_zero.2 a, mul_eq_zero.2 b] at p
  --> p : 0 ≤ ((cov A) (dif i l)) z
  have := h.dominate i z (by simp [ez, dif, sum_add_distrib, ← mul_sum]) (fun n ni zn => by
    --> n : Fin N;  ni : n ≠ i;  zn : z n ≠ 0  ⊢ 0 ≤ ((cov A) (dif i n)) z
    obtain rfl | ⟨rfl, c⟩ | ⟨rfl, c⟩ : n = l ∨ n = j ∧ x ≠ 0 ∨ n = k ∧ y ≠ 0 := by simp [ez, dif, Pi.single_apply, ni] at zn; clear * - zn; /-> zn : ¬(-if n = l then 1 else 0) - ((-if n = j then x else 0) + -if n = k then y else 0) = 0 -/ grind
    exacts [p, (a.resolve_left c).ge, (b.resolve_left c).ge]) m
  --> this : 0 ≤ ((cov A) (dif i m)) z
  simpa [ez, h.isG.symm (dif i m)] using this

lemma Springs.cov_dif (h : Springs A) (i j k : Fin N) : res A i j + res A i k - res A j k = 2 * cov A (dif i j) (dif i k) := by
  simp only [res]; rw [show dif j k = dif i k - dif i j by simp [dif]]; simp [h.isG.symm (dif i k) (dif i j)]; /-> ⊢ ((cov A) (dif i j)) (dif i j) + ((cov A) (dif i k)) (dif i k) - (((cov A) (dif i k)) (dif i k) - ((cov A) (dif i j)) (dif i k) - (((cov A) (dif i j)) (dif i k) - ((cov A) (dif i j)) (dif i j))) = 2 * ((cov A) (dif i j)) (dif i k) -/ ring

lemma res_symm (A : Mat N) (i j) : res A j i = res A i j := by rw [res, show dif j i = -dif i j by simp [dif]]; /-> ⊢ ((cov A) (-dif i j)) (-dif i j) = res A i j -/ simp [res]

def len (A : Mat N) (i j : Fin N) : ℝ := √(res A i j)
def dir (A : Mat N) (i j : Fin N) : Fin N → ℝ := (len A i j)⁻¹ • dif i j

lemma Springs.len_sq (h : Springs A) (i j) : len A i j ^ 2 = res A i j := Real.sq_sqrt (h.isG.pos _)
lemma Springs.len_pos (h : Springs A) {i j} (e : i ≠ j) : 0 < len A i j := Real.sqrt_pos.2 (h.res_pos e)
lemma Springs.cov_nonneg (h : Springs A) (i j k) : 0 ≤ cov A (dif i j) (dif i k) := by simpa using h.regress i i i j k 0 0 (.inl rfl) (.inl rfl)

lemma Springs.three (h : Springs A) (i j k l) : cov A (dif i j) (dif i k) * cov A (dif i j) (dif i l) ≤ res A i j * cov A (dif i k) (dif i l) := by
  by_cases e : i = j
  --> e : i = j
  · simp [e, res, dif]
  --> e : ¬i = j
  have p := h.res_pos e
  --> p : 0 < res A i j
  have := h.regress i j j k l (cov A (dif i j) (dif i k) / res A i j) 0 (.inr (by rw [← res]; field_simp; ring)) (.inl rfl)
  --> this : ((cov A) (dif i j)) (dif i k) / res A i j * ((cov A) (dif i j)) (dif i l) + 0 * ((cov A) (dif i j)) (dif i l) ≤ ((cov A) (dif i k)) (dif i l)
  field_simp at this; /-> this : ((cov A) (dif i j)) (dif i l) * (((cov A) (dif i j)) (dif i k) + res A i j * 0) ≤ res A i j * ((cov A) (dif i k)) (dif i l) -/ linarith

lemma Springs.net (h : Springs A) (n3 : 3 ≤ nn) : Net (len A) :=
  ⟨fun _ _ => h.len_pos, fun i j => congrArg Real.sqrt (res_symm A i j), fun i j k => by simp only [h.len_sq, h.cov_dif]; /-> ⊢ 0 ≤ 2 * ((cov A) (dif i j)) (dif i k) -/ linarith [h.cov_nonneg i j k],
    fun i j k l => mul_nonneg (sub_nonneg.2 n3) (by simp only [h.len_sq, h.cov_dif]; /-> ⊢ 0 ≤ 2 * res A i j * (2 * ((cov A) (dif i k)) (dif i l)) - 2 * ((cov A) (dif i j)) (dif i k) * (2 * ((cov A) (dif i j)) (dif i l)) -/ linarith [h.three i j k l])⟩

lemma cov_dir (A : Mat N) (i j k) : cov A (dir A i j) (dir A i k) = cov A (dif i j) (dif i k) / (len A i j * len A i k) := by simp [dir]; /-> ⊢ (len A i k)⁻¹ * ((len A i j)⁻¹ * ((cov A) (dif i j)) (dif i k)) = … -/ ring

lemma Springs.fan (h : Springs A) (en : nn = N) (i : Fin N) : Fan (cov A) (univ.erase i) (dir A i) := by
  have pd {u} (hu : u ≠ 0) : 0 < cov A u u := by simpa [cov_apply] using h.pd.inv.dotProduct_mulVec_pos hu
  have one {j} (hj : j ∈ univ.erase i) : cov A (dir A i j) (dir A i j) = 1 := by rw [cov_dir, ← sq, h.len_sq]; /-> ⊢ ((cov A) (dif i j)) (dif i j) / res A i j = 1 -/ exact div_self (h.res_pos (ne_of_mem_erase hj).symm).ne'
  refine ⟨by rw [card_erase_real (mem_univ i)]; simp [en], fun j hj => ⟨one hj, ?_⟩, fun j hj k hk => ⟨?_, ?_⟩, fun j hj k l => ?_, fun j hj k hk l hl m x y a b => ?_⟩
  --> j : Fin N;  hj : j ∈ univ.erase i  ⊢ ∃ v, ((cov A) v) v = 1 ∧ ((cov A) (dir A i j)) v = 0
  · have p := pd (u := A.mulVec 1) fun e => (h.row i).ne' (by simpa [Matrix.mulVec, dotProduct] using congrFun e i)
    --> p : 0 < ((cov A) (Matrix.mulVec A 1)) (Matrix.mulVec A 1)
    have o : cov A (dir A i j) (A.mulVec 1) = 0 := by rw [cov_apply, h.inv']; /-> ⊢ dir A i j ⬝ᵥ 1 = 0 -/ simp [dir, dif]
    generalize A.mulVec 1 = u at p o
    --> u : Fin N → ℝ;  p : 0 < ((cov A) u) u;  o : ((cov A) (dir A i j)) u = 0
    exact ⟨(√(cov A u u))⁻¹ • u, by simp; field_simp; rw [Real.sq_sqrt p.le], by simp [o]⟩
  --> j : Fin N;  hj : j ∈ univ.erase i;  k : Fin N;  hk : k ∈ (univ.erase i).erase j
  --> ⊢ 0 ≤ ((cov A) (dir A i j)) (dir A i k)
  · have := h.cov_nonneg i j k; rw [cov_dir]; unfold len; /-> this : 0 ≤ ((cov A) (dif i j)) (dif i k)  ⊢ 0 ≤ ((cov A) (dif i j)) (dif i k) / (√(res A i j) * √(res A i k)) -/ positivity
  --> j : Fin N;  hj : j ∈ univ.erase i;  k : Fin N;  hk : k ∈ (univ.erase i).erase j
  --> ⊢ ((cov A) (dir A i j)) (dir A i k) < 1
  · have p := pd (u := dir A i j - dir A i k) fun e => by
      --> e : dir A i j - dir A i k = 0  ⊢ False
      have a := ne_of_mem_erase hj
      --> a : j ≠ i
      simpa [dir, dif, a, (ne_of_mem_erase hk).symm, (h.len_pos a.symm).ne'] using congrFun e j
    --> p : 0 < ((cov A) (dir A i j - dir A i k)) (dir A i j - dir A i k)
    simp [one hj, one (mem_of_mem_erase hk), h.isG.symm (dir A i k) (dir A i j)] at p; /-> p : ((cov A) (dir A i j)) (dir A i k) - 1 < 1 - ((cov A) (dir A i j)) (dir A i k) -/ linarith
  --> j : Fin N;  hj : j ∈ univ.erase i;  k l : Fin N
  --> ⊢ ((cov A) (dir A i j)) (dir A i k) * ((cov A) (dir A i j)) (dir A i l) ≤ ((cov A) (dir A i k)) (dir A i l)
  · have := h.len_pos (ne_of_mem_erase hj).symm
    --> this : 0 < len A i j
    simp only [cov_dir]; rw [div_mul_div_comm]
    --> ⊢ ((cov A) (dif i j)) (dif i k) * ((cov A) (dif i j)) (dif i l) / (len A i j * len A i k * (len A i j * len A i l)) ≤ ((cov A) (dif i k)) (dif i l) / (len A i k * len A i l)
    exact (div_le_div_of_nonneg_right (h.three i j k l) (by unfold len; positivity)).trans_eq (by rw [← h.len_sq]; /-> ⊢ len A i j ^ 2 * ((cov A) (dif i k)) (dif i l) / … = … -/ field_simp)
  --> j : Fin N;  hj : j ∈ univ.erase i;  k : Fin N;  hk : k ∈ univ.erase i;  l : Fin N
  --> hl : l ∈ univ.erase i;  m : Fin N;  x y : ℝ
  --> a : ((cov A) (dir A i j)) (dir A i l) = x * ((cov A) (dir A i j)) (dir A i j) + ((cov A) (dir A i j)) (dir A i k) * y
  --> b : ((cov A) (dir A i k)) (dir A i l) = y * ((cov A) (dir A i k)) (dir A i k) + ((cov A) (dir A i j)) (dir A i k) * x
  --> ⊢ x * ((cov A) (dir A i j)) (dir A i m) + y * ((cov A) (dir A i k)) (dir A i m) ≤ ((cov A) (dir A i l)) (dir A i m)
  · have := h.len_pos (ne_of_mem_erase hj).symm; have := h.len_pos (ne_of_mem_erase hk).symm; have := h.len_pos (ne_of_mem_erase hl).symm
    --> this✝¹ : 0 < len A i j;  this✝ : 0 < len A i k;  this : 0 < len A i l
    simp only [cov_dir] at a b ⊢; field_simp at a b
    --> a : ((cov A) (dif i j)) (dif i l) * len A i j * len A i k = len A i l * (x * ((cov A) (dif i j)) (dif i j) * len A i k + len A i j * ((cov A) (dif i j)) (dif i k) * y)
    --> b : len A i j * len A i k * ((cov A) (dif i k)) (dif i l) = len A i l * (len A i j * y * ((cov A) (dif i k)) (dif i k) + x * ((cov A) (dif i j)) (dif i k) * len A i k)
    --> ⊢ x * (((cov A) (dif i j)) (dif i m) / (len A i j * len A i m)) + y * (((cov A) (dif i k)) (dif i m) / (len A i k * len A i m)) ≤ ((cov A) (dif i l)) (dif i m) / (len A i l * len A i m)
    refine le_of_eq_of_le ?_ (div_le_div_of_nonneg_right (h.regress i j k l m (x * len A i l / len A i j) (y * len A i l / len A i k) (.inr ?_) (.inr ?_)) (by unfold len; /-> ⊢ 0 ≤ √(res A i l) * √(res A i m) -/ positivity))
    --> ⊢ … = (x * len A i l / len A i j * ((cov A) (dif i j)) (dif i m) + y * len A i l / len A i k * ((cov A) (dif i k)) (dif i m)) / (len A i l * len A i m)
    · field_simp
    --> ⊢ ((cov A) (dif i j)) (dif i l) = x * len A i l / len A i j * ((cov A) (dif i j)) (dif i j) + y * len A i l / len A i k * ((cov A) (dif i j)) (dif i k)
    · field_simp; /-> ⊢ ((cov A) (dif i j)) (dif i l) * len A i j * len A i k = len A i l * (x * ((cov A) (dif i j)) (dif i j) * len A i k + len A i j * y * ((cov A) (dif i j)) (dif i k)) -/ linarith
    --> ⊢ ((cov A) (dif i k)) (dif i l) = x * len A i l / len A i j * ((cov A) (dif i k)) (dif i j) + y * len A i l / len A i k * ((cov A) (dif i k)) (dif i k)
    · rw [h.isG.symm (dif i k) (dif i j)]; field_simp; /-> ⊢ ((cov A) (dif i k)) (dif i l) * len A i j * len A i k = len A i l * (x * ((cov A) (dif i j)) (dif i k) * len A i k + len A i j * y * ((cov A) (dif i k)) (dif i k)) -/ linarith

lemma sum_sym3 {ι : Type} [DecidableEq ι] (S : Finset ι) (f : ι → ι → ι → ℝ) :
    ∑ i ∈ S, ∑ j ∈ S.erase i, ∑ k ∈ (S.erase i).erase j, sym3 f i j k = 6 * ∑ i ∈ S, ∑ j ∈ S.erase i, ∑ k ∈ (S.erase i).erase j, f i j k := by
  have a (f : ι → ι → ι → ℝ) : ∑ i ∈ S, ∑ j ∈ S.erase i, ∑ k ∈ (S.erase i).erase j, f j i k = ∑ i ∈ S, ∑ j ∈ S.erase i, ∑ k ∈ (S.erase i).erase j, f i j k :=
    (sum_flip S _).trans (sum_congr rfl fun i _ => sum_congr rfl fun j _ => by rw [erase_right_comm])
  have b (f : ι → ι → ι → ℝ) : ∑ i ∈ S, ∑ j ∈ S.erase i, ∑ k ∈ (S.erase i).erase j, f i k j = ∑ i ∈ S, ∑ j ∈ S.erase i, ∑ k ∈ (S.erase i).erase j, f i j k := sum_congr rfl fun i _ => sum_flip _ _
  simp only [sym3, sum_add_distrib]; linarith only [a f, b f, a fun i j k => f i k j, b fun i j k => f j i k, a fun i j k => f k i j]

lemma sum_sym4 {ι : Type} [DecidableEq ι] (S : Finset ι) (f : ι → ι → ι → ι → ℝ) : ∑ i ∈ S, ∑ j ∈ S.erase i, ∑ k ∈ (S.erase i).erase j, ∑ l ∈ ((S.erase i).erase j).erase k, sym4 f i j k l =
    24 * ∑ i ∈ S, ∑ j ∈ S.erase i, ∑ k ∈ (S.erase i).erase j, ∑ l ∈ ((S.erase i).erase j).erase k, f i j k l := by
  let T (f : ι → ι → ι → ι → ℝ) := ∑ i ∈ S, ∑ j ∈ S.erase i, ∑ k ∈ (S.erase i).erase j, ∑ l ∈ ((S.erase i).erase j).erase k, f i j k l
  have a (f : ι → ι → ι → ι → ℝ) : T (fun i j k l => f j i k l) = T f := (sum_flip S _).trans (sum_congr rfl fun i _ => sum_congr rfl fun j _ => by rw [erase_right_comm])
  have b (f : ι → ι → ι → ι → ℝ) : T (fun i j k l => f i k j l) = T f := sum_congr rfl fun _ _ => (sum_flip _ _).trans (sum_congr rfl fun i _ => sum_congr rfl fun j _ => by rw [erase_right_comm])
  have c (f : ι → ι → ι → ι → ℝ) : T (fun i j k l => f i j l k) = T f := sum_congr rfl fun _ _ => sum_congr rfl fun _ _ => sum_flip _ _
  have d : T (fun i => sym3 (f i)) = 6 * T f := by simp only [T, sum_sym3, ← mul_sum]
  have e := (a _).trans d; have g := (b _).trans e; have h := (c _).trans g
  --> e : (T fun i j k l => sym3 (f j) i k l) = 6 * T f;  g : (T fun i j k l => sym3 (f k) i j l) = 6 * T f
  --> h : (T fun i j k l => sym3 (f l) i j k) = 6 * T f
  simp only [sym4, sum_add_distrib, T] at d e g h ⊢; linarith only [d, e, g, h]

lemma Net.total {L : Fin N → Fin N → ℝ} (M : 3 ≤ nn → Net L) (C : Checks) (en : nn = N) : 0 ≤ ∑ i, Tot (univ.erase i) (fun _ => 0)
    (fun j k => oneD (dat (L i j) (L i k) (L j k)) + bothD (dat (L i j) (L i k) (L j k)) (dat (L i j) (L i k) (L j k)))
    (fun j k l => bothD (dat (L i j) (L i k) (L j k)) (dat (L i j) (L i l) (L j l)) + twoD (dat (L i j) (L i k) (L j k)) (dat (L i j) (L i l) (L j l)) (dat (L i k) (L i l) (L k l) 8)) := by
  have cd {i j k : Fin N} (hj : j ∈ univ.erase i) (hk : k ∈ (univ.erase i).erase j) : ((((univ.erase i).erase j).erase k).card : ℝ) = nn - 3 := by
    rw [card_erase_real hk, card_erase_real hj, card_erase_real (mem_univ i)]; simp [en]; /-> ⊢ ↑N - 1 - 1 - 1 = ↑N - 3 -/ ring
  simp only [Tot, zero_add]
  --> ⊢ 0 ≤ ∑ i, ∑ x ∈ univ.erase i, ∑ x_1 ∈ (univ.erase i).erase x, (oneD (dat (L i x) (L i x_1) (L x x_1)) + bothD (dat (L i x) (L i x_1) (L x x_1)) (dat (L i x) (L i x_1) (L x x_1)) + ∑ x_2 ∈ ((univ.erase i).erase x).erase x_1, (bothD (dat (L i x) (L i x_1) (L x x_1)) (dat (L i x) (L i x_2) (L x x_2)) + twoD (dat (L i x) (L i x_1) (L x x_1)) (dat (L i x) (L i x_2) (L x x_2)) (dat (L i x_1) (L i x_2) (L x_1 x_2) 8)))
  rcases Nat.lt_or_ge N 3 with n3 | n3
  --> n3 : N < 3
  · exact sum_nonneg fun i _ => sum_nonneg fun j hj => sum_nonneg fun k hk => by exfalso; clear * - hj hk n3; simp only [mem_erase] at hj hk; /-> i j k : Fin N;  hj : j ≠ i ∧ j ∈ univ;  hk : k ≠ j ∧ k ≠ i ∧ k ∈ univ  ⊢ False -/ omega
  --> n3 : N ≥ 3
  replace M := M (by rw [en]; /-> ⊢ 3 ≤ ↑N -/ exact_mod_cast n3)
  --> M : Net L
  rcases n3.eq_or_lt with e | e
  --> e : 3 = N
  · have z : nn - 3 = 0 := by simp [en, ← e]
    rw [sum_congr rfl fun i _ => sum_congr rfl fun j hj => sum_congr rfl fun k hk => by rw [card_eq_zero.1 (Nat.cast_eq_zero.1 ((cd hj hk).trans z)), sum_empty, add_zero]]
    --> ⊢ 0 ≤ ∑ i, ∑ j ∈ univ.erase i, ∑ k ∈ (univ.erase i).erase j, (oneD (dat (L i j) (L i k) (L j k)) + bothD (dat (L i j) (L i k) (L j k)) (dat (L i j) (L i k) (L j k)))
    refine nonneg_of_mul_nonneg_right (le_of_le_of_eq (sum_nonneg fun i _ => sum_nonneg fun j hj => sum_nonneg fun k hk => ?_) (sum_sym3 _ _)) (by norm_num)
    --> i : Fin N;  x✝ : i ∈ univ;  j : Fin N;  hj : j ∈ univ.erase i;  k : Fin N
    --> hk : k ∈ (univ.erase i).erase j
    --> ⊢ 0 ≤ sym3 (fun i j k => oneD (dat (L i j) (L i k) (L j k)) + …) i j k
    have t1 := M.tri i j k; have t2 := M.tri j i k; have t3 := M.tri k i j
    --> t1 : 0 ≤ L i j ^ 2 + L i k ^ 2 - L j k ^ 2;  t2 : 0 ≤ L j i ^ 2 + L j k ^ 2 - L i k ^ 2
    --> t3 : 0 ≤ L k i ^ 2 + L k j ^ 2 - L i j ^ 2
    have p1 := M.pos i j (by clear * - hj; grind); have p2 := M.pos i k (by clear * - hk; grind); have p3 := M.pos j k (by clear * - hk; /-> ⊢ j ≠ k -/ grind)
    --> p1 : 0 < L i j;  p2 : 0 < L i k;  p3 : 0 < L j k
    simp only [sym3, M.symm i j, M.symm i k, M.symm j k] at t2 t3 ⊢
    --> t2 : 0 ≤ L i j ^ 2 + L j k ^ 2 - L i k ^ 2;  t3 : 0 ≤ L i k ^ 2 + L j k ^ 2 - L i j ^ 2  ⊢ (long)
    generalize L i j = a at *; generalize L i k = b at *; generalize L j k = c at *
    --> a : ℝ;  p1 : 0 < a;  b : ℝ;  p2 : 0 < b;  c : ℝ;  p3 : 0 < c;  t1 : 0 ≤ a ^ 2 + b ^ 2 - c ^ 2
    --> t2 : 0 ≤ a ^ 2 + c ^ 2 - b ^ 2;  t3 : 0 ≤ b ^ 2 + c ^ 2 - a ^ 2
    --> ⊢ 0 ≤ oneD (dat a b c) + bothD (dat a b c) (dat a b c) + (oneD (dat b a c) + bothD (dat b a c) (dat b a c)) + (oneD (dat a c b) + bothD (dat a c b) (dat a c b)) + (oneD (dat c a b) + bothD (dat c a b) (dat c a b)) + (oneD (dat b c a) + bothD (dat b c a) (dat b c a)) + (oneD (dat c b a) + bothD (dat c b a) (dat c b a))
    have D : Net ![![0, a, b, c], ![a, 0, c, b], ![b, c, 0, a], ![c, b, a, 0]] := ⟨fun i j => by fin_cases i <;> fin_cases j <;> simp [p1, p2, p3], fun i j => by fin_cases i <;> fin_cases j <;> rfl,
      fun i j k => by fin_cases i <;> fin_cases j <;> fin_cases k <;> simp [sq_nonneg] <;> linarith only [t1, t2, t3], by simp [z]⟩
    have := D.tetra C (i := 0) (j := 1) (k := 2) (l := 3) (by decide)
    --> this : 0 ≤ sym4 (cornerL ![![0, a, b, c], ![a, 0, c, b], ![b, c, 0, a], ![c, b, a, 0]]) 0 1 2 3
    simp [sym4, sym3, cornerL, cornerD, z] at this; linarith only [this]
  --> e : 3 < N
  have := nonneg_of_mul_nonneg_right (le_of_le_of_eq (sum_nonneg fun i _ => sum_nonneg fun j hj => sum_nonneg fun k hk => sum_nonneg fun l hl =>
    M.tetra C (by clear * - hj hk hl; grind)) (sum_sym4 univ (cornerL L))) (by norm_num)
  --> this : 0 ≤ ∑ i, ∑ j ∈ univ.erase i, ∑ k ∈ (univ.erase i).erase j, ∑ l ∈ ((univ.erase i).erase j).erase k, cornerL L i j k l
  refine nonneg_of_mul_nonneg_right (this.trans_eq ?_) (show 0 < nn - 3 by rify at e; /-> e : 3 < ↑N -/ linarith only [e, en])
  --> ⊢ ∑ i, ∑ j ∈ univ.erase i, ∑ k ∈ (univ.erase i).erase j, ∑ l ∈ ((univ.erase i).erase j).erase k, cornerL L i j k l = (nn - 3) * …
  simp only [mul_sum]; refine sum_congr rfl fun i _ => sum_congr rfl fun j hj => sum_congr rfl fun k hk => ?_
  --> i : Fin N;  x✝ : i ∈ univ;  j : Fin N;  hj : j ∈ univ.erase i;  k : Fin N
  --> hk : k ∈ (univ.erase i).erase j
  --> ⊢ … = (nn - 3) * (oneD (dat (L i j) (L i k) (L j k)) + bothD (dat (L i j) (L i k) (L j k)) (dat (L i j) (L i k) (L j k)) + ∑ x ∈ ((univ.erase i).erase j).erase k, (bothD (dat (L i j) (L i k) (L j k)) (dat (L i j) (L i x) (L j x)) + twoD (dat (L i j) (L i k) (L j k)) (dat (L i j) (L i x) (L j x)) (dat (L i k) (L i x) (L k x) 8)))
  simp only [cornerL, cornerD]; rw [sum_add_distrib, sum_const, nsmul_eq_mul, cd hj hk, ← mul_sum]; /-> ⊢ (nn - 3) * (oneD (dat (L i j) (L i k) (L j k)) + …) + (nn - 3) * ∑ i_1 ∈ ((univ.erase i).erase j).erase k, (bothD (dat (L i j) (L i k) (L j k)) (dat (L i j) (L i i_1) (L j i_1)) + twoD (dat (L i j) (L i k) (L j k)) (dat (L i j) (L i i_1) (L j i_1)) (dat (L i k) (L i i_1) (L k i_1) 8)) = (nn - 3) * (oneD (dat (L i j) (L i k) (L j k)) + bothD (dat (L i j) (L i k) (L j k)) (dat (L i j) (L i k) (L j k)) + …) -/ ring

def innerF (i : Fin N) (x : Conf N) : Space :=
  ∑ j ∈ univ.erase i, (pa • pairF (x i - x j) + (pb / 2) • ∑ k ∈ (univ.erase i).erase j, triF (x i - x j) (x i - x k))

lemma ae_injective (h : Springs A) : ∀ᵐ x ∂gm A, ∀ i j, i ≠ j → x i - x j ≠ 0 := by
  simp only [ae_all_iff]; intro i j e; /-> i j : Fin N;  e : i ≠ j  ⊢ ∀ᵐ (a : Conf N) ∂gm A, a i - a j ≠ 0 -/ simpa using h.isG.ne (h.res_pos e)

/-- The pair and triple fields are gradients of logarithms of homogeneous functions. -/
lemma Checks.virial (C : Checks) (en : nn = N) {x y : Conf N} (e : ∀ i j, x i - x j = y i - y j) (ne : ∀ i j, i ≠ j → x i - x j ≠ 0) :
    2 * ∑ i, ⟪innerF i x, y i⟫ = nn * (nn - 1) * (Numerics.pa + Numerics.pb * (nn - 2) * (fb 0 + 3 * fb 1) / 3) := by
  simp only [e] at ne
  --> ne : ∀ (i j : Fin N), i ≠ j → y i - y j ≠ 0
  have c1 (i : Fin N) : ((univ.erase i).card : ℝ) = nn - 1 := by rw [card_erase_real (mem_univ i)]; /-> ⊢ ↑(#univ) - 1 = nn - 1 -/ simp [en]
  have a : ∑ i, ∑ j ∈ univ.erase i, (⟪pairF (y i - y j), y i⟫ + ⟪pairF (y j - y i), y j⟫) = ∑ i : Fin N, ∑ j ∈ univ.erase i, 1 := sum_congr rfl fun i _ => sum_congr rfl fun j hj => by
    --> i : Fin N;  x✝ : i ∈ univ;  j : Fin N;  hj : j ∈ univ.erase i
    --> ⊢ ⟪pairF (y i - y j), y i⟫ + ⟪pairF (y j - y i), y j⟫ = 1
    have := ne j i (ne_of_mem_erase hj)
    --> this : y j - y i ≠ 0
    simp only [pairF, real_inner_smul_left, norm_sub_rev (y i)]; field_simp; simp [norm_sub_sq_real, inner_sub_left, inner_sub_right, real_inner_comm (y i)]; /-> ⊢ ‖y i‖ ^ 2 - ⟪y i, y j⟫ + (‖y j‖ ^ 2 - ⟪y i, y j⟫) = ‖y j‖ ^ 2 - 2 * ⟪y i, y j⟫ + ‖y i‖ ^ 2 -/ ring
  have b : ∑ i, ∑ j ∈ univ.erase i, ∑ k ∈ (univ.erase i).erase j, sym3 (fun i j k => ⟪triF (y i - y j) (y i - y k), y i⟫) i j k = ∑ i : Fin N, ∑ j ∈ univ.erase i, (nn - 1 - 1) * (2 * (fb 0 + 3 * fb 1)) := by
    refine sum_congr rfl fun i _ => sum_congr rfl fun j hj => ?_
    --> i : Fin N;  x✝ : i ∈ univ;  j : Fin N;  hj : j ∈ univ.erase i
    --> ⊢ ∑ k ∈ (univ.erase i).erase j, sym3 (fun i j k => ⟪triF (y i - y j) (y i - y k), y i⟫) i j k = (nn - 1 - 1) * (2 * (fb 0 + 3 * fb 1))
    rw [← c1 i, ← card_erase_real hj, ← nsmul_eq_mul, ← sum_const]; refine sum_congr rfl fun k _ => ?_
    --> k : Fin N;  x✝ : k ∈ (univ.erase i).erase j
    --> ⊢ sym3 (fun i j k => ⟪triF (y i - y j) (y i - y k), y i⟫) i j k = 2 * (fb 0 + 3 * fb 1)
    have p := ne i j (ne_of_mem_erase hj).symm; have := C.fq0; have := C.fq1
    --> p : y i - y j ≠ 0;  this✝ : 0 < Numerics.fq 0;  this : 0 < Numerics.fq 1
    have q (u v w) (a b c : Space) : qinv u v w (‖a - b‖ ^ 2) (‖a - c‖ ^ 2) ⟪a - b, a - c⟫ = (u * ‖a - b‖ ^ 2 + v * ‖a - c‖ ^ 2 + w * ‖b - c‖ ^ 2)⁻¹ := by
      rw [show b - c = a - c - (a - b) by abel, norm_sub_sq_real (a - c), real_inner_comm (a - b), qinv]; congr 1; /-> ⊢ (u + w) * ‖a - b‖ ^ 2 + (v + w) * ‖a - c‖ ^ 2 - 2 * w * ⟪a - b, a - c⟫ = u * ‖a - b‖ ^ 2 + v * ‖a - c‖ ^ 2 + w * (‖a - c‖ ^ 2 - 2 * ⟪a - b, a - c⟫ + ‖a - b‖ ^ 2) -/ ring
    simp only [sym3, triF, fcoef, q]; simp only [inner_add_left, real_inner_smul_left, norm_sub_rev (y j) (y i), norm_sub_rev (y k)]
    have r (a b : Space) : ⟪b - a, b⟫ = ‖a - b‖ ^ 2 - ⟪a - b, a⟫ := by simp [norm_sub_sq_real, inner_sub_left, inner_sub_right, real_inner_comm a]; /-> ⊢ ‖b‖ ^ 2 - ⟪a, b⟫ = ‖a‖ ^ 2 - 2 * ⟪a, b⟫ + ‖b‖ ^ 2 - (‖a‖ ^ 2 - ⟪a, b⟫) -/ ring
    rw [r (y i) (y j), r (y i) (y k), r (y j) (y k)]
    have o (u v w : ℝ) (_ : 0 < u) (_ : 0 < v) (_ : 0 < w) := mul_inv_cancel₀ (a := u * ‖y i - y j‖ ^ 2 + v * ‖y i - y k‖ ^ 2 + w * ‖y j - y k‖ ^ 2) (by positivity)
    --> o : ∀ (u v w : ℝ), 0 < u → 0 < v → 0 < w → (u * ‖y i - y j‖ ^ 2 + v * ‖y i - y k‖ ^ 2 + w * ‖y j - y k‖ ^ 2) * (u * ‖y i - y j‖ ^ 2 + v * ‖y i - y k‖ ^ 2 + w * ‖y j - y k‖ ^ 2)⁻¹ = 1
    --> ⊢ (long)
    linear_combination 2 * fb 0 * o 1 1 1 one_pos one_pos one_pos + 2 * fb 1 * (o _ _ _ C.fq0 C.fq1 C.fq1 + o _ _ _ C.fq1 C.fq0 C.fq1 + o _ _ _ C.fq1 C.fq1 C.fq0)
  rw [sum_sym3] at b; simp only [sum_add_distrib, sum_const, nsmul_eq_mul, c1, card_univ, Fintype.card_fin, ← en] at a b
  --> a : ∑ x, ∑ x_1 ∈ univ.erase x, ⟪pairF (y x - y x_1), y x⟫ + ∑ x, ∑ x_1 ∈ univ.erase x, ⟪pairF (y x_1 - y x), y x_1⟫ = nn * ((nn - 1) * 1)
  --> b : 6 * ∑ i, ∑ j ∈ univ.erase i, ∑ k ∈ (univ.erase i).erase j, ⟪triF (y i - y j) (y i - y k), y i⟫ = nn * ((nn - 1) * ((nn - 1 - 1) * (2 * (fb 0 + 3 * fb 1))))
  rw [sum_flip univ fun i j => ⟪pairF (y i - y j), y i⟫] at a
  --> a : … + ∑ j, ∑ k ∈ univ.erase j, ⟪pairF (y j - y k), y j⟫ = nn * ((nn - 1) * 1)
  simp only [innerF, e, sum_inner, inner_add_left, real_inner_smul_left, sum_add_distrib, ← mul_sum]; /-> ⊢ 2 * (Numerics.pa * ∑ i, ∑ i_1 ∈ univ.erase i, ⟪pairF (y i - y i_1), y i⟫ + Numerics.pb / 2 * ∑ i, ∑ i_1 ∈ univ.erase i, ∑ i_2 ∈ (univ.erase i).erase i_1, ⟪triF (y i - y i_1) (y i - y i_2), y i⟫) = … -/ linear_combination Numerics.pa * a + Numerics.pb / 6 * b

lemma Springs.pot_mean (h : Springs A) (en : nn = N) : Integrable pot (gm A) ∧ 2 * ∫ x, pot x ∂gm A ≤ ∑ i, ∑ j ∈ univ.erase i, (len A i j)⁻¹ ^ 2 := by
  have a (i j) (hj : j ∈ univ.erase i) : Integrable (fun x : Conf N => 1 / ‖x i - x j‖ ^ 2) (gm A) ∧ ∫ x, 1 / ‖x i - x j‖ ^ 2 ∂gm A ≤ (len A i j)⁻¹ ^ 2 := by
    have o := (h.fan en i).one j hj; have m := o.memLp h.isG hasK_pair; have p := h.len_pos (ne_of_mem_erase hj).symm
    --> o : IsOne (cov A) (dir A i j);  m : MemLp (fun ω => pairF (lin (dir A i j) ω)) 2 (gm A)
    --> p : 0 < len A i j
    have e (x : Conf N) : 1 / ‖x i - x j‖ ^ 2 = (len A i j)⁻¹ ^ 2 * ⟪pairF (lin (dir A i j) x), pairF (lin (dir A i j) x)⟫ := by
      simp [pairF, dir, norm_smul, abs_of_pos p]; /-> ⊢ (‖x i - x j‖ ^ 2)⁻¹ = (len A i j ^ 2)⁻¹ * ((((len A i j)⁻¹ * ‖x i - x j‖) ^ 2)⁻¹ * ((len A i j)⁻¹ * ‖x i - x j‖)) ^ 2 -/ field_simp
    simp only [e, integral_const_mul, ← vec_inner m m]
    --> ⊢ Integrable (fun x => (len A i j)⁻¹ ^ 2 * ⟪pairF (lin (dir A i j) x), pairF (lin (dir A i j) x)⟫) (gm A) ∧ (len A i j)⁻¹ ^ 2 * ⟪(vec (gm A)) fun ω => pairF (lin (dir A i j) ω), (vec (gm A)) fun ω => pairF (lin (dir A i j) ω)⟫ ≤ (len A i j)⁻¹ ^ 2
    exact ⟨(int_inner m m).const_mul _, mul_le_of_le_one_right (sq_nonneg _) ((o.dots h.isG o).2.2.1 o.1)⟩
  have e : pot = fun x : Conf N => (∑ i, ∑ j ∈ univ.erase i, 1 / ‖x i - x j‖ ^ 2) / 2 := by
    ext x; have s (i : Fin N) : univ.erase i = (Finset.Ioi i).disjUnion (Finset.Iio i) (disjoint_Ioi_Iio i) := by ext; simp; /-> x : Conf N  ⊢ ¬a✝ = i ↔ ¬i = a✝ -/ omega
    --> x : Conf N  ⊢ pot x = (∑ i, ∑ j ∈ univ.erase i, 1 / ‖x i - x j‖ ^ 2) / 2
    simp only [s, sum_disjUnion, sum_add_distrib, pot]
    --> ⊢ ∑ i, ∑ j < i, 1 / ‖x i - x j‖ ^ 2 = (∑ x_1, ∑ x_2 > x_1, 1 / ‖x x_1 - x x_2‖ ^ 2 + ∑ i, ∑ j < i, 1 / ‖x i - x j‖ ^ 2) / 2
    rw [sum_comm' (t := Finset.Ioi) (t' := univ) (s' := Finset.Iio) (by simp)]; simp only [norm_sub_rev (x _) (x _)]; /-> ⊢ ∑ i, ∑ j < i, 1 / ‖x i - x j‖ ^ 2 = (∑ x_1, ∑ x_2 < x_1, 1 / ‖x x_1 - x x_2‖ ^ 2 + ∑ i, ∑ j < i, 1 / ‖x i - x j‖ ^ 2) / 2 -/ ring
  have b (i) := integrable_finset_sum _ fun j hj => (a i j hj).1
  --> b : ∀ (i : Fin N), Integrable (fun a => ∑ i_1 ∈ univ.erase i, 1 / ‖a i - a i_1‖ ^ 2) (gm A)
  rw [e, integral_div, mul_div_cancel₀ _ two_ne_zero, integral_finset_sum _ fun i _ => b i]
  --> ⊢ Integrable (fun x => (∑ i, ∑ j ∈ univ.erase i, 1 / ‖x i - x j‖ ^ 2) / 2) (gm A) ∧ ∑ i, ∫ (a : Conf N), ∑ i_1 ∈ univ.erase i, 1 / ‖a i - a i_1‖ ^ 2 ∂gm A ≤ …
  exact ⟨(integrable_finset_sum _ fun i _ => b i).div_const 2, sum_le_sum fun i _ => (integral_finset_sum _ fun j hj => (a i j hj).1).trans_le (sum_le_sum fun j hj => (a i j hj).2)⟩

theorem hardy (F : Facts) (n2 : 2 ≤ N) (eN : (N : ℝ) = 8) {ψ : Conf N → ℝ} (hc : ContDiff ℝ 1 ψ) (hs : HasCompactSupport ψ) : 0.28513 * attraction ψ ≤ kinetic ψ := by
  have C := checks F
  --> C : Checks
  obtain ⟨-, -, -, -, -, -, -, -, -, ⟨g0, g1, g2, g3, g4⟩, ⟨en, c0, c1⟩, -⟩ := F
  --> g0 : 0 ≤ Numerics.gamma;  g1 : 0 ≤ Numerics.gain
  --> g2 : nn * (nn - 1) * Numerics.gc 0 + Numerics.gc 1 + nn / 2 * Numerics.gc 2 + Numerics.gc 5 / 2 ≤ Numerics.radial * (1 + Numerics.slope * (nn - 2))
  --> g3 : Numerics.gc 3 - (nn - 2) / 2 * Numerics.gc 4 + (nn - 2) ^ 2 / 4 * Numerics.gc 5 ≤ Numerics.radial * (Numerics.slope * (nn - 1) * nn ^ 2)
  --> g4 : Numerics.gc 4 - (nn - 2) / 2 * Numerics.gc 5 ≤ -(Numerics.radial * (2 * Numerics.slope * (nn - 1) * nn))
  --> en : nn = 8;  c0 : 0 ≤ 0.28513
  --> c1 : 0.28513 + 2 * (nn - 2) * (plam + 2 * pa * pb * 95367431640625e-20) ≤ 2 * pa * (1 - pa)
  replace en := en.trans eN.symm
  --> en : nn = ↑N
  obtain ⟨c, ec, c0, c1⟩ : ∃ c : ℝ, 0.28513 = c ∧ 0 ≤ c ∧ c + 2 * (nn - 2) * (plam + 2 * pa * pb * 0.00000095367431640625) ≤ 2 * pa * (1 - pa) := ⟨_, rfl, c0, c1⟩
  rw [ec]; refine hardy_of_gauss c0 (fun x i => innerF i x + Numerics.gamma • radF i x) (fun A h => ?_) hc hs
  --> A : Mat N;  h : Springs A
  --> ⊢ Integrable (fun x => bf A (fun i => innerF i x + Numerics.gamma • radF i x) x - ∑ i, ⟪innerF i x + Numerics.gamma • radF i x, innerF i x + Numerics.gamma • radF i x⟫ - c * pot x) (gm A) ∧ 0 ≤ ∫ (x : Conf N), bf A (fun i => innerF i x + Numerics.gamma • radF i x) x - ∑ i, ⟪innerF i x + Numerics.gamma • radF i x, innerF i x + Numerics.gamma • radF i x⟫ - c * pot x ∂gm A
  have G := h.isG; have sL (i j) : len A j i = len A i j := congrArg Real.sqrt (res_symm A i j)
  --> G : IsG (gm A) lin (cov A)
  have tri (i j k) : res A i j ≤ res A i k + res A j k := by linarith only [h.cov_dif k i j, h.cov_nonneg k i j, res_symm A i k, res_symm A j k]
  obtain ⟨K, eK⟩ : ∃ K : Fin N → Fin N → ℝ, ∀ i j, ∑ k ∈ (univ.erase i).erase j, kD (dat (len A i j) (len A i k) (len A j k)) = K i j := ⟨_, fun _ _ => rfl⟩
  have V (i) := (h.fan en i).energy C G (ℓ := len A i) (n := len A) (z := A i) (f := innerF i) (fun j hj => h.len_pos (ne_of_mem_erase hj).symm) (fun _ _ => Real.sqrt_nonneg _) sL
    (fun j k => by simp only [dcos, h.len_sq, h.cov_dif, cov_dir]; ring) (fun j hj k hk => by
      --> i j : Fin N;  hj : j ∈ univ.erase i;  k : Fin N;  hk : k ∈ (univ.erase i).erase j
      --> ⊢ ((cov A) (dir A i j)) (dir A i k) * len A i j ≤ len A i k
      have := h.len_pos (ne_of_mem_erase hj).symm; have := h.len_pos (ne_of_mem_erase (mem_of_mem_erase hk)).symm
      --> this✝ : 0 < len A i j;  this : 0 < len A i k
      rw [cov_dir]; field_simp; /-> ⊢ ((cov A) (dif i j)) (dif i k) ≤ len A i k ^ 2 -/ linarith only [h.len_sq i k, h.cov_dif i j k, tri i j k])
    (fun j hj => by rw [h.cov_row]; simp [dir, dif, (ne_of_mem_erase hj).symm]) (D := fun j k => dat (len A i j) (len A i k) (len A j k)) (fun _ _ => rfl) (eK i) (by
      --> i : Fin N
      --> ⊢ innerF i = ∑ j ∈ univ.erase i, (((pa * (len A i j)⁻¹) • fun ω => pairF (lin (dir A i j) ω)) + (pb / 2) • ∑ k ∈ (univ.erase i).erase j, dat (len A i j) (len A i k) (len A j k) 0 • fun ω => triF (dat (len A i j) (len A i k) (len A j k) 1 • lin (dir A i j) ω) (dat (len A i j) (len A i k) (len A j k) 2 • lin (dir A i k) ω))
      have a (s : ℝ) (hs : 0 < s) (y) : s • pairF (s • y) = pairF y := by simp only [pairF, smul_smul, norm_smul, Real.norm_of_nonneg hs.le]; congr 1; /-> ⊢ s * (((s * ‖y‖) ^ 2)⁻¹ * s) = (‖y‖ ^ 2)⁻¹ -/ field_simp
      have b (s : ℝ) (hs : 0 < s) (y z) : s • triF (s • y) (s • z) = triF y z := by
        have q (u v w) (y z : Space) : qinv u v w (‖s • y‖ ^ 2) (‖s • z‖ ^ 2) ⟪s • y, s • z⟫ = (s ^ 2)⁻¹ * qinv u v w (‖y‖ ^ 2) (‖z‖ ^ 2) ⟪y, z⟫ := by
          simp only [qinv, norm_smul, Real.norm_of_nonneg hs.le, real_inner_smul_left, real_inner_smul_right, ← mul_inv]; congr 1; /-> ⊢ (u + w) * (s * ‖y‖) ^ 2 + (v + w) * (s * ‖z‖) ^ 2 - 2 * w * (s * (s * ⟪y, z⟫)) = s ^ 2 * ((u + w) * ‖y‖ ^ 2 + (v + w) * ‖z‖ ^ 2 - 2 * w * ⟪y, z⟫) -/ ring
        simp only [triF, fcoef, q]; match_scalars <;> field_simp
      ext1 x; simp only [innerF, Finset.sum_apply, Pi.add_apply, Pi.smul_apply, dir, map_smul, lin_dif, dat]
      --> x : Conf N  ⊢ (long)
      refine sum_congr rfl fun j hj => ?_
      --> j : Fin N;  hj : j ∈ univ.erase i
      --> ⊢ pa • pairF (x i - x j) + (pb / 2) • ∑ k ∈ (univ.erase i).erase j, triF (x i - x j) (x i - x k) = (pa * (len A i j)⁻¹) • pairF ((len A i j)⁻¹ • (x i - x j)) + (pb / 2) • ∑ x_1 ∈ (univ.erase i).erase j, (len A i j + len A i x_1)⁻¹ • triF ((len A i j * (len A i j + len A i x_1)⁻¹) • (len A i j)⁻¹ • (x i - x j)) ((len A i x_1 * (len A i j + len A i x_1)⁻¹) • (len A i x_1)⁻¹ • (x i - x x_1))
      have p := h.len_pos (ne_of_mem_erase hj).symm
      --> p : 0 < len A i j
      rw [mul_smul, a _ (inv_pos.2 p)]; congr 2; refine sum_congr rfl fun k hk => ?_
      --> k : Fin N;  hk : k ∈ (univ.erase i).erase j
      --> ⊢ triF (x i - x j) (x i - x k) = (len A i j + len A i k)⁻¹ • triF ((len A i j * (len A i j + len A i k)⁻¹) • (len A i j)⁻¹ • (x i - x j)) ((len A i k * (len A i j + len A i k)⁻¹) • (len A i k)⁻¹ • (x i - x k))
      have q := h.len_pos (ne_of_mem_erase (mem_of_mem_erase hk)).symm
      --> q : 0 < len A i k
      rw [← b _ (inv_pos.2 (add_pos p q)), smul_smul, smul_smul]; /-> ⊢ (len A i j + len A i k)⁻¹ • triF ((len A i j + len A i k)⁻¹ • (x i - x j)) ((len A i j + len A i k)⁻¹ • (x i - x k)) = (len A i j + len A i k)⁻¹ • triF ((len A i j * (len A i j + len A i k)⁻¹ * (len A i j)⁻¹) • (x i - x j)) ((len A i k * (len A i j + len A i k)⁻¹ * (len A i k)⁻¹) • (x i - x k)) -/ congr 3 <;> field_simp)
  obtain ⟨S0, mr, r1, r2⟩ := h.radial n2 rfl
  --> S0 : 0 < ∑ i, ∑ j, res A i j;  mr : ∀ (i : Fin N), MemLp (radF i) 2 (gm A)
  --> r1 : (3 * ↑N - 5) * ∫ (x : Conf N), (rho x)⁻¹ ∂gm A ≤ ∫ (x : Conf N), ∑ i, ⟪radF i x, lin (A i) x⟫ ∂gm A
  --> r2 : 2 * ↑N * (↑N - 1) / (3 * ↑N - 5) * (1 + 1 / ((1.5 * (↑N - 1) + 1) * (1 + 2 * (↑N - 2) / (1.5 * (↑N - 1) + 2))) * (↑N - 2 + (↑N - 1) * (↑N ^ 2 * ∑ i, ∑ j, res A i j ^ 2 - 2 * ↑N * ∑ i, (∑ j, res A i j) ^ 2) / (∑ i, ∑ j, res A i j) ^ 2)) / ∑ i, ∑ j, res A i j ≤ ∫ (x : Conf N), (rho x)⁻¹ ∂gm A
  rw [← en] at r1 r2
  --> r1 : (3 * nn - 5) * ∫ (x : Conf N), (rho x)⁻¹ ∂gm A ≤ ∫ (x : Conf N), ∑ i, ⟪radF i x, lin (A i) x⟫ ∂gm A
  --> r2 : 2 * nn * (nn - 1) / (3 * nn - 5) * (1 + 1 / ((1.5 * (nn - 1) + 1) * (1 + 2 * (nn - 2) / (1.5 * (nn - 1) + 2))) * (nn - 2 + (nn - 1) * (nn ^ 2 * ∑ i, ∑ j, res A i j ^ 2 - 2 * nn * ∑ i, (∑ j, res A i j) ^ 2) / (∑ i, ∑ j, res A i j) ^ 2)) / ∑ i, ∑ j, res A i j ≤ ∫ (x : Conf N), (rho x)⁻¹ ∂gm A
  obtain ⟨ip, lp⟩ := h.pot_mean en
  --> ip : Integrable pot (gm A)
  --> lp : 2 * ∫ (x : Conf N), pot x ∂gm A ≤ ∑ i, ∑ j ∈ univ.erase i, (len A i j)⁻¹ ^ 2
  have ia (i) := int_inner (V i).1 (G.memLp (A i)); have ib (i) := int_inner (V i).1 (V i).1
  --> ia : ∀ (i : Fin N), Integrable (fun ω => ⟪innerF i ω, lin (A i) ω⟫) (gm A)
  --> ib : ∀ (i : Fin N), Integrable (fun ω => ⟪innerF i ω, innerF i ω⟫) (gm A)
  have i1 : Integrable (fun x => ∑ i, (⟪innerF i x, lin (A i) x⟫ - ⟪innerF i x, innerF i x⟫)) (gm A) := integrable_finset_sum _ fun i _ => (ia i).sub (ib i)
  have i2 := (integrable_finset_sum univ fun i _ => int_inner (mr i) (G.memLp (A i))).const_mul Numerics.gamma
  --> i2 : Integrable (fun x => Numerics.gamma * ∑ i, ⟪radF i x, lin (A i) x⟫) (gm A)
  have er (x : Conf N) : ∑ i, ⟪radF i x, radF i x⟫ = (rho x)⁻¹ := by
    simp only [radF, real_inner_self_eq_norm_sq, norm_smul, mul_pow, ← mul_sum, Real.norm_eq_abs, sq_abs]; rw [← rho]; /-> ⊢ (rho x)⁻¹ ^ 2 * rho x = (rho x)⁻¹ -/ field_simp
  have i3 := (integrable_finset_sum univ fun i _ => int_inner (mr i) (mr i)).const_mul (Numerics.gain - Numerics.gamma * (3 * nn - 5))
  --> i3 : Integrable (fun x => (Numerics.gain - Numerics.gamma * (3 * nn - 5)) * ∑ i, ⟪radF i x, radF i x⟫) (gm A)
  simp only [er] at i3
  --> i3 : Integrable (fun x => (Numerics.gain - Numerics.gamma * (3 * nn - 5)) * (rho x)⁻¹) (gm A)
  have ae : (fun x => ∑ i, (⟪innerF i x, lin (A i) x⟫ - ⟪innerF i x, innerF i x⟫) + Numerics.gamma * ∑ i, ⟪radF i x, lin (A i) x⟫ + (Numerics.gain - Numerics.gamma * (3 * nn - 5)) * (rho x)⁻¹ + -c * pot x) =ᵐ[gm A]
      fun x => bf A (fun i => innerF i x + Numerics.gamma • radF i x) x - ∑ i, ⟪innerF i x + Numerics.gamma • radF i x, innerF i x + Numerics.gamma • radF i x⟫ - c * pot x := by
    filter_upwards [ae_injective h] with x hx
    --> x : Conf N;  hx : ∀ (i j : Fin N), i ≠ j → x i - x j ≠ 0
    --> ⊢ ∑ i, (⟪innerF i x, lin (A i) x⟫ - ⟪innerF i x, innerF i x⟫) + Numerics.gamma * ∑ i, ⟪radF i x, lin (A i) x⟫ + (Numerics.gain - Numerics.gamma * (3 * nn - 5)) * (rho x)⁻¹ + -c * pot x = bf A (fun i => innerF i x + Numerics.gamma • radF i x) x - ∑ i, ⟪innerF i x + Numerics.gamma • radF i x, innerF i x + Numerics.gamma • radF i x⟫ - c * pot x
    have v := C.virial en (x := x) (y := fun i => lin (cen i) x) (fun i j => by rw [← lin_dif]; simp [cen, dif]) hx
    --> v : 2 * ∑ i, ⟪innerF i x, lin (cen i) x⟫ = nn * (nn - 1) * (pa + pb * (nn - 2) * (fb 0 + 3 * fb 1) / 3)
    simp only [bf_eq, real_inner_add_add_self]; simp only [inner_add_left, real_inner_smul_left, real_inner_smul_right, sum_add_distrib, sum_sub_distrib, ← mul_sum, er]
    --> ⊢ ∑ x_1, ⟪innerF x_1 x, lin (A x_1) x⟫ - ∑ x_1, ⟪innerF x_1 x, innerF x_1 x⟫ + … + … + -c * pot x = ∑ x_1, ⟪innerF x_1 x, lin (A x_1) x⟫ + Numerics.gamma * ∑ i, ⟪radF i x, lin (A i) x⟫ - (∑ x_1, ⟪innerF x_1 x, innerF x_1 x⟫ + 2 * (Numerics.gamma * ∑ i, ⟪innerF i x, radF i x⟫) + Numerics.gamma * (Numerics.gamma * (rho x)⁻¹)) - c * pot x
    simp only [radF, real_inner_smul_right, ← mul_sum, Numerics.gain]; linear_combination Numerics.gamma * (rho x)⁻¹ * v
  refine ⟨(((i1.fun_add i2).fun_add i3).fun_add (ip.const_mul _)).congr ae, ?_⟩
  --> ⊢ 0 ≤ ∫ (x : Conf N), bf A (fun i => innerF i x + Numerics.gamma • radF i x) x - ∑ i, ⟪innerF i x + Numerics.gamma • radF i x, innerF i x + Numerics.gamma • radF i x⟫ - c * pot x ∂gm A
  rw [← integral_congr_ae ae, integral_add ((i1.fun_add i2).fun_add i3) (ip.const_mul _), integral_add (i1.fun_add i2) i3, integral_add i1 i2,
    integral_finset_sum (f := fun i x => ⟪innerF i x, lin (A i) x⟫ - ⟪innerF i x, innerF i x⟫) _ fun i _ => (ia i).sub (ib i)]
  --> ⊢ 0 ≤ ∑ i, ∫ (a : Conf N), ⟪innerF i a, lin (A i) a⟫ - ⟪innerF i a, innerF i a⟫ ∂gm A + ∫ (a : Conf N), Numerics.gamma * ∑ i, ⟪radF i a, lin (A i) a⟫ ∂gm A + ∫ (a : Conf N), (Numerics.gain - Numerics.gamma * (3 * nn - 5)) * (rho a)⁻¹ ∂gm A + ∫ (a : Conf N), -c * pot a ∂gm A
  simp only [integral_const_mul, integral_sub (ia _) (ib _), ← vec_inner (V _).1 (G.memLp _), ← vec_inner (V _).1 (V _).1]
  --> ⊢ 0 ≤ ∑ x, (⟪(vec (gm A)) (innerF x), (vec (gm A)) (lin (A x))⟫ - ⟪(vec (gm A)) (innerF x), (vec (gm A)) (innerF x)⟫) + Numerics.gamma * ∫ (a : Conf N), ∑ i, ⟪radF i a, lin (A i) a⟫ ∂gm A + … * ∫ (a : Conf N), (rho a)⁻¹ ∂gm A + -c * ∫ (a : Conf N), pot a ∂gm A
  have main := sum_le_sum (s := univ) fun i _ => (V i).2
  clear ae i1 i2 i3 ia ib V
  have edge := C.edges (by simp [en]) (by rw [en]; exact_mod_cast n2) h.len_sq (fun _ _ => h.len_pos) (res_symm A) (by simp [res, dif]) tri rfl S0
  replace edge := edge.trans (le_trans (by
    have p : 0 ≤ ∑ i, ∑ j, res A i j ^ 2 := by positivity
    have q : 0 ≤ ∑ i, (∑ j, res A i j) ^ 2 := by positivity
    grw [g2, g3, g4]; rw [← Numerics.slope, Numerics.radial]; apply le_of_eq; ring) (mul_le_mul_of_nonneg_left r2 g1))
  --> edge : (∑ i, Tot (univ.erase i) (fun x => 0) (fun j k => 2 * (nn - 3) * (dat (len A i j) (len A i k) (len A j k) 4 ^ 2 * poly 67 0 (dat (len A i j) (len A i k) (len A j k) 5))) fun j k l => dat (len A i j) (len A i k) (len A j k) 4 * dat (len A i j) (len A i l) (len A j l) 4 * gker 6 (dat (len A i j) (len A i k) (len A j k) 5) (dat (len A i j) (len A i l) (len A j l) 5)) ≤ Numerics.gain * ∫ (x : Conf N), (rho x)⁻¹ ∂gm A
  let d (i j k) := K i j - pmu * kD (dat (len A i j) (len A i k) (len A j k))
  have sk (l m n) : kD (dat l n m) = kD (dat l m n) := by simp only [kD, kbar, dat, dsize, add_right_comm (l ^ 2) (n ^ 2), mul_comm (n * _) (m * _)]
  have sd (i j k) : d j i k = d i j k := by simp only [d, ← eK, sL i j, sk _ (len A i _) (len A j _), erase_right_comm (a := j)]
  have curl := le_of_le_of_eq (a := 0) (sum_nonneg fun i _ => sum_nonneg fun j hj => sum_nonneg fun k hk => by
    --> i : Fin N;  x✝ : i ∈ univ;  j : Fin N;  hj : j ∈ univ.erase i;  k : Fin N
    --> hk : k ∈ (univ.erase i).erase j
    --> ⊢ 0 ≤ sym3 (fun i j k => d i j k ^ 2 / 2 - dcos (len A i j) (len A i k) (len A j k) * (d i j k * d i k j + pmu * (K i k * kD (dat (len A i j) (len A i k) (len A j k)) - K i j * kD (dat (len A i k) (len A i j) (len A k j))))) i j k
    have := h.len_pos (ne_of_mem_erase hj).symm; have := h.len_pos (ne_of_mem_erase (mem_of_mem_erase hk)).symm; have := h.len_pos (ne_of_mem_erase hk).symm
    --> this✝¹ : 0 < len A i j;  this✝ : 0 < len A i k;  this : 0 < len A j k
    refine (G.pos ((d i j k / len A i j - d j k i / len A j k) • dif i j + (d j k i / len A j k - d i k j / len A i k) • dif i k)).trans_eq ?_
    --> ⊢ ((cov A) ((d i j k / len A i j - d j k i / len A j k) • dif i j + (d j k i / len A j k - d i k j / len A i k) • dif i k)) ((d i j k / len A i j - d j k i / len A j k) • dif i j + (d j k i / len A j k - d i k j / len A i k) • dif i k) = …
    have e (j k) : cov A (dif i j) (dif i k) = (len A i j ^ 2 + len A i k ^ 2 - len A j k ^ 2) / 2 := by simp only [h.len_sq, h.cov_dif]; /-> ⊢ ((cov A) (dif i j)) (dif i k) = 2 * ((cov A) (dif i j)) (dif i k) / 2 -/ ring
    simp only [sym3, sd i j, sd i k, sd j k, dcos, map_add, map_smul, LinearMap.add_apply, LinearMap.smul_apply, smul_eq_mul, e, sL i j, sL i k, sL j k, show ∀ j, len A j j = 0 by simp [len, res, dif]]
    field_simp; ring) (sum_sym3 univ fun i j k => d i j k ^ 2 / 2 - dcos (len A i j) (len A i k) (len A j k) *
      (d i j k * d i k j + pmu * (K i k * kD (dat (len A i j) (len A i k) (len A j k)) - K i j * kD (dat (len A i k) (len A i j) (len A k j)))))
  --> curl : 0 ≤ 6 * ∑ i, ∑ j ∈ univ.erase i, ∑ k ∈ (univ.erase i).erase j, (d i j k ^ 2 / 2 - dcos (len A i j) (len A i k) (len A j k) * (d i j k * d i k j + pmu * (K i k * kD (dat (len A i j) (len A i k) (len A j k)) - K i j * kD (dat (len A i k) (len A i j) (len A k j)))))
  have total := Net.total h.net C en
  have d8 (l m n) : dat l m n 8 = dcos l m n := rfl
  simp only [Tot, d, d8, zero_add, sum_add_distrib, sum_sub_distrib, ← mul_sum] at main edge curl total ⊢
  --> ⊢ 0 ≤ ∑ x, … - ∑ x, … + … + … + -c * ∫ (a : Conf N), pot a ∂gm A
  linear_combination main + edge + pb ^ 2 / 18 * curl + total + Numerics.gamma * r1 + c / 2 * lp + (∑ i, ∑ j ∈ univ.erase i, (len A i j)⁻¹ ^ 2) / 2 * c1

end Main

end Hardy
end

theorem main : Facts → Claim (0.28513) :=
  fun F _ h => Hardy.hardy F (by norm_num [bosons]) (by norm_num [bosons]) (h.1.of_le (by simp)) h.2.1
```
